# BeH₂⁺: compton profile: bounds proved in Lean

## Problem

I want rigorous lower and upper bounds on the Fourier transform of the Compton profile in the ground state of the cluster BeH₂⁺ in a distorted geometry. That is the mean of Σ cos(pᵢ · s), where pᵢ is electron i's momentum in atomic units and s = (0, 1.5, 0) bohr. The Hamiltonian is the nonrelativistic Coulomb one, with fixed point nuclei, whose positions the Lean file below gives in bohr. If the lowest level is degenerate, I want the least value over its real wave functions.

## Result

The exact value is between 2.18448 and 2.46135001. The bounds differ by 11% of the upper one.

## The claim in Lean 4

```lean
import Mathlib

open MeasureTheory

abbrev Space := EuclideanSpace ℝ (Fin 3)

/-- `N` quantum particles: their masses, their potential energy, and a condition on their wave function. -/
structure Particles (N : ℕ) where
  mass : Fin N → ℝ
  potential : (Fin N → Space) → ℝ
  Allowed : ((Fin N → Space) → ℝ) → Prop

def Particles.IsState {N : ℕ} (S : Particles N) (ψ : (Fin N → Space) → ℝ) : Prop :=
  ContDiff ℝ (⊤ : ℕ∞) ψ ∧ HasCompactSupport ψ ∧ S.Allowed ψ ∧ ∫ x, ψ x ^ 2 = 1

noncomputable def kinetic {N : ℕ} (mass : Fin N → ℝ) (ψ : (Fin N → Space) → ℝ)
    (x : Fin N → Space) : ℝ :=
  ∑ i, ∑ k, fderiv ℝ ψ x (Pi.single i (EuclideanSpace.single k 1)) ^ 2 / (2 * mass i)

noncomputable def Particles.energy {N : ℕ} (S : Particles N) (ψ : (Fin N → Space) → ℝ) : ℝ :=
  ∫ x, (kinetic S.mass ψ x + S.potential x * ψ x ^ 2)

noncomputable def Particles.groundEnergy {N : ℕ} (S : Particles N) : ℝ :=
  sInf (S.energy '' {ψ | S.IsState ψ})

/-- The Pauli principle for electrons, of which the first `up` have spin up and the rest spin down. -/
def Pauli {N : ℕ} (up : ℕ) (ψ : (Fin N → Space) → ℝ) : Prop :=
  ∀ i j : Fin N, i ≠ j → (i.val < up ↔ j.val < up) → ∀ x, ψ (x ∘ Equiv.swap i j) = -ψ x

/-- The Coulomb energy of electrons at `x`, among nuclei given as (charge, position). -/
noncomputable def coulomb {N : ℕ} (nuclei : List (ℝ × Space)) (x : Fin N → Space) : ℝ :=
  ∑ i, ((∑ j ∈ Finset.Iio i, 1 / ‖x i - x j‖) - (nuclei.map fun n => n.1 / ‖x i - n.2‖).sum)

/-- The Coulomb repulsion of the nuclei, with each pair counted once. -/
noncomputable def nuclearRepulsion : List (ℝ × Space) → ℝ
  | [] => 0
  | n :: rest => (rest.map fun m => n.1 * m.1 / ‖n.2 - m.2‖).sum + nuclearRepulsion rest

/-- `N` electrons, `up` of them with spin up, among fixed nuclei. -/
noncomputable def molecule (N up : ℕ) (nuclei : List (ℝ × Space)) : Particles N where
  mass _ := 1
  potential x := coulomb nuclei x + nuclearRepulsion nuclei
  Allowed := Pauli up

/-- The same particles, with a further condition on their wave function. -/
def Particles.restrict {N : ℕ} (S : Particles N) (P : ((Fin N → Space) → ℝ) → Prop) : Particles N :=
  { S with Allowed := fun ψ => S.Allowed ψ ∧ P ψ }

/-- The same particles, with `V` added to their potential energy. -/
def Particles.perturb {N : ℕ} (S : Particles N) (V : (Fin N → Space) → ℝ) : Particles N :=
  { S with potential := fun x => S.potential x + V x }

/-- The energy levels, by the min-max principle. They are counted from 0, with multiplicity. -/
noncomputable def Particles.level {N : ℕ} (S : Particles N) (k : ℕ) : ℝ :=
  sInf {E | ∃ ψ : Fin (k + 1) → (Fin N → Space) → ℝ, ∀ c : Fin (k + 1) → ℝ, ∑ a, c a ^ 2 = 1 →
    S.IsState (∑ a, c a • ψ a) ∧ S.energy (∑ a, c a • ψ a) ≤ E}

noncomputable def mean {N : ℕ} (f ψ : (Fin N → Space) → ℝ) : ℝ :=
  ∫ x, f x * ψ x ^ 2

/-- The value of `A` in the ground state, or its least value if there are several: the lower limit of
`A ψ` as the energy of `ψ` tends to the lowest. -/
noncomputable def Particles.groundValue {N : ℕ} (S : Particles N) (A : ((Fin N → Space) → ℝ) → ℝ) : ℝ :=
  sSup {a | ∃ ε > 0, ∀ ψ, S.IsState ψ → S.energy ψ ≤ S.groundEnergy + ε → a ≤ A ψ}

/-- The overlap of `ψ` with itself when one electron is moved by `s`, summed over the electrons. -/
noncomputable def autocorrelation {N : ℕ} (s : Space) (ψ : (Fin N → Space) → ℝ) : ℝ :=
  ∑ i, ∫ x, ψ x * ψ (Function.update x i (x i + s))

noncomputable def nuclei : List (ℝ × Space) :=
  [(4, !₂[-1.017, -0.018, 0]), (1, !₂[1.865, 0.666, 0]), (1, !₂[2.204, -0.596, 0])]

noncomputable def quantity : ℝ :=
  (molecule 5 3 nuclei).groundValue (autocorrelation !₂[0, 1.5, 0])

def Claim (bound : ℝ) : Prop :=
  bound ≤ quantity
```

## Numerical facts

These assertions were checked in ball arithmetic. The proof assumes them, as the proposition `Facts` about exact real numbers, with their definitions in the namespace `Numerics`. A body of `...` stands for an array in the certificate.

```python
bits = 64
def la(i: Nat) -> Real: ...
def px(i: Nat) -> Real: ...
def py(i: Nat) -> Real: ...
def pz(i: Nat) -> Real: ...
def fold(n: Nat, i: Nat, k: Nat) -> Nat:
    return i + k if i + k < n else i + k - n
def unf(n: Nat, i: Nat, k: Nat) -> Nat:
    return k - i if i <= k else k + n - i
def fo1(n: Nat, i: Nat, k: Nat) -> Nat:
    return min(i, k) if n <= max(i, k) or max(i, k) - min(i, k) <= n // 2 else max(i, k)
def fo2(n: Nat, i: Nat, k: Nat) -> Nat:
    return max(i, k) - min(i, k) + n if n <= max(i, k) else max(i, k) - min(i, k) if max(i, k) - min(i, k) <= n // 2 else min(i, k) + n - max(i, k)
def cls(a: Nat, b: Nat) -> Nat:
    return b if a == 0 else 1 if b == 0 else 0
@table(2)
def sg(s: Nat) -> Real:
    return 1 if s == 0 else -1
def Z(a: Real) -> Real:
    u = pi / a
    return u * sqrt(u)
def sq3(x: Real, y: Real, z: Real) -> Real:
    return x * x + y * y + z * z
spi = sqrt(pi)
tspi = 2 / spi
@table(4209)
def ex(k: Nat) -> Real:
    return exp(la(k))
@table(4209)
def nr(k: Nat) -> Real:
    return 1 / sqrt(Z(ex(k) + ex(k)))
def Fe(s: Real) -> Real:
    return erf(s) / (s * tspi)
def F0(x: Real) -> Real:
    return boys(0, x) if x < 0.003 else Fe(sqrt(x))
def kV(a: Real, r: Real) -> Real:
    return tspi * sqrt(a) * F0(a * r)
def kR(a: Real, r: Real) -> Real:
    x = a * r
    return ((1 + 2 * x) * F0(x) + exp(-x)) / (spi * sqrt(a))
def mu(k: Nat, l: Nat) -> Real:
    return ex(k) * ex(l) / (ex(k) + ex(l))
def d2(k: Nat, l: Nat, b: Nat, y: Real) -> Real:
    return sq3(px(k) - px(l), py(k) - (py(l) + y), pz(k) - sg(b) * pz(l))
def kov(k: Nat, l: Nat, b: Nat, y: Real) -> Real:
    return nr(k) * nr(l) * exp(-(mu(k, l) * d2(k, l, b, y))) * Z(ex(k) + ex(l))
@table(4209)
def nzz(k: Nat) -> Real:
    return nr(k) * Z(ex(k))
def kgm(k: Nat, l: Nat, b: Nat, y: Real) -> Real:
    return nzz(k) * nzz(l) * kV(mu(k, l), d2(k, l, b, y)) / (2 * pi)
def dn(k: Nat, l: Nat, b: Nat, c: Nat) -> Real:
    return ex(k) + ex(l) if c == 0 else kov(k, l, b, 0) if c == 4 else (ex(k) * px(k) + ex(l) * px(l) if c == 1 else ex(k) * py(k) + ex(l) * py(l) if c == 2 else ex(k) * pz(k) + ex(l) * (sg(b) * pz(l))) / (ex(k) + ex(l))
def tV(a: Real, x: Real, y: Real, z: Real, w: Real, a2: Real, x2: Real, y2: Real, z2: Real, w2: Real) -> Real:
    return w * w2 * kV(a * a2 / (a + a2), sq3(x - x2, y - y2, z - z2))
def tR(a: Real, x: Real, y: Real, z: Real, w: Real, a2: Real, x2: Real, y2: Real, z2: Real, w2: Real) -> Real:
    return w * w2 * kR(a * a2 / (a + a2), sq3(x - x2, y - y2, z - z2))
@table(3, 3)
def nc(c: Nat, i: Nat) -> Real:
    return (-1.017 if i == 0 else -0.018 if i == 1 else 0) if c == 0 else (1.865 if i == 0 else 0.666 if i == 1 else 0) if c == 1 else (2.204 if i == 0 else -0.596 if i == 1 else 0)
@table(3)
def nz(c: Nat) -> Real:
    return 4 if c == 0 else 1
def dc(k: Nat, l: Nat, b: Nat, c: Nat) -> Real:
    return sq3(dn(k, l, b, 1) - nc(c, 0), dn(k, l, b, 2) - nc(c, 1), dn(k, l, b, 3) - nc(c, 2))
def kvv(k: Nat, l: Nat, b: Nat, c: Nat) -> Real:
    return kov(k, l, b, 0) * kV(ex(k) + ex(l), dc(k, l, b, c))
def krr(k: Nat, l: Nat, b: Nat, c: Nat) -> Real:
    return kov(k, l, b, 0) * kR(ex(k) + ex(l), dc(k, l, b, c))
def Bov(k: Nat, l: Nat, b: Nat) -> Real:
    return kov(k, l, b, 0)
def Bgm(k: Nat, l: Nat, b: Nat) -> Real:
    return kgm(k, l, b, 0)
def Bkin(k: Nat, l: Nat, b: Nat) -> Real:
    return kov(k, l, b, 0) * (mu(k, l) * (3 - 2 * (mu(k, l) * d2(k, l, b, 0))))
def BVn(k: Nat, l: Nat, b: Nat) -> Real:
    return sum(nz(c) * kvv(k, l, b, c) for c in range(3))
def BovC(k: Nat, l: Nat, b: Nat) -> Real:
    return (kov(k, l, b, 1.5) + kov(k, l, b, -1.5)) / 2
def BovCC(k: Nat, l: Nat, b: Nat) -> Real:
    return (kov(k, l, b, 3) + kov(k, l, b, -3) + 2 * kov(k, l, b, 0)) / 4
@table(4209, 1365, 2)
def BgmC(k: Nat, l: Nat, b: Nat) -> Real:
    return (kgm(k, l, b, 1.5) + kgm(k, l, b, -1.5)) / 2
def BgmCC(k: Nat, l: Nat, b: Nat) -> Real:
    return (kgm(k, l, b, 3) + kgm(k, l, b, -3) + 2 * kgm(k, l, b, 0)) / 4
def Sov(s: Nat, k: Nat, l: Nat) -> Real:
    return 2 * (Bov(k, l, 0) + sg(s) * Bov(k, l, 1))
def Sgm(s: Nat, k: Nat, l: Nat) -> Real:
    return 2 * (Bgm(k, l, 0) + sg(s) * Bgm(k, l, 1))
def Skin(s: Nat, k: Nat, l: Nat) -> Real:
    return 2 * (Bkin(k, l, 0) + sg(s) * Bkin(k, l, 1))
def SVn(s: Nat, k: Nat, l: Nat) -> Real:
    return 2 * (BVn(k, l, 0) + sg(s) * BVn(k, l, 1))
def SovC(s: Nat, k: Nat, l: Nat) -> Real:
    return 2 * (BovC(k, l, 0) + sg(s) * BovC(k, l, 1))
@table(2, 4209, 1365)
def SgmC(s: Nat, k: Nat, l: Nat) -> Real:
    return 2 * (BgmC(k, l, 0) + sg(s) * BgmC(k, l, 1))
def SovCC(s: Nat, k: Nat, l: Nat) -> Real:
    return 2 * (BovCC(k, l, 0) + sg(s) * BovCC(k, l, 1))
def SgmCC(s: Nat, k: Nat, l: Nat) -> Real:
    return 2 * (BgmCC(k, l, 0) + sg(s) * BgmCC(k, l, 1))
@table(2, 4209, 1365)
def Tov(s: Nat, k: Nat, l: Nat) -> Real:
    return Sov(s, k, l)
@table(2, 4209, 1365)
def Tgm(s: Nat, k: Nat, l: Nat) -> Real:
    return Sgm(s, k, l)
def Srr(c: Nat, s: Nat, k: Nat, l: Nat) -> Real:
    return 2 * (krr(k, l, 0, c % 3) + sg(s) * krr(k, l, 1, c % 3))
enuc = 4 / sqrt(sq3(nc(0, 0) - nc(1, 0), nc(0, 1) - nc(1, 1), 0)) + 4 / sqrt(sq3(nc(0, 0) - nc(2, 0), nc(0, 1) - nc(2, 1), 0)) + 1 / sqrt(sq3(nc(1, 0) - nc(2, 0), nc(1, 1) - nc(2, 1), 0))
def Urc(i: Nat, j: Nat) -> Real: ...
def Upa(p: Nat) -> Nat:
    return 0 if p < 51 else 1
def Url(p: Nat) -> Nat:
    return 0 if p < 51 else 74
def Urn(p: Nat) -> Nat:
    return 103 - Url(p)
def Uul(p: Nat) -> Nat:
    return 0 if p < 51 else 51 if p < 72 else p
def Uun(p: Nat) -> Nat:
    return p + 1 - Uul(p)
@table(72, 103)
def USh(p: Nat, k: Nat) -> Real:
    return sum(Urc(p, t) * Tov(Upa(p), 529 + k, 529 + (Url(p) + t)) for t in range(Urn(p)))
@table(72, 72)
def USr(p: Nat, q: Nat) -> Real:
    return sum(Urc(p, t) * USh(q, Url(p) + t) for t in range(Urn(p)))
@table(51, 51)
def UG0(p: Nat, k: Nat) -> Real:
    return 0 if p < k else (real(1) if p == k else 0) - sum(sum(UG0(q, l) * USr(0 + p, 0 + l) for l in range(q + 1)) / sum(UG0(q, l) * USr(0 + q, 0 + l) for l in range(q + 1)) * UG0(q, k) for q in range(p))
@table(51)
def UN0(p: Nat) -> Real:
    return sum(UG0(p, l) * USr(0 + p, 0 + l) for l in range(p + 1))
assert all(0 < UN0(p) for p in range(51))
@table(21, 21)
def UG1(p: Nat, k: Nat) -> Real:
    return 0 if p < k else (real(1) if p == k else 0) - sum(sum(UG1(q, l) * USr(51 + p, 51 + l) for l in range(q + 1)) / sum(UG1(q, l) * USr(51 + q, 51 + l) for l in range(q + 1)) * UG1(q, k) for q in range(p))
@table(21)
def UN1(p: Nat) -> Real:
    return sum(UG1(p, l) * USr(51 + p, 51 + l) for l in range(p + 1))
assert all(0 < UN1(p) for p in range(21))
@table(72, 51)
def Uum(p: Nat, t: Nat) -> Real:
    return 1 / sqrt(UN0(p)) * UG0(p, t) if p < 51 else 1 / sqrt(UN1(p - 51)) * UG1(p - 51, t) if p < 72 and t < 21 else 0 if p < 72 else 1
def Apa(p: Nat) -> Nat:
    return 0 if p < 36 else 1 if p < 50 else 0 if p < 151 else 1 if p < 231 else 0
def Arl(p: Nat) -> Nat:
    return 50 * Apa(p) if p < 231 else p - 231
def Arn(p: Nat) -> Nat:
    return 89 - Arl(p) if p < 50 else 529 - Arl(p) if p < 231 else 1
def Ac0(i: Nat, j: Nat) -> Real: ...
def Arot(i: Nat, j: Nat) -> Real: ...
def Ac1(i: Nat, j: Nat) -> Real: ...
def Ae0r(i: Nat) -> Real: ...
def Ae0c(i: Nat) -> Real: ...
def Ae0Tq0(i: Nat, j: Nat) -> Nat: ...
def Ae0Tq1(i: Nat, j: Nat) -> Nat: ...
def Ae0Tq2(i: Nat, j: Nat) -> Nat: ...
def Ae0Tq3(i: Nat, j: Nat) -> Nat: ...
def Ae0T(i: Nat, j: Nat) -> Real:
    z = 1 * Ae0Tq0(i, j) + 256 * Ae0Tq1(i, j) + 65536 * Ae0Tq2(i, j) + 16777216 * Ae0Tq3(i, j)
    return (real(z // 2) if z % 2 == 0 else -real(z // 2 + 1)) * Ae0r(i) * Ae0c(j)
def Ae0(j: Nat, i: Nat) -> Real:
    return Ae0T(i, j)
def Ae1r(i: Nat) -> Real: ...
def Ae1c(i: Nat) -> Real: ...
def Ae1Tq0(i: Nat, j: Nat) -> Nat: ...
def Ae1Tq1(i: Nat, j: Nat) -> Nat: ...
def Ae1Tq2(i: Nat, j: Nat) -> Nat: ...
def Ae1T(i: Nat, j: Nat) -> Real:
    z = 1 * Ae1Tq0(i, j) + 256 * Ae1Tq1(i, j) + 65536 * Ae1Tq2(i, j)
    return (real(z // 2) if z % 2 == 0 else -real(z // 2 + 1)) * Ae1r(i) * Ae1c(j)
def Ae1(j: Nat, i: Nat) -> Real:
    return Ae1T(i, j)
def Ac2(p: Nat, t: Nat) -> Real:
    return (0.5 if t == p else 0) if p < 2 else Ac0(p, t)
@table(233, 529)
def Arc(p: Nat, t: Nat) -> Real:
    return (sum(Arot(p, j) * Ac2(j, t) for j in range(36)) if p < 36 else Ac1(p - 36, t) if p < 50 else Ae0(p - 50, t) if p < 151 else Ae1(p - 151, t) if p < 231 else 0.5) if t < Arn(p) else 0
def Aul(p: Nat) -> Nat:
    return 0 if p < 36 else 36 if p < 50 else p
def Aun(p: Nat) -> Nat:
    return p + 1 - Aul(p)
@table(50, 89)
def ASh(p: Nat, k: Nat) -> Real:
    return sum(Arc(p, t) * Tov(Apa(p), k, (Arl(p) + t)) for t in range(Arn(p)))
@table(50, 50)
def ASr(p: Nat, q: Nat) -> Real:
    return sum(Arc(p, t) * ASh(q, Arl(p) + t) for t in range(Arn(p)))
@table(36, 36)
def AG0(p: Nat, k: Nat) -> Real:
    return 0 if p < k else (real(1) if p == k else 0) - sum(sum(AG0(q, l) * ASr(0 + p, 0 + l) for l in range(q + 1)) / sum(AG0(q, l) * ASr(0 + q, 0 + l) for l in range(q + 1)) * AG0(q, k) for q in range(p))
@table(36)
def AN0(p: Nat) -> Real:
    return sum(AG0(p, l) * ASr(0 + p, 0 + l) for l in range(p + 1))
assert all(0 < AN0(p) for p in range(36))
@table(14, 14)
def AG1(p: Nat, k: Nat) -> Real:
    return 0 if p < k else (real(1) if p == k else 0) - sum(sum(AG1(q, l) * ASr(36 + p, 36 + l) for l in range(q + 1)) / sum(AG1(q, l) * ASr(36 + q, 36 + l) for l in range(q + 1)) * AG1(q, k) for q in range(p))
@table(14)
def AN1(p: Nat) -> Real:
    return sum(AG1(p, l) * ASr(36 + p, 36 + l) for l in range(p + 1))
assert all(0 < AN1(p) for p in range(14))
@table(233, 36)
def Aum(p: Nat, t: Nat) -> Real:
    return 1 / sqrt(AN0(p)) * AG0(p, t) if p < 36 else 1 / sqrt(AN1(p - 36)) * AG1(p - 36, t) if p < 50 and t < 14 else 0 if p < 50 else 1
@table(2, 1365, 233)
def Stxr(s: Nat, k: Nat, p: Nat) -> Real:
    return sum(Arc(p, t) * Tov(s, k, (Arl(p) + t)) for t in range(Arn(p))) if Apa(p) == s else 0
@table(2, 1365, 233)
def Stx(s: Nat, k: Nat, p: Nat) -> Real:
    return sum(Aum(p, t) * Stxr(s, k, Aul(p) + t) for t in range(Aun(p)))
@table(2, 233, 233)
def Sxxr(s: Nat, q: Nat, p: Nat) -> Real:
    return sum(Arc(p, t) * Stx(s, (Arl(p) + t), q) for t in range(Arn(p))) if Apa(p) == s else 0
@table(2, 233, 233)
def Sxx(s: Nat, q: Nat, p: Nat) -> Real:
    return sum(Aum(p, t) * Sxxr(s, q, Aul(p) + t) for t in range(Aun(p)))
@table(233, 233)
def Sx(p: Nat, q: Nat) -> Real:
    return Sxx(0, q, p) + Sxx(1, q, p)
def kc(i: Nat) -> Real: ...
def Trrf(c: Nat, s: Nat, i: Nat, k: Nat) -> Real:
    return Srr(c, s, i, k)
@table(3, 2, 1365, 683)
def Trrt(c: Nat, s: Nat, i: Nat, k: Nat) -> Real:
    return Trrf(c, s, i, fold(1365, i, k))
def Trr(c: Nat, s: Nat, i: Nat, k: Nat) -> Real:
    return Trrt(c, s, i, unf(1365, i, k)) if unf(1365, i, k) <= 682 and fold(1365, i, unf(1365, i, k)) == k else Trrt(c, s, k, unf(1365, k, i)) if fold(1365, k, unf(1365, k, i)) == i else Trrf(c, s, i, k)
def Tkinf(s: Nat, i: Nat, k: Nat) -> Real:
    return Skin(s, i, k)
@table(2, 1365, 683)
def Tkint(s: Nat, i: Nat, k: Nat) -> Real:
    return Tkinf(s, i, fold(1365, i, k))
def Tkin(s: Nat, i: Nat, k: Nat) -> Real:
    return Tkint(s, i, unf(1365, i, k)) if unf(1365, i, k) <= 682 and fold(1365, i, unf(1365, i, k)) == k else Tkint(s, k, unf(1365, k, i)) if fold(1365, k, unf(1365, k, i)) == i else Tkinf(s, i, k)
def TVnf(s: Nat, i: Nat, k: Nat) -> Real:
    return SVn(s, i, k)
@table(2, 1365, 683)
def TVnt(s: Nat, i: Nat, k: Nat) -> Real:
    return TVnf(s, i, fold(1365, i, k))
def TVn(s: Nat, i: Nat, k: Nat) -> Real:
    return TVnt(s, i, unf(1365, i, k)) if unf(1365, i, k) <= 682 and fold(1365, i, unf(1365, i, k)) == k else TVnt(s, k, unf(1365, k, i)) if fold(1365, k, unf(1365, k, i)) == i else TVnf(s, i, k)
def TovCf(s: Nat, i: Nat, k: Nat) -> Real:
    return SovC(s, i, k)
@table(2, 1365, 683)
def TovCt(s: Nat, i: Nat, k: Nat) -> Real:
    return TovCf(s, i, fold(1365, i, k))
def TovC(s: Nat, i: Nat, k: Nat) -> Real:
    return TovCt(s, i, unf(1365, i, k)) if unf(1365, i, k) <= 682 and fold(1365, i, unf(1365, i, k)) == k else TovCt(s, k, unf(1365, k, i)) if fold(1365, k, unf(1365, k, i)) == i else TovCf(s, i, k)
def TgmCCf(s: Nat, i: Nat, k: Nat) -> Real:
    return SgmCC(s, i, k)
@table(2, 1365, 683)
def TgmCCt(s: Nat, i: Nat, k: Nat) -> Real:
    return TgmCCf(s, i, fold(1365, i, k))
def TgmCC(s: Nat, i: Nat, k: Nat) -> Real:
    return TgmCCt(s, i, unf(1365, i, k)) if unf(1365, i, k) <= 682 and fold(1365, i, unf(1365, i, k)) == k else TgmCCt(s, k, unf(1365, k, i)) if fold(1365, k, unf(1365, k, i)) == i else TgmCCf(s, i, k)
@table(231, 231)
def Cx(k: Nat, l: Nat) -> Real:
    return ((sum(Aum(l, t) * ASr(Aul(l) + t, k) for t in range(Aun(l))) if Apa(l) == Apa(k) else 0) if l < 50 else 0) if k < 50 else real(1) if k == l else 0
def flr(x: Real, n: Nat, b: Nat) -> Nat:
    return n if b == 0 else flr(x, n if x < n + 2 ** (b - 1) else n + 2 ** (b - 1), b - 1)
def floor(x: Real) -> Nat:
    return 0 if x < 1 else flr(x, 0, 17 if x < 131071.5 else 36)
def nocc(i: Nat) -> Real:
    return real(2) if i < 2 else real(1) if i < 4 else 0
def wr0(i: Nat) -> Real: ...
@table(1497)
def wK0(k: Nat) -> Real:
    return abs(wr0(k))
lam0 = real(0.145)
th0 = real(0.48)
om0 = real(0.045)
eta0 = real(0.345)
De0 = real(0.062)
ka0 = real(0.39)
cc0 = real(0.88)
Rb0 = real(16.5)
ep0 = -0.459 + lam0
def gx00(i: Nat) -> Real: ...
@table(3, 398)
def gr00(e: Nat, n: Nat) -> Real:
    return (gx00(n) - nc(e, 0)) ** 2 - max((gx00(n + 1) - gx00(n)) ** 2, (gx00(n) - gx00(n - 1)) ** 2) / 4
def gx01(i: Nat) -> Real: ...
@table(3, 363)
def gr01(e: Nat, n: Nat) -> Real:
    return (gx01(n) - nc(e, 1)) ** 2 - max((gx01(n + 1) - gx01(n)) ** 2, (gx01(n) - gx01(n - 1)) ** 2) / 4
def gx02(i: Nat) -> Real: ...
@table(3, 152)
def gr02(e: Nat, n: Nat) -> Real:
    return (gx02(n) - nc(e, 2)) ** 2 - max((gx02(n + 1) - gx02(n)) ** 2, (gx02(n) - gx02(n - 1)) ** 2) / 4
def ax00u0(k: Nat, n: Nat) -> Real:
    a = ex(1365 + k)
    x = ((gx00(n) + gx00(n + 1)) / 2 - px(1365 + k))
    h = ((gx00(n + 1) - gx00(n)) / 2)
    return wK0(k) * 65536 * exp(a * x * (2 * h - x))
def ax00u1(k: Nat, n: Nat) -> Real:
    a = ex(1365 + k)
    x = ((gx00(n) + gx00(n + 1)) / 2 - px(1365 + k))
    h = ((gx00(n + 1) - gx00(n)) / 2)
    return wK0(k) * 65536 * exp(-(a * x * (2 * h + x)))
def ax00l0(k: Nat, n: Nat) -> Real:
    a = ex(1365 + k)
    x = ((gx00(n) + gx00(n + 1)) / 2 - px(1365 + k))
    h = ((gx00(n + 1) - gx00(n)) / 2)
    return wK0(k) * 65536 * exp(-(a * x * x)) * (1 + a * h * (2 * x - h))
def ax00l1(k: Nat, n: Nat) -> Real:
    a = ex(1365 + k)
    x = ((gx00(n) + gx00(n + 1)) / 2 - px(1365 + k))
    h = ((gx00(n + 1) - gx00(n)) / 2)
    return wK0(k) * 65536 * exp(-(a * x * x)) * (1 - a * h * (2 * x + h))
@table(398, 1497)
def ax00h(n: Nat, k: Nat) -> Nat:
    return floor(max(ax00u0(k, n), 0 if n == 0 else ax00u1(k, n - 1))) + 1
@table(398, 1497)
def ax00l(n: Nat, k: Nat) -> Nat:
    return 0 if ax00h(n, k) < 2 or n == 397 or ax00l1(k, n) < 0.000001 or ax00l0(k, n - 1) < 0.000001 else floor(ax00l0(k, n) if n == 0 else min(ax00l0(k, n), ax00l1(k, n - 1)))
assert all(ax00u0(k, n) <= ax00h(n, k) and ax00u1(k, n) <= ax00h(n + 1, k) and (ax00l(n, k) + ax00l(n + 1, k) == 0 or ax00l(n, k) <= ax00l0(k, n) and ax00l(n + 1, k) <= ax00l1(k, n)) for k in range(1497) for n in range(397))
def ax01u0(k: Nat, n: Nat) -> Real:
    a = ex(1365 + k)
    x = ((gx00(n) + gx00(n + 1)) / 2 - px(1365 + k))
    h = ((gx00(n + 1) - gx00(n)) / 2)
    return wK0(k) * ex(1365 + k) * 65536 * exp(a * x * (2 * h - x))
def ax01u1(k: Nat, n: Nat) -> Real:
    a = ex(1365 + k)
    x = ((gx00(n) + gx00(n + 1)) / 2 - px(1365 + k))
    h = ((gx00(n + 1) - gx00(n)) / 2)
    return wK0(k) * ex(1365 + k) * 65536 * exp(-(a * x * (2 * h + x)))
def ax01l0(k: Nat, n: Nat) -> Real:
    a = ex(1365 + k)
    x = ((gx00(n) + gx00(n + 1)) / 2 - px(1365 + k))
    h = ((gx00(n + 1) - gx00(n)) / 2)
    return wK0(k) * ex(1365 + k) * 65536 * exp(-(a * x * x)) * (1 + a * h * (2 * x - h))
def ax01l1(k: Nat, n: Nat) -> Real:
    a = ex(1365 + k)
    x = ((gx00(n) + gx00(n + 1)) / 2 - px(1365 + k))
    h = ((gx00(n + 1) - gx00(n)) / 2)
    return wK0(k) * ex(1365 + k) * 65536 * exp(-(a * x * x)) * (1 - a * h * (2 * x + h))
@table(398, 1497)
def ax01h(n: Nat, k: Nat) -> Nat:
    return floor(max(ax01u0(k, n), 0 if n == 0 else ax01u1(k, n - 1))) + 1
@table(398, 1497)
def ax01l(n: Nat, k: Nat) -> Nat:
    return 0 if ax01h(n, k) < 2 or n == 397 or ax01l1(k, n) < 0.000001 or ax01l0(k, n - 1) < 0.000001 else floor(ax01l0(k, n) if n == 0 else min(ax01l0(k, n), ax01l1(k, n - 1)))
assert all(ax01u0(k, n) <= ax01h(n, k) and ax01u1(k, n) <= ax01h(n + 1, k) and (ax01l(n, k) + ax01l(n + 1, k) == 0 or ax01l(n, k) <= ax01l0(k, n) and ax01l(n + 1, k) <= ax01l1(k, n)) for k in range(1497) for n in range(397))
def ax02u0(k: Nat, n: Nat) -> Real:
    a = ex(1365 + k)
    x = ((gx01(n) + gx01(n + 1)) / 2 - py(1365 + k))
    h = ((gx01(n + 1) - gx01(n)) / 2)
    return 65536 * exp(a * x * (2 * h - x))
def ax02u1(k: Nat, n: Nat) -> Real:
    a = ex(1365 + k)
    x = ((gx01(n) + gx01(n + 1)) / 2 - py(1365 + k))
    h = ((gx01(n + 1) - gx01(n)) / 2)
    return 65536 * exp(-(a * x * (2 * h + x)))
def ax02l0(k: Nat, n: Nat) -> Real:
    a = ex(1365 + k)
    x = ((gx01(n) + gx01(n + 1)) / 2 - py(1365 + k))
    h = ((gx01(n + 1) - gx01(n)) / 2)
    return 65536 * exp(-(a * x * x)) * (1 + a * h * (2 * x - h))
def ax02l1(k: Nat, n: Nat) -> Real:
    a = ex(1365 + k)
    x = ((gx01(n) + gx01(n + 1)) / 2 - py(1365 + k))
    h = ((gx01(n + 1) - gx01(n)) / 2)
    return 65536 * exp(-(a * x * x)) * (1 - a * h * (2 * x + h))
@table(363, 1497)
def ax02h(n: Nat, k: Nat) -> Nat:
    return floor(max(ax02u0(k, n), 0 if n == 0 else ax02u1(k, n - 1))) + 1
@table(363, 1497)
def ax02l(n: Nat, k: Nat) -> Nat:
    return 0 if ax02h(n, k) < 2 or n == 362 or ax02l1(k, n) < 0.000001 or ax02l0(k, n - 1) < 0.000001 else floor(ax02l0(k, n) if n == 0 else min(ax02l0(k, n), ax02l1(k, n - 1)))
assert all(ax02u0(k, n) <= ax02h(n, k) and ax02u1(k, n) <= ax02h(n + 1, k) and (ax02l(n, k) + ax02l(n + 1, k) == 0 or ax02l(n, k) <= ax02l0(k, n) and ax02l(n + 1, k) <= ax02l1(k, n)) for k in range(1497) for n in range(362))
def ax03u0(k: Nat, n: Nat) -> Real:
    a = ex(1365 + k)
    x = ((gx02(n) + gx02(n + 1)) / 2 - pz(1365 + k))
    h = ((gx02(n + 1) - gx02(n)) / 2)
    return 65536 * exp(a * x * (2 * h - x))
def ax03u1(k: Nat, n: Nat) -> Real:
    a = ex(1365 + k)
    x = ((gx02(n) + gx02(n + 1)) / 2 - pz(1365 + k))
    h = ((gx02(n + 1) - gx02(n)) / 2)
    return 65536 * exp(-(a * x * (2 * h + x)))
def ax03l0(k: Nat, n: Nat) -> Real:
    a = ex(1365 + k)
    x = ((gx02(n) + gx02(n + 1)) / 2 - pz(1365 + k))
    h = ((gx02(n + 1) - gx02(n)) / 2)
    return 65536 * exp(-(a * x * x)) * (1 + a * h * (2 * x - h))
def ax03l1(k: Nat, n: Nat) -> Real:
    a = ex(1365 + k)
    x = ((gx02(n) + gx02(n + 1)) / 2 - pz(1365 + k))
    h = ((gx02(n + 1) - gx02(n)) / 2)
    return 65536 * exp(-(a * x * x)) * (1 - a * h * (2 * x + h))
@table(152, 1497)
def ax03h(n: Nat, k: Nat) -> Nat:
    return floor(max(ax03u0(k, n), 0 if n == 0 else ax03u1(k, n - 1))) + 1
@table(152, 1497)
def ax03l(n: Nat, k: Nat) -> Nat:
    return 0 if ax03h(n, k) < 2 or n == 151 or ax03l1(k, n) < 0.000001 or ax03l0(k, n - 1) < 0.000001 else floor(ax03l0(k, n) if n == 0 else min(ax03l0(k, n), ax03l1(k, n - 1)))
assert all(ax03u0(k, n) <= ax03h(n, k) and ax03u1(k, n) <= ax03h(n + 1, k) and (ax03l(n, k) + ax03l(n + 1, k) == 0 or ax03l(n, k) <= ax03l0(k, n) and ax03l(n + 1, k) <= ax03l1(k, n)) for k in range(1497) for n in range(151))
def ax04u0(k: Nat, n: Nat) -> Real:
    a = ex(1365 + k)
    x = ((gx02(n) + gx02(n + 1)) / 2 - -pz(1365 + k))
    h = ((gx02(n + 1) - gx02(n)) / 2)
    return 65536 * exp(a * x * (2 * h - x))
# Left out here: 157 repetitive lines, which define ax04u1, ax04l0, ax04l1, ax04h, ax04l, ax05u0, ax05u1, ax05l0, ax05l1, ax05h, ax05l, ax06u0 and more.

@table(152, 1497)
def az0h(n: Nat, k: Nat) -> Nat:
    return ax08h(n, k) + ax09h(n, k)
@table(152, 1497)
def az0l(n: Nat, k: Nat) -> Nat:
    return ax03l(n, k) + ax04l(n, k)
def gl0(i: Nat, j: Nat) -> Nat: ...
def gn0(i: Nat) -> Nat: ...
@table(2300, 1497)
def gcn0(c: Nat, k: Nat) -> Nat:
    return sum(1 if gl0(c, t) == k else 0 for t in range(gn0(c)))
assert all(all(gl0(c, t) < 1497 for t in range(gn0(c))) and all(gcn0(c, k) <= 1 for k in range(1497)) for c in range(2300)) and all(az0h(l, k) <= 3000000 for l in range(152) for k in range(1497))
@table(398, 363)
def grest0(i: Nat, j: Nat) -> Nat:
    return sum(ax05h(i, k) * ax07h(j, k) * 3000000 if gcn0(i // 8 * 46 + j // 8, k) == 0 else 0 for k in range(1497))
def gp0h(i: Nat, j: Nat, l: Nat, k: Nat) -> Nat:
    return ax05h(i, k) * ax07h(j, k) * az0h(l, k)
def gs0h(c: Nat, i: Nat, j: Nat, l: Nat) -> Nat:
    return sum(gp0h(i, j, l, gl0(c, t)) for t in range(gn0(c)))
def gp0l(i: Nat, j: Nat, l: Nat, k: Nat) -> Nat:
    return ax01l(i, k) * ax02l(j, k) * az0l(l, k)
def gs0l(c: Nat, i: Nat, j: Nat, l: Nat) -> Nat:
    return sum(gp0l(i, j, l, gl0(c, t)) for t in range(gn0(c)))
@table(3, 152)
def grz0(e: Nat, n: Nat) -> Real:
    return gr02(e, n) + 0.001 ** 2
gth0 = th0 * real(1048576) ** 3
gc0 = (1 + om0) * real(65536) ** 3
gka0 = ka0 * real(65536) ** 3
assert all(gs0h(i // 8 * 46 + j // 8, i, j, l) + grest0(i, j) <= gth0 and all(0 < gr00(e, i) + gr01(e, j) + grz0(e, l) for e in range(3)) and gc0 * sum(nz(e) / sqrt(gr00(e, i) + gr01(e, j) + grz0(e, l)) for e in range(3)) <= gka0 + gs0l(i // 8 * 46 + j // 8, i, j, l) for i in range(398) for j in range(363) for l in range(152))
assert all(gx00(0) <= px(1365 + k) and px(1365 + k) <= gx00(397) for k in range(1497))
assert all(nc(e, 0) + Rb0 <= gx00(397) and gx00(0) + Rb0 <= nc(e, 0) for e in range(3))
assert all(gx01(0) <= py(1365 + k) and py(1365 + k) <= gx01(362) for k in range(1497))
assert all(nc(e, 1) + Rb0 <= gx01(362) and gx01(0) + Rb0 <= nc(e, 1) for e in range(3))
assert all(gx02(0) <= pz(1365 + k) and pz(1365 + k) <= gx02(151) for k in range(1497))
assert all(nc(e, 2) + Rb0 <= gx02(151) for e in range(3))
assert gx02(0) == 0 and 0 < Rb0 and 6 * (1 + om0) <= ka0 * Rb0 and 0 < om0 and 0 < eta0 and 0.75 <= cc0 and eta0 + th0 + 0.016 * (1 + om0) + max(lam0, 0) * (4.5 * (cc0 ** 3 - cc0 / 2)) <= 1 and ka0 + ep0 + max(lam0, 0) * (8 * cc0 ** 2 * (1 - cc0 ** 2) - 32 * (cc0 ** 3 - cc0 / 2) * (1 - cc0)) <= lam0
@table(1497)
def kK0(k: Nat) -> Real:
    return wK0(k) * ex(1365 + k) / Z(ex(1365 + k)) * Z(ex(1365 + k) + ex(1365 + k)) / 2
def yU0(i: Nat) -> Real: ...
@table(13)
def xw0(i: Nat) -> Real:
    return De0 * nocc(i) - abs(yU0(i))
@table(13)
def dU0(i: Nat) -> Real:
    return abs(yU0(i)) + 0.001
def Gx0(i: Nat, j: Nat) -> Real: ...
def Ya0(i: Nat, j: Nat) -> Real: ...
def Br0(i: Nat, j: Nat) -> Real: ...
assert all(0 <= dU0(k) + xw0(k) for k in range(13)) and all(0 <= kc(k) for k in range(231))
def b00c0r(i: Nat) -> Real: ...
def b00c0c(i: Nat) -> Real: ...
def b00c0Tq0(i: Nat, j: Nat) -> Nat: ...
def b00c0Tq1(i: Nat, j: Nat) -> Nat: ...
def b00c0Tq2(i: Nat, j: Nat) -> Nat: ...
def b00c0T(i: Nat, j: Nat) -> Real:
    z = 1 * b00c0Tq0(i, j) + 256 * b00c0Tq1(i, j) + 65536 * b00c0Tq2(i, j)
    return (real(z // 2) if z % 2 == 0 else -real(z // 2 + 1)) * b00c0r(i) * b00c0c(j)
def b00c0(j: Nat, i: Nat) -> Real:
    return b00c0T(i, j)
def b00c1r(i: Nat) -> Real: ...
def b00c1c(i: Nat) -> Real: ...
def b00c1Tq0(i: Nat, j: Nat) -> Nat: ...
def b00c1Tq1(i: Nat, j: Nat) -> Nat: ...
def b00c1Tq2(i: Nat, j: Nat) -> Nat: ...
def b00c1T(i: Nat, j: Nat) -> Real:
    z = 1 * b00c1Tq0(i, j) + 256 * b00c1Tq1(i, j) + 65536 * b00c1Tq2(i, j)
    return (real(z // 2) if z % 2 == 0 else -real(z // 2 + 1)) * b00c1r(i) * b00c1c(j)
def b00c1(j: Nat, i: Nat) -> Real:
    return b00c1T(i, j)
def b00c2r(i: Nat) -> Real: ...
def b00c2c(i: Nat) -> Real: ...
def b00c2Tq0(i: Nat, j: Nat) -> Nat: ...
def b00c2Tq1(i: Nat, j: Nat) -> Nat: ...
def b00c2T(i: Nat, j: Nat) -> Real:
    z = 1 * b00c2Tq0(i, j) + 256 * b00c2Tq1(i, j)
    return (real(z // 2) if z % 2 == 0 else -real(z // 2 + 1)) * b00c2r(i) * b00c2c(j)
def b00c2(j: Nat, i: Nat) -> Real:
    return b00c2T(i, j)
def b00c3r(i: Nat) -> Real: ...
def b00c3c(i: Nat) -> Real: ...
def b00c3Tq0(i: Nat, j: Nat) -> Nat: ...
def b00c3Tq1(i: Nat, j: Nat) -> Nat: ...
def b00c3T(i: Nat, j: Nat) -> Real:
    z = 1 * b00c3Tq0(i, j) + 256 * b00c3Tq1(i, j)
    return (real(z // 2) if z % 2 == 0 else -real(z // 2 + 1)) * b00c3r(i) * b00c3c(j)
def b00c3(j: Nat, i: Nat) -> Real:
    return b00c3T(i, j)
def b00ix(i: Nat, j: Nat) -> Nat: ...
def b00n(i: Nat) -> Nat: ...
def b00W(i: Nat, j: Nat) -> Real: ...
def b00Yl(i: Nat, j: Nat) -> Real: ...
def b00Y(k: Nat, l: Nat) -> Real:
    return b00Yl(max(k, l), min(k, l))
@table(4, 291, 1365)
def b00c(c: Nat, j: Nat, t: Nat) -> Real:
    return (b00c0(j - 0, 1365 * c + t) if j < 8 else b00c1(j - 8, 765 * c + t) if j < 36 else b00c2(j - 36, 543 * c + t) if j < 251 else b00c3(j - 251, 689 * c + t)) if t < b00n(j) else 0
@table(291, 1365)
def b00p(j: Nat, t: Nat) -> Real:
    return ep0 * b00c(0, j, t) + sum(nz(c) * b00c(c + 1, j, t) for c in range(3))
def b00Shf(j: Nat, k: Nat) -> Real:
    return sum(b00c(0, j, t) * Tov(0, k, b00ix(j, t)) for t in range(b00n(j)))
@table(291, 1365)
def b00Sh(j: Nat, k: Nat) -> Real:
    return b00Shf(j, k)
@table(291, 231)
def b00SA(j: Nat, p: Nat) -> Real:
    return sum(Arc(p, t) * b00Sh(j, (Arl(p) + t)) for t in range(Arn(p))) if Apa(p) == 0 else 0
@table(291, 13)
def b00SUr(j: Nat, p: Nat) -> Real:
    return sum(Urc(p, t) * b00Sh(j, 529 + (Url(p) + t)) for t in range(Urn(p))) if Upa(p) == 0 else 0
@table(291, 13)
def b00SU(j: Nat, p: Nat) -> Real:
    return sum(Uum(p, t) * b00SUr(j, Uul(p) + t) for t in range(Uun(p)))
@table(291, 2391)
def b00S(j: Nat, i: Nat) -> Real:
    return b00Shf(j, 1365 + i) if i < 1497 else b00SU(j, i - 1497) if i - 1497 < 13 else sum(Gx0(i - 1497 - 13, t) * b00SA(j, t) for t in range(231)) if i - 1497 - 13 < 50 else b00Sh(j, 765 + (i - 1497 - 13 - 50)) - sum(Br0(i - 1497 - 13 - 50, t) * b00SA(j, t) for t in range(50)) if i - 1497 - 13 - 50 < 600 else b00SA(j, i - 1497 - 13 - 50 - 600)
def b00gChf(j: Nat, k: Nat) -> Real:
    return sum(b00c(0, j, t) * SgmC(0, k, b00ix(j, t)) for t in range(b00n(j)))
@table(291, 1365)
def b00gCh(j: Nat, k: Nat) -> Real:
    return b00gChf(j, k)
@table(291, 231)
def b00gCA(j: Nat, p: Nat) -> Real:
    return sum(Arc(p, t) * b00gCh(j, (Arl(p) + t)) for t in range(Arn(p))) if Apa(p) == 0 else 0
@table(291, 13)
def b00gCUr(j: Nat, p: Nat) -> Real:
    return sum(Urc(p, t) * b00gCh(j, 529 + (Url(p) + t)) for t in range(Urn(p))) if Upa(p) == 0 else 0
@table(291, 13)
def b00gCU(j: Nat, p: Nat) -> Real:
    return sum(Uum(p, t) * b00gCUr(j, Uul(p) + t) for t in range(Uun(p)))
@table(291, 2391)
def b00gC(j: Nat, i: Nat) -> Real:
    return b00gChf(j, 1365 + i) if i < 1497 else b00gCU(j, i - 1497) if i - 1497 < 13 else sum(Gx0(i - 1497 - 13, t) * b00gCA(j, t) for t in range(231)) if i - 1497 - 13 < 50 else b00gCh(j, 765 + (i - 1497 - 13 - 50)) - sum(Br0(i - 1497 - 13 - 50, t) * b00gCA(j, t) for t in range(50)) if i - 1497 - 13 - 50 < 600 else b00gCA(j, i - 1497 - 13 - 50 - 600)
def b00gPhf(j: Nat, k: Nat) -> Real:
    return sum(b00p(j, t) * Tgm(0, k, b00ix(j, t)) for t in range(b00n(j)))
@table(291, 1365)
def b00gPh(j: Nat, k: Nat) -> Real:
    return b00gPhf(j, k)
@table(291, 231)
def b00gPA(j: Nat, p: Nat) -> Real:
    return sum(Arc(p, t) * b00gPh(j, (Arl(p) + t)) for t in range(Arn(p))) if Apa(p) == 0 else 0
@table(291, 13)
def b00gPUr(j: Nat, p: Nat) -> Real:
    return sum(Urc(p, t) * b00gPh(j, 529 + (Url(p) + t)) for t in range(Urn(p))) if Upa(p) == 0 else 0
@table(291, 13)
def b00gPU(j: Nat, p: Nat) -> Real:
    return sum(Uum(p, t) * b00gPUr(j, Uul(p) + t) for t in range(Uun(p)))
@table(291, 2391)
def b00gP(j: Nat, i: Nat) -> Real:
    return b00gPhf(j, 1365 + i) if i < 1497 else b00gPU(j, i - 1497) if i - 1497 < 13 else sum(Gx0(i - 1497 - 13, t) * b00gPA(j, t) for t in range(231)) if i - 1497 - 13 < 50 else b00gPh(j, 765 + (i - 1497 - 13 - 50)) - sum(Br0(i - 1497 - 13 - 50, t) * b00gPA(j, t) for t in range(50)) if i - 1497 - 13 - 50 < 600 else b00gPA(j, i - 1497 - 13 - 50 - 600)
def b00gi(j: Nat) -> Nat:
    return j if j < 1365 else j + 0
def b00g0f(j: Nat, k: Nat) -> Real:
    return Tgm(0, b00gi(j), k) if k < 1365 else Tgm(0, k, b00gi(j)) if j < 1365 else Sgm(0, k, b00gi(j))
def b00g0(j: Nat, k: Nat) -> Real:
    return Tgm(0, b00gi(j), k) if k < 1365 else Tgm(0, k, b00gi(j)) if j < 1365 else Sgm(0, k, b00gi(j))
@table(2862, 231)
def b00g1A(j: Nat, p: Nat) -> Real:
    return sum(Arc(p, t) * b00g0(j, (Arl(p) + t)) for t in range(Arn(p))) if Apa(p) == 0 else 0
@table(2862, 13)
def b00g1Ur(j: Nat, p: Nat) -> Real:
    return sum(Urc(p, t) * b00g0(j, 529 + (Url(p) + t)) for t in range(Urn(p))) if Upa(p) == 0 else 0
@table(2862, 13)
def b00g1U(j: Nat, p: Nat) -> Real:
    return sum(Uum(p, t) * b00g1Ur(j, Uul(p) + t) for t in range(Uun(p)))
@table(2862, 2391)
def b00g1(j: Nat, i: Nat) -> Real:
    return b00g0f(j, 1365 + i) if i < 1497 else b00g1U(j, i - 1497) if i - 1497 < 13 else sum(Gx0(i - 1497 - 13, t) * b00g1A(j, t) for t in range(231)) if i - 1497 - 13 < 50 else b00g0(j, 765 + (i - 1497 - 13 - 50)) - sum(Br0(i - 1497 - 13 - 50, t) * b00g1A(j, t) for t in range(50)) if i - 1497 - 13 - 50 < 600 else b00g1A(j, i - 1497 - 13 - 50 - 600)
def b00g2f(j: Nat, k: Nat) -> Real:
    return b00g1(k - 0, j)
@table(1, 231)
def b00g3A(k: Nat, p: Nat) -> Real:
    return sum(Arc(p, t) * Sgm(0, k, (Arl(p) + t)) for t in range(Arn(p))) if Apa(p) == 0 else 0
@table(1, 13)
def b00g3Ur(k: Nat, p: Nat) -> Real:
    return sum(Urc(p, t) * Sgm(0, k, 529 + (Url(p) + t)) for t in range(Urn(p))) if Upa(p) == 0 else 0
@table(1, 13)
def b00g3U(k: Nat, p: Nat) -> Real:
    return sum(Uum(p, t) * b00g3Ur(k, Uul(p) + t) for t in range(Uun(p)))
def b00g3(k: Nat, j: Nat) -> Real:
    return Sgm(0, k, 1365 + j) if j < 1497 else b00g3U(k, j - 1497) if j - 1497 < 13 else sum(Gx0(j - 1497 - 13, t) * b00g3A(k, t) for t in range(231)) if j - 1497 - 13 < 50 else Sgm(0, k, 765 + (j - 1497 - 13 - 50)) - sum(Br0(j - 1497 - 13 - 50, t) * b00g3A(k, t) for t in range(50)) if j - 1497 - 13 - 50 < 600 else b00g3A(k, j - 1497 - 13 - 50 - 600)
def b00g4f(j: Nat, k: Nat) -> Real:
    return b00g1(k if k < 1365 else k - 0, j) if b00gi(k if k < 1365 else k - 0) == k else b00g3(k, j)
def b00g4(j: Nat, k: Nat) -> Real:
    return b00g1(k if k < 1365 else k - 0, j) if b00gi(k if k < 1365 else k - 0) == k else b00g3(k, j)
@table(2391, 231)
def b00GA(j: Nat, p: Nat) -> Real:
    return sum(Arc(p, t) * b00g4(j, (Arl(p) + t)) for t in range(Arn(p))) if Apa(p) == 0 else 0
@table(2391, 13)
def b00GUr(j: Nat, p: Nat) -> Real:
    return sum(Urc(p, t) * b00g4(j, 529 + (Url(p) + t)) for t in range(Urn(p))) if Upa(p) == 0 else 0
@table(2391, 13)
def b00GU(j: Nat, p: Nat) -> Real:
    return sum(Uum(p, t) * b00GUr(j, Uul(p) + t) for t in range(Uun(p)))
@table(2391, 2391)
def b00G(j: Nat, i: Nat) -> Real:
    return b00g4f(j, 1365 + i) if i < 1497 else b00GU(j, i - 1497) if i - 1497 < 13 else sum(Gx0(i - 1497 - 13, t) * b00GA(j, t) for t in range(231)) if i - 1497 - 13 < 50 else b00g4(j, 765 + (i - 1497 - 13 - 50)) - sum(Br0(i - 1497 - 13 - 50, t) * b00GA(j, t) for t in range(50)) if i - 1497 - 13 - 50 < 600 else b00GA(j, i - 1497 - 13 - 50 - 600)
def b00k(i: Nat) -> Real:
    return kK0(i) if i < 1497 else dU0(i - 1497) + xw0(i - 1497) if i - 1497 < 13 else 0 if i - 1497 - 13 < 50 else 0 if i - 1497 - 13 - 50 < 600 else kc(i - 1497 - 13 - 50 - 600)
@table(291, 2391)
def b00ka(j: Nat, i: Nat) -> Real:
    return b00k(i) * b00S(j, i)
@table(291, 2391)
def b00gF(j: Nat, i: Nat) -> Real:
    return lam0 * b00gC(j, i) - b00gP(j, i)
@table(2391, 291)
def b00gR(i: Nat, j: Nat) -> Real:
    return b00gF(j, i) + (sum(b00ka(j, t) * b00G(i, t) for t in range(1510)) + sum(b00ka(j, 2160 + t) * b00G(i, 2160 + t) for t in range(231)))
@table(2160, 291)
def b00L(i: Nat, j: Nat) -> Real:
    return (1 - 1 / eta0) * b00S(j, i) - b00gR(i, j) / eta0
@table(291, 2391)
def b00M(l: Nat, i: Nat) -> Real:
    return (2 / eta0 - 1) * b00S(l, i) + (b00gF(l, i) + b00gR(i, l)) / eta0
@table(1365, 1365)
def b00K(k: Nat, l: Nat) -> Real:
    return (1 / eta0 - 1) * Tkin(0, k, l) + (1 + 1 / om0) * TVn(0, k, l) + lam0 * (2 / eta0 - 1) * TovC(0, k, l) + ep0 * (1 + 2 / om0) * Tov(0, k, l) + lam0 * lam0 / eta0 * TgmCC(0, k, l)
@table(1365, 291)
def b00Kh(k: Nat, j: Nat) -> Real:
    return sum(b00c(0, j, t) * b00K(k, b00ix(j, t)) for t in range(b00n(j)))
@table(291, 1365)
def b00Ph(j: Nat, k: Nat) -> Real:
    return b00gPh(j, k) / eta0 - 2 * lam0 / eta0 * b00gCh(j, k) - (2 / eta0 + 2 / om0) * b00Sh(j, k)
@table(3, 1365, 291)
def b00Rh(c: Nat, k: Nat, j: Nat) -> Real:
    return sum(b00c(c + 1, j, t) * Trr(c, 0, k, b00ix(j, t)) for t in range(b00n(j)))
@table(291, 291)
def b00Q(j: Nat, l: Nat) -> Real:
    return sum(b00c(0, j, t) * b00Kh(b00ix(j, t), l) for t in range(b00n(j))) + sum(b00p(j, t) * b00Ph(l, b00ix(j, t)) for t in range(b00n(j))) + sum(nz(c) * sum(b00c(c + 1, j, t) * b00Rh(c, b00ix(j, t), l) for t in range(b00n(j))) for c in range(3)) / om0 + sum(b00ka(j, i) * b00M(l, i) for i in range(2391))
@table(2160, 291)
def b00Lw(i: Nat, a: Nat) -> Real:
    return sum(b00W(a, l) * b00L(i, l) for l in range(291))
@table(291, 291)
def b00QW(c: Nat, j: Nat) -> Real:
    return sum(b00W(c, l) * b00Q(j, l) for l in range(291))
assert psd(291, lambda a, c: (real(1) if a == c else 0) - sum(b00W(a, j) * b00QW(c, j) for j in range(291)))
def b00LLf(i: Nat, k: Nat) -> Real:
    return sum(b00Lw(i, j) * b00Lw(k, j) for j in range(291))
@table(2160, 1081)
def b00LLt(i: Nat, k: Nat) -> Real:
    return b00LLf(i, fold(2160, i, k))
def b00LL(i: Nat, k: Nat) -> Real:
    return b00LLt(i, unf(2160, i, k)) if unf(2160, i, k) <= 1080 and fold(2160, i, unf(2160, i, k)) == k else b00LLt(k, unf(2160, k, i)) if fold(2160, k, unf(2160, k, i)) == i else b00LLf(i, k)
def b00D(i: Nat, j: Nat) -> Real:
    return ((1 / kK0(i) if i == j else 0) if j < 1497 else 0) if i < 1497 else 0 if j < 1497 else (((1 / dU0(i - 1497) if i - 1497 == j - 1497 else 0) if j - 1497 < 13 else 0) if i - 1497 < 13 else 0 if j - 1497 < 13 else (((Ya0(i - 1497 - 13, j - 1497 - 13)) if j - 1497 - 13 < 50 else 0) if i - 1497 - 13 < 50 else 0 if j - 1497 - 13 < 50 else (b00Y(i - 1497 - 13 - 50, j - 1497 - 13 - 50))))
assert psd(2160, lambda i, t: b00D(i, t) - b00G(i, t) / eta0 + b00LL(i, t))
# Left out here: 196 repetitive lines, which define b01c0r, b01c0c, b01c0Tq0, b01c0Tq1, b01c0T, b01c0, b01c1r, b01c1c, b01c1Tq0, b01c1Tq1, b01c1Tq2, b01c1T and more.

@table(231, 231)
def Fr0(k: Nat, l: Nat) -> Real:
    return (kc(k) if k == l else 0) + (Ya0(k, l) if k < 50 and l < 50 and Apa(k) == Apa(l) else 0) - (2 * Gx0(k, l) if k < 50 and Apa(k) == Apa(l) else 0)
@table(231, 231)
def Fq0(p: Nat, l: Nat) -> Real:
    return sum(Cx(q, l) * Fr0(p, q) for q in range(231))
@table(231, 231)
def Fh0(k: Nat, l: Nat) -> Real:
    return sum(Cx(p, k) * Fq0(p, l) for p in range(231))
@table(600, 50)
def Bt0(k: Nat, l: Nat) -> Real:
    return sum(Br0(k, p) * Cx(p, l) for p in range(50))
def wr1(i: Nat) -> Real: ...
@table(1347)
def wK1(k: Nat) -> Real:
    return abs(wr1(k))
lam1 = real(-0.25)
th1 = real(0.57)
om1 = real(0.05)
eta1 = real(0.413)
De1 = real(0.055)
ka1 = real(0.3749)
cc1 = real(0.87)
Rb1 = real(17)
# Left out here: 741 repetitive lines, which define gx10, gr10, gx11, gr11, gx12, gr12, ax10u0, ax10u1, ax10l0, ax10l1, ax10h, ax10l and more.

def Adk(i: Nat) -> Nat: ...
def Adl(i: Nat) -> Nat: ...
def Adb(i: Nat) -> Nat: ...
def Adp(i: Nat, j: Nat, k: Nat) -> Nat: ...
def App(i: Nat) -> Nat: ...
def Apq(i: Nat) -> Nat: ...
def Aps(i: Nat, j: Nat) -> Nat: ...
assert all(pz(l) == 0 for l in range(50))
assert all(Adk(Adp(k, l, b)) == max(k, l) and Adl(Adp(k, l, b)) == min(k, l) and (Adb(Adp(k, l, b)) == b or min(k, l) < 50) for k in range(89) for l in range(89) for b in range(2))
assert all(App(Aps(p, q)) == min(p, q) and Apq(Aps(p, q)) == max(p, q) for p in range(50) for q in range(50))
@table(4785, 5)
def Adn(i: Nat, c: Nat) -> Real:
    return dn(Adk(i), Adl(i), Adb(i), c)
def AI(b: Nat, i: Nat, k: Nat) -> Real:
    return tR(Adn(i, 0), Adn(i, 1), Adn(i, 2), Adn(i, 3), Adn(i, 4), Adn(k, 0), Adn(k, 1), Adn(k, 2), sg(b) * Adn(k, 3), Adn(k, 4))
def AJf(s: Nat, i: Nat, k: Nat) -> Real:
    return (4 * AI(0, i, k) if s == 0 else 0) if max(Adk(i), Adl(i)) < 50 or max(Adk(k), Adl(k)) < 50 else 2 * (AI(0, i, k) + sg(s) * AI(1, i, k))
@table(2, 4785, 2393)
def AJt(s: Nat, i: Nat, k: Nat) -> Real:
    return AJf(s, i, fold(4785, i, k))
def AJ(i: Nat, s: Nat, k: Nat) -> Real:
    return AJt(s, fo1(4785, i, k), fo2(4785, i, k))
def AH1f(i: Nat, s: Nat, q: Nat, k: Nat) -> Real:
    return sum(Arc(q, t) * (AJt(cls(s, Apa(q)), fo1(4785, i, Adp(k, Arl(q) + t, 0)), fo2(4785, i, Adp(k, Arl(q) + t, 0))) + AJt(cls(s, Apa(q)), fo1(4785, i, Adp(k, Arl(q) + t, 1)), fo2(4785, i, Adp(k, Arl(q) + t, 1))) if (Apa(q) if Arl(q) + t <= k else s) == 0 else AJt(cls(s, Apa(q)), fo1(4785, i, Adp(k, Arl(q) + t, 0)), fo2(4785, i, Adp(k, Arl(q) + t, 0))) - AJt(cls(s, Apa(q)), fo1(4785, i, Adp(k, Arl(q) + t, 1)), fo2(4785, i, Adp(k, Arl(q) + t, 1)))) for t in range(Arn(q)))
@table(4785, 50, 89)
def AH1e(i: Nat, q: Nat, k: Nat) -> Real:
    return AH1f(i, 0, q, k)
@table(4785, 14, 39)
def AH1o(i: Nat, q: Nat, k: Nat) -> Real:
    return AH1f(i, 1, 36 + q, 50 + k)
def AH1(i: Nat, r: Nat) -> Real:
    return sum(Arc(App(r), t) * AH1e(i, Apq(r), t) for t in range(Arn(App(r)))) if App(r) < 36 else sum(Arc(App(r), t) * AH1o(i, Apq(r) - 36, t) for t in range(Arn(App(r))))
@table(1275, 4785)
def AH1T(r: Nat, i: Nat) -> Real:
    return AH1(i, r)
def AH2f(i: Nat, s: Nat, q: Nat, k: Nat) -> Real:
    return sum(Arc(q, t) * (AH1T(i, Adp(k, Arl(q) + t, 0)) + AH1T(i, Adp(k, Arl(q) + t, 1)) if (Apa(q) if Arl(q) + t <= k else s) == 0 else AH1T(i, Adp(k, Arl(q) + t, 0)) - AH1T(i, Adp(k, Arl(q) + t, 1))) for t in range(Arn(q))) if cls(s, Apa(q)) == cls(Apa(App(i)), Apa(Apq(i))) else 0
@table(1275, 50, 89)
def AH2e(i: Nat, q: Nat, k: Nat) -> Real:
    return AH2f(i, 0, q, k)
@table(1275, 14, 39)
def AH2o(i: Nat, q: Nat, k: Nat) -> Real:
    return AH2f(i, 1, 36 + q, 50 + k)
@table(1275, 1275)
def AH2(i: Nat, r: Nat) -> Real:
    return (sum(Arc(App(r), t) * AH2e(i, Apq(r), t) for t in range(Arn(App(r)))) if App(r) < 36 else sum(Arc(App(r), t) * AH2o(i, Apq(r) - 36, t) for t in range(Arn(App(r))))) if cls(Apa(App(r)), Apa(Apq(r))) == cls(Apa(App(i)), Apa(Apq(i))) else 0
@table(1275, 50, 50)
def AH3h(i: Nat, p: Nat, q: Nat) -> Real:
    return sum(Aum(q, u) * AH2(i, Aps(p, Aul(q) + u)) for u in range(Aun(q)))
@table(1275, 1275)
def AH3(i: Nat, r: Nat) -> Real:
    return sum(Aum(App(r), t) * AH3h(i, Aul(App(r)) + t, Apq(r)) for t in range(Aun(App(r))))
@table(1275, 50, 50)
def AH4h(i: Nat, p: Nat, q: Nat) -> Real:
    return sum(Aum(q, u) * AH3(Aps(p, Aul(q) + u), i) for u in range(Aun(q)))
@table(1275, 1275)
def AH4(i: Nat, r: Nat) -> Real:
    return sum(Aum(App(r), t) * AH4h(i, Aul(App(r)) + t, Apq(r)) for t in range(Aun(App(r))))
def AE(p: Nat, q: Nat, r: Nat, s: Nat) -> Real:
    return AH4(Aps(p, q), Aps(r, s))
def fk(j: Nat) -> Nat:
    return j if j < 50 else 50 + (j - 50) // 2
def fb(j: Nat) -> Nat:
    return (j - 50) % 2
def fp(l: Nat, b: Nat) -> Nat:
    return l if l < 50 else 2 * l + b - 50
@table(2, 50)
def uu(a: Nat, p: Nat) -> Real:
    return Sx(p, 231 + a)
@table(529, 128, 5)
def Ed(k: Nat, j: Nat, c: Nat) -> Real:
    return dn(k, fk(j), fb(j), c)
@table(529, 128, 2, 128)
def sI(k: Nat, j: Nat, a: Nat, i: Nat) -> Real:
    return tR(Ed(k, j, 0), Ed(k, j, 1), Ed(k, j, 2), Ed(k, j, 3), Ed(k, j, 4), Ed(a, i, 0), Ed(a, i, 1), Ed(a, i, 2), Ed(a, i, 3), Ed(a, i, 4))
@table(529, 2, 128, 50)
def s1r(k: Nat, a: Nat, j: Nat, p: Nat) -> Real:
    return sum(Arc(p, t) * (sI(k, j, a, fp((Arl(p) + t), 0)) + sI(k, j, a, fp((Arl(p) + t), 1)) if Apa(p) == 0 else sI(k, j, a, fp((Arl(p) + t), 0)) - sI(k, j, a, fp((Arl(p) + t), 1))) for t in range(Arn(p)))
@table(529, 2, 128, 50)
def s1(k: Nat, a: Nat, j: Nat, p: Nat) -> Real:
    return sum(Aum(p, t) * s1r(k, a, j, Aul(p) + t) for t in range(Aun(p)))
@table(529, 2, 50, 50)
def s2r(k: Nat, a: Nat, q: Nat, p: Nat) -> Real:
    return sum(Arc(p, t) * (s1(k, a, fp((Arl(p) + t), 0), q) + s1(k, a, fp((Arl(p) + t), 1), q) if Apa(p) == 0 else s1(k, a, fp((Arl(p) + t), 0), q) - s1(k, a, fp((Arl(p) + t), 1), q)) for t in range(Arn(p)))
@table(529, 2, 50, 50)
def s2(k: Nat, a: Nat, q: Nat, p: Nat) -> Real:
    return sum(Aum(p, t) * s2r(k, a, q, Aul(p) + t) for t in range(Aun(p)))
@table(2, 50, 50, 2, 529)
def s3(a: Nat, q: Nat, r: Nat, s: Nat, k: Nat) -> Real:
    return (1 + sg(s) * sg(Apa(r)) * sg(Apa(q))) * s2(k, a, q, r)
@table(2, 50, 50, 181)
def s4(a: Nat, q: Nat, r: Nat, e: Nat) -> Real:
    return sum(Arc(50 + e, t) * s3(a, q, r, Apa(50 + e), (Arl(50 + e) + t)) for t in range(Arn(50 + e)))
@table(529, 2, 5)
def Eu(k: Nat, a: Nat, c: Nat) -> Real:
    return dn(k, a, 0, c)
@table(529, 529, 2, 5)
def Ee(k: Nat, l: Nat, b: Nat, c: Nat) -> Real:
    return dn(k, l, b, c)
@table(2, 2, 2, 529, 529, 2)
def x0(x: Nat, a: Nat, c: Nat, k: Nat, l: Nat, b: Nat) -> Real:
    return tR(Ee(k, l, b, 0), Ee(k, l, b, 1), Ee(k, l, b, 2), Ee(k, l, b, 3), Ee(k, l, b, 4), Eu(a, c, 0), Eu(a, c, 1), Eu(a, c, 2), Eu(a, c, 3), Eu(a, c, 4)) if x == 0 else tR(Eu(k, c, 0), Eu(k, c, 1), Eu(k, c, 2), Eu(k, c, 3), Eu(k, c, 4), Eu(l, a, 0), Eu(l, a, 1), Eu(l, a, 2), sg(b) * Eu(l, a, 3), Eu(l, a, 4))
@table(2, 2, 2, 2, 529, 529)
def x1(x: Nat, a: Nat, c: Nat, s: Nat, k: Nat, l: Nat) -> Real:
    return 2 * (x0(x, a, c, k, l, 0) + sg(s) * x0(x, a, c, k, l, 1))
@table(2, 2, 2, 529, 181)
def x2(x: Nat, a: Nat, c: Nat, k: Nat, e: Nat) -> Real:
    return sum(Arc(50 + e, t) * x1(x, a, c, Apa(50 + e), k, (Arl(50 + e) + t)) for t in range(Arn(50 + e)))
@table(2, 2, 2, 181, 181)
def x3(x: Nat, a: Nat, c: Nat, i: Nat, e: Nat) -> Real:
    return sum(Arc(50 + e, t) * x2(x, a, c, (Arl(50 + e) + t), i) for t in range(Arn(50 + e)))
@table(600, 1008, 5)
def Td(k: Nat, j: Nat, c: Nat) -> Real:
    return dn(765 + k, fk(j), fb(j), c)
def tIf(t: Nat, i: Nat, k: Nat) -> Real:
    return tR(Td(t, i, 0), Td(t, i, 1), Td(t, i, 2), Td(t, i, 3), Td(t, i, 4), Td(t, k, 0), Td(t, k, 1), Td(t, k, 2), Td(t, k, 3), Td(t, k, 4))
@table(600, 128, 65)
def tIt(t: Nat, i: Nat, k: Nat) -> Real:
    return tIf(t, i, fold(128, i, k))
def tI(t: Nat, i: Nat, k: Nat) -> Real:
    return tIt(t, i, unf(128, i, k)) if unf(128, i, k) <= 64 and fold(128, i, unf(128, i, k)) == k else tIt(t, k, unf(128, k, i)) if fold(128, k, unf(128, k, i)) == i else tIf(t, i, k)
@table(600, 2, 1008)
def tJ(t: Nat, i: Nat, k: Nat) -> Real:
    return tIf(t, i, k)
@table(600, 128, 50)
def t1r(k: Nat, i: Nat, p: Nat) -> Real:
    return sum(Arc(p, t) * (tI(k, i, fp((Arl(p) + t), 0)) + tI(k, i, fp((Arl(p) + t), 1)) if Apa(p) == 0 else tI(k, i, fp((Arl(p) + t), 0)) - tI(k, i, fp((Arl(p) + t), 1))) for t in range(Arn(p)))
@table(600, 128, 50)
def t1(k: Nat, i: Nat, p: Nat) -> Real:
    return sum(Aum(p, t) * t1r(k, i, Aul(p) + t) for t in range(Aun(p)))
@table(600, 50, 50)
def t2r(k: Nat, q: Nat, p: Nat) -> Real:
    return sum(Arc(p, t) * (t1(k, fp((Arl(p) + t), 0), q) + t1(k, fp((Arl(p) + t), 1), q) if Apa(p) == 0 else t1(k, fp((Arl(p) + t), 0), q) - t1(k, fp((Arl(p) + t), 1), q)) for t in range(Arn(p)))
@table(600, 50, 50)
def t2(k: Nat, q: Nat, p: Nat) -> Real:
    return sum(Aum(p, t) * t2r(k, q, Aul(p) + t) for t in range(Aun(p)))
@table(600, 2, 181)
def t3(k: Nat, a: Nat, e: Nat) -> Real:
    return sum(Arc(50 + e, t) * (tJ(k, a, fp((Arl(50 + e) + t), 0)) + tJ(k, a, fp((Arl(50 + e) + t), 1)) if Apa(50 + e) == 0 else tJ(k, a, fp((Arl(50 + e) + t), 0)) - tJ(k, a, fp((Arl(50 + e) + t), 1))) for t in range(Arn(50 + e)))
def t4(k: Nat, p: Nat, q: Nat) -> Real:
    return t2(k, q, p) if p < 50 else t3(k, q - 231, p - 50)
def Rb(x: Nat, p: Nat, q: Nat, r: Nat, s: Nat) -> Real:
    return (AE(p, r, q, s) + sg(x) * AE(p, s, q, r) if r < 50 else s4(s - 231, q, p, r - 50) + sg(x) * s4(s - 231, p, q, r - 50)) if p < 50 else s4(q - 231, s, r, p - 50) + sg(x) * s4(q - 231, r, s, p - 50) if r < 50 else x3(0, q - 231, s - 231, r - 50, p - 50) + sg(x) * x3(1, q - 231, s - 231, r - 50, p - 50)
def ttb(k: Nat, l: Nat, b: Nat) -> Real:
    return tR(dn(765 + k, 765 + l, b, 0), dn(765 + k, 765 + l, b, 1), dn(765 + k, 765 + l, b, 2), dn(765 + k, 765 + l, b, 3), dn(765 + k, 765 + l, b, 4), dn(765 + k, 765 + l, b, 0), dn(765 + k, 765 + l, b, 1), dn(765 + k, 765 + l, b, 2), dn(765 + k, 765 + l, b, 3), dn(765 + k, 765 + l, b, 4))
@table(600, 600)
def tt(k: Nat, l: Nat) -> Real:
    return 8 * (ttb(k, l, 0) + ttb(k, l, 1))
def lp0(i: Nat) -> Nat: ...
def lq0(i: Nat) -> Nat: ...
def lw0(i: Nat) -> Nat: ...
assert all(lp0(a) < 231 + 2 and lq0(a) < 231 + 2 for a in range(973)) and all(not (i < 50 and j < 50 or 50 <= i and i < 231 and 231 <= j) or sum((lw0(a) if lp0(a) == i and lq0(a) == j else 0) + (lw0(a) if lq0(a) == i and lp0(a) == j else 0) for a in range(973)) == (2 if cls(Apa(i), Apa(j)) == 0 else 0) for i in range(231 + 2) for j in range(231 + 2))
assert all((lp0(a) < 50 and lq0(a) < 50 or 50 <= lp0(a) and lp0(a) < 231 and 231 <= lq0(a)) and cls(Apa(lp0(a)), Apa(lq0(a))) == 0 for a in range(973))
@table(2, 973, 973)
def RR0(x: Nat, a: Nat, c: Nat) -> Real:
    return 2 * Rb(x, lp0(a), lq0(a), lp0(c), lq0(c))
def lp1(i: Nat) -> Nat: ...
def lq1(i: Nat) -> Nat: ...
def lw1(i: Nat) -> Nat: ...
assert all(lp1(a) < 231 + 2 and lq1(a) < 231 + 2 for a in range(664)) and all(not (i < 50 and j < 50 or 50 <= i and i < 231 and 231 <= j) or sum((lw1(a) if lp1(a) == i and lq1(a) == j else 0) + (lw1(a) if lq1(a) == i and lp1(a) == j else 0) for a in range(664)) == (2 if cls(Apa(i), Apa(j)) == 1 else 0) for i in range(231 + 2) for j in range(231 + 2))
assert all((lp1(a) < 50 and lq1(a) < 50 or 50 <= lp1(a) and lp1(a) < 231 and 231 <= lq1(a)) and cls(Apa(lp1(a)), Apa(lq1(a))) == 1 for a in range(664))
@table(2, 664, 664)
def RR1(x: Nat, a: Nat, c: Nat) -> Real:
    return 2 * Rb(x, lp1(a), lq1(a), lp1(c), lq1(c))
@table(973, 600)
def t5(a: Nat, k: Nat) -> Real:
    return 8 * t4(k, lp0(a), lq0(a))
@table(2)
def Dd(a: Nat) -> Real:
    return 0.32 if a == 0 else 0.16
@table(231)
def dB(k: Nat) -> Real:
    return 0.999999 if k < 50 else 1
def E0(i: Nat, j: Nat) -> Real: ...
assert psd(231, lambda k, l: (dB(k) if k == l else 0) - dB(k) * dB(l) * Sx(k, l))
def tau0(i: Nat, j: Nat) -> Real: ...
def xa0(i: Nat, j: Nat) -> Real: ...
def Na0(i: Nat, j: Nat, k: Nat) -> Real: ...
def Ef0(k: Nat, l: Nat) -> Real:
    return 2 * xa0(k, l - 50) if k < 50 else 0 if l < 50 else E0(k - 50, l - 50)
@table(2, 231, 231)
def Eh0(a: Nat, k: Nat, l: Nat) -> Real:
    return (Dd(a) * dB(k) if k == l else 0) - Na0(a, k, l) if k < 50 and l < 50 else Ef0(k, l) if a == 0 else Fh0(k, l) / 2 - Ef0(k, l)
assert all(0 <= Dd(a) and psd(231, lambda k, l: (Dd(a) * dB(k) if k == l else 0) - Eh0(a, k, l)) for a in range(2))
def GS0s0(i: Nat) -> Real: ...
def GS0L0q0(i: Nat, j: Nat) -> Nat: ...
def GS0L0q1(i: Nat, j: Nat) -> Nat: ...
def GS0L0q2(i: Nat, j: Nat) -> Nat: ...
def GS0L0(i: Nat, j: Nat) -> Real:
    z = 1 * GS0L0q0(i, j) + 256 * GS0L0q1(i, j) + 65536 * GS0L0q2(i, j)
    return (real(z // 2) if z % 2 == 0 else -real(z // 2 + 1)) * GS0s0(j)
def GS0s1(i: Nat) -> Real: ...
def GS0L1q0(i: Nat, j: Nat) -> Nat: ...
def GS0L1q1(i: Nat, j: Nat) -> Nat: ...
def GS0L1q2(i: Nat, j: Nat) -> Nat: ...
def GS0L1(i: Nat, j: Nat) -> Real:
    z = 1 * GS0L1q0(i, j) + 256 * GS0L1q1(i, j) + 65536 * GS0L1q2(i, j)
    return (real(z // 2) if z % 2 == 0 else -real(z // 2 + 1)) * GS0s1(j)
def GS0p(i: Nat, j: Nat) -> Nat: ...
def GS0c(a: Nat) -> Nat:
    return 0 if a < 1493 else 1 if a < 2501 else 2
def GS0r(c: Nat) -> Nat:
    return 231 if c == 0 else 150 if c == 1 else 0
@table(2502, 232)
def GS0L(a: Nat, k: Nat) -> Real:
    return (GS0L0(k, a) if a < 1493 else GS0L1(k, a - 1493)) if k < GS0r(GS0c(a)) else 0
def GS0zf(i: Nat, k: Nat) -> Real:
    return sum(GS0L(i, t) * GS0L(k, t) for t in range(GS0r(GS0c(i)))) if GS0c(i) == GS0c(k) else 0
@table(2502, 1252)
def GS0zt(i: Nat, k: Nat) -> Real:
    return GS0zf(i, fold(2502, i, k))
def GS0z(i: Nat, k: Nat) -> Real:
    return GS0zt(i, unf(2502, i, k)) if unf(2502, i, k) <= 1251 and fold(2502, i, unf(2502, i, k)) == k else GS0zt(k, unf(2502, k, i)) if fold(2502, k, unf(2502, k, i)) == i else GS0zf(i, k)
def GS0(i: Nat, k: Nat) -> Real:
    return GS0z(i, k)
def GT0s0(i: Nat) -> Real: ...
def GT0L0q0(i: Nat, j: Nat) -> Nat: ...
def GT0L0q1(i: Nat, j: Nat) -> Nat: ...
def GT0L0q2(i: Nat, j: Nat) -> Nat: ...
def GT0L0(i: Nat, j: Nat) -> Real:
    z = 1 * GT0L0q0(i, j) + 256 * GT0L0q1(i, j) + 65536 * GT0L0q2(i, j)
    return (real(z // 2) if z % 2 == 0 else -real(z // 2 + 1)) * GT0s0(j)
def GT0s1(i: Nat) -> Real: ...
def GT0L1q0(i: Nat, j: Nat) -> Nat: ...
def GT0L1q1(i: Nat, j: Nat) -> Nat: ...
def GT0L1q2(i: Nat, j: Nat) -> Nat: ...
def GT0L1(i: Nat, j: Nat) -> Real:
    z = 1 * GT0L1q0(i, j) + 256 * GT0L1q1(i, j) + 65536 * GT0L1q2(i, j)
    return (real(z // 2) if z % 2 == 0 else -real(z // 2 + 1)) * GT0s1(j)
def GT0p(i: Nat, j: Nat) -> Nat: ...
def GT0c(a: Nat) -> Nat:
    return 0 if a < 1492 else 1 if a < 2500 else 2
def GT0r(c: Nat) -> Nat:
    return 229 if c == 0 else 134 if c == 1 else 0
@table(2501, 230)
def GT0L(a: Nat, k: Nat) -> Real:
    return (GT0L0(k, a) if a < 1492 else GT0L1(k, a - 1492)) / sqrt(3) if k < GT0r(GT0c(a)) else 0
def GT0zf(i: Nat, k: Nat) -> Real:
    return sum(GT0L(i, t) * GT0L(k, t) for t in range(GT0r(GT0c(i)))) if GT0c(i) == GT0c(k) else 0
@table(2501, 1251)
def GT0zt(i: Nat, k: Nat) -> Real:
    return GT0zf(i, fold(2501, i, k))
def GT0z(i: Nat, k: Nat) -> Real:
    return GT0zt(i, unf(2501, i, k)) if unf(2501, i, k) <= 1250 and fold(2501, i, unf(2501, i, k)) == k else GT0zt(k, unf(2501, k, i)) if fold(2501, k, unf(2501, k, i)) == i else GT0zf(i, k)
def GT0(i: Nat, k: Nat) -> Real:
    return GT0z(i, k)
def T20s0(i: Nat) -> Real: ...
def T20L0q0(i: Nat, j: Nat) -> Nat: ...
def T20L0q1(i: Nat, j: Nat) -> Nat: ...
def T20L0q2(i: Nat, j: Nat) -> Nat: ...
def T20L0(i: Nat, j: Nat) -> Real:
    z = 1 * T20L0q0(i, j) + 256 * T20L0q1(i, j) + 65536 * T20L0q2(i, j)
    return (real(z // 2) if z % 2 == 0 else -real(z // 2 + 1)) * T20s0(j)
def T20s1(i: Nat) -> Real: ...
def T20L1q0(i: Nat, j: Nat) -> Nat: ...
def T20L1q1(i: Nat, j: Nat) -> Nat: ...
def T20L1q2(i: Nat, j: Nat) -> Nat: ...
def T20L1(i: Nat, j: Nat) -> Real:
    z = 1 * T20L1q0(i, j) + 256 * T20L1q1(i, j) + 65536 * T20L1q2(i, j)
    return (real(z // 2) if z % 2 == 0 else -real(z // 2 + 1)) * T20s1(j)
def T20p(i: Nat, j: Nat, k: Nat) -> Nat: ...
def T20c(a: Nat) -> Nat:
    return 0 if a < 1506 else 1 if a < 2174 else 2
def T20r(c: Nat) -> Nat:
    return 31 if c == 0 else 10 if c == 1 else 0
def T20u(i: Nat, j: Nat) -> Nat: ...
@table(2175, 32)
def T20L(a: Nat, k: Nat) -> Real:
    return (T20L0(k, a) if a < 1506 else T20L1(k, a - 1506)) if k < T20r(T20c(a)) else 0
def T20zf(i: Nat, k: Nat) -> Real:
    return sum(T20L(i, t) * T20L(k, t) for t in range(T20r(T20c(i)))) if T20c(i) == T20c(k) else 0
@table(2175, 1088)
def T20zt(i: Nat, k: Nat) -> Real:
    return T20zf(i, fold(2175, i, k))
def T20z(i: Nat, k: Nat) -> Real:
    return T20zt(i, unf(2175, i, k)) if unf(2175, i, k) <= 1087 and fold(2175, i, unf(2175, i, k)) == k else T20zt(k, unf(2175, k, i)) if fold(2175, k, unf(2175, k, i)) == i else T20zf(i, k)
@table(2175, 2175)
def T20(i: Nat, k: Nat) -> Real:
    return T20z(i, k)
def X20s0(i: Nat) -> Real: ...
def X20L0q0(i: Nat, j: Nat) -> Nat: ...
def X20L0(i: Nat, j: Nat) -> Real:
    z = 1 * X20L0q0(i, j)
    return (real(z // 2) if z % 2 == 0 else -real(z // 2 + 1)) * X20s0(j)
def X20s1(i: Nat) -> Real: ...
def X20L1q0(i: Nat, j: Nat) -> Nat: ...
def X20L1(i: Nat, j: Nat) -> Real:
    z = 1 * X20L1q0(i, j)
    return (real(z // 2) if z % 2 == 0 else -real(z // 2 + 1)) * X20s1(j)
def X20p(i: Nat) -> Nat: ...
def X20c(a: Nat) -> Nat:
    return 0 if a < 36 else 1 if a < 50 else 2
def X20r(c: Nat) -> Nat:
    return 0 if c == 0 else 0 if c == 1 else 0
@table(51, 1)
def X20L(a: Nat, k: Nat) -> Real:
    return (X20L0(k, a) if a < 36 else X20L1(k, a - 36)) if k < X20r(X20c(a)) else 0
def X20zf(i: Nat, k: Nat) -> Real:
    return sum(X20L(i, t) * X20L(k, t) for t in range(X20r(X20c(i)))) if X20c(i) == X20c(k) else 0
@table(51, 26)
def X20zt(i: Nat, k: Nat) -> Real:
    return X20zf(i, fold(51, i, k))
def X20z(i: Nat, k: Nat) -> Real:
    return X20zt(i, unf(51, i, k)) if unf(51, i, k) <= 25 and fold(51, i, unf(51, i, k)) == k else X20zt(k, unf(51, k, i)) if fold(51, k, unf(51, k, i)) == i else X20zf(i, k)
@table(50, 50)
def X20(i: Nat, k: Nat) -> Real:
    return X20z(X20p(i), X20p(k))
def x3r0(i: Nat) -> Real: ...
x30 = abs(x3r0(0))
@table(50, 50, 50, 50)
def ce0(a: Nat, b: Nat, c: Nat, d: Nat) -> Real:
    return GS0(GS0p(b, a), GS0p(c, d)) + (T20(T20p(c, b, a), T20u(0, d)) + T20(T20u(0, a), T20p(b, c, d)) - T20(T20p(a, d, c), T20u(1, b)) - T20(T20u(1, c), T20p(d, a, b)) + sum(T20(T20p(k, k, a), T20p(b, c, d)) - T20(T20p(a, b, k), T20p(k, c, d)) + T20(T20p(a, k, c), T20p(b, k, d)) - T20(T20p(a, d, k), T20p(b, c, k)) + T20(T20p(a, d, c), T20p(k, k, b)) - T20(T20p(k, d, c), T20p(b, a, k)) + 2 * T20(T20p(k, d, c), T20p(k, a, b)) for k in range(50)))
@table(50, 50)
def ca0(a: Nat, b: Nat) -> Real:
    return GS0(1492, GS0p(a, b)) + GS0(GS0p(b, a), 1492) + (T20(T20u(0, a), T20u(0, b)) - T20(T20u(1, a), T20u(1, b)) + sum(2 * T20(T20p(k, b, a), T20u(1, k)) + 2 * T20(T20u(1, k), T20p(k, a, b)) for k in range(50))) + sum(ce0(a, k, k, b) for k in range(50)) + 3 * sum(GT0(GT0p(k, a), GT0p(k, b)) for k in range(50)) + (-4 * X20(a, b) - (2 * sum(X20(k, k) for k in range(50)) if a == b else 0)) + (-8 * x30 if a == b else 0)
@table(50, 50)
def X10(k: Nat, l: Nat) -> Real:
    return (2 * Eh0(0, k, l) + 2 * Eh0(1, k, l) - Fh0(k, l) + 4 * Dd(0) * (uu(0, k) * uu(0, l)) + 4 * Dd(1) * (uu(1, k) * uu(1, l)) - ca0(k, l)) / 4
assert psd(50, lambda k, l: X10(k, l))
def c20(p: Nat, q: Nat, r: Nat, s: Nat) -> Real:
    return ce0(p, r, q, s) + (-GT0(GT0p(r, p), GT0p(q, s)) - 2 * GT0(GT0p(s, p), GT0p(q, r))) + (X20(q, s) if p == r else 0) + ((x30 if q == s else 0) if p == r else 0) + (-X10(q, s) if p == r else 0)
c00 = GS0(1492, 1492) + sum(2 * T20(T20u(1, k), T20u(1, k)) for k in range(50)) + 0 + 10 * sum(X20(k, k) for k in range(50)) + 20 * x30 + 0
El0 = show(enuc + 5 * ep0 - 10 * (Dd(0) + Dd(1)) - c00 - 9 * De0)
def cx0(i: Nat, j: Nat, k: Nat, l: Nat) -> Real:
    return (c20(i, j, k, l) if i < 50 and j < 50 and k < 50 and l < 50 else 0) + sum(Eh0(a, i, k) * ((uu(a, j) if j < 50 else 0) if i < 50 else real(1) if i < 231 and j == 231 + a else 0) * ((uu(a, l) if l < 50 else 0) if k < 50 else real(1) if k < 231 and l == 231 + a else 0) for a in range(2)) if i < 231 and k < 231 else 0
assert all(not (i < 50 and j < 50 or 50 <= i and i < 231 and 231 <= j) or all(not (k < 50 and l < 50 or 50 <= k and k < 231 and 231 <= l) or cls(Apa(i), Apa(j)) == cls(Apa(k), Apa(l)) or cx0(i, j, k, l) == 0 for k in range(231 + 2) for l in range(231 + 2)) for i in range(231 + 2) for j in range(231 + 2))
@table(2, 600, 50)
def Mh0(s: Nat, l: Nat, p: Nat) -> Real:
    return Stx(s, 765 + l, p) + sum(Bt0(l, q) * Sxx(s, q, p) for q in range(50))
def Mm0(s: Nat, k: Nat, l: Nat) -> Real:
    return Tov(s, 765 + k, 765 + l) + sum(Bt0(l, q) * Stx(s, 765 + k, q) for q in range(50)) + sum(Bt0(k, p) * Mh0(s, l, p) for p in range(50))
@table(600, 600)
def Kt0(k: Nat, l: Nat) -> Real:
    return 5 / 4 * (b00Y(k, l) * Mm0(0, k, l) + b01Y(k, l) * Mm0(1, k, l))
@table(11, 11)
def Kk0(a: Nat, b: Nat) -> Real:
    return sum(tau0(a, k) * sum(tau0(b, l) * Kt0(k, l) for l in range(600)) for k in range(600))
@table(11, 11)
def Rk0(a: Nat, b: Nat) -> Real:
    return sum(tau0(a, k) * sum(tau0(b, l) * tt(k, l) for l in range(600)) for k in range(600))
@table(11, 973)
def Rt0(b: Nat, a: Nat) -> Real:
    return sum(tau0(b, k) * t5(a, k) for k in range(600))
@table(11, 973)
def Lt0(b: Nat, a: Nat) -> Real:
    return sum(tau0(b, k) * (lw0(a) / 2 * Bt0(k, lp0(a)) * Bt0(k, lq0(a)) if lp0(a) < 50 and lq0(a) < 50 else 0) for k in range(600))
def k000X0r(i: Nat) -> Real: ...
def k000X0c(i: Nat) -> Real: ...
def k000X0Tq0(i: Nat, j: Nat) -> Nat: ...
def k000X0Tq1(i: Nat, j: Nat) -> Nat: ...
def k000X0Tq2(i: Nat, j: Nat) -> Nat: ...
def k000X0T(i: Nat, j: Nat) -> Real:
    z = 1 * k000X0Tq0(i, j) + 256 * k000X0Tq1(i, j) + 65536 * k000X0Tq2(i, j)
    return (real(z // 2) if z % 2 == 0 else -real(z // 2 + 1)) * k000X0r(i) * k000X0c(j)
def k000X0(j: Nat, i: Nat) -> Real:
    return k000X0T(i, j)
@table(973, 984)
def k000X(j: Nat, a: Nat) -> Real:
    return k000X0(j, a)
def k000R(a: Nat, c: Nat) -> Real:
    return (RR0(0, a, c) if c < 973 else Rt0(c - 973, a)) if a < 973 else Rt0(a - 973, c) if c < 973 else Rk0(a - 973, c - 973) + Kk0(a - 973, c - 973)
@table(984, 984)
def k000T(a: Nat, c: Nat) -> Real:
    return k000R(a, a) if a == c else k000R(a, c) + k000R(c, a)
@table(973, 984)
def k000RX(j: Nat, a: Nat) -> Real:
    return sum(k000T(a, c) * k000X(j, c) for c in range(a + 1))
def k000W(a: Nat, c: Nat) -> Real:
    return lw0(a) * lw0(c) / 8 * (cx0(lp0(a), lq0(a), lp0(c), lq0(c)) + cx0(lq0(a), lp0(a), lq0(c), lp0(c)) + sg(0) * (cx0(lq0(a), lp0(a), lp0(c), lq0(c)) + cx0(lp0(a), lq0(a), lq0(c), lp0(c))))
assert psd(973, lambda i, j: 2 * (k000X(j, i) + sum(Lt0(k, i) * k000X(j, 973 + k) for k in range(11))) - sum(k000X(i, a) * k000RX(j, a) for a in range(973 + 11)) - k000W(i, j))
def k001X0r(i: Nat) -> Real: ...
def k001X0c(i: Nat) -> Real: ...
def k001X0Tq0(i: Nat, j: Nat) -> Nat: ...
def k001X0Tq1(i: Nat, j: Nat) -> Nat: ...
def k001X0Tq2(i: Nat, j: Nat) -> Nat: ...
def k001X0T(i: Nat, j: Nat) -> Real:
    z = 1 * k001X0Tq0(i, j) + 256 * k001X0Tq1(i, j) + 65536 * k001X0Tq2(i, j)
    return (real(z // 2) if z % 2 == 0 else -real(z // 2 + 1)) * k001X0r(i) * k001X0c(j)
def k001X0(j: Nat, i: Nat) -> Real:
    return k001X0T(i, j)
@table(973, 973)
def k001X(j: Nat, a: Nat) -> Real:
    return k001X0(j, a)
def k001R(a: Nat, c: Nat) -> Real:
    return RR0(1, a, c)
# Left out here: 320 repetitive lines, which define k001T, k001RX, k001W, k010X0r, k010X0c, k010X0Tq0, k010X0Tq1, k010X0T, k010X0, k010X, k010R, k010T and more.

def Udk(i: Nat) -> Nat: ...
def Udl(i: Nat) -> Nat: ...
def Udb(i: Nat) -> Nat: ...
def Udp(i: Nat, j: Nat, k: Nat) -> Nat: ...
def Upp(i: Nat) -> Nat: ...
def Upq(i: Nat) -> Nat: ...
def Ups(i: Nat, j: Nat) -> Nat: ...
assert all(pz(529 + l) == 0 for l in range(74))
assert all(Udk(Udp(k, l, b)) == max(k, l) and Udl(Udp(k, l, b)) == min(k, l) and (Udb(Udp(k, l, b)) == b or min(k, l) < 74) for k in range(103) for l in range(103) for b in range(2))
assert all(Upp(Ups(p, q)) == min(p, q) and Upq(Ups(p, q)) == max(p, q) for p in range(72) for q in range(72))
@table(5791, 5)
def Udn(i: Nat, c: Nat) -> Real:
    return dn(529 + Udk(i), 529 + Udl(i), Udb(i), c)
def UI(b: Nat, i: Nat, k: Nat) -> Real:
    return tV(Udn(i, 0), Udn(i, 1), Udn(i, 2), Udn(i, 3), Udn(i, 4), Udn(k, 0), Udn(k, 1), Udn(k, 2), sg(b) * Udn(k, 3), Udn(k, 4))
def UJf(s: Nat, i: Nat, k: Nat) -> Real:
    return (4 * UI(0, i, k) if s == 0 else 0) if max(Udk(i), Udl(i)) < 74 or max(Udk(k), Udl(k)) < 74 else 2 * (UI(0, i, k) + sg(s) * UI(1, i, k))
@table(2, 5791, 2896)
def UJt(s: Nat, i: Nat, k: Nat) -> Real:
    return UJf(s, i, fold(5791, i, k))
def UJ(i: Nat, s: Nat, k: Nat) -> Real:
    return UJt(s, fo1(5791, i, k), fo2(5791, i, k))
def UH1f(i: Nat, s: Nat, q: Nat, k: Nat) -> Real:
    return sum(Urc(q, t) * (UJt(cls(s, Upa(q)), fo1(5791, i, Udp(k, Url(q) + t, 0)), fo2(5791, i, Udp(k, Url(q) + t, 0))) + UJt(cls(s, Upa(q)), fo1(5791, i, Udp(k, Url(q) + t, 1)), fo2(5791, i, Udp(k, Url(q) + t, 1))) if (Upa(q) if Url(q) + t <= k else s) == 0 else UJt(cls(s, Upa(q)), fo1(5791, i, Udp(k, Url(q) + t, 0)), fo2(5791, i, Udp(k, Url(q) + t, 0))) - UJt(cls(s, Upa(q)), fo1(5791, i, Udp(k, Url(q) + t, 1)), fo2(5791, i, Udp(k, Url(q) + t, 1)))) for t in range(Urn(q)))
@table(5791, 72, 103)
def UH1e(i: Nat, q: Nat, k: Nat) -> Real:
    return UH1f(i, 0, q, k)
@table(5791, 21, 29)
def UH1o(i: Nat, q: Nat, k: Nat) -> Real:
    return UH1f(i, 1, 51 + q, 74 + k)
def UH1(i: Nat, r: Nat) -> Real:
    return sum(Urc(Upp(r), t) * UH1e(i, Upq(r), t) for t in range(Urn(Upp(r)))) if Upp(r) < 51 else sum(Urc(Upp(r), t) * UH1o(i, Upq(r) - 51, t) for t in range(Urn(Upp(r))))
@table(2628, 5791)
def UH1T(r: Nat, i: Nat) -> Real:
    return UH1(i, r)
def UH2f(i: Nat, s: Nat, q: Nat, k: Nat) -> Real:
    return sum(Urc(q, t) * (UH1T(i, Udp(k, Url(q) + t, 0)) + UH1T(i, Udp(k, Url(q) + t, 1)) if (Upa(q) if Url(q) + t <= k else s) == 0 else UH1T(i, Udp(k, Url(q) + t, 0)) - UH1T(i, Udp(k, Url(q) + t, 1))) for t in range(Urn(q))) if cls(s, Upa(q)) == cls(Upa(Upp(i)), Upa(Upq(i))) else 0
@table(2628, 72, 103)
def UH2e(i: Nat, q: Nat, k: Nat) -> Real:
    return UH2f(i, 0, q, k)
@table(2628, 21, 29)
def UH2o(i: Nat, q: Nat, k: Nat) -> Real:
    return UH2f(i, 1, 51 + q, 74 + k)
@table(2628, 2628)
def UH2(i: Nat, r: Nat) -> Real:
    return (sum(Urc(Upp(r), t) * UH2e(i, Upq(r), t) for t in range(Urn(Upp(r)))) if Upp(r) < 51 else sum(Urc(Upp(r), t) * UH2o(i, Upq(r) - 51, t) for t in range(Urn(Upp(r))))) if cls(Upa(Upp(r)), Upa(Upq(r))) == cls(Upa(Upp(i)), Upa(Upq(i))) else 0
@table(2628, 72, 72)
def UH3h(i: Nat, p: Nat, q: Nat) -> Real:
    return sum(Uum(q, u) * UH2(i, Ups(p, Uul(q) + u)) for u in range(Uun(q)))
@table(2628, 2628)
def UH3(i: Nat, r: Nat) -> Real:
    return sum(Uum(Upp(r), t) * UH3h(i, Uul(Upp(r)) + t, Upq(r)) for t in range(Uun(Upp(r))))
@table(2628, 72, 72)
def UH4h(i: Nat, p: Nat, q: Nat) -> Real:
    return sum(Uum(q, u) * UH3(Ups(p, Uul(q) + u), i) for u in range(Uun(q)))
@table(2628, 2628)
def UH4(i: Nat, r: Nat) -> Real:
    return sum(Uum(Upp(r), t) * UH4h(i, Uul(Upp(r)) + t, Upq(r)) for t in range(Uun(Upp(r))))
def UE(p: Nat, q: Nat, r: Nat, s: Nat) -> Real:
    return UH4(Ups(p, q), Ups(r, s))
def Dt(i: Nat, j: Nat) -> Nat: ...
def Vc(i: Nat, j: Nat) -> Real: ...
@table(3, 2, 103, 103)
def u0(x: Nat, s: Nat, k: Nat, l: Nat) -> Real:
    return Tkin(s, 529 + k, 529 + l) - TVn(s, 529 + k, 529 + l) + enuc / 5 * Tov(s, 529 + k, 529 + l) if x == 0 else TovC(s, 529 + k, 529 + l) if x == 1 else SovCC(s, 529 + k, 529 + l)
@table(3, 2, 103, 72)
def u1r(x: Nat, s: Nat, k: Nat, p: Nat) -> Real:
    return sum(Urc(p, t) * u0(x, s, k, (Url(p) + t)) for t in range(Urn(p))) if Upa(p) == s else 0
@table(3, 2, 103, 72)
def u1(x: Nat, s: Nat, k: Nat, p: Nat) -> Real:
    return sum(Uum(p, t) * u1r(x, s, k, Uul(p) + t) for t in range(Uun(p)))
@table(3, 2, 72, 72)
def u2r(x: Nat, s: Nat, q: Nat, p: Nat) -> Real:
    return sum(Urc(p, t) * u1(x, s, (Url(p) + t), q) for t in range(Urn(p))) if Upa(p) == s else 0
@table(3, 2, 72, 72)
def u2(x: Nat, s: Nat, q: Nat, p: Nat) -> Real:
    return sum(Uum(p, t) * u2r(x, s, q, Uul(p) + t) for t in range(Uun(p)))
@table(3, 72, 72)
def u3(x: Nat, p: Nat, q: Nat) -> Real:
    return (u2(x, 0, q, p) + u2(x, 1, q, p)) / 4
def u4(x: Nat, p: Nat, q: Nat, r: Nat, s: Nat) -> Real:
    return (UE(p, q, r, s) if x == 0 else 0 if x == 1 else 32 * u3(1, p, q) * u3(1, r, s)) + (u3(x, p, q) if r == s else 0) + (u3(x, r, s) if p == q else 0)
@table(12, 5)
def pmN(a: Nat, i: Nat) -> Nat:
    return (a + (i if a % 6 < 3 else 2 * i)) % 3 if i < 3 else i if a < 6 else 7 - i
def ne1(t: Nat, u: Nat, a: Nat, i: Nat) -> Nat:
    return 0 if Dt(t, i) == Dt(u, pmN(a, i)) else 1
def mis(t: Nat, u: Nat, a: Nat) -> Nat:
    return ne1(t, u, a, 0) + ne1(t, u, a, 1) + ne1(t, u, a, 2) + ne1(t, u, a, 3) + ne1(t, u, a, 4)
def Dk(i: Nat) -> Nat: ...
assert all(Dt(t, i) < 72 for t in range(12208) for i in range(5))
assert all(t == u and a == 0 or mis(t, u, a) != 0 for t in range(12208) for u in range(12208) for a in range(12))
assert all(Dk(k) < 12208 and all(Dt(Dk(k), i) == ((i if i < k else i + 1) if i < 3 else i - 3) for i in range(5)) for k in range(4))
@table(12208, 763)
def near(t: Nat, b: Nat) -> Nat:
    return sum(1 if mis(t, 16 * b + c, a) <= 2 else 0 for c in range(16) for a in range(12))
@table(12208, 12208)
def nea(t: Nat, u: Nat) -> Nat:
    return sum(1 if mis(t, u, a) <= 2 else 0 for a in range(12))
def Op(x: Nat, t: Nat, u: Nat) -> Real:
    return 0 if nea(t, u) == 0 else sum(sg((a // 3 + a // 6) % 2) * sum(u4(x, Dt(t, i), Dt(u, pmN(a, i)), Dt(t, j), Dt(u, pmN(a, j))) if mis(t, u, a) == ne1(t, u, a, i) + ne1(t, u, a, j) else 0 for i in range(5) for j in range(i)) if mis(t, u, a) <= 2 else 0 for a in range(12))
def VO(x: Nat, t: Nat, j: Nat, u: Nat) -> Real:
    return 0 if Vc(j, u) == 0 else Vc(j, u) * Op(x, t, u)
@table(3, 12208, 10)
def OV(x: Nat, t: Nat, j: Nat) -> Real:
    return sum(0 if near(t, b) == 0 else sum(VO(x, t, j, 16 * b + c) for c in range(16)) for b in range(763))
@table(3, 10, 10)
def OG(x: Nat, j: Nat, l: Nat) -> Real:
    return sum(Vc(j, t) * OV(x, t, l) for t in range(12208))
@table(2)
def lamF(s: Nat) -> Real:
    return lam0 if s == 0 else lam1
@table(2)
def ElF(s: Nat) -> Real:
    return El0 if s == 0 else El1
@table(2)
def DeF(s: Nat) -> Real:
    return De0 if s == 0 else De1
def xwF(s: Nat, i: Nat) -> Real:
    return DeF(s) * nocc(i) - abs(yU0(i) if s == 0 else yU1(i))
@table(2, 12208)
def XF(s: Nat, t: Nat) -> Real:
    return 9 * DeF(s) - sum(xwF(s, Dt(t, i)) if Dt(t, i) < 13 else 0 for i in range(5))
def Eg(i: Nat) -> Real: ...
def cg(i: Nat) -> Real: ...
def pg(i: Nat) -> Real: ...
def cw(i: Nat, j: Nat) -> Real: ...
def cz(i: Nat, j: Nat, k: Nat) -> Real: ...
def ro(n: Nat, t: Nat) -> Real:
    return cw(n, 3 + t)
def cb(j: Nat, k: Nat, t: Nat) -> Real:
    return cg(j) if t == 0 else pg(k)
assert pg(0) <= -1 and 1 <= pg(9)
def den(n: Nat, t: Nat) -> Real:
    return sum(cw(n, s) * (XF(s, t) - DeF(s)) for s in range(2)) + cw(n, 2) + (ro(n, t) if t < 2 else 0)
def zA(n: Nat, j: Nat) -> Real:
    return cw(n, 0) * lamF(0) * cz(n, 0, j) + cw(n, 1) * lamF(1) * cz(n, 1, j)
def term(n: Nat, p: Nat, q: Nat, E: Real, t: Nat) -> Real:
    @table(2)
    def v(s: Nat) -> Real: return sum(cz(n, s, j) * Vc(j, t) for j in range(10))
    @table(2)
    def a(s: Nat) -> Real: return sum(cz(n, s, j) * OV(1, t, j) for j in range(10))
    return sum(cw(n, s) * v(s) * (lamF(s) * a(s) - (0.000001 * E + ElF(s) + XF(s, t)) * v(s)) for s in range(2)) - (cw(n, 0) * lamF(0) * a(0) + cw(n, 1) * lamF(1) * a(1)) ** 2 / cw(n, 2) + (sum(cw(n, s) * ((E - ElF(s) - XF(s, t)) * v(s) + lamF(s) * a(s)) for s in range(2)) + (ro(n, t) * (cb(p, q, t) + cb(p + 1, q + 1, t)) / 2 if t < 2 else 0)) ** 2 / den(n, t)
def tot(n: Nat, p: Nat, q: Nat, E: Real) -> Real:
    return sum(cw(n, s) * (1.000001 * sum(cz(n, s, j) * OG(0, j, l) * cz(n, s, l) for j in range(10) for l in range(10)) + 0.000002 + E - ElF(s) - DeF(s)) for s in range(2)) + cw(n, 2) - sum(ro(n, t) * cb(p, q, t) * cb(p + 1, q + 1, t) for t in range(2)) + sum(zA(n, j) * OG(2, j, l) * zA(n, l) for j in range(10) for l in range(10)) / cw(n, 2) + sum(term(n, p, q, E, t) for t in range(12208))
assert 0 < lamF(0) and lamF(1) < 0 and all(0 <= DeF(s) and all(-1 <= XF(s, t) for t in range(12208)) for s in range(2)) and (Eg(0) + 1 <= ElF(0) and Eg(0) + 1 <= ElF(1)) and show(OG(0, 0, 0)) < Eg(6) * sum(Vc(0, t) * Vc(0, t) for t in range(12208)) and cg(0) <= 0 and 1 <= cg(10)
def cell(x: Nat, i: Nat, j: Nat, k: Nat) -> Nat:
    return ((x * 6 + i) * 9 + k) * 10 + j
assert all(0 <= cw(cell(0, i, j, k), 0) and 0 <= cw(cell(0, i, j, k), 1) and 0 < cw(cell(0, i, j, k), 2) and all(0 <= ro(cell(0, i, j, k), t) for t in range(2)) and 0 < 1 * (cw(cell(0, i, j, k), 0) * lamF(0) + cw(cell(0, i, j, k), 1) * lamF(1)) and all(0 < den(cell(0, i, j, k), t) for t in range(12208)) and tot(cell(0, i, j, k), j, k, Eg(i)) <= -((cw(cell(0, i, j, k), 0) * lamF(0) + cw(cell(0, i, j, k), 1) * lamF(1)) * 2.18448) and tot(cell(0, i, j, k), j, k, Eg(i + 1)) <= -((cw(cell(0, i, j, k), 0) * lamF(0) + cw(cell(0, i, j, k), 1) * lamF(1)) * 2.18448) for i in range(6) for j in range(10) for k in range(9))
assert all(0 <= cw(cell(1, i, j, k), 0) and 0 <= cw(cell(1, i, j, k), 1) and 0 < cw(cell(1, i, j, k), 2) and all(0 <= ro(cell(1, i, j, k), t) for t in range(2)) and 0 < -1 * (cw(cell(1, i, j, k), 0) * lamF(0) + cw(cell(1, i, j, k), 1) * lamF(1)) and all(0 < den(cell(1, i, j, k), t) for t in range(12208)) and tot(cell(1, i, j, k), j, k, Eg(i)) <= -((cw(cell(1, i, j, k), 0) * lamF(0) + cw(cell(1, i, j, k), 1) * lamF(1)) * 2.46135) and tot(cell(1, i, j, k), j, k, Eg(i + 1)) <= -((cw(cell(1, i, j, k), 0) * lamF(0) + cw(cell(1, i, j, k), 1) * lamF(1)) * 2.46135) for i in range(6) for j in range(10) for k in range(9))
```

The certificate's arrays, by value or by size: la: 4209; px: 4209; py: 4209; pz: 4209; Urc: 72 × 103; Ac0: 36 × 89; Arot: 36 × 36; Ac1: 14 × 39; Ae0r: 529; Ae0c: 101; Ae0Tq0: 529 × 101; Ae0Tq1: 529 × 101; Ae0Tq2: 529 × 101; Ae0Tq3: 529 × 101; Ae1r: 479; Ae1c: 80; Ae1Tq0: 479 × 80; Ae1Tq1: 479 × 80; Ae1Tq2: 479 × 80; kc: 231; wr0: 1497; gx00: 399; gx01: 364; gx02: 153; gl0: 2300 × 204; gn0: 2300; yU0 = [0.0, 0.0, 0.0, 0.024, 1.5293, 0.3628, 0.296, 0.2255, 0.1431, 0.0881, 0.079, 0.066, 0.0524]; Gx0: 50 × 231; Ya0: 50 × 50; Br0: 600 × 50; b00c0r: 5460; b00c0c: 8; b00c0Tq0: 5460 × 8; b00c0Tq1: 5460 × 8; b00c0Tq2: 5460 × 8; b00c1r: 3060; b00c1c: 28; b00c1Tq0: 3060 × 28; b00c1Tq1: 3060 × 28; b00c1Tq2: 3060 × 28; b00c2r: 2172; b00c2c: 215; b00c2Tq0: 2172 × 215; b00c2Tq1: 2172 × 215; b00c3r: 2756; b00c3c: 40; b00c3Tq0: 2756 × 40; b00c3Tq1: 2756 × 40; b00ix: 291 × 1365; b00n: 291; b00W: 291 × 291; b00Yl: 600 × 600; b01c0r: 4164; b01c0c = [7.353052296821261e-06, 2.485007826180663e-05, 5.368281199480407e-05]; b01c0Tq0: 4164 × 3; b01c0Tq1: 4164 × 3; b01c1r: 2288; b01c1c: 11; b01c1Tq0: 2288 × 11; b01c1Tq1: 2288 × 11; b01c1Tq2: 2288 × 11; b01c2r: 1916; b01c2c: 172; b01c2Tq0: 1916 × 172; b01c2Tq1: 1916 × 172; b01c3r: 2032; b01c3c: 30; b01c3Tq0: 2032 × 30; b01c3Tq1: 2032 × 30; b01ix: 216 × 1041; b01n: 216; b01W: 216 × 216; b01Yl: 600 × 600; wr1: 1347; gx10: 353; gx11: 339; gx12: 149; gl1: 1892 × 196; gn1: 1892; yU1 = [0.0, 0.0, 0.0, 0.145, 1.5293, 0.3628, 0.296, 0.2255, 0.1431, 0.0881, 0.079, 0.066, 0.0524]; ….

The calls to `show` printed:

```text
[-15.22346107311100576412605 +/- 2.07e-16]
[-16.16056587776051316554526 +/- 2.16e-16]
[-15.50310044152428052329634 +/- 1.19e-7]
```

## Proof

Comments that start with `-->` or `/->` are Lean's own output: what is new in the first goal and its hypotheses before the next tactic, apart from very long entries. In them, … is a subterm that hasn't changed since that goal or hypothesis was last shown.

```lean
noncomputable section
namespace W
open MeasureTheory Real Filter Topology
open scoped SchwartzMap
abbrev Sw := SchwartzMap Space ℝ
abbrev BF := Sw →ₗ[ℝ] Sw →ₗ[ℝ] ℝ
def mulS (f g : Sw) : Sw := SchwartzMap.pairing (ContinuousLinearMap.mul ℝ ℝ) f g
@[simp] lemma mulS_apply (f g : Sw) (x) : mulS f g x = f x * g x := rfl
def ee (k : Fin 3) : Space := EuclideanSpace.single k 1
def dS (k : Fin 3) : Sw →L[ℝ] Sw := LineDeriv.lineDerivOpCLM ℝ Sw (ee k)
lemma dS_apply (k) (f : Sw) (x) : dS k f x = fderiv ℝ f x (ee k) := rfl
lemma dS_line (k) (f : Sw) (x) : HasLineDerivAt ℝ f (dS k f x) x (ee k) :=
  (f.hasFDerivAt x).hasLineDerivAt _
def Wt (W : Space → ℝ) : Prop := ∀ f : Sw, Integrable fun x => W x * f x
lemma Wt.two {W} (h : Wt W) (f g : Sw) : Integrable fun x => W x * (f x * g x) := h (mulS f g)
def wf (W : Space → ℝ) (h : Wt W) : BF := LinearMap.mk₂ ℝ (fun f g => ∫ x, W x * (f x * g x))
  (by intro a b c; rw [← integral_add (h.two _ _) (h.two _ _)]; congr 1; ext x; simp; /-> a b c : Sw;  x : Space  ⊢ W x * ((a x + b x) * c x) = W x * (a x * c x) + W x * (b x * c x) -/ ring)
  (by intro a b c; rw [← integral_smul]; congr 1; ext x; simp; /-> a : ℝ;  b c : Sw;  x : Space  ⊢ W x * (a * b x * c x) = a * (W x * (b x * c x)) -/ ring)
  (by intro a b c; rw [← integral_add (h.two _ _) (h.two _ _)]; congr 1; ext x; simp; /-> a b c : Sw;  x : Space  ⊢ W x * (a x * (b x + c x)) = W x * (a x * b x) + W x * (a x * c x) -/ ring)
  (by intro a b c; rw [← integral_smul]; congr 1; ext x; simp; /-> a : ℝ;  b c : Sw;  x : Space  ⊢ W x * (b x * (a * c x)) = a * (W x * (b x * c x)) -/ ring)
lemma wf_apply (W h f g) : wf W h f g = ∫ x, W x * (f x * g x) := rfl
lemma wf_symm (W h f g) : wf W h f g = wf W h g f := by simp only [wf_apply, mul_comm]
lemma wt_bdd {W : Space → ℝ} (m : Measurable W) (C : ℝ) (h : ∀ x, |W x| ≤ C) : Wt W :=
  fun f => f.integrable.bdd_mul m.aestronglyMeasurable (ae_of_all _ h)
lemma wt_tg {W : Space → ℝ} (h : W.HasTemperateGrowth) : Wt W := fun f => by
  simpa [SchwartzMap.smulLeftCLM_apply h] using (SchwartzMap.smulLeftCLM ℝ W f).integrable (μ := volume)
lemma sw_bdd (f : Sw) : ∃ C, ∀ x, |f x| ≤ C := ⟨_, f.norm_le_seminorm ℝ⟩
lemma sing (n : ℕ) (hn : n < 3) : ∃ k : Space → ℝ, Integrable k ∧ (∀ x, 0 ≤ k x) ∧ ∀ x, 1 / ‖x‖ ^ n ≤ 1 + k x := …  -- left out, as it's much like another proof
lemma wt_sing (n : ℕ) (hn : n < 3) (c : Space) : Wt fun x => 1 / ‖x - c‖ ^ n := fun f => by
  --> ⊢ Integrable (fun x => (fun x => 1 / ‖x - c‖ ^ n) x * f x) volume
  obtain ⟨k, hk, k0, h⟩ := sing n hn
  --> k : Space → ℝ;  hk : Integrable k volume;  k0 : ∀ (x : Space), 0 ≤ k x
  --> h : ∀ (x : Space), 1 / ‖x‖ ^ n ≤ 1 + k x
  obtain ⟨C, hC⟩ := sw_bdd f
  --> C : ℝ;  hC : ∀ (x : Space), |f x| ≤ C
  refine (f.integrable.abs.add ((hk.comp_sub_right c).mul_const C)).mono' (Measurable.aestronglyMeasurable (by have := f.continuous; fun_prop)) (ae_of_all _ fun x => ?_)
  --> x : Space  ⊢ ‖(fun x => 1 / ‖x - c‖ ^ n) x * f x‖ ≤ ((fun a => |f a|) + fun x => k (x - c) * C) x
  rw [norm_mul, Real.norm_of_nonneg (by positivity)]; simp only [Pi.add_apply, Real.norm_eq_abs]
  --> ⊢ 1 / ‖x - c‖ ^ n * |f x| ≤ |f x| + k (x - c) * C
  nlinarith [h (x - c), k0 (x - c), hC x, abs_nonneg (f x)]
lemma wt_v (c : Space) : Wt fun x => 1 / ‖x - c‖ := by simpa using wt_sing 1 (by norm_num) c
lemma wt_r (c : Space) : Wt fun x => ‖x - c‖ := fun f => by
  refine ((f.integrable_pow_mul volume 1).add (f.integrable.abs.const_mul ‖c‖)).mono' (Continuous.aestronglyMeasurable (by have := f.continuous; fun_prop)) (ae_of_all _ fun x => ?_)
  simp; nlinarith [norm_sub_le x c, abs_nonneg (f x)]
def ov : BF := wf (fun _ => 1) (wt_tg (by fun_prop))
lemma ov_apply (f g : Sw) : ov f g = ∫ x, f x * g x := by simp [ov, wf_apply]
lemma ov_int (f g : Sw) : Integrable fun x => f x * g x := (mulS f g).integrable
lemma ov_symm (f g : Sw) : ov f g = ov g f := wf_symm _ _ _ _
lemma ov_nn (f : Sw) : 0 ≤ ov f f := by rw [ov_apply]; /-> ⊢ 0 ≤ ∫ (x : Space), f x * f x -/ exact integral_nonneg fun x => mul_self_nonneg _
def vv (c : Space) : BF := wf _ (wt_v c)
def rr (c : Space) : BF := wf _ (wt_r c)
def kin : BF := (1 / 2 : ℝ) • ∑ k, ov.compl₁₂ (dS k).toLinearMap (dS k).toLinearMap
lemma kin_apply (f g : Sw) : kin f g = 1 / 2 * ∑ k, ov (dS k f) (dS k g) := by simp [kin]
lemma kin_symm (f g : Sw) : kin f g = kin g f := by simp only [kin_apply, ov_symm]
lemma ibp (k) {X X' : Space → ℝ} (h : Wt X) (h' : Wt X') (d : ∀ x, HasLineDerivAt ℝ X (X' x) x (ee k)) (f : Sw) :
    ∫ x, X x * dS k f x = -∫ x, X' x * f x :=
  integral_bilinear_hasLineDerivAt_right_eq_neg_left_of_integrable (B := ContinuousLinearMap.mul ℝ ℝ) (h' f) (h _) (h f) (fun x _ => d x) (fun x _ => dS_line k f x)
lemma nsq (x : Space) : ‖x‖ ^ 2 = x 0 ^ 2 + x 1 ^ 2 + x 2 ^ 2 := by
  simp [EuclideanSpace.norm_sq_eq, Fin.sum_univ_three]
lemma d_co (k) (x : Space) (u : ℝ) : HasDerivAt (fun t : ℝ => (x + t • ee k) k - u) 1 0 := by
  simpa [ee] using ((hasDerivAt_id' (0:ℝ)).const_add (x k)).sub_const u
lemma d_nsq (k) (x c : Space) : HasDerivAt (fun t : ℝ => ‖x + t • ee k - c‖ ^ 2) (2 * (x k - c k)) 0 := by
  have := ((((hasDerivAt_id' (0:ℝ)).smul_const (ee k)).const_add x).sub_const c).norm_sq
  simpa [ee, EuclideanSpace.inner_single_right] using this
lemma dS_mul (k) (f g : Sw) (x) : dS k (mulS f g) x = dS k f x * g x + f x * dS k g x := by
  simpa using HasDerivAt.unique (dS_line k (mulS f g) x) (HasDerivAt.mul (dS_line k f x) (dS_line k g x))
lemma wt_reg (c : Space) {e : ℝ} (he : 0 < e) : Wt fun x => 1 / (‖x - c‖ ^ 2 + e) :=
  wt_bdd (by fun_prop) (1 / e) fun x => by rw [abs_of_nonneg (by positivity)]; gcongr; /-> ⊢ e ≤ ‖x - c‖ ^ 2 + e -/ simp
lemma Wt.reg {W} (h : Wt W) (c : Space) {e : ℝ} (he : 0 < e) : Wt fun x => W x / (‖x - c‖ ^ 2 + e) := fun f => by
  --> ⊢ Integrable (fun x => (fun x => W x / (‖x - c‖ ^ 2 + e)) x * f x) volume
  refine ((h f).bdd_mul (f := fun x => 1 / (‖x - c‖ ^ 2 + e)) (c := 1 / e) (Measurable.aestronglyMeasurable (by fun_prop)) (ae_of_all _ fun x => ?_)).congr (ae_of_all _ fun x => by ring)
  --> x : Space  ⊢ ‖1 / (‖x - c‖ ^ 2 + e)‖ ≤ 1 / e
  rw [Real.norm_of_nonneg (by positivity)]; gcongr; simp
lemma hardy0 (c : Space) {e : ℝ} (he : 0 < e) (f : Sw) : ∫ x, 1 / (‖x - c‖ ^ 2 + e) * (f x * f x) ≤ 8 * kin f f := by
  have tg (k) : Function.HasTemperateGrowth fun x : Space => x k := (EuclideanSpace.proj (𝕜 := ℝ) k).hasTemperateGrowth
  have w1 (k) : Wt fun x => (x k - c k) / (‖x - c‖ ^ 2 + e) := (wt_tg (by have := tg k; fun_prop)).reg c he
  have w2 (k) (s : ℝ) : Wt fun x => (‖x - c‖ ^ 2 + e - s * (x k - c k) ^ 2) / (‖x - c‖ ^ 2 + e) / (‖x - c‖ ^ 2 + e) :=
    ((wt_tg (by simp only [nsq, PiLp.sub_apply]; have := tg k; have := tg 0; have := tg 1; have := tg 2; fun_prop)).reg c he).reg c he
  have key (k) : ∫ x, (‖x - c‖ ^ 2 + e - 2.5 * (x k - c k) ^ 2) / (‖x - c‖ ^ 2 + e) / (‖x - c‖ ^ 2 + e) * (f x * f x) ≤ 2 * ov (dS k f) (dS k f) := by
    have h := ibp k (w1 k) (w2 k 2) (fun x => by
      --> x : Space
      --> ⊢ HasLineDerivAt ℝ (fun x => (x.ofLp k - c.ofLp k) / (‖x - c‖ ^ 2 + e)) ((‖x - c‖ ^ 2 + e - 2 * (x.ofLp k - c.ofLp k) ^ 2) / (‖x - c‖ ^ 2 + e) / (‖x - c‖ ^ 2 + e)) x (ee k)
      refine ((d_co k x (c k)).div ((d_nsq k x c).add_const e) (by positivity)).congr_deriv ?_
      --> ⊢ (1 * (‖x + 0 • ee k - c‖ ^ 2 + e) - ((x + 0 • ee k).ofLp k - c.ofLp k) * (2 * (x.ofLp k - c.ofLp k))) / (‖x + 0 • ee k - c‖ ^ 2 + e) ^ 2 = … / (‖x - c‖ ^ 2 + e)
      simp; field_simp) (mulS f f)
    --> h : ∫ (x : Space), (x.ofLp k - c.ofLp k) / (‖x - c‖ ^ 2 + e) * ((dS k) (mulS f f)) x = -∫ (x : Space), (‖x - c‖ ^ 2 + e - 2 * (x.ofLp k - c.ofLp k) ^ 2) / (‖x - c‖ ^ 2 + e) / (‖x - c‖ ^ 2 + e) * (mulS f f) x
    have i1 := (w1 k (dS k (mulS f f))).fun_add (w2 k 2 (mulS f f))
    --> i1 : Integrable (fun i => (fun x => (x.ofLp k - c.ofLp k) / (‖x - c‖ ^ 2 + e)) i * ((dS k) (mulS f f)) i + (fun x => (‖x - c‖ ^ 2 + e - 2 * (x.ofLp k - c.ofLp k) ^ 2) / (‖x - c‖ ^ 2 + e) / (‖x - c‖ ^ 2 + e)) i * (mulS f f) i) volume
    have i2 := (ov_int (dS k f) (dS k f)).const_mul 2
    --> i2 : Integrable (fun x => 2 * (((dS k) f) x * ((dS k) f) x)) volume
    have := integral_mono ((w2 k 2.5).two f f) (i1.fun_add i2) (fun x => by
      --> x : Space
      --> ⊢ … ≤ (fun x => (x.ofLp k - c.ofLp k) / (‖x - c‖ ^ 2 + e)) x * ((dS k) (mulS f f)) x + (fun x => (‖x - c‖ ^ 2 + e - 2 * (x.ofLp k - c.ofLp k) ^ 2) / (‖x - c‖ ^ 2 + e) / (‖x - c‖ ^ 2 + e)) x * (mulS f f) x + 2 * (((dS k) f) x * ((dS k) f) x)
      simp only [dS_mul, mulS_apply]
      --> ⊢ … ≤ … * (((dS k) f) x * f x + f x * ((dS k) f) x) + … * (f x * f x) + 2 * (((dS k) f) x * ((dS k) f) x)
      have := sq_nonneg (2 * dS k f x + (x k - c k) / (‖x - c‖ ^ 2 + e) * f x)
      --> this : 0 ≤ (2 * ((dS k) f) x + (x.ofLp k - c.ofLp k) / (‖x - c‖ ^ 2 + e) * f x) ^ 2
      generalize ‖x - c‖ ^ 2 + e = q at *
      --> q : ℝ;  this : 0 ≤ (2 * ((dS k) f) x + (x.ofLp k - c.ofLp k) / q * f x) ^ 2
      --> ⊢ (q - 2.5 * (x.ofLp k - c.ofLp k) ^ 2) / q / q * (f x * f x) ≤ (x.ofLp k - c.ofLp k) / q * … + (q - 2 * (x.ofLp k - c.ofLp k) ^ 2) / q / q * (f x * f x) + 2 * (((dS k) f) x * ((dS k) f) x)
      linear_combination (1/2) * this)
    --> this : ∫ (x : Space), (‖x - c‖ ^ 2 + e - 2.5 * (x.ofLp k - c.ofLp k) ^ 2) / (‖x - c‖ ^ 2 + e) / (‖x - c‖ ^ 2 + e) * (f x * f x) ≤ ∫ (x : Space), (fun x => (x.ofLp k - c.ofLp k) / (‖x - c‖ ^ 2 + e)) x * ((dS k) (mulS f f)) x + (fun x => (‖x - c‖ ^ 2 + e - 2 * (x.ofLp k - c.ofLp k) ^ 2) / (‖x - c‖ ^ 2 + e) / (‖x - c‖ ^ 2 + e)) x * (mulS f f) x + 2 * (((dS k) f) x * ((dS k) f) x)
    rw [integral_add i1 i2, integral_add (w1 k _) (w2 k 2 _), h, integral_const_mul, ← ov_apply] at this
    --> this : … ≤ (-∫ (x : Space), … * (mulS f f) x) + ∫ (a : Space), (fun x => (‖x - c‖ ^ 2 + e - 2 * (x.ofLp k - c.ofLp k) ^ 2) / (‖x - c‖ ^ 2 + e) / (‖x - c‖ ^ 2 + e)) a * (mulS f f) a ∂volume + 2 * (ov ((dS k) f)) ((dS k) f)
    linarith
  have := Finset.sum_le_sum (s := Finset.univ) fun k _ => key k
  --> this : ∑ i, ∫ (x : Space), (‖x - c‖ ^ 2 + e - 2.5 * (x.ofLp i - c.ofLp i) ^ 2) / (‖x - c‖ ^ 2 + e) / (‖x - c‖ ^ 2 + e) * (f x * f x) ≤ ∑ i, 2 * (ov ((dS i) f)) ((dS i) f)
  rw [← integral_finset_sum _ fun k _ => (w2 k 2.5).two f f, ← Finset.mul_sum] at this
  --> this : ∫ (a : Space), ∑ i, (‖a - c‖ ^ 2 + e - 2.5 * (a.ofLp i - c.ofLp i) ^ 2) / (‖a - c‖ ^ 2 + e) / (‖a - c‖ ^ 2 + e) * (f a * f a) ≤ 2 * ∑ i, (ov ((dS i) f)) ((dS i) f)
  have h2 := integral_mono (((wt_reg c he).two f f).const_mul (1/2)) (integrable_finset_sum Finset.univ fun k _ => (w2 k 2.5).two f f) (fun x => by
    --> x : Space
    --> ⊢ 1 / 2 * (1 / (‖x - c‖ ^ 2 + e) * (f x * f x)) ≤ ∑ i, (‖x - c‖ ^ 2 + e - 2.5 * (x.ofLp i - c.ofLp i) ^ 2) / (‖x - c‖ ^ 2 + e) / (‖x - c‖ ^ 2 + e) * (f x * f x)
    simp only [← Finset.sum_mul, ← Finset.sum_div]; rw [← mul_assoc]
    --> ⊢ 1 / 2 * (1 / (‖x - c‖ ^ 2 + e)) * (f x * f x) ≤ (∑ i, …) / (‖x - c‖ ^ 2 + e) / (‖x - c‖ ^ 2 + e) * (f x * f x)
    refine mul_le_mul_of_nonneg_right ?_ (mul_self_nonneg _)
    --> ⊢ 1 / 2 * (1 / (‖x - c‖ ^ 2 + e)) ≤ …
    rw [mul_one_div]; gcongr ?_ / _
    --> ⊢ 1 / 2 ≤ (∑ i, (‖x - c‖ ^ 2 + e - 2.5 * (x.ofLp i - c.ofLp i) ^ 2)) / (‖x - c‖ ^ 2 + e)
    rw [le_div_iff₀ (by positivity)]; simp [Fin.sum_univ_three, nsq]; /-> ⊢ 2⁻¹ * ((x.ofLp 0 - c.ofLp 0) ^ 2 + (x.ofLp 1 - c.ofLp 1) ^ 2 + (x.ofLp 2 - c.ofLp 2) ^ 2 + e) ≤ 3 * (x.ofLp 0 - c.ofLp 0) ^ 2 + 3 * (x.ofLp 1 - c.ofLp 1) ^ 2 + 3 * (x.ofLp 2 - c.ofLp 2) ^ 2 + 3 * e - (2.5 * (x.ofLp 0 - c.ofLp 0) ^ 2 + 2.5 * (x.ofLp 1 - c.ofLp 1) ^ 2 + 2.5 * (x.ofLp 2 - c.ofLp 2) ^ 2) -/ linarith)
  --> h2 : ∫ (x : Space), 1 / 2 * (1 / (‖x - c‖ ^ 2 + e) * (f x * f x)) ≤ ∫ (x : Space), ∑ i, (‖x - c‖ ^ 2 + e - 2.5 * (x.ofLp i - c.ofLp i) ^ 2) / (‖x - c‖ ^ 2 + e) / (‖x - c‖ ^ 2 + e) * (f x * f x)
  rw [integral_const_mul] at h2; rw [kin_apply]; /-> h2 : 1 / 2 * ∫ (a : Space), 1 / (‖a - c‖ ^ 2 + e) * (f a * f a) ≤ …  ⊢ ∫ (x : Space), 1 / (‖x - c‖ ^ 2 + e) * (f x * f x) ≤ 8 * (1 / 2 * ∑ k, (ov ((dS k) f)) ((dS k) f)) -/ linarith
lemma wt_sq (c : Space) {e : ℝ} (he : 0 < e) : Wt fun x => 1 / √(‖x - c‖ ^ 2 + e) :=
  wt_bdd (by fun_prop) (1 / √e) fun x => by rw [abs_of_nonneg (by positivity)]; gcongr; simp
lemma hardy (c : Space) {r : ℝ} (hr : 0 < r) (f : Sw) :
    vv c f f ≤ (∫ x, 1 / √(‖x - c‖ ^ 2 + r ^ 2) * (f x * f x)) + 8 / 3 * r * kin f f := by
  have t : Tendsto (fun e : ℝ => ∫ x, 1 / √(‖x - c‖ ^ 2 + e) * (f x * f x)) (𝓝[>] 0) (𝓝 (vv c f f)) := by
    refine tendsto_integral_filter_of_dominated_convergence _ ?_ ?_ ((wt_v c).two f f) ?_
    --> ⊢ ∀ᶠ (n : ℝ) in 𝓝[>] 0, AEStronglyMeasurable (fun x => 1 / √(‖x - c‖ ^ 2 + n) * (f x * f x)) volume
    · filter_upwards [self_mem_nhdsWithin] with e he using ((wt_sq c he).two f f).1
    --> ⊢ ∀ᶠ (n : ℝ) in 𝓝[>] 0, ∀ᵐ (a : Space), ‖1 / √(‖a - c‖ ^ 2 + n) * (f a * f a)‖ ≤ 1 / ‖a - c‖ * (f a * f a)
    · filter_upwards [self_mem_nhdsWithin] with e (he : 0 < e)
      --> e : ℝ;  he : 0 < e
      --> ⊢ ∀ᵐ (a : Space), ‖1 / √(‖a - c‖ ^ 2 + e) * (f a * f a)‖ ≤ 1 / ‖a - c‖ * (f a * f a)
      filter_upwards [Measure.ae_ne volume c] with x hx
      --> x : Space;  hx : x ≠ c  ⊢ ‖1 / √(‖x - c‖ ^ 2 + e) * (f x * f x)‖ ≤ 1 / ‖x - c‖ * (f x * f x)
      have := mul_self_nonneg (f x)
      --> this : 0 ≤ f x * f x
      have : 0 < ‖x - c‖ := norm_pos_iff.2 (sub_ne_zero.2 hx)
      rw [Real.norm_of_nonneg (by positivity)]; gcongr; /-> ⊢ ‖x - c‖ ≤ √(‖x - c‖ ^ 2 + e) -/ exact Real.le_sqrt_of_sq_le (by linarith)
    --> ⊢ ∀ᵐ (a : Space), Tendsto (fun n => 1 / √(‖a - c‖ ^ 2 + n) * (f a * f a)) (𝓝[>] 0) (𝓝 ((fun x => 1 / ‖x - c‖) a * (f a * f a)))
    · filter_upwards [Measure.ae_ne volume c] with x hx
      --> x : Space;  hx : x ≠ c
      --> ⊢ Tendsto (fun n => 1 / √(‖x - c‖ ^ 2 + n) * (f x * f x)) (𝓝[>] 0) (𝓝 (1 / ‖x - c‖ * (f x * f x)))
      have : 0 < ‖x - c‖ := norm_pos_iff.2 (sub_ne_zero.2 hx)
      have : ContinuousAt (fun e : ℝ => 1 / √(‖x - c‖ ^ 2 + e) * (f x * f x)) 0 := by fun_prop (disch := positivity)
      simpa using this.tendsto.mono_left nhdsWithin_le_nhds
  refine le_of_tendsto t ?_
  --> ⊢ ∀ᶠ (c_1 : ℝ) in 𝓝[>] 0, ∫ (x : Space), 1 / √(‖x - c‖ ^ 2 + c_1) * (f x * f x) ≤ …
  filter_upwards [self_mem_nhdsWithin] with e (he : 0 < e)
  --> e : ℝ;  he : 0 < e  ⊢ ∫ (x : Space), 1 / √(‖x - c‖ ^ 2 + e) * (f x * f x) ≤ …
  have i1 := (wt_sq c (pow_pos hr 2)).two f f
  --> i1 : Integrable (fun x => 1 / √(‖x - c‖ ^ 2 + r ^ 2) * (f x * f x)) volume
  have i2 := ((wt_reg c he).two f f).const_mul (r / 3)
  --> i2 : Integrable (fun x => r / 3 * (1 / (‖x - c‖ ^ 2 + e) * (f x * f x))) volume
  have := integral_mono ((wt_sq c he).two f f) (i1.fun_add i2) (fun x => by
    --> x : Space  ⊢ … ≤ … + r / 3 * (1 / (‖x - c‖ ^ 2 + e) * (f x * f x))
    have : 1 / √(‖x - c‖ ^ 2 + e) ≤ 1 / √(‖x - c‖ ^ 2 + e + r ^ 2) + r / 3 * (1 / (‖x - c‖ ^ 2 + e)) := by
      obtain ⟨p, p0, hp⟩ : ∃ p, 0 < p ∧ ‖x - c‖ ^ 2 + e = p ^ 2 := ⟨√(‖x - c‖ ^ 2 + e), by positivity, (sq_sqrt (by positivity)).symm⟩
      rw [hp, sqrt_sq p0.le]
      --> ⊢ 1 / p ≤ 1 / √(p ^ 2 + r ^ 2) + r / 3 * (1 / p ^ 2)
      have s1 : r ≤ √(p ^ 2 + r ^ 2) := Real.le_sqrt_of_sq_le (by nlinarith)
      have s2 := sq_sqrt (by positivity : 0 ≤ p ^ 2 + r ^ 2)
      --> s2 : √(p ^ 2 + r ^ 2) ^ 2 = p ^ 2 + r ^ 2
      generalize √(p ^ 2 + r ^ 2) = s at *
      --> s : ℝ;  s1 : r ≤ s;  s2 : s ^ 2 = p ^ 2 + r ^ 2  ⊢ 1 / p ≤ 1 / s + r / 3 * (1 / p ^ 2)
      have s0 : 0 < s := by linarith
      have h3 : 3 * p * r ≤ s * (s + p) := by nlinarith [sq_nonneg (p - r)]
      have : 3 * p * (s - p) ≤ r * s := le_of_mul_le_mul_right (by nlinarith) (add_pos s0 p0)
      field_simp; /-> ⊢ p * s * 3 ≤ p ^ 2 * 3 + s * r -/ linarith
    have h2 : 1 / √(‖x - c‖ ^ 2 + e + r ^ 2) ≤ 1 / √(‖x - c‖ ^ 2 + r ^ 2) := by gcongr; /-> ⊢ ‖x - c‖ ^ 2 ≤ ‖x - c‖ ^ 2 + e -/ linarith
    dsimp only; nlinarith [mul_self_nonneg (f x)])
  --> this : ∫ (x : Space), 1 / √(‖x - c‖ ^ 2 + e) * (f x * f x) ≤ ∫ (x : Space), 1 / √(‖x - c‖ ^ 2 + r ^ 2) * (f x * f x) + r / 3 * (1 / (‖x - c‖ ^ 2 + e) * (f x * f x))
  rw [integral_add i1 i2, integral_const_mul] at this
  --> this : … ≤ (∫ (a : Space), 1 / √(‖a - c‖ ^ 2 + r ^ 2) * (f a * f a)) + r / 3 * ∫ (a : Space), 1 / (‖a - c‖ ^ 2 + e) * (f a * f a)
  nlinarith [hardy0 c he f]

def Z (a : ℝ) : ℝ := π / a * √(π / a)
lemma Z_eq {a : ℝ} (h : 0 < a) : (π / a) ^ (3 / 2 : ℝ) = Z a := by
  rw [Z, sqrt_eq_rpow, show (3 / 2 : ℝ) = 1 + 1 / 2 by norm_num, rpow_add (by positivity), rpow_one]
def ga0 (a : ℝ) (h : 0 < a) : Sw where
  toFun x := exp (-a * ‖x‖ ^ 2)
  smooth' := (contDiff_const.mul (contDiff_norm_sq ℝ)).exp
  decay' k n := by
    have tg : Function.HasTemperateGrowth fun x : Space => -a * ‖x‖ ^ 2 := by fun_prop
    obtain ⟨l, C, C0, hC⟩ := tg.norm_iteratedFDeriv_le_uniform n
    refine ⟨n.factorial * (C + 1) ^ n * exp (((k + l * n : ℕ) : ℝ) ^ 2 / (4 * a)), fun x => ?_⟩
    have p1 : 1 ≤ (1 + ‖x‖) ^ l := one_le_pow₀ (by simp)
    have := norm_iteratedFDeriv_comp_le (g := exp) (n := n) contDiff_exp tg.1 (mod_cast le_top) x (C := exp (-a * ‖x‖ ^ 2)) (D := (C + 1) * (1 + ‖x‖) ^ l)
      (fun i _ => by rw [norm_iteratedFDeriv_eq_norm_iteratedDeriv, iteratedDeriv_eq_iterate, iter_deriv_exp]; simp)
      (fun i h1 hi => (hC i hi x).trans (le_trans (by nlinarith) (le_self_pow₀ (by nlinarith) (by omega))))
    calc _ ≤ (1 + ‖x‖) ^ k * (n.factorial * exp (-a * ‖x‖ ^ 2) * ((C + 1) * (1 + ‖x‖) ^ l) ^ n) := by gcongr; simp; exact this
      _ = n.factorial * (C + 1) ^ n * ((1 + ‖x‖) ^ (k + l * n) * exp (-a * ‖x‖ ^ 2)) := by rw [mul_pow, pow_add, pow_mul]; ring
      _ ≤ n.factorial * (C + 1) ^ n * (exp ‖x‖ ^ (k + l * n) * exp (-a * ‖x‖ ^ 2)) := by gcongr; linarith [add_one_le_exp ‖x‖]
      _ ≤ _ := by
        rw [← exp_nat_mul, ← exp_add]; gcongr; rw [le_div_iff₀ (by positivity)]
        nlinarith [sq_nonneg (((k + l * n : ℕ) : ℝ) - 2 * a * ‖x‖)]
structure Pr where
  a : ℝ
  c : Space
  h : 0 < a
def sh (s : Space) : Sw →L[ℝ] Sw := SchwartzMap.compSubConstCLM ℝ s
@[simp] lemma sh_apply (s) (f : Sw) (x) : sh s f x = f (x - s) := rfl
def ga (p : Pr) : Sw := sh p.c (ga0 p.a p.h)
lemma ga_apply (p : Pr) (x) : ga p x = exp (-p.a * ‖x - p.c‖ ^ 2) := rfl
lemma ga_int (p : Pr) : ∫ x, ga p x = Z p.a := by
  simp only [ga_apply]
  --> ⊢ ∫ (x : Space), rexp (-p.a * ‖x - p.c‖ ^ 2) = Z p.a
  rw [integral_sub_right_eq_self (fun x => exp (-p.a * ‖x‖ ^ 2)), GaussianFourier.integral_rexp_neg_mul_sq_norm p.h]
  --> ⊢ (π / p.a) ^ (↑(Module.finrank ℝ Space) / 2) = Z p.a
  simpa using Z_eq p.h
def Pr.mul (p q : Pr) : Pr := ⟨p.a + q.a, (p.a + q.a)⁻¹ • (p.a • p.c + q.a • q.c), add_pos p.h q.h⟩
def Pr.K (p q : Pr) : ℝ := exp (-(p.a * q.a / (p.a + q.a) * ‖p.c - q.c‖ ^ 2))
lemma ga_mul (p q : Pr) (x) : ga p x * ga q x = p.K q * ga (p.mul q) x := by
  have := add_pos p.h q.h
  --> this : 0 < p.a + q.a
  simp only [ga_apply, Pr.K, Pr.mul, ← exp_add, nsq]; congr 1; simp; field_simp; ring
lemma ov_ga (p q : Pr) : ov (ga p) (ga q) = p.K q * Z (p.a + q.a) := by
  simp only [ov_apply, ga_mul, integral_const_mul, ga_int]; /-> ⊢ p.K q * Z (p.mul q).a = p.K q * Z (p.a + q.a) -/ rfl
lemma dS_ga (k) (p : Pr) (x) : dS k (ga p) x = -2 * p.a * (x k - p.c k) * ga p x := by
  rw [HasDerivAt.unique (dS_line k (ga p) x) ((d_nsq k x p.c).const_mul (-p.a)).exp]; simp [ga_apply]; /-> ⊢ rexp (-(p.a * ‖x - p.c‖ ^ 2)) * (p.a * (2 * (x.ofLp k - p.c.ofLp k))) = 2 * p.a * (x.ofLp k - p.c.ofLp k) * rexp (-(p.a * ‖x - p.c‖ ^ 2)) -/ ring
lemma tg_co (k) : Function.HasTemperateGrowth fun x : Space => x k := (EuclideanSpace.proj (𝕜 := ℝ) k).hasTemperateGrowth
lemma wt_mom (k) (u v : ℝ) : Wt fun x => (x k - u) * (x k - v) := wt_tg (by have := tg_co k; /-> this : Function.HasTemperateGrowth fun x => x.ofLp k  ⊢ Function.HasTemperateGrowth fun x => (x.ofLp k - u) * (x.ofLp k - v) -/ fun_prop)
lemma ga_mom (k) (p : Pr) (u v : ℝ) : ∫ x, (x k - u) * (x k - v) * ga p x = Z p.a * ((p.c k - u) * (p.c k - v) + 1 / (2 * p.a)) := by
  have h := ibp k (X := fun x => x k - (u + v - p.c k)) (X' := fun _ => 1) (wt_tg (by have := tg_co k; fun_prop)) (wt_tg (by fun_prop)) (fun x => d_co k x _) (ga p)
  --> h : ∫ (x : Space), (x.ofLp k - (u + v - p.c.ofLp k)) * ((dS k) (ga p)) x = -∫ (x : Space), 1 * (ga p) x
  have e (x : Space) : (x k - (u + v - p.c k)) * dS k (ga p) x = -2 * p.a * ((x k - u) * (x k - v) * ga p x - (p.c k - u) * (p.c k - v) * ga p x) := by rw [dS_ga]; /-> ⊢ (x.ofLp k - (u + v - p.c.ofLp k)) * (-2 * p.a * (x.ofLp k - p.c.ofLp k) * (ga p) x) = … -/ ring
  simp only [e, one_mul] at h
  --> h : ∫ (x : Space), -2 * p.a * ((x.ofLp k - u) * (x.ofLp k - v) * (ga p) x - (p.c.ofLp k - u) * (p.c.ofLp k - v) * (ga p) x) = -∫ (x : Space), (ga p) x
  rw [integral_const_mul, integral_sub (wt_mom k u v _) ((ga p).integrable.const_mul _), integral_const_mul, ga_int] at h
  --> h : -2 * p.a * (∫ (a : Space), (fun x => (x.ofLp k - u) * (x.ofLp k - v)) a * (ga p) a ∂volume - (p.c.ofLp k - u) * (p.c.ofLp k - v) * Z p.a) = -Z p.a
  have := p.h
  --> this : 0 < p.a
  generalize (∫ x, (x k - u) * (x k - v) * ga p x) = I at *
  --> I : ℝ;  h : -2 * p.a * (I - (p.c.ofLp k - u) * (p.c.ofLp k - v) * Z p.a) = -Z p.a
  --> ⊢ I = Z p.a * ((p.c.ofLp k - u) * (p.c.ofLp k - v) + 1 / (2 * p.a))
  field_simp; /-> ⊢ I * 2 * p.a = Z p.a * ((p.c.ofLp k - u) * (p.c.ofLp k - v) * 2 * p.a + 1) -/ linarith
lemma kin_ga (p q : Pr) : kin (ga p) (ga q) = ov (ga p) (ga q) * (p.a * q.a / (p.a + q.a) * (3 - 2 * (p.a * q.a / (p.a + q.a) * ‖p.c - q.c‖ ^ 2))) := by
  have e (k x) : dS k (ga p) x * dS k (ga q) x = 4 * p.a * q.a * p.K q * ((x k - p.c k) * (x k - q.c k) * ga (p.mul q) x) := by
    simp only [dS_ga]; /-> ⊢ -2 * p.a * (x.ofLp k - p.c.ofLp k) * (ga p) x * (-2 * q.a * (x.ofLp k - q.c.ofLp k) * (ga q) x) = … -/ linear_combination 4 * p.a * q.a * (x k - p.c k) * (x k - q.c k) * ga_mul p q x
  have := add_pos p.h q.h
  --> this : 0 < p.a + q.a
  rw [ov_ga]; simp only [kin_apply, ov_apply, e, integral_const_mul, ga_mom]
  --> ⊢ 1 / 2 * ∑ x, 4 * p.a * q.a * p.K q * (Z (p.mul q).a * (((p.mul q).c.ofLp x - p.c.ofLp x) * ((p.mul q).c.ofLp x - q.c.ofLp x) + 1 / (2 * (p.mul q).a))) = p.K q * Z (p.a + q.a) * …
  simp [Fin.sum_univ_three, nsq, Pr.mul]; field_simp; ring

lemma swap_t {W : Space → ℝ} (h : Wt W) (c : Space) (k : Space → ℝ → ℝ) (hk : Continuous k.uncurry) (k0 : ∀ x t, 0 ≤ k x t)
    (hw : ∀ x ≠ c, W x ≠ 0 ∧ ∫ t in Set.Ioi 0, k x t = W x) (f : Sw) (F : ℝ → ℝ) (L : ℝ)
    (hF : ∀ t, 0 ≤ t → HasDerivAt F (∫ x, k x t * f x) t) (hL : Tendsto F atTop (𝓝 L)) : ∫ x, W x * f x = L - F 0 := by
  have i : Integrable (Function.uncurry fun x t => k x t * f x) (volume.prod (volume.restrict (Set.Ioi 0))) := by
    refine (integrable_prod_iff (hk.mul (f.continuous.comp continuous_fst)).aestronglyMeasurable).2 ⟨?_, (h f).norm.congr ?_⟩
    --> ⊢ ∀ᵐ (x : Space), Integrable (fun y => (Function.uncurry k * ⇑f ∘ Prod.fst) (x, y)) (volume.restrict (Set.Ioi 0))
    · filter_upwards [Measure.ae_ne volume c] with x hx
      --> x : Space;  hx : x ≠ c
      exact (Integrable.of_integral_ne_zero ((hw x hx).2 ▸ (hw x hx).1)).mul_const (f x)
    --> ⊢ (fun a => ‖W a * f a‖) =ᵐ[volume] fun x => ∫ (y : ℝ) in Set.Ioi 0, ‖(Function.uncurry k * ⇑f ∘ Prod.fst) (x, y)‖ ∂volume
    · filter_upwards [Measure.ae_ne volume c] with x hx
      --> x : Space;  hx : x ≠ c
      --> ⊢ ‖W x * f x‖ = ∫ (y : ℝ) in Set.Ioi 0, ‖(Function.uncurry k * ⇑f ∘ Prod.fst) (x, y)‖ ∂volume
      have : 0 ≤ W x := (hw x hx).2 ▸ integral_nonneg (k0 x)
      simp [abs_of_nonneg (k0 _ _), integral_mul_const, (hw x hx).2, abs_of_nonneg this]
  rw [← integral_Ioi_of_hasDerivAt_of_tendsto' hF i.integral_prod_right hL, ← integral_integral_swap i]
  --> ⊢ ∫ (x : Space), W x * f x = ∫ (x : Space), ∫ (y : ℝ) in Set.Ioi 0, k x y * f x
  refine integral_congr_ae ?_
  --> ⊢ (fun x => W x * f x) =ᵐ[volume] fun x => ∫ (y : ℝ) in Set.Ioi 0, k x y * f x
  filter_upwards [Measure.ae_ne volume c] with x hx
  --> x : Space;  hx : x ≠ c  ⊢ W x * f x = ∫ (y : ℝ) in Set.Ioi 0, k x y * f x
  rw [integral_mul_const, (hw x hx).2]
def Ph (X s : ℝ) : ℝ := ∫ t in (0:ℝ)..s, exp (-X * t ^ 2)
lemma Ph_d (X s : ℝ) : HasDerivAt (Ph X) (exp (-X * s ^ 2)) s :=
  (Continuous.integral_hasStrictDerivAt (f := fun t => exp (-X * t ^ 2)) (by fun_prop) 0 s).hasDerivAt
lemma sub_d {a : ℝ} (h : 0 < a) (t : ℝ) : HasDerivAt (fun t => t / √(a + t ^ 2)) (Z (a + t ^ 2) / (Z a * √a)) t := by
  have q : 0 < a + t ^ 2 := by positivity
  refine ((hasDerivAt_id' t).div (((hasDerivAt_pow 2 t).const_add a).sqrt q.ne') (by positivity)).congr_deriv ?_
  --> ⊢ (1 * √(a + t ^ 2) - t * (↑2 * t ^ (2 - 1) / (2 * √(a + t ^ 2)))) / √(a + t ^ 2) ^ 2 = Z (a + t ^ 2) / (Z a * √a)
  simp [Z, sqrt_div pi_pos.le]; field_simp; rw [sq_sqrt q.le]; /-> ⊢ (a + t ^ 2) * (a + t ^ 2 - t ^ 2) = a * (a + t ^ 2) -/ ring
lemma sub_l {a : ℝ} (h : 0 < a) : Tendsto (fun t => t / √(a + t ^ 2)) atTop (𝓝 1) := by
  have := ((tendsto_const_nhds (x := a)).div_atTop (tendsto_atTop_add_const_left _ a (tendsto_pow_atTop two_ne_zero))).const_sub 1 |>.sqrt
  --> this : Tendsto (fun x => √(1 - a / (a + x ^ 2))) atTop (𝓝 √(1 - 0))
  simp only [sub_zero, sqrt_one] at this
  --> this : Tendsto (fun x => √(1 - a / (a + x ^ 2))) atTop (𝓝 1)
  refine this.congr' ?_
  --> ⊢ (fun x => √(1 - a / (a + x ^ 2))) =ᶠ[atTop] fun t => t / √(a + t ^ 2)
  filter_upwards [eventually_ge_atTop 0] with t ht
  --> t : ℝ;  ht : 0 ≤ t  ⊢ √(1 - a / (a + t ^ 2)) = t / √(a + t ^ 2)
  rw [show 1 - a / (a + t ^ 2) = t ^ 2 / (a + t ^ 2) by field_simp; ring, sqrt_div (sq_nonneg _), sqrt_sq ht]
def Pr.t (p : Pr) (c : Space) (t : ℝ) : Pr := ⟨p.a + t ^ 2, (p.a + t ^ 2)⁻¹ • (p.a • p.c + t ^ 2 • c), by have := p.h; /-> this : 0 < p.a  ⊢ 0 < p.a + t ^ 2 -/ positivity⟩
lemma ga_t (p : Pr) (c x : Space) (t : ℝ) : exp (-‖x - c‖ ^ 2 * t ^ 2) * ga p x = exp (-(p.a * ‖p.c - c‖ ^ 2) * (t / √(p.a + t ^ 2)) ^ 2) * ga (p.t c t) x := by
  have q : 0 < p.a + t ^ 2 := (p.t c t).h
  simp only [ga_apply, Pr.t, ← exp_add, nsq, div_pow, sq_sqrt q.le]; congr 1; simp; field_simp; ring
lemma inv_rep {r : ℝ} (h : 0 < r) : ∫ t in Set.Ioi 0, 2 / √π * exp (-r ^ 2 * t ^ 2) = 1 / r := by
  rw [integral_const_mul, integral_gaussian_Ioi, sqrt_div pi_pos.le, sqrt_sq h.le]; /-> ⊢ 2 / √π * (√π / r / 2) = 1 / r -/ field_simp
def kV (a d : ℝ) : ℝ := 2 / √π * √a * Ph (a * d) 1
def kR (a d : ℝ) : ℝ := ((1 + 2 * (a * d)) * Ph (a * d) 1 + exp (-(a * d))) / (√π * √a)
lemma ga_v (p : Pr) (c : Space) : ∫ x, 1 / ‖x - c‖ * ga p x = Z p.a * kV p.a (‖p.c - c‖ ^ 2) := by
  have a0 := p.h
  --> a0 : 0 < p.a
  have z0 : 0 < Z p.a := by unfold Z; /-> ⊢ 0 < π / p.a * √(π / p.a) -/ positivity
  rw [swap_t (wt_v c) c (fun x t => 2 / √π * exp (-‖x - c‖ ^ 2 * t ^ 2)) (by unfold Function.uncurry; fun_prop) (by intros; /-> t✝ : ℝ  ⊢ 0 ≤ 2 / √π * rexp (-‖x✝ - c‖ ^ 2 * t✝ ^ 2) -/ positivity)
    (fun x hx => by have := norm_pos_iff.2 (sub_ne_zero.2 hx); exact ⟨by positivity, inv_rep this⟩) (ga p)
    (fun t => 2 / √π * (Z p.a * √p.a) * Ph (p.a * ‖p.c - c‖ ^ 2) (t / √(p.a + t ^ 2))) _ ?_ (((Ph_d _ 1).continuousAt.tendsto.comp (sub_l a0)).const_mul _)]
  --> ⊢ 2 / √π * (Z p.a * √p.a) * Ph (p.a * ‖p.c - c‖ ^ 2) 1 - 2 / √π * (Z p.a * √p.a) * Ph (p.a * ‖p.c - c‖ ^ 2) (0 / √(p.a + 0 ^ 2)) = Z p.a * kV p.a (‖p.c - c‖ ^ 2)
  · simp [kV, Ph]; /-> ⊢ 2 / √π * (Z p.a * √p.a) * ∫ (t : ℝ) in 0..1, rexp (-(p.a * ‖p.c - c‖ ^ 2 * t ^ 2)) = Z p.a * (2 / √π * √p.a * ∫ (t : ℝ) in 0..1, rexp (-(p.a * ‖p.c - c‖ ^ 2 * t ^ 2))) -/ ring
  --> ⊢ ∀ (t : ℝ), 0 ≤ t → HasDerivAt (fun t => 2 / √π * (Z p.a * √p.a) * Ph (p.a * ‖p.c - c‖ ^ 2) (t / √(p.a + t ^ 2))) (∫ (x : Space), 2 / √π * rexp (-‖x - c‖ ^ 2 * t ^ 2) * (ga p) x) t
  · intro t _
    --> t : ℝ;  a✝ : 0 ≤ t
    refine (((Ph_d _ _).comp t (sub_d a0 t)).const_mul _).congr_deriv ?_
    --> ⊢ 2 / √π * (Z p.a * √p.a) * (rexp (-(p.a * ‖p.c - c‖ ^ 2) * (t / √(p.a + t ^ 2)) ^ 2) * (Z (p.a + t ^ 2) / (Z p.a * √p.a))) = ∫ (x : Space), …
    simp only [mul_assoc (2 / √π), ga_t, integral_const_mul, ga_int, Pr.t]; /-> ⊢ 2 / √π * (Z p.a * √p.a * …) = 2 / √π * (rexp (-(p.a * ‖p.c - c‖ ^ 2) * (t / √(p.a + t ^ 2)) ^ 2) * Z (p.a + t ^ 2)) -/ field_simp
lemma ga_r (p : Pr) (c : Space) : ∫ x, ‖x - c‖ * ga p x = Z p.a * kR p.a (‖p.c - c‖ ^ 2) := by
  have a0 := p.h
  --> a0 : 0 < p.a
  have z0 : 0 < Z p.a := by unfold Z; positivity
  have D (X s : ℝ) : HasDerivAt (fun s => (X + 1 / 2) * Ph X s + (s - s ^ 3 / 2) * exp (-X * s ^ 2)) ((3 / 2 * (1 - s ^ 2) + X * (1 - s ^ 2) ^ 2) * exp (-X * s ^ 2)) s := by
    refine (((Ph_d X s).const_mul _).add (((hasDerivAt_id' s).sub ((hasDerivAt_pow 3 s).div_const 2)).mul ((hasDerivAt_pow 2 s).const_mul (-X)).exp)).congr_deriv ?_
    --> ⊢ (X + 1 / 2) * rexp (-X * s ^ 2) + ((1 - ↑3 * s ^ (3 - 1) / 2) * rexp (-X * s ^ 2) + ((fun x => x) - fun x => x ^ 3 / 2) s * (rexp (-X * s ^ 2) * (-X * (↑2 * s ^ (2 - 1))))) = … * rexp (-X * s ^ 2)
    simp; /-> ⊢ (X + 2⁻¹) * rexp (-(X * s ^ 2)) + ((1 - 3 * s ^ 2 / 2) * rexp (-(X * s ^ 2)) + -((s - s ^ 3 / 2) * (rexp (-(X * s ^ 2)) * (X * (2 * s))))) = … * rexp (-(X * s ^ 2)) -/ ring
  rw [swap_t (wt_r c) c (fun x t => ‖x - c‖ ^ 2 * (2 / √π * exp (-‖x - c‖ ^ 2 * t ^ 2))) (by unfold Function.uncurry; fun_prop) (by intros; /-> t✝ : ℝ  ⊢ 0 ≤ ‖x✝ - c‖ ^ 2 * (2 / √π * rexp (-‖x✝ - c‖ ^ 2 * t✝ ^ 2)) -/ positivity)
    (fun x hx => by have := norm_pos_iff.2 (sub_ne_zero.2 hx); exact ⟨by positivity, by rw [integral_const_mul, inv_rep this]; field_simp⟩) (ga p)
    _ _ ?_ (((D (p.a * ‖p.c - c‖ ^ 2) 1).continuousAt.tendsto.comp (sub_l a0)).const_mul (2 / √π * (Z p.a * √p.a) / p.a))]
  --> ⊢ 2 / √π * (Z p.a * √p.a) / p.a * ((p.a * ‖p.c - c‖ ^ 2 + 1 / 2) * Ph (p.a * ‖p.c - c‖ ^ 2) 1 + (1 - 1 ^ 3 / 2) * rexp (-(p.a * ‖p.c - c‖ ^ 2) * 1 ^ 2)) - 2 / √π * (Z p.a * √p.a) / p.a * ((fun s => (p.a * ‖p.c - c‖ ^ 2 + 1 / 2) * Ph (p.a * ‖p.c - c‖ ^ 2) s + (s - s ^ 3 / 2) * rexp (-(p.a * ‖p.c - c‖ ^ 2) * s ^ 2)) ∘ fun t => t / √(p.a + t ^ 2)) 0 = Z p.a * kR p.a (‖p.c - c‖ ^ 2)
  · have : ∀ X, Ph X 0 = 0 := by simp [Ph]
    simp [kR, this]; field_simp; rw [sq_sqrt a0.le]; /-> ⊢ p.a * ((2 * p.a * ‖p.c - c‖ ^ 2 + 1) * Ph (p.a * ‖p.c - c‖ ^ 2) 1 + (2 - 1) * rexp (-(p.a * ‖p.c - c‖ ^ 2))) = p.a * (Ph (p.a * ‖p.c - c‖ ^ 2) 1 * (1 + 2 * p.a * ‖p.c - c‖ ^ 2) + rexp (-(p.a * ‖p.c - c‖ ^ 2))) -/ ring
  --> ⊢ ∀ (t : ℝ), 0 ≤ t → HasDerivAt (fun x => 2 / √π * (Z p.a * √p.a) / p.a * ((fun s => (p.a * ‖p.c - c‖ ^ 2 + 1 / 2) * Ph (p.a * ‖p.c - c‖ ^ 2) s + (s - s ^ 3 / 2) * rexp (-(p.a * ‖p.c - c‖ ^ 2) * s ^ 2)) ∘ fun t => t / √(p.a + t ^ 2)) x) (∫ (x : Space), ‖x - c‖ ^ 2 * (2 / √π * rexp (-‖x - c‖ ^ 2 * t ^ 2)) * (ga p) x) t
  · intro t _
    --> t : ℝ;  a✝ : 0 ≤ t
    refine (((D _ _).comp t (sub_d a0 t)).const_mul _).congr_deriv ?_
    --> ⊢ 2 / √π * (Z p.a * √p.a) / p.a * ((3 / 2 * (1 - (t / √(p.a + t ^ 2)) ^ 2) + p.a * ‖p.c - c‖ ^ 2 * (1 - (t / √(p.a + t ^ 2)) ^ 2) ^ 2) * rexp (-(p.a * ‖p.c - c‖ ^ 2) * (t / √(p.a + t ^ 2)) ^ 2) * (Z (p.a + t ^ 2) / (Z p.a * √p.a))) = ∫ (x : Space), …
    have m (q : Pr) : ∫ x, ‖x - c‖ ^ 2 * ga q x = ∑ k, ∫ x, (x k - c k) * (x k - c k) * ga q x := by
      rw [← integral_finset_sum _ fun k _ => wt_mom k _ _ _]; congr 1; ext x; simp [nsq, Fin.sum_univ_three]; /-> x : Space  ⊢ ((x.ofLp 0 - c.ofLp 0) ^ 2 + (x.ofLp 1 - c.ofLp 1) ^ 2 + (x.ofLp 2 - c.ofLp 2) ^ 2) * (ga q) x = (x.ofLp 0 - c.ofLp 0) * (x.ofLp 0 - c.ofLp 0) * (ga q) x + (x.ofLp 1 - c.ofLp 1) * (x.ofLp 1 - c.ofLp 1) * (ga q) x + (x.ofLp 2 - c.ofLp 2) * (x.ofLp 2 - c.ofLp 2) * (ga q) x -/ ring
    have e (x) : ‖x - c‖ ^ 2 * (2 / √π * exp (-‖x - c‖ ^ 2 * t ^ 2)) * ga p x = 2 / √π * exp (-(p.a * ‖p.c - c‖ ^ 2) * (t / √(p.a + t ^ 2)) ^ 2) * (‖x - c‖ ^ 2 * ga (p.t c t) x) := by
      linear_combination ‖x - c‖ ^ 2 * (2 / √π) * ga_t p c x t
    simp only [e, integral_const_mul, m, ga_mom]
    --> ⊢ … = 2 / √π * rexp (-(p.a * ‖p.c - c‖ ^ 2) * (t / √(p.a + t ^ 2)) ^ 2) * ∑ x, Z (p.t c t).a * (((p.t c t).c.ofLp x - c.ofLp x) * ((p.t c t).c.ofLp x - c.ofLp x) + 1 / (2 * (p.t c t).a))
    generalize exp (-(p.a * ‖p.c - c‖ ^ 2) * (t / √(p.a + t ^ 2)) ^ 2) = E
    --> E : ℝ
    --> ⊢ 2 / √π * (Z p.a * √p.a) / p.a * (… * E * (Z (p.a + t ^ 2) / (Z p.a * √p.a))) = 2 / √π * E * …
    rw [div_pow, sq_sqrt (by positivity)]
    --> ⊢ 2 / √π * (Z p.a * √p.a) / p.a * ((3 / 2 * (1 - t ^ 2 / (p.a + t ^ 2)) + p.a * ‖p.c - c‖ ^ 2 * (1 - t ^ 2 / (p.a + t ^ 2)) ^ 2) * E * (Z (p.a + t ^ 2) / (Z p.a * √p.a))) = …
    simp [Fin.sum_univ_three, nsq, Pr.t]; field_simp; ring
lemma vv_ga (c) (p q : Pr) : vv c (ga p) (ga q) = ov (ga p) (ga q) * kV (p.a + q.a) (‖(p.mul q).c - c‖ ^ 2) := by
  simp only [ov_ga, vv, wf_apply, ga_mul, mul_left_comm _ (p.K q), integral_const_mul, ga_v, mul_assoc]; /-> ⊢ p.K q * (Z (p.mul q).a * kV (p.mul q).a (‖(p.mul q).c - c‖ ^ 2)) = p.K q * (Z (p.a + q.a) * …) -/ rfl
lemma rr_ga (c) (p q : Pr) : rr c (ga p) (ga q) = ov (ga p) (ga q) * kR (p.a + q.a) (‖(p.mul q).c - c‖ ^ 2) := by
  simp only [ov_ga, rr, wf_apply, ga_mul, mul_left_comm _ (p.K q), integral_const_mul, ga_r, mul_assoc]; /-> ⊢ p.K q * (Z (p.mul q).a * kR (p.mul q).a (‖(p.mul q).c - c‖ ^ 2)) = p.K q * (Z (p.a + q.a) * …) -/ rfl

def Wt2 (W : Space → ℝ) : Prop := ∀ f g : Sw, Integrable (fun z : Space × Space => W (z.1 - z.2) * (f z.1 * g z.2)) (volume.prod volume)
lemma wt2_v : Wt2 fun x => 1 / ‖x‖ := fun f g => by
  --> ⊢ Integrable (fun z => (fun x => 1 / ‖x‖) (z.1 - z.2) * (f z.1 * g z.2)) (volume.prod volume)
  obtain ⟨k, hk, k0, h⟩ := sing 1 (by norm_num)
  --> k : Space → ℝ;  hk : Integrable k volume;  k0 : ∀ (x : Space), 0 ≤ k x
  --> h : ∀ (x : Space), 1 / ‖x‖ ^ 1 ≤ 1 + k x
  obtain ⟨C, hC⟩ := sw_bdd f
  --> C : ℝ;  hC : ∀ (x : Space), |f x| ≤ C
  refine ((f.integrable.abs.mul_prod g.integrable.abs).add ((g.integrable.abs.convolution_integrand (ContinuousLinearMap.mul ℝ ℝ) hk).mul_const C)).mono' (Measurable.aestronglyMeasurable (by have := f.continuous; have := g.continuous; fun_prop)) (ae_of_all _ fun x => ?_)
  --> x : Space × Space
  --> ⊢ ‖(fun x => 1 / ‖x‖) (x.1 - x.2) * (f x.1 * g x.2)‖ ≤ ((fun z => |f z.1| * |g z.2|) + fun x => ((ContinuousLinearMap.mul ℝ ℝ) |g x.2|) (k (x.1 - x.2)) * C) x
  rw [norm_mul, Real.norm_of_nonneg (by positivity)]
  --> ⊢ (fun x => 1 / ‖x‖) (x.1 - x.2) * ‖f x.1 * g x.2‖ ≤ …
  have : 1 / ‖x.1 - x.2‖ ^ 1 * |f x.1| ≤ |f x.1| + k (x.1 - x.2) * C := by nlinarith [h (x.1 - x.2), k0 (x.1 - x.2), hC x.1, abs_nonneg (f x.1)]
  simp at this ⊢; /-> this : ‖x.1 - x.2‖⁻¹ * |f x.1| ≤ |f x.1| + k (x.1 - x.2) * C  ⊢ ‖x.1 - x.2‖⁻¹ * (|f x.1| * |g x.2|) ≤ |f x.1| * |g x.2| + |g x.2| * k (x.1 - x.2) * C -/ nlinarith [abs_nonneg (g x.2)]
lemma wt2_r : Wt2 fun x => ‖x‖ := fun f g => by
  --> ⊢ Integrable (fun z => (fun x => ‖x‖) (z.1 - z.2) * (f z.1 * g z.2)) (volume.prod volume)
  refine (((f.integrable_pow_mul volume 1).mul_prod g.integrable.abs).add (f.integrable.abs.mul_prod (g.integrable_pow_mul volume 1))).mono' (Continuous.aestronglyMeasurable (by have := f.continuous; have := g.continuous; fun_prop)) (ae_of_all _ fun x => ?_)
  --> x : Space × Space
  --> ⊢ ‖(fun x => ‖x‖) (x.1 - x.2) * (f x.1 * g x.2)‖ ≤ ((fun z => ‖z.1‖ ^ 1 * ‖f z.1‖ * |g z.2|) + fun z => |f z.1| * (‖z.2‖ ^ 1 * ‖g z.2‖)) x
  simp; /-> ⊢ ‖x.1 - x.2‖ * (|f x.1| * |g x.2|) ≤ ‖x.1‖ * |f x.1| * |g x.2| + |f x.1| * (‖x.2‖ * |g x.2|) -/ nlinarith [norm_sub_le x.1 x.2, mul_nonneg (abs_nonneg (f x.1)) (abs_nonneg (g x.2))]
def two (W : Space → ℝ) (h : Wt2 W) : BF := LinearMap.mk₂ ℝ (fun f g => ∫ z : Space × Space, W (z.1 - z.2) * (f z.1 * g z.2) ∂(volume.prod volume))
  (by intro a b c; rw [← integral_add (h _ _) (h _ _)]; congr 1; ext x; simp; /-> a b c : Sw;  x : Space × Space  ⊢ W (x.1 - x.2) * ((a x.1 + b x.1) * c x.2) = W (x.1 - x.2) * (a x.1 * c x.2) + W (x.1 - x.2) * (b x.1 * c x.2) -/ ring)
  (by intro a b c; rw [← integral_smul]; congr 1; ext x; simp; /-> a : ℝ;  b c : Sw;  x : Space × Space  ⊢ W (x.1 - x.2) * (a * b x.1 * c x.2) = a * (W (x.1 - x.2) * (b x.1 * c x.2)) -/ ring)
  (by intro a b c; rw [← integral_add (h _ _) (h _ _)]; congr 1; ext x; simp; /-> a b c : Sw;  x : Space × Space  ⊢ W (x.1 - x.2) * (a x.1 * (b x.2 + c x.2)) = W (x.1 - x.2) * (a x.1 * b x.2) + W (x.1 - x.2) * (a x.1 * c x.2) -/ ring)
  (by intro a b c; rw [← integral_smul]; congr 1; ext x; simp; /-> a : ℝ;  b c : Sw;  x : Space × Space  ⊢ W (x.1 - x.2) * (b x.1 * (a * c x.2)) = a * (W (x.1 - x.2) * (b x.1 * c x.2)) -/ ring)
lemma two_apply (W h f g) : two W h f g = ∫ z : Space × Space, W (z.1 - z.2) * (f z.1 * g z.2) ∂(volume.prod volume) := rfl
lemma two_symm (W h f g) (s : ∀ x y, W (x - y) = W (y - x)) : two W h f g = two W h g f := by
  rw [two_apply, two_apply, ← integral_prod_swap]; congr 1; ext z; simp only [Prod.fst_swap, Prod.snd_swap]; rw [s]; /-> z : Space × Space  ⊢ W (z.1 - z.2) * (f z.2 * g z.1) = W (z.1 - z.2) * (g z.1 * f z.2) -/ ring
lemma two_ga (W h) (k : ℝ → ℝ → ℝ) (hk : ∀ p : Pr, ∫ x, W x * ga p x = Z p.a * k p.a (‖p.c‖ ^ 2)) (p q : Pr) :
    two W h (ga p) (ga q) = Z p.a * Z q.a * k (p.a * q.a / (p.a + q.a)) (‖p.c - q.c‖ ^ 2) := by
  have a := p.h; have b := q.h
  --> a : 0 < p.a;  b : 0 < q.a
  have mp := measurePreserving_add_prod (volume : Measure Space) volume
  --> mp : MeasurePreserving (fun z => (z.1 + z.2, z.2)) (volume.prod volume) (volume.prod volume)
  have i := mp.integrable_comp_of_integrable (h (ga p) (ga q))
  --> i : Integrable ((fun z => W (z.1 - z.2) * ((ga p) z.1 * (ga q) z.2)) ∘ fun z => (z.1 + z.2, z.2)) (volume.prod volume)
  rw [two_apply, ← mp.map_eq, integral_map mp.aemeasurable (by rw [mp.map_eq]; /-> ⊢ AEStronglyMeasurable (fun z => W (z.1 - z.2) * ((ga p) z.1 * (ga q) z.2)) (volume.prod volume) -/ exact (h _ _).1)]
  --> ⊢ ∫ (x : Space × Space), W ((x.1 + x.2, x.2).1 - (x.1 + x.2, x.2).2) * ((ga p) (x.1 + x.2, x.2).1 * (ga q) (x.1 + x.2, x.2).2) ∂volume.prod volume = …
  refine (integral_prod _ i).trans ?_
  --> ⊢ ∫ (x : Space) (y : Space), ((fun z => W (z.1 - z.2) * ((ga p) z.1 * (ga q) z.2)) ∘ fun z => (z.1 + z.2, z.2)) (x, y) = …
  have e (x y) : ga p (x + y) = ga ⟨p.a, p.c - x, a⟩ y := by simp only [ga_apply]; congr 4; /-> ⊢ x + y - p.c = y - (p.c - x) -/ abel
  have e2 (x) : Pr.K ⟨p.a, p.c - x, a⟩ q = ga ⟨p.a * q.a / (p.a + q.a), p.c - q.c, by positivity⟩ x := by
    simp only [ga_apply, Pr.K, neg_mul]; rw [norm_sub_rev x]; congr 5; /-> ⊢ p.c - x - q.c = p.c - q.c - x -/ abel
  simp only [Function.comp, add_sub_cancel_right, integral_const_mul, e, ← ov_apply, ov_ga, e2]
  --> ⊢ ∫ (x : Space), W x * ((ga { a := p.a * q.a / (p.a + q.a), c := p.c - q.c, h := ⋯ }) x * Z (p.a + q.a)) = …
  simp only [← mul_assoc, integral_mul_const, hk]
  --> ⊢ Z (p.a * q.a / (p.a + q.a)) * … * Z (p.a + q.a) = Z p.a * Z q.a * k (p.a * q.a / (p.a + q.a)) (‖p.c - q.c‖ ^ 2)
  rw [mul_right_comm]; congr 1
  --> ⊢ Z (p.a * q.a / (p.a + q.a)) * Z (p.a + q.a) = Z p.a * Z q.a
  simp only [Z]; rw [mul_mul_mul_comm, mul_mul_mul_comm (π / p.a), ← sqrt_mul (by positivity), ← sqrt_mul (by positivity)]
  --> ⊢ π / (p.a * q.a / (p.a + q.a)) * (π / (p.a + q.a)) * √(π / (p.a * q.a / (p.a + q.a)) * (π / (p.a + q.a))) = π / p.a * (π / q.a) * √(π / p.a * (π / q.a))
  rw [show π / (p.a * q.a / (p.a + q.a)) * (π / (p.a + q.a)) = π / p.a * (π / q.a) by field_simp]
def mulL : Sw →ₗ[ℝ] Sw →ₗ[ℝ] Sw := LinearMap.mk₂ ℝ mulS (by intros; ext; simp; ring) (by intros; ext; simp; ring) (by intros; ext; simp; ring) (by intros; ext; simp; /-> c✝ : ℝ;  m✝ n✝ : Sw;  x✝ : Space  ⊢ m✝ x✝ * (c✝ * n✝ x✝) = c✝ * (m✝ x✝ * n✝ x✝) -/ ring)
@[simp] lemma mulL_apply (f g : Sw) (x) : mulL f g x = f x * g x := rfl
lemma mulL_comm (f g : Sw) : mulL f g = mulL g f := by ext; /-> x✝ : Space  ⊢ ((mulL f) g) x✝ = ((mulL g) f) x✝ -/ simp [mul_comm]
lemma mulL_ga (p q : Pr) : mulL (ga p) (ga q) = p.K q • ga (p.mul q) := by ext; /-> x✝ : Space  ⊢ ((mulL (ga p)) (ga q)) x✝ = (p.K q • ga (p.mul q)) x✝ -/ simp [ga_mul]
def tV : BF := two _ wt2_v
def tR : BF := two _ wt2_r
lemma tV_symm (f g) : tV f g = tV g f := two_symm _ _ _ _ fun x y => by rw [norm_sub_rev]
lemma tR_symm (f g) : tR f g = tR g f := two_symm _ _ _ _ fun x y => by rw [norm_sub_rev]
lemma tV_ga (p q : Pr) : tV (ga p) (ga q) = Z p.a * Z q.a * kV (p.a * q.a / (p.a + q.a)) (‖p.c - q.c‖ ^ 2) :=
  two_ga _ _ kV (fun p => by simpa using ga_v p 0) p q
lemma tR_ga (p q : Pr) : tR (ga p) (ga q) = Z p.a * Z q.a * kR (p.a * q.a / (p.a + q.a)) (‖p.c - q.c‖ ^ 2) :=
  two_ga _ _ kR (fun p => by simpa using ga_r p 0) p q
end W
end
noncomputable section
namespace W
open MeasureTheory Real Filter Topology
open scoped FourierTransform
def ft : Sw →ₗ[ℝ] SchwartzMap Space ℂ := ((SchwartzMap.fourierTransformCLM ℝ).comp (SchwartzMap.postcompCLM Complex.ofRealCLM)).toLinearMap
lemma ft_def (f : Sw) : ft f = 𝓕 (f.postcompCLM Complex.ofRealCLM) := rfl
lemma ft_apply (f : Sw) (x) : ft f x = 𝓕 (fun y => (f y : ℂ)) x := rfl
def ip (f g : Sw) : Sw := SchwartzMap.pairing (innerSL ℝ) (ft f) (ft g)
lemma ip_apply (f g : Sw) (x) : ip f g x = (ft f x).re * (ft g x).re + (ft f x).im * (ft g x).im := by
  show inner ℝ (ft f x) (ft g x) = _
  --> ⊢ inner ℝ ((ft f) x) ((ft g) x) = ((ft f) x).re * ((ft g) x).re + ((ft f) x).im * ((ft g) x).im
  simp; /-> ⊢ ((ft g) x).re * ((ft f) x).re + ((ft g) x).im * ((ft f) x).im = … -/ ring
lemma planch (f g : Sw) : ov f g = ∫ x, ip f g x := by
  have d (f : Sw) : ov f f = ∫ x, ip f f x := by
    have := SchwartzMap.integral_norm_sq_fourier (f.postcompCLM Complex.ofRealCLM)
    --> this : ∫ (ξ : Space), ‖(𝓕 ((SchwartzMap.postcompCLM Complex.ofRealCLM) f)) ξ‖ ^ 2 = ∫ (x : Space), ‖((SchwartzMap.postcompCLM Complex.ofRealCLM) f) x‖ ^ 2
    simp only [← ft_def, Complex.sq_norm, Complex.normSq_apply, ← ip_apply] at this
    --> this : ∫ (ξ : Space), (ip f f) ξ = ∫ (x : Space), (… x).re * (… x).re + (((SchwartzMap.postcompCLM Complex.ofRealCLM) f) x).im * (((SchwartzMap.postcompCLM Complex.ofRealCLM) f) x).im
    rw [this, ov_apply]; /-> ⊢ ∫ (x : Space), f x * f x = ∫ (x : Space), (((SchwartzMap.postcompCLM Complex.ofRealCLM) f) x).re * (((SchwartzMap.postcompCLM Complex.ofRealCLM) f) x).re + (((SchwartzMap.postcompCLM Complex.ofRealCLM) f) x).im * (((SchwartzMap.postcompCLM Complex.ofRealCLM) f) x).im -/ simp
  have h := d (f + g)
  --> h : (ov (f + g)) (f + g) = ∫ (x : Space), (ip (f + g) (f + g)) x
  have e : ip (f + g) (f + g) = ip f f + ip g g + (2:ℝ) • ip f g := by ext; simp [ip_apply]; /-> x✝ : Space  ⊢ (((ft f) x✝).re + ((ft g) x✝).re) * (((ft f) x✝).re + ((ft g) x✝).re) + (((ft f) x✝).im + ((ft g) x✝).im) * (((ft f) x✝).im + ((ft g) x✝).im) = ((ft f) x✝).re * ((ft f) x✝).re + ((ft f) x✝).im * ((ft f) x✝).im + (((ft g) x✝).re * ((ft g) x✝).re + ((ft g) x✝).im * ((ft g) x✝).im) + 2 * (((ft f) x✝).re * ((ft g) x✝).re + ((ft f) x✝).im * ((ft g) x✝).im) -/ ring
  rw [← SchwartzMap.integralCLM_apply ℝ, e] at h
  --> h : (ov (f + g)) (f + g) = (SchwartzMap.integralCLM ℝ volume) (ip f f + ip g g + 2 • ip f g)
  simp only [map_add, map_smul, LinearMap.add_apply, SchwartzMap.integralCLM_apply, ← d, smul_eq_mul] at h
  --> h : (ov f) f + (ov g) f + ((ov f) g + (ov g) g) = (ov f) f + (ov g) g + 2 * ∫ (x : Space), (ip f g) x
  linarith [ov_symm f g]
lemma ft_d (k) (f : Sw) (x) : ft (dS k f) x = 2 * π * Complex.I * (x k * ft f x) := by
  have : (dS k f).postcompCLM Complex.ofRealCLM = LineDeriv.lineDerivOp (ee k) (f.postcompCLM Complex.ofRealCLM) := by
    ext y
    --> y : Space  ⊢ (… ((dS k) f)) y = (LineDeriv.lineDerivOp (ee k) …) y
    rw [SchwartzMap.lineDerivOp_apply_eq_fderiv, (show HasFDerivAt (f.postcompCLM Complex.ofRealCLM) _ y from Complex.ofRealCLM.hasFDerivAt.comp y (f.hasFDerivAt y)).fderiv]; /-> ⊢ ((SchwartzMap.postcompCLM Complex.ofRealCLM) ((dS k) f)) y = (Complex.ofRealCLM ∘SL fderiv ℝ (⇑f) y) (ee k) -/ rfl
  rw [ft_def, this, SchwartzMap.fourier_lineDerivOp_eq, SchwartzMap.smul_apply, SchwartzMap.smulLeftCLM_apply_apply (by fun_prop)]
  --> ⊢ (2 * ↑π * Complex.I) • inner ℝ x (ee k) • (𝓕 ((SchwartzMap.postcompCLM Complex.ofRealCLM) f)) x = …
  simp [ee, EuclideanSpace.inner_single_right, ft_def]
lemma ft_sh (s) (f : Sw) (x) : ft (sh s f) x = Complex.exp ((-(2 * π * inner ℝ s x) : ℝ) * Complex.I) * ft f x := by
  simp only [ft_apply, fourier_eq', sh_apply]
  --> ⊢ ∫ (v : Space), Complex.exp (↑(-2 * π * inner ℝ v x) * Complex.I) • ↑(f (v - s)) = … * ∫ (v : Space), Complex.exp (↑(-2 * π * inner ℝ v x) * Complex.I) • ↑(f v)
  rw [← integral_const_mul, ← integral_add_right_eq_self _ s]; congr 1; ext y
  --> y : Space
  --> ⊢ Complex.exp (↑(-2 * π * inner ℝ (y + s) x) * Complex.I) • ↑(f (y + s - s)) = … * Complex.exp (↑(-2 * π * inner ℝ y x) * Complex.I) • ↑(f y)
  simp only [smul_eq_mul, ← mul_assoc, ← Complex.exp_add, add_sub_cancel_right, inner_add_left]; congr 2; push_cast; /-> ⊢ -2 * ↑π * (↑(inner ℝ y x) + ↑(inner ℝ s x)) * Complex.I = -(2 * ↑π * ↑(inner ℝ s x)) * Complex.I + -2 * ↑π * ↑(inner ℝ y x) * Complex.I -/ ring
lemma kin_ft (f g : Sw) : kin f g = ∫ x, 2 * π ^ 2 * ‖x‖ ^ 2 * ip f g x := by
  simp only [kin_apply, planch]
  --> ⊢ 1 / 2 * ∑ x, ∫ (x_1 : Space), (ip ((dS x) f) ((dS x) g)) x_1 = ∫ (x : Space), 2 * π ^ 2 * ‖x‖ ^ 2 * (ip f g) x
  rw [← integral_finset_sum _ fun k _ => (ip _ _).integrable, ← integral_const_mul]; congr 1; ext x
  --> x : Space  ⊢ 1 / 2 * ∑ i, (ip ((dS i) f) ((dS i) g)) x = 2 * π ^ 2 * ‖x‖ ^ 2 * (ip f g) x
  simp [ip_apply, ft_d, Fin.sum_univ_three, nsq]; ring
lemma wt_p2 : Wt fun x => 2 * π ^ 2 * ‖x‖ ^ 2 := wt_tg (by fun_prop)
lemma wt_ip2 : Wt fun x => 1 / (2 * π ^ 2 * ‖x‖ ^ 2) := fun f =>
  ((wt_sing 2 (by norm_num) 0 f).const_mul (1 / (2 * π ^ 2))).congr (ae_of_all _ fun x => by simp only [sub_zero]; /-> ⊢ 1 / (2 * π ^ 2) * (1 / ‖x‖ ^ 2 * f x) = 1 / (2 * π ^ 2 * ‖x‖ ^ 2) * f x -/ ring)
def gm : BF := LinearMap.mk₂ ℝ (fun f g => ∫ x, 1 / (2 * π ^ 2 * ‖x‖ ^ 2) * ip f g x)
  (by intro a b c; rw [← integral_add (wt_ip2 _) (wt_ip2 _)]; congr 1; ext x; simp [ip_apply]; /-> a b c : Sw;  x : Space  ⊢ (‖x‖ ^ 2)⁻¹ * ((π ^ 2)⁻¹ * 2⁻¹) * ((((ft a) x).re + ((ft b) x).re) * ((ft c) x).re + (((ft a) x).im + ((ft b) x).im) * ((ft c) x).im) = (‖x‖ ^ 2)⁻¹ * ((π ^ 2)⁻¹ * 2⁻¹) * (((ft a) x).re * ((ft c) x).re + ((ft a) x).im * ((ft c) x).im) + (‖x‖ ^ 2)⁻¹ * ((π ^ 2)⁻¹ * 2⁻¹) * (((ft b) x).re * ((ft c) x).re + ((ft b) x).im * ((ft c) x).im) -/ ring)
  (by intro a b c; rw [← integral_smul]; congr 1; ext x; simp [ip_apply]; /-> a : ℝ;  b c : Sw;  x : Space  ⊢ (‖x‖ ^ 2)⁻¹ * ((π ^ 2)⁻¹ * 2⁻¹) * (a * ((ft b) x).re * ((ft c) x).re + a * ((ft b) x).im * ((ft c) x).im) = a * ((‖x‖ ^ 2)⁻¹ * ((π ^ 2)⁻¹ * 2⁻¹) * (((ft b) x).re * ((ft c) x).re + ((ft b) x).im * ((ft c) x).im)) -/ ring)
  (by intro a b c; rw [← integral_add (wt_ip2 _) (wt_ip2 _)]; congr 1; ext x; simp [ip_apply]; /-> a b c : Sw;  x : Space  ⊢ (‖x‖ ^ 2)⁻¹ * ((π ^ 2)⁻¹ * 2⁻¹) * (((ft a) x).re * (((ft b) x).re + ((ft c) x).re) + ((ft a) x).im * (((ft b) x).im + ((ft c) x).im)) = (‖x‖ ^ 2)⁻¹ * ((π ^ 2)⁻¹ * 2⁻¹) * (((ft a) x).re * ((ft b) x).re + ((ft a) x).im * ((ft b) x).im) + (‖x‖ ^ 2)⁻¹ * ((π ^ 2)⁻¹ * 2⁻¹) * (((ft a) x).re * ((ft c) x).re + ((ft a) x).im * ((ft c) x).im) -/ ring)
  (by intro a b c; rw [← integral_smul]; congr 1; ext x; simp [ip_apply]; /-> a : ℝ;  b c : Sw;  x : Space  ⊢ (‖x‖ ^ 2)⁻¹ * ((π ^ 2)⁻¹ * 2⁻¹) * (((ft b) x).re * (a * ((ft c) x).re) + ((ft b) x).im * (a * ((ft c) x).im)) = a * ((‖x‖ ^ 2)⁻¹ * ((π ^ 2)⁻¹ * 2⁻¹) * (((ft b) x).re * ((ft c) x).re + ((ft b) x).im * ((ft c) x).im)) -/ ring)
lemma gm_apply (f g) : gm f g = ∫ x, 1 / (2 * π ^ 2 * ‖x‖ ^ 2) * ip f g x := rfl
lemma gm_symm (f g) : gm f g = gm g f := by simp only [gm_apply, ip_apply, mul_comm]
lemma gm_ineq (G q : Sw) : 2 * ov G q ≤ kin q q + gm G G := by
  rw [planch, kin_ft, gm_apply, ← integral_const_mul, ← integral_add (wt_p2 _) (wt_ip2 _)]
  --> ⊢ ∫ (a : Space), 2 * (ip G q) a ≤ ∫ (a : Space), (fun x => 2 * π ^ 2 * ‖x‖ ^ 2) a * (ip q q) a + (fun x => 1 / (2 * π ^ 2 * ‖x‖ ^ 2)) a * (ip G G) a ∂volume
  refine integral_mono_ae ((ip _ _).integrable.const_mul _) ((wt_p2 _).add (wt_ip2 _)) ?_
  --> ⊢ (fun a => 2 * (ip G q) a) ≤ᵐ[volume] fun a => …
  filter_upwards [Measure.ae_ne volume 0] with x hx
  --> x : Space;  hx : x ≠ 0
  --> ⊢ 2 * (ip G q) x ≤ 2 * π ^ 2 * ‖x‖ ^ 2 * (ip q q) x + 1 / (2 * π ^ 2 * ‖x‖ ^ 2) * (ip G G) x
  have : 0 < 2 * π ^ 2 * ‖x‖ ^ 2 := by positivity
  generalize 2 * π ^ 2 * ‖x‖ ^ 2 = p at *
  --> p : ℝ;  this : 0 < p  ⊢ 2 * (ip G q) x ≤ p * (ip q q) x + 1 / p * (ip G G) x
  simp only [ip_apply]; field_simp
  --> ⊢ 2 * (((ft G) x).re * ((ft q) x).re + ((ft G) x).im * ((ft q) x).im) * p ≤ p ^ 2 * (((ft q) x).re ^ 2 + ((ft q) x).im ^ 2) + (((ft G) x).re ^ 2 + ((ft G) x).im ^ 2)
  nlinarith [sq_nonneg (p * (ft q x).re - (ft G x).re), sq_nonneg (p * (ft q x).im - (ft G x).im)]
lemma vv_ineq (c) (G q : Sw) : 2 * ov G q ≤ vv c q q + rr c G G := by
  rw [ov_apply, vv, rr, wf_apply, wf_apply, ← integral_const_mul, ← integral_add ((wt_v c).two _ _) ((wt_r c).two _ _)]
  --> ⊢ ∫ (a : Space), 2 * (G a * q a) ≤ ∫ (a : Space), 1 / ‖a - c‖ * (q a * q a) + ‖a - c‖ * (G a * G a)
  refine integral_mono_ae ((ov_int _ _).const_mul _) (((wt_v c).two _ _).add ((wt_r c).two _ _)) ?_
  --> ⊢ (fun a => 2 * (G a * q a)) ≤ᵐ[volume] fun a => 1 / ‖a - c‖ * (q a * q a) + ‖a - c‖ * (G a * G a)
  filter_upwards [Measure.ae_ne volume c] with x hx
  --> x : Space;  hx : x ≠ c  ⊢ 2 * (G x * q x) ≤ 1 / ‖x - c‖ * (q x * q x) + ‖x - c‖ * (G x * G x)
  have := norm_pos_iff.2 (sub_ne_zero.2 hx)
  --> this : 0 < ‖x - c‖
  field_simp; /-> ⊢ 2 * G x * q x * ‖x - c‖ ≤ q x ^ 2 + G x ^ 2 * ‖x - c‖ ^ 2 -/ nlinarith [sq_nonneg (‖x - c‖ * G x - q x)]
lemma cos_ga {b : ℝ} (hb : 0 < b) (d : Space) : ∫ x : Space, exp (-b * ‖x‖ ^ 2) * cos (2 * π * inner ℝ d x) = Z b * exp (-π ^ 2 * ‖d‖ ^ 2 / b) ∧
    ft (ga0 b hb) d = (Z b * exp (-π ^ 2 * ‖d‖ ^ 2 / b) : ℝ) := by
  have hb' : 0 < (b : ℂ).re := hb
  have z : (π / b : ℂ) ^ (Module.finrank ℝ Space / 2 : ℂ) = (Z b : ℝ) := by
    rw [← Z_eq hb, Complex.ofReal_cpow (by positivity)]; /-> ⊢ (↑π / ↑b) ^ (↑(Module.finrank ℝ Space) / 2) = ↑(π / b) ^ ↑(3 / 2) -/ simp
  constructor
  --> ⊢ ∫ (x : Space), rexp (-b * ‖x‖ ^ 2) * cos (2 * π * inner ℝ d x) = Z b * rexp (-π ^ 2 * ‖d‖ ^ 2 / b)
  · have := integral_re (GaussianFourier.integrable_cexp_neg_mul_sq_norm_add hb' (2 * π * Complex.I) d)
    --> this : ∫ (x : Space), RCLike.re (Complex.exp (-↑b * ↑‖x‖ ^ 2 + 2 * ↑π * Complex.I * ↑(inner ℝ d x))) = RCLike.re (∫ (x : Space), Complex.exp (-↑b * ↑‖x‖ ^ 2 + 2 * ↑π * Complex.I * ↑(inner ℝ d x)))
    rw [GaussianFourier.integral_cexp_neg_mul_sq_norm_add hb', z,
      show (2 * π * Complex.I) ^ 2 * (‖d‖ : ℂ) ^ 2 / (4 * b) = (-π ^ 2 * ‖d‖ ^ 2 / b : ℝ) by rw [mul_pow, Complex.I_sq]; push_cast; /-> ⊢ (2 * ↑π) ^ 2 * -1 * ↑‖d‖ ^ 2 / (4 * ↑b) = -↑π ^ 2 * ↑‖d‖ ^ 2 / ↑b -/ ring,
      ← Complex.ofReal_exp, ← Complex.ofReal_mul] at this
    --> this : … = RCLike.re ↑(Z b * rexp (-π ^ 2 * ‖d‖ ^ 2 / b))
    refine Eq.trans ?_ this
    --> ⊢ … = ∫ (x : Space), RCLike.re (Complex.exp (-↑b * ↑‖x‖ ^ 2 + 2 * ↑π * Complex.I * ↑(inner ℝ d x)))
    congr 1; ext x; /-> x : Space  ⊢ rexp (-b * ‖x‖ ^ 2) * cos (2 * π * inner ℝ d x) = RCLike.re (Complex.exp (-↑b * ↑‖x‖ ^ 2 + 2 * ↑π * Complex.I * ↑(inner ℝ d x))) -/ simp [Complex.exp_re, ← Complex.ofReal_pow]
  --> ⊢ (ft (ga0 b hb)) d = ↑(Z b * rexp (-π ^ 2 * ‖d‖ ^ 2 / b))
  · have := fourier_gaussian_innerProductSpace hb' d
    --> this : 𝓕 (fun v => Complex.exp (-↑b * ↑‖v‖ ^ 2)) d = (↑π / ↑b) ^ (↑(Module.finrank ℝ Space) / 2) * Complex.exp (-↑π ^ 2 * ↑‖d‖ ^ 2 / ↑b)
    rw [z] at this; push_cast; rw [← this, ft_apply]; refine congrFun (congrArg _ (funext fun x => ?_)) d
    --> this : 𝓕 (fun v => Complex.exp (-↑b * ↑‖v‖ ^ 2)) d = ↑(Z b) * Complex.exp (-↑π ^ 2 * ↑‖d‖ ^ 2 / ↑b)
    --> x : Space  ⊢ ↑((ga0 b hb) x) = Complex.exp (-↑b * ↑‖x‖ ^ 2)
    show ((exp (-b * ‖x‖ ^ 2) : ℝ) : ℂ) = _
    --> ⊢ ↑(rexp (-b * ‖x‖ ^ 2)) = Complex.exp (-↑b * ↑‖x‖ ^ 2)
    simp
lemma gm_ga (p q : Pr) : gm (ga p) (ga q) = Z p.a * Z q.a * kV (p.a * q.a / (p.a + q.a)) (‖p.c - q.c‖ ^ 2) / (2 * π) := by
  have a0 := p.h; have b0 := q.h
  --> a0 : 0 < p.a;  b0 : 0 < q.a
  have m0 : 0 < p.a * q.a / (p.a + q.a) := by positivity
  have e (x : Space) (t : ℝ) : 1 / (2 * π ^ 2) * exp (-‖x‖ ^ 2 * t) * ip (ga p) (ga q) x = Z p.a * Z q.a / (2 * π ^ 2) * (exp (-(π ^ 2 / (p.a * q.a / (p.a + q.a)) + t) * ‖x‖ ^ 2) * cos (2 * π * inner ℝ (p.c - q.c) x)) := by
    rw [show -(π ^ 2 / (p.a * q.a / (p.a + q.a)) + t) * ‖x‖ ^ 2 = -‖x‖ ^ 2 * t + -π ^ 2 * ‖x‖ ^ 2 / p.a + -π ^ 2 * ‖x‖ ^ 2 / q.a by field_simp; /-> ⊢ -((π ^ 2 * (p.a + q.a) + p.a * q.a * t) * ‖x‖ ^ 2) = ‖x‖ ^ 2 * (q.a * (-(p.a * t) + -π ^ 2) + -(π ^ 2 * p.a)) -/ ring]
    --> ⊢ … = Z p.a * Z q.a / (2 * π ^ 2) * (rexp (-‖x‖ ^ 2 * t + -π ^ 2 * ‖x‖ ^ 2 / p.a + -π ^ 2 * ‖x‖ ^ 2 / q.a) * cos (2 * π * inner ℝ (p.c - q.c) x))
    simp only [ip_apply, ga, ft_sh, (cos_ga _ _).2, Complex.re_mul_ofReal, Complex.im_mul_ofReal, Complex.exp_ofReal_mul_I_re, Complex.exp_ofReal_mul_I_im, inner_sub_left, mul_sub, cos_sub, cos_neg, sin_neg, exp_add]; ring
  generalize p.a * q.a / (p.a + q.a) = m at *
  --> m : ℝ;  m0 : 0 < m
  --> e : ∀ (x : Space) (t : ℝ), … = Z p.a * Z q.a / (2 * π ^ 2) * (rexp (-(π ^ 2 / m + t) * ‖x‖ ^ 2) * cos (2 * π * inner ℝ (p.c - q.c) x))
  --> ⊢ (gm (ga p)) (ga q) = Z p.a * Z q.a * kV m (‖p.c - q.c‖ ^ 2) / (2 * π)
  have l : Tendsto (fun t => π / √m / √(π ^ 2 / m + t)) atTop (𝓝 0) :=
    tendsto_const_nhds.div_atTop (tendsto_sqrt_atTop.comp (tendsto_atTop_add_const_left _ _ tendsto_id))
  rw [gm_apply, swap_t wt_ip2 0 (fun x t => 1 / (2 * π ^ 2) * exp (-‖x‖ ^ 2 * t)) (by unfold Function.uncurry; fun_prop) (by intros; /-> x✝ : Space  ⊢ 0 ≤ 1 / (2 * π ^ 2) * rexp (-‖x✝‖ ^ 2 * t✝) -/ positivity)
    (fun x hx => ⟨by positivity, by rw [integral_const_mul, integral_exp_mul_Ioi (by simp; positivity)]; simp; ring⟩) _ _ _ ?_
    (((Ph_d (m * ‖p.c - q.c‖ ^ 2) 0).continuousAt.tendsto.comp l).const_mul (-(Z p.a * Z q.a * √m / √π / π)))]
  --> ⊢ -(Z p.a * Z q.a * √m / √π / π) * Ph (m * ‖p.c - q.c‖ ^ 2) 0 - -(Z p.a * Z q.a * √m / √π / π) * (Ph (m * ‖p.c - q.c‖ ^ 2) ∘ fun t => π / √m / √(π ^ 2 / m + t)) 0 = …
  · have : ∀ X, Ph X 0 = 0 := by simp [Ph]
    simp only [Function.comp, add_zero, sqrt_div (sq_nonneg π), sqrt_sq pi_pos.le, this, kV]
    --> ⊢ -(Z p.a * Z q.a * √m / √π / π) * 0 - -(Z p.a * Z q.a * √m / √π / π) * Ph (m * ‖p.c - q.c‖ ^ 2) (π / √m / (π / √m)) = Z p.a * Z q.a * (2 / √π * √m * Ph (m * ‖p.c - q.c‖ ^ 2) 1) / (2 * π)
    rw [div_self (by positivity)]; /-> ⊢ -(Z p.a * Z q.a * √m / √π / π) * 0 - -(Z p.a * Z q.a * √m / √π / π) * Ph (m * ‖p.c - q.c‖ ^ 2) 1 = … -/ ring
  --> ⊢ ∀ (t : ℝ), 0 ≤ t → HasDerivAt (fun x => -(Z p.a * Z q.a * √m / √π / π) * (Ph (m * ‖p.c - q.c‖ ^ 2) ∘ fun t => π / √m / √(π ^ 2 / m + t)) x) (∫ (x : Space), 1 / (2 * π ^ 2) * rexp (-‖x‖ ^ 2 * t) * (ip (ga p) (ga q)) x) t
  · intro t ht
    --> t : ℝ;  ht : 0 ≤ t
    have q0 : 0 < π ^ 2 / m + t := by positivity
    refine (((Ph_d _ _).comp t ((hasDerivAt_const t (π / √m)).div (((hasDerivAt_id' t).const_add _).sqrt q0.ne') (by positivity))).const_mul _).congr_deriv ?_
    --> ⊢ -(Z p.a * Z q.a * √m / √π / π) * (rexp (-(m * ‖p.c - q.c‖ ^ 2) * ((fun x => π / √m) / fun y => √(π ^ 2 / m + y)) t ^ 2) * ((0 * √(π ^ 2 / m + t) - π / √m * (1 / (2 * √(π ^ 2 / m + t)))) / √(π ^ 2 / m + t) ^ 2)) = ∫ (x : Space), …
    simp only [e, integral_const_mul, (cos_ga q0 _).1, Pi.div_apply]
    --> ⊢ -(Z p.a * Z q.a * √m / √π / π) * (rexp (-(m * ‖p.c - q.c‖ ^ 2) * (π / √m / √(π ^ 2 / m + t)) ^ 2) * …) = Z p.a * Z q.a / (2 * π ^ 2) * (Z (π ^ 2 / m + t) * rexp (-π ^ 2 * ‖p.c - q.c‖ ^ 2 / (π ^ 2 / m + t)))
    generalize π ^ 2 / m + t = b at *
    --> b : ℝ;  q0 : 0 < b
    --> ⊢ -(Z p.a * Z q.a * √m / √π / π) * (rexp (-(m * ‖p.c - q.c‖ ^ 2) * (π / √m / √b) ^ 2) * ((0 * √b - π / √m * (1 / (2 * √b))) / √b ^ 2)) = Z p.a * Z q.a / (2 * π ^ 2) * (Z b * rexp (-π ^ 2 * ‖p.c - q.c‖ ^ 2 / b))
    rw [show -(m * ‖p.c - q.c‖ ^ 2) * (π / √m / √b) ^ 2 = -π ^ 2 * ‖p.c - q.c‖ ^ 2 / b by simp only [div_pow, sq_sqrt m0.le, sq_sqrt q0.le]; /-> ⊢ -(m * ‖p.c - q.c‖ ^ 2) * (π ^ 2 / m / b) = -π ^ 2 * ‖p.c - q.c‖ ^ 2 / b -/ field_simp,
      sq_sqrt q0.le, Z.eq_1 b, sqrt_div pi_pos.le]
    --> ⊢ -(Z p.a * Z q.a * √m / √π / π) * (rexp (-π ^ 2 * ‖p.c - q.c‖ ^ 2 / b) * ((0 * √b - π / √m * (1 / (2 * √b))) / b)) = Z p.a * Z q.a / (2 * π ^ 2) * (π / b * (√π / √b) * rexp (-π ^ 2 * ‖p.c - q.c‖ ^ 2 / b))
    field_simp; rw [sq_sqrt pi_pos.le]; /-> ⊢ -(Z p.a * Z q.a * (√m * 0 * √b ^ 2 * 2 - π)) = Z p.a * Z q.a * π -/ ring
def sv : Space := !₂[0, 1.5, 0]
def Cs : Sw →ₗ[ℝ] Sw := (1 / 2 : ℝ) • ((sh sv).toLinearMap + (sh (-sv)).toLinearMap)
lemma Cs_apply (f : Sw) : Cs f = (1 / 2 : ℝ) • (sh sv f + sh (-sv) f) := rfl
lemma ov_sh (s) (f g : Sw) : ov f (sh s g) = ov (sh (-s) f) g := by
  rw [ov_apply, ov_apply, ← integral_add_right_eq_self _ s]; /-> ⊢ ∫ (x : Space), f (x + s) * ((sh s) g) (x + s) ∂volume = ∫ (x : Space), ((sh (-s)) f) x * g x -/ simp
lemma ov_Cs (f g : Sw) : ov f (Cs g) = ov (Cs f) g := by simp [Cs_apply, ov_sh, add_comm]
lemma cos_bd (c x : ℝ) (hc : 0.75 ≤ c) : 1 - cos x ≤ (c ^ 3 - c / 2) * x ^ 2 + (8 * c ^ 2 * (1 - c ^ 2) - 32 * (c ^ 3 - c / 2) * (1 - c)) := by
  have h := one_sub_sq_div_two_le_cos (x := x / 4)
  --> h : 1 - (x / 4) ^ 2 / 2 ≤ cos (x / 4)
  have : cos x = 2 * (2 * cos (x / 4) ^ 2 - 1) ^ 2 - 1 := by rw [← cos_two_mul, ← cos_two_mul]; congr 1; /-> ⊢ x = 2 * (2 * (x / 4)) -/ ring
  rw [this]; generalize cos (x / 4) = u at *
  --> u : ℝ;  h : 1 - (x / 4) ^ 2 / 2 ≤ u;  this : cos x = 2 * (2 * u ^ 2 - 1) ^ 2 - 1
  --> ⊢ 1 - (2 * (2 * u ^ 2 - 1) ^ 2 - 1) ≤ …
  have a : 0 ≤ 2 * c ^ 2 - 1 := by nlinarith
  have b : 0 ≤ (u - c) ^ 2 * ((u + c) ^ 2 + (2 * c ^ 2 - 1)) := by positivity
  have := mul_nonneg (mul_nonneg a (by linarith : 0 ≤ c)) (sub_nonneg.2 h)
  --> this : 0 ≤ (2 * c ^ 2 - 1) * c * (u - (1 - (x / 4) ^ 2 / 2))
  linarith
lemma Cs_bd (c : ℝ) (hc : 0.75 ≤ c) (f : Sw) : (1 - (8 * c ^ 2 * (1 - c ^ 2) - 32 * (c ^ 3 - c / 2) * (1 - c))) * ov f f - 4.5 * (c ^ 3 - c / 2) * kin f f ≤ ov f (Cs f) := by
  have : ov f (Cs f) = ov f (sh sv f) := by simp [Cs_apply, ov_sh (-sv), ov_symm (sh sv f)]; /-> ⊢ 2⁻¹ * (ov f) ((sh sv) f) + 2⁻¹ * (ov f) ((sh sv) f) = (ov f) ((sh sv) f) -/ ring
  rw [this, planch, planch, kin_ft, ← integral_const_mul, ← integral_const_mul, ← integral_sub ((ip _ _).integrable.const_mul _) ((wt_p2 _).const_mul _)]
  --> ⊢ ∫ (a : Space), … * (ip f f) a - 4.5 * (c ^ 3 - c / 2) * ((fun x => 2 * π ^ 2 * ‖x‖ ^ 2) a * (ip f f) a) ∂volume ≤ ∫ (x : Space), (ip f ((sh sv) f)) x
  refine integral_mono (((ip _ _).integrable.const_mul _).sub ((wt_p2 _).const_mul _)) (ip _ _).integrable fun x => ?_
  --> x : Space
  --> ⊢ … * (ip f f) x - 4.5 * (c ^ 3 - c / 2) * ((fun x => 2 * π ^ 2 * ‖x‖ ^ 2) x * (ip f f) x) ≤ (ip f ((sh sv) f)) x
  have e : ip f (sh sv f) x = cos (2 * π * inner ℝ sv x) * ip f f x := by
    simp only [ip_apply, ft_sh, Complex.mul_re (Complex.exp _), Complex.mul_im (Complex.exp _), Complex.exp_ofReal_mul_I_re, Complex.exp_ofReal_mul_I_im, cos_neg]; /-> ⊢ ((ft f) x).re * (cos (2 * π * inner ℝ sv x) * ((ft f) x).re - sin (-(2 * π * inner ℝ sv x)) * ((ft f) x).im) + ((ft f) x).im * (cos (2 * π * inner ℝ sv x) * ((ft f) x).im + sin (-(2 * π * inner ℝ sv x)) * ((ft f) x).re) = cos (2 * π * inner ℝ sv x) * (((ft f) x).re * ((ft f) x).re + ((ft f) x).im * ((ft f) x).im) -/ ring
  simp only [e, ← mul_assoc, ← sub_mul]
  --> ⊢ (1 - … - 4.5 * (c ^ 3 - c / 2) * 2 * π ^ 2 * ‖x‖ ^ 2) * (ip f f) x ≤ cos (2 * π * inner ℝ sv x) * (ip f f) x
  refine mul_le_mul_of_nonneg_right ?_ (by rw [ip_apply]; /-> ⊢ 0 ≤ ((ft f) x).re * ((ft f) x).re + ((ft f) x).im * ((ft f) x).im -/ nlinarith)
  --> ⊢ … - … ≤ cos (2 * π * inner ℝ sv x)
  have i : inner ℝ sv x = 1.5 * x 1 := by simp [sv, inner, Fin.sum_univ_three]; /-> ⊢ x.ofLp 1 * 1.5 = 1.5 * x.ofLp 1 -/ ring
  have a : 0 ≤ c ^ 3 - c / 2 := by nlinarith [sq_nonneg (c - 0.75)]
  have : 0 ≤ (c ^ 3 - c / 2) * π ^ 2 * (x 0 ^ 2 + x 2 ^ 2) := by positivity
  rw [i, nsq]; /-> ⊢ … - 4.5 * (c ^ 3 - c / 2) * 2 * π ^ 2 * (x.ofLp 0 ^ 2 + x.ofLp 1 ^ 2 + x.ofLp 2 ^ 2) ≤ cos (2 * π * (1.5 * x.ofLp 1)) -/ linarith [cos_bd c (2 * π * (1.5 * x 1)) hc]
lemma Cs_le (f : Sw) : ov f (Cs f) ≤ ov f f := by
  have t (s : Space) : ov f (sh s f) ≤ ov f f := by
    have h := ov_nn (f - sh s f)
    --> h : 0 ≤ (ov (f - (sh s) f)) (f - (sh s) f)
    have : ov (sh s f) (sh s f) = ov f f := by rw [ov_sh]; congr 2; ext; /-> ⊢ ((sh (-s)) ((sh s) f)) x✝ = f x✝ -/ simp
    simp only [map_sub, LinearMap.sub_apply] at h; /-> h : 0 ≤ (ov f) f - (ov ((sh s) f)) f - ((ov f) ((sh s) f) - (ov ((sh s) f)) ((sh s) f)) -/ linarith [ov_symm f (sh s f)]
  simp [Cs_apply]; /-> ⊢ 2⁻¹ * (ov f) ((sh sv) f) + 2⁻¹ * (ov f) ((sh (-sv)) f) ≤ (ov f) f -/ linarith [t sv, t (-sv)]

section
variable {α β : Type} [MeasurableSpace α] [MeasurableSpace β]
def BM (f : α → ℝ) : Prop := Measurable f ∧ ∃ C, ∀ x, |f x| ≤ C
lemma BM.int {f : α → ℝ} (h : BM f) {μ : Measure α} [IsFiniteMeasure μ] : Integrable f μ :=
  h.2.elim fun C hC => .of_bound h.1.aestronglyMeasurable C (ae_of_all _ hC)
lemma BM.const (c : ℝ) : BM fun _ : α => c := ⟨measurable_const, _, fun _ => le_rfl⟩
lemma BM.add {f g : α → ℝ} : BM f → BM g → BM fun x => f x + g x := …  -- left out, as it's much like another proof
lemma BM.sub {f g : α → ℝ} : BM f → BM g → BM fun x => f x - g x :=
  fun ⟨a, _, b⟩ ⟨c, _, d⟩ => ⟨a.sub c, _, fun x => (abs_sub _ _).trans (add_le_add (b x) (d x))⟩
lemma BM.mul {f g : α → ℝ} : BM f → BM g → BM fun x => f x * g x :=
  fun ⟨a, _, b⟩ ⟨c, _, d⟩ => ⟨a.mul c, _, fun x => norm_mul_le_of_le (a₁ := f x) (b x) (d x)⟩
lemma BM.sq {f : α → ℝ} (h : BM f) : BM fun x => f x ^ 2 := by simpa [pow_two] using h.mul h
lemma BM.comp {f : α → ℝ} (h : BM f) {g : β → α} (m : Measurable g) : BM fun x => f (g x) := ⟨h.1.comp m, h.2.imp fun _ h _ => h _⟩
lemma BM.avg {f : α × β → ℝ} (h : BM f) (ν : Measure β) [IsProbabilityMeasure ν] : BM fun x => ∫ y, f (x, y) ∂ν := …  -- left out, as it's much like another proof
lemma BM.ex {f g : α → ℝ} (a : BM f) (b : BM g) (μ : Measure α) [IsFiniteMeasure μ] :
    ∫ x, (f x - g x) ^ 2 ∂μ = ∫ x, f x ^ 2 ∂μ + ∫ x, g x ^ 2 ∂μ - 2 * ∫ x, f x * g x ∂μ := by
  rw [← integral_add a.sq.int b.sq.int, ← integral_const_mul, ← integral_sub (a.sq.add b.sq).int ((a.mul b).int.const_mul 2)]
  --> ⊢ ∫ (x : α), (f x - g x) ^ 2 ∂μ = ∫ (a : α), f a ^ 2 + g a ^ 2 - 2 * (f a * g a) ∂μ
  congr 1; ext; /-> x✝ : α  ⊢ (f x✝ - g x✝) ^ 2 = f x✝ ^ 2 + g x✝ ^ 2 - 2 * (f x✝ * g x✝) -/ ring
def Va (μ : Measure α) (f : α → ℝ) := ∫ x, f x ^ 2 ∂μ - (∫ x, f x ∂μ) ^ 2
lemma BM.va {f : α → ℝ} (a : BM f) (μ : Measure α) [IsProbabilityMeasure μ] (c : ℝ) : ∫ x, (f x - c) ^ 2 ∂μ = Va μ f + (∫ x, f x ∂μ - c) ^ 2 := by
  rw [a.ex (.const c), integral_mul_const]; simp [Va]; ring
lemma BM.jen {f : α → ℝ} (a : BM f) (μ : Measure α) [IsProbabilityMeasure μ] : (∫ x, f x ∂μ) ^ 2 ≤ ∫ x, f x ^ 2 ∂μ := by
  have : 0 ≤ ∫ x, (f x - ∫ x, f x ∂μ) ^ 2 ∂μ := by positivity
  simpa [a.va, Va] using this
lemma ES (μ : Measure α) (ν : Measure β) [IsProbabilityMeasure μ] [IsProbabilityMeasure ν] {f D E : α × β → ℝ} (hf : BM f) (hD : BM D) (hE : BM E)
    (h1 : ∀ y, Va μ (fun x => f (x, y)) ≤ ∫ x, D (x, y) ∂μ) (h2 : ∀ x, Va ν (fun y => f (x, y)) ≤ ∫ y, E (x, y) ∂ν) :
    Va (μ.prod ν) f ≤ ∫ z, D z + E z ∂(μ.prod ν) := …  -- left out, as it's proved elsewhere
end
open ProbabilityTheory in
lemma gmeas {a : ℝ} (ha : 0 < a) : ∃ K > 0, ∀ c : ℝ, ∃ μ : Measure ℝ, IsProbabilityMeasure μ ∧ ∀ f : ℝ → ℝ, ∫ x, f x ∂μ = K * ∫ x, exp (-a * (x - c) ^ 2) * f x := by
  obtain ⟨v, hv⟩ : ∃ v : NNReal, (v : ℝ) = 1 / (2 * a) := ⟨⟨1 / (2 * a), by positivity⟩, rfl⟩
  have v0 : (0 : ℝ) < v := by rw [hv]; /-> ⊢ 0 < 1 / (2 * a) -/ positivity
  refine ⟨(√(2 * π * v))⁻¹, by positivity, fun c => ⟨gaussianReal c v, inferInstance, fun f => ?_⟩⟩
  --> c : ℝ;  f : ℝ → ℝ
  --> ⊢ ∫ (x : ℝ), f x ∂gaussianReal c v = (√(2 * π * ↑v))⁻¹ * ∫ (x : ℝ), rexp (-a * (x - c) ^ 2) * f x
  rw [integral_gaussianReal_eq_integral_smul (by exact_mod_cast v0.ne'), ← integral_const_mul]; congr 1; ext x
  --> x : ℝ  ⊢ gaussianPDFReal c v x • f x = (√(2 * π * ↑v))⁻¹ * (rexp (-a * (x - c) ^ 2) * f x)
  rw [gaussianPDFReal, smul_eq_mul, mul_assoc]; congr 3; rw [hv]; /-> ⊢ -(x - c) ^ 2 / (2 * (1 / (2 * a))) = -a * (x - c) ^ 2 -/ field_simp
lemma poin1 {a K c : ℝ} (ha : 0 < a) (μ : Measure ℝ) [IsProbabilityMeasure μ] (hμ : ∀ f : ℝ → ℝ, ∫ x, f x ∂μ = K * ∫ x, exp (-a * (x - c) ^ 2) * f x)
    {f d : ℝ → ℝ} (hf : BM f) (hd : BM d) (h : ∀ x, HasDerivAt f (d x) x) : Va μ f ≤ ∫ x, 1 / (2 * a) * d x ^ 2 ∂μ := by
  let q := fun x => if x = c then d c else (f x - f c) / (x - c)
  have hq : BM q := ⟨Measurable.ite measurableSet_eq measurable_const (by have := hf.1; fun_prop), hd.2.imp fun C hC x => by
    --> C : ℝ;  hC : ∀ (x : ℝ), |d x| ≤ C;  x : ℝ  ⊢ |q x| ≤ C
    by_cases e : x = c
    --> e : x = c
    · simp [q, e, hC]
    --> e : ¬x = c
    · simp only [q, if_neg e, abs_div]; rw [div_le_iff₀ (abs_pos.2 (sub_ne_zero.2 e))]
      --> ⊢ |f x - f c| ≤ C * |x - c|
      exact convex_univ.norm_image_sub_le_of_norm_hasDerivWithin_le (fun x _ => (h x).hasDerivWithinAt) (fun x _ => hC x) trivial trivial⟩
  have hu := hf.sub (.const (f c))
  --> hu : BM fun x => f x - f c
  have ig {g : ℝ → ℝ} (h : BM g) : Integrable fun x => exp (-a * (x - c) ^ 2) * g x :=
    h.2.elim fun C hC => ((integrable_exp_neg_mul_sq ha).comp_sub_right c).mul_bdd h.1.aestronglyMeasurable (ae_of_all _ hC)
  have hb := ((((BM.const 2).mul hq).mul hd).sub hq.sq).sub ((BM.const (2 * a)).mul hu.sq)
  --> hb : BM fun x => 2 * q x * d x - q x ^ 2 - 2 * a * (f x - f c) ^ 2
  have z := integral_eq_zero_of_hasDerivAt_of_integrable (fun x => by
    --> x : ℝ
    --> ⊢ HasDerivAt (fun x => rexp (-a * (x - c) ^ 2) * ((f x - f c) * q x)) (rexp (-a * (x - c) ^ 2) * (2 * q x * d x - q x ^ 2 - 2 * a * (f x - f c) ^ 2)) x
    have : (fun x => exp (-a * (x - c) ^ 2) * ((f x - f c) * q x)) = fun x => exp (-a * (x - c) ^ 2) * ((f x - f c) ^ 2 / (x - c)) := by
      ext y; by_cases e : y = c <;> simp [q, e]; /-> y : ℝ;  e : ¬y = c  ⊢ (f y - f c) * ((f y - f c) / (y - c)) = (f y - f c) ^ 2 / (y - c) -/ ring
    rw [this]
    --> ⊢ HasDerivAt (fun x => rexp (-a * (x - c) ^ 2) * ((f x - f c) ^ 2 / (x - c))) … x
    by_cases e : x = c
    --> e : x = c
    · subst e
      --> hμ : ∀ (f : ℝ → ℝ), ∫ (x : ℝ), f x ∂μ = K * ∫ (x_1 : ℝ), rexp (-a * (x_1 - x) ^ 2) * f x_1
      --> hu : BM fun x_1 => f x_1 - f x
      --> ig : ∀ {g : ℝ → ℝ}, BM g → Integrable (fun x_1 => rexp (-a * (x_1 - x) ^ 2) * g x_1) volume
      --> hb : BM fun x_1 => 2 * q x_1 * d x_1 - q x_1 ^ 2 - 2 * a * (f x_1 - f x) ^ 2
      --> this : (fun x_1 => rexp (-a * (x_1 - x) ^ 2) * ((f x_1 - f x) * q x_1)) = fun x_1 => rexp (-a * (x_1 - x) ^ 2) * ((f x_1 - f x) ^ 2 / (x_1 - x))
      --> ⊢ HasDerivAt (fun x_1 => rexp (-a * (x_1 - x) ^ 2) * ((f x_1 - f x) ^ 2 / (x_1 - x))) (rexp (-a * (x - x) ^ 2) * (2 * q x * d x - q x ^ 2 - 2 * a * (f x - f x) ^ 2)) x
      have t : ContinuousAt (fun y => exp (-a * (y - x) ^ 2)) x := by fun_prop
      rw [hasDerivAt_iff_tendsto_slope]
      --> ⊢ Tendsto (slope … x) (𝓝[≠] x) (𝓝 …)
      convert (t.tendsto.mono_left nhdsWithin_le_nhds).mul ((h x).tendsto_slope.pow 2) using 2
      --> ⊢ slope … x x✝ = rexp (-a * (x✝ - x) ^ 2) * slope f x x✝ ^ 2
      · simp [slope_def_field, div_pow]; rw [pow_two (_ - x), ← div_div]; /-> ⊢ rexp (-(a * ((x✝ - x) * (x✝ - x)))) * ((f x✝ - f x) ^ 2 / (x✝ - x)) / (x✝ - x) = rexp (-(a * ((x✝ - x) * (x✝ - x)))) * ((f x✝ - f x) ^ 2 / (x✝ - x) / (x✝ - x)) -/ ring
      --> ⊢ rexp (-a * (x - x) ^ 2) * … = rexp (-a * (x - x) ^ 2) * d x ^ 2
      · simp [q]; /-> ⊢ 2 * d x * d x - d x ^ 2 = d x ^ 2 -/ ring
    --> e : ¬x = c
    · have := sub_ne_zero.2 e
      --> this : x - c ≠ 0
      refine (((((hasDerivAt_id' x).sub_const c).pow 2).const_mul (-a)).exp.mul ((((h x).sub_const (f c)).pow 2).div ((hasDerivAt_id' x).sub_const c) this)).congr_deriv ?_
      --> ⊢ rexp (-a * ((fun x => x - c) ^ 2) x) * (-a * (↑2 * (x - c) ^ (2 - 1) * 1)) * ((fun x => f x - f c) ^ 2 / fun x => x - c) x + rexp (-a * ((fun x => x - c) ^ 2) x) * ((↑2 * (f x - f c) ^ (2 - 1) * d x * (x - c) - ((fun x => f x - f c) ^ 2) x * 1) / (x - c) ^ 2) = rexp (-a * (x - c) ^ 2) * …
      simp [q, e]; field_simp; ring) (ig hb) (ig (hu.mul hq))
  --> z : ∫ (x : ℝ), rexp (-a * (x - c) ^ 2) * (2 * q x * d x - q x ^ 2 - 2 * a * (f x - f c) ^ 2) = 0
  have := integral_mono (μ := μ) hb.int (hd.sq.sub ((BM.const (2 * a)).mul hu.sq)).int fun x => by dsimp only; /-> x : ℝ  ⊢ 2 * q x * d x - q x ^ 2 - 2 * a * (f x - f c) ^ 2 ≤ d x ^ 2 - 2 * a * (f x - f c) ^ 2 -/ nlinarith [sq_nonneg (q x - d x)]
  --> this : ∫ (x : ℝ), 2 * q x * d x - q x ^ 2 - 2 * a * (f x - f c) ^ 2 ∂μ ≤ ∫ (x : ℝ), d x ^ 2 - 2 * a * (f x - f c) ^ 2 ∂μ
  rw [hμ, z, integral_sub hd.sq.int (hu.sq.int.const_mul _), integral_const_mul, hf.va] at this
  --> this : K * 0 ≤ ∫ (a : ℝ), d a ^ 2 ∂μ - 2 * a * (Va μ f + (∫ (x : ℝ), f x ∂μ - f c) ^ 2)
  rw [integral_const_mul, one_div_mul_eq_div, le_div_iff₀ (by positivity)]
  --> ⊢ Va μ f * (2 * a) ≤ ∫ (a : ℝ), d a ^ 2 ∂μ
  nlinarith [sq_nonneg (∫ x, f x ∂μ - f c)]
def v3 (z : ℝ × ℝ × ℝ) : Space := !₂[z.1, z.2.1, z.2.2]
lemma int3 {H : Space → ℝ} (h : Integrable H) : ∫ x, H x = ∫ x, ∫ y, ∫ z, H (v3 (x, y, z)) := …  -- left out, as it's proved elsewhere
lemma poincare (p : Pr) (f : Sw) : p.a * (∫ x, ga p x * (f x * f x)) - p.a / Z p.a * ov (ga p) f ^ 2 ≤ 1 / 2 * ∫ x, ga p x * ∑ k, dS k f x * dS k f x := by
  have a0 := p.h
  --> a0 : 0 < p.a
  obtain ⟨K, K0, hK⟩ := gmeas a0
  --> K : ℝ;  K0 : K > 0
  --> hK : ∀ (c : ℝ), ∃ μ, IsProbabilityMeasure μ ∧ ∀ (f : ℝ → ℝ), ∫ (x : ℝ), f x ∂μ = K * ∫ (x : ℝ), rexp (-p.a * (x - c) ^ 2) * f x
  choose μ hp hμ using hK
  --> μ : ℝ → Measure ℝ;  hp : ∀ (c : ℝ), IsProbabilityMeasure (μ c)
  --> hμ : ∀ (c : ℝ) (f : ℝ → ℝ), ∫ (x : ℝ), f x ∂μ c = K * ∫ (x : ℝ), rexp (-p.a * (x - c) ^ 2) * f x
  have b (g : Sw) : BM fun z => g (v3 z) := BM.comp ⟨g.continuous.measurable, sw_bdd g⟩ (Continuous.measurable (by unfold v3; /-> g : Sw  ⊢ Continuous fun z => !₂[z.1, z.2.1, z.2.2] -/ fun_prop))
  have D (k) := (BM.const (1 / (2 * p.a))).mul (b (dS k f)).sq
  --> D : ∀ (k : Fin 3), BM fun x => 1 / (2 * p.a) * ((dS k) f) (v3 x) ^ 2
  have dd (k) (g : ℝ → Space) (h : ∀ t, g t = g 0 + t • ee k) (t) : HasDerivAt (fun t => f (g t)) (dS k f (g t)) t :=
    (f.hasFDerivAt _).comp_hasDerivAt t (by rw [funext h]; /-> k : Fin 3;  g : ℝ → Space;  h : ∀ (t : ℝ), g t = g 0 + t • ee k;  t : ℝ  ⊢ HasDerivAt (fun x => g 0 + x • ee k) (ee k) t -/ simpa using ((hasDerivAt_id' t).smul_const (ee k)).const_add (g 0))
  have := ES (μ (p.c 0)) ((μ (p.c 1)).prod (μ (p.c 2))) (b f) (D 0) ((D 1).add (D 2))
    (fun y => poin1 a0 _ (hμ _) ((b f).comp measurable_prodMk_right) ((b _).comp measurable_prodMk_right) (dd 0 _ fun t => by ext i; /-> y : ℝ × ℝ;  t : ℝ;  i : Fin 3  ⊢ (v3 (t, y)).ofLp i = (v3 (0, y) + t • ee 0).ofLp i -/ fin_cases i <;> simp [v3, ee]))
    (fun x => ES _ _ ((b f).comp measurable_prodMk_left) ((D 1).comp (measurable_prodMk_left (x := x))) ((D 2).comp (measurable_prodMk_left (x := x)))
      (fun y => poin1 a0 _ (hμ _) ((b f).comp (by fun_prop)) ((b _).comp (by fun_prop)) (dd 1 _ fun t => by ext i; /-> x y t : ℝ;  i : Fin 3  ⊢ (v3 (x, t, y)).ofLp i = (v3 (x, 0, y) + t • ee 1).ofLp i -/ fin_cases i <;> simp [v3, ee]))
      (fun y => poin1 a0 _ (hμ _) ((b f).comp (by fun_prop)) ((b _).comp (by fun_prop)) (dd 2 _ fun t => by ext i; /-> x y t : ℝ;  i : Fin 3  ⊢ (v3 (x, y, t)).ofLp i = (v3 (x, y, 0) + t • ee 2).ofLp i -/ fin_cases i <;> simp [v3, ee])))
  --> this : (Va ((μ (p.c.ofLp 0)).prod ((μ (p.c.ofLp 1)).prod (μ (p.c.ofLp 2)))) fun z => f (v3 z)) ≤ ∫ (z : ℝ × ℝ × ℝ), 1 / (2 * p.a) * ((dS 0) f) (v3 z) ^ 2 + (1 / (2 * p.a) * ((dS 1) f) (v3 z) ^ 2 + 1 / (2 * p.a) * ((dS 2) f) (v3 z) ^ 2) ∂(μ (p.c.ofLp 0)).prod ((μ (p.c.ofLp 1)).prod (μ (p.c.ofLp 2)))
  have cv (g : Sw) : ∫ z, g (v3 z) ∂((μ (p.c 0)).prod ((μ (p.c 1)).prod (μ (p.c 2)))) = K ^ 3 * ∫ x, ga p x * g x := by
    rw [integral_prod _ (b g).int, int3 (ov_int _ _)]
    --> ⊢ ∫ (x : ℝ), ∫ (y : ℝ × ℝ), g (v3 (x, y)) ∂(μ (p.c.ofLp 1)).prod (μ (p.c.ofLp 2)) ∂μ (p.c.ofLp 0) = K ^ 3 * ∫ (x : ℝ) (y : ℝ) (z : ℝ), (ga p) (v3 (x, y, z)) * g (v3 (x, y, z))
    simp only [fun x => integral_prod (μ := μ (p.c 1)) (ν := μ (p.c 2)) _ ((b g).comp (measurable_prodMk_left (x := x))).int]
    --> ⊢ ∫ (x : ℝ), ∫ (x_1 : ℝ), ∫ (y : ℝ), g (v3 (x, x_1, y)) ∂μ (p.c.ofLp 2) ∂μ (p.c.ofLp 1) ∂μ (p.c.ofLp 0) = …
    simp only [hμ]; simp only [← integral_const_mul]
    --> ⊢ ∫ (a : ℝ) (a_1 : ℝ) (a_2 : ℝ), K * (rexp (-p.a * (a - p.c.ofLp 0) ^ 2) * (K * (rexp (-p.a * (a_1 - p.c.ofLp 1) ^ 2) * (K * (rexp (-p.a * (a_2 - p.c.ofLp 2) ^ 2) * g (v3 (a, a_1, a_2))))))) = ∫ (a : ℝ) (a_1 : ℝ) (a_2 : ℝ), K ^ 3 * ((ga p) (v3 (a, a_1, a_2)) * g (v3 (a, a_1, a_2)))
    congr 1; ext x; congr 1; ext y; congr 1; ext z
    --> x y z : ℝ
    --> ⊢ K * (rexp (-p.a * (x - p.c.ofLp 0) ^ 2) * (K * (rexp (-p.a * (y - p.c.ofLp 1) ^ 2) * (K * (rexp (-p.a * (z - p.c.ofLp 2) ^ 2) * g (v3 (x, y, z))))))) = K ^ 3 * ((ga p) (v3 (x, y, z)) * g (v3 (x, y, z)))
    simp only [ga_apply, nsq, mul_add, exp_add]; simp [v3]; /-> ⊢ K * (rexp (-(p.a * (x - p.c.ofLp 0) ^ 2)) * (K * (rexp (-(p.a * (y - p.c.ofLp 1) ^ 2)) * (K * (rexp (-(p.a * (z - p.c.ofLp 2) ^ 2)) * g !₂[x, y, z]))))) = K ^ 3 * (rexp (-(p.a * (x - p.c.ofLp 0) ^ 2)) * rexp (-(p.a * (y - p.c.ofLp 1) ^ 2)) * rexp (-(p.a * (z - p.c.ofLp 2) ^ 2)) * g !₂[x, y, z]) -/ ring
  have k3 : K ^ 3 * Z p.a = 1 := by
    have := hμ 0 fun _ => 1
    --> this : ∫ (x : ℝ), 1 ∂μ 0 = K * ∫ (x : ℝ), rexp (-p.a * (x - 0) ^ 2) * 1
    simp only [mul_one, sub_zero, integral_gaussian] at this; simp at this
    --> this : 1 = K * √(π / p.a)
    calc _ = (K * √(π / p.a)) ^ 3 := by rw [mul_pow, pow_succ (√_), sq_sqrt (by positivity), Z]
      _ = 1 := by rw [← this]; /-> ⊢ 1 ^ 3 = 1 -/ simp
  have c1 := cv (mulS f f)
  --> c1 : ∫ (z : ℝ × ℝ × ℝ), (mulS f f) (v3 z) ∂(μ (p.c.ofLp 0)).prod ((μ (p.c.ofLp 1)).prod (μ (p.c.ofLp 2))) = K ^ 3 * ∫ (x : Space), (ga p) x * (mulS f f) x
  have c2 := cv (∑ k, mulS (dS k f) (dS k f))
  --> c2 : ∫ (z : ℝ × ℝ × ℝ), (∑ k, mulS ((dS k) f) ((dS k) f)) (v3 z) ∂(μ (p.c.ofLp 0)).prod ((μ (p.c.ofLp 1)).prod (μ (p.c.ofLp 2))) = K ^ 3 * ∫ (x : Space), (ga p) x * (∑ k, mulS ((dS k) f) ((dS k) f)) x
  simp only [Fin.sum_univ_three, SchwartzMap.add_apply, mulS_apply, add_assoc, ← pow_two] at c1 c2 ⊢
  --> c1 : ∫ (z : ℝ × ℝ × ℝ), f (v3 z) ^ 2 ∂… = K ^ 3 * ∫ (x : Space), (ga p) x * f x ^ 2
  --> c2 : ∫ (z : ℝ × ℝ × ℝ), ((dS 0) f) (v3 z) ^ 2 + (((dS 1) f) (v3 z) ^ 2 + ((dS 2) f) (v3 z) ^ 2) ∂… = K ^ 3 * ∫ (x : Space), (ga p) x * (((dS 0) f) x ^ 2 + (((dS 1) f) x ^ 2 + ((dS 2) f) x ^ 2))
  --> ⊢ (p.a * ∫ (x : Space), (ga p) x * f x ^ 2) - p.a / Z p.a * (ov (ga p)) f ^ 2 ≤ 1 / 2 * ∫ (x : Space), (ga p) x * (((dS 0) f) x ^ 2 + (((dS 1) f) x ^ 2 + ((dS 2) f) x ^ 2))
  simp only [Va, ← mul_add, integral_const_mul] at this
  --> this : ∫ (x : ℝ × ℝ × ℝ), f (v3 x) ^ 2 ∂… - (∫ (x : ℝ × ℝ × ℝ), f (v3 x) ∂(μ (p.c.ofLp 0)).prod ((μ (p.c.ofLp 1)).prod (μ (p.c.ofLp 2)))) ^ 2 ≤ 1 / (2 * p.a) * ∫ (a : ℝ × ℝ × ℝ), ((dS 0) f) (v3 a) ^ 2 + (((dS 1) f) (v3 a) ^ 2 + ((dS 2) f) (v3 a) ^ 2) ∂(μ (p.c.ofLp 0)).prod ((μ (p.c.ofLp 1)).prod (μ (p.c.ofLp 2)))
  rw [c1, c2, cv, ← ov_apply] at this
  --> this : (K ^ 3 * ∫ (x : Space), (ga p) x * f x ^ 2) - (K ^ 3 * (ov (ga p)) f) ^ 2 ≤ 1 / (2 * p.a) * (K ^ 3 * ∫ (x : Space), (ga p) x * (((dS 0) f) x ^ 2 + (((dS 1) f) x ^ 2 + ((dS 2) f) x ^ 2)))
  rw [eq_inv_of_mul_eq_one_right k3]
  --> ⊢ … - p.a / (K ^ 3)⁻¹ * (ov (ga p)) f ^ 2 ≤ …
  refine le_of_eq_of_le ?_ ((mul_le_mul_of_nonneg_left this (by positivity : 0 ≤ p.a / K ^ 3)).trans_eq ?_) <;> field_simp
end W
end
noncomputable section
namespace W
open MeasureTheory Real Filter Topology Function
open Lean Elab Tactic in
/-- Reorders the nested sums on the left of an equation. -/
elab "sperm" "[" l:num,* "]" : tactic => do
  let tg := l.getElems.map (·.getNat)
  let mut cur := Array.range tg.size
  for i in [0:tg.size] do
    let j := cur.idxOf tg[i]!
    for d in [0:j - i] do
      let k := j - 1 - d
      let mut c ← `(conv| rewrite [Finset.sum_comm])
      for _ in [0:k] do c ← `(conv| (enter [2, x]; $c:conv))
      evalTactic (← `(tactic| conv_lhs => $c:conv))
      cur := cur.swapIfInBounds k (k + 1)
abbrev Cfg := Fin 5 → Space
def wt (x : Space) : ℝ := 1 / (1 + ‖x‖) ^ 4
lemma wt_pos (x) : 0 < wt x := by unfold wt; positivity
lemma wt_le (x) : wt x ≤ 1 := div_le_one_of_le₀ (one_le_pow₀ (by simp)) (by positivity)
lemma wt_int : Integrable wt := (integrable_one_add_norm (E := Space) (μ := volume) (r := 4) (by norm_num)).congr
  (ae_of_all _ fun x => by simp [wt])
@[fun_prop] lemma wt_cont : Continuous wt := by unfold wt; fun_prop (disch := intros; positivity)
lemma sw_wt (f : Sw) : ∃ C, 0 ≤ C ∧ ∀ x, |f x| ≤ C * wt x := by
  have := fun x => SchwartzMap.one_add_le_sup_seminorm_apply (𝕜 := ℝ) (m := (4, 0)) (k := 4) (n := 0) le_rfl le_rfl f x
  --> this : ∀ (x : Space), (1 + ‖x‖) ^ 4 * ‖iteratedFDeriv ℝ 0 (⇑f) x‖ ≤ 2 ^ (4, 0).1 * ((Finset.Iic (4, 0)).sup fun m => SchwartzMap.seminorm ℝ m.1 m.2) f
  refine ⟨_, le_trans (by positivity) (this 0), fun x => ?_⟩
  --> x : Space
  --> ⊢ |f x| ≤ 2 ^ (4, 0).1 * ((Finset.Iic (4, 0)).sup fun m => SchwartzMap.seminorm ℝ m.1 m.2) f * wt x
  rw [wt, mul_one_div, le_div_iff₀' (by positivity)]; /-> ⊢ (1 + ‖x‖) ^ 4 * |f x| ≤ 2 ^ (4, 0).1 * ((Finset.Iic (4, 0)).sup fun m => SchwartzMap.seminorm ℝ m.1 m.2) f -/ simpa only [norm_iteratedFDeriv_zero, Real.norm_eq_abs] using this x
def WT (x : Cfg) : ℝ := ∏ i, wt (x i)
lemma WT_pos (x) : 0 < WT x := Finset.prod_pos fun _ _ => wt_pos _
lemma WT_le (x) : WT x ≤ 1 := Finset.prod_le_one (fun _ _ => (wt_pos _).le) fun _ _ => wt_le _
lemma WT_int : Integrable WT := Integrable.fintype_prod (f := fun _ => wt) fun _ => wt_int
@[fun_prop] lemma WT_cont : Continuous WT := by unfold WT; /-> ⊢ Continuous fun x => ∏ i, wt (x i) -/ fun_prop
lemma WT_upd (x i y) : WT (update x i y) = WT x / wt (x i) * wt y := by
  have := wt_pos (x i); field_simp
  --> this : 0 < wt (x i)  ⊢ WT (update x i y) * wt (x i) = WT x * wt y
  fin_cases i <;> simp [WT, Fin.prod_univ_five] <;> ring
def NSm : Submodule ℝ (Cfg → ℝ) where
  carrier := {F | Continuous F ∧ ∃ C, ∀ x, |F x| ≤ C * WT x}
  zero_mem' := ⟨continuous_const, 0, by simp⟩
  add_mem' := fun ⟨a, C, b⟩ ⟨c, D, d⟩ => ⟨a.add c, C + D, fun x => (abs_add_le _ _).trans (by linarith [b x, d x])⟩
  smul_mem' := fun r _ ⟨a, C, b⟩ => ⟨a.const_smul r, |r| * C, fun x => by simp only [Pi.smul_apply, smul_eq_mul, abs_mul, mul_assoc]; gcongr; /-> ⊢ |x✝¹ x| ≤ C * WT x -/ exact b x⟩
def NS : Type := NSm
instance : AddCommGroup NS := inferInstanceAs (AddCommGroup NSm)
instance : Module ℝ NS := inferInstanceAs (Module ℝ NSm)
instance : FunLike NS Cfg ℝ := ⟨Subtype.val, Subtype.val_injective⟩
def NS.mk (F : Cfg → ℝ) (c : Continuous F) (h : ∃ C, ∀ x, |F x| ≤ C * WT x) : NS := ⟨F, c, h⟩
@[simp] lemma NS.mk_apply (F c h) : ⇑(NS.mk F c h) = F := rfl
@[ext] lemma NS.ext {F G : NS} (h : ∀ x, F x = G x) : F = G := DFunLike.ext _ _ h
@[simp] lemma NS.add_apply (F G : NS) (x) : (F + G) x = F x + G x := rfl
@[simp] lemma NS.sub_apply (F G : NS) (x) : (F - G) x = F x - G x := rfl
@[simp] lemma NS.neg_apply (F : NS) (x) : (-F) x = -F x := rfl
@[simp] lemma NS.zero_apply (x) : (0 : NS) x = 0 := rfl
@[simp] lemma NS.smul_apply (r : ℝ) (F : NS) (x) : (r • F) x = r * F x := rfl
@[simp] lemma NS.sum_apply {ι : Type} (s : Finset ι) (F : ι → NS) (x) : (∑ i ∈ s, F i) x = ∑ i ∈ s, F i x := by
  induction s using Finset.cons_induction <;> simp [*]
@[fun_prop] lemma NS.cont (F : NS) : Continuous F := (Subtype.prop F).1
lemma NS.bd (F : NS) : ∃ C, ∀ x, |F x| ≤ C * WT x := (Subtype.prop F).2
lemma bd_nn {a C : ℝ} {x} (h : |a| ≤ C * WT x) : 0 ≤ C := nonneg_of_mul_nonneg_left ((abs_nonneg _).trans h) (WT_pos x)
lemma bd_le {a C : ℝ} {x} (h : |a| ≤ C * WT x) : |a| ≤ C := h.trans (mul_le_of_le_one_right (bd_nn h) (WT_le x))
def Wt5 (V : Cfg → ℝ) : Prop := Measurable V ∧ Integrable fun x => V x * WT x
lemma bd_two {v a b C D : ℝ} {x} (h : |a| ≤ C * WT x) (g : |b| ≤ D * WT x) : ‖v * (a * b)‖ ≤ C * D * |v * WT x| := by
  have := bd_nn h; have := bd_le h
  --> this✝ : 0 ≤ C;  this : |a| ≤ C
  simp only [Real.norm_eq_abs, abs_mul, abs_of_pos (WT_pos x)]
  --> ⊢ |v| * (|a| * |b|) ≤ C * D * (|v| * WT x)
  calc _ ≤ |v| * (C * (D * WT x)) := by gcongr
    _ = _ := by ring
lemma Wt5.two {V} (h : Wt5 V) (F G : NS) : Integrable fun x => V x * (F x * G x) := by
  obtain ⟨C, hC⟩ := F.bd; obtain ⟨D, hD⟩ := G.bd
  --> C : ℝ;  hC : ∀ (x : Cfg), |F x| ≤ C * WT x;  D : ℝ;  hD : ∀ (x : Cfg), |G x| ≤ D * WT x
  exact (h.2.abs.const_mul (C * D)).mono' (h.1.mul (F.cont.mul G.cont).measurable).aestronglyMeasurable (ae_of_all _ fun x => bd_two (hC x) (hD x))
def wf5 (V) (h : Wt5 V) : NS →ₗ[ℝ] NS →ₗ[ℝ] ℝ := LinearMap.mk₂ ℝ (fun f g => ∫ x, V x * (f x * g x))
  (by intro a b c; rw [← integral_add (h.two _ _) (h.two _ _)]; congr 1; ext x; simp; ring)
  (by intro a b c; rw [← integral_smul]; congr 1; ext x; simp; ring)
  (by intro a b c; rw [← integral_add (h.two _ _) (h.two _ _)]; congr 1; ext x; simp; ring)
  (by intro a b c; rw [← integral_smul]; congr 1; ext x; simp; ring)
lemma wf5_apply (V h F G) : wf5 V h F G = ∫ x, V x * (F x * G x) := rfl
lemma wt5_one : Wt5 fun _ => 1 := ⟨measurable_const, WT_int.const_mul 1⟩
def dt : NS →ₗ[ℝ] NS →ₗ[ℝ] ℝ := wf5 _ wt5_one
lemma dt_apply (F G : NS) : dt F G = ∫ x, F x * G x := by simp [dt, wf5_apply]
lemma dt_int (F G : NS) : Integrable fun x => F x * G x := by simpa using wt5_one.two F G
lemma dt_symm (F G : NS) : dt F G = dt G F := by simp only [dt_apply, mul_comm]
lemma dt_nn (F : NS) : 0 ≤ dt F F := by rw [dt_apply]; /-> ⊢ 0 ≤ ∫ (x : Cfg), F x * F x -/ exact integral_nonneg fun x => mul_self_nonneg _
def sx (i : Fin 5) (z : Cfg × Space) : Cfg × Space := (update z.1 i z.2, z.1 i)
lemma sx_inv (i) : Involutive (sx i) := fun z => by simp [sx]
abbrev m6 : Measure (Cfg × Space) := volume.prod volume
lemma sx_mp (i) : MeasurePreserving (sx i) m6 m6 := by
  have a := Measure.measurePreserving_swap.comp (volume_preserving_piFinSuccAbove (fun _ : Fin 6 => Space) 0)
  --> a : MeasurePreserving (Prod.swap ∘ ⇑(MeasurableEquiv.piFinSuccAbove (fun x => Space) 0)) volume (volume.prod volume)
  have b := (volume_preserving_piFinSuccAbove (fun _ : Fin 6 => Space) 0).symm.comp Measure.measurePreserving_swap
  --> b : MeasurePreserving (⇑(MeasurableEquiv.piFinSuccAbove (fun x => Space) 0).symm ∘ Prod.swap) (volume.prod volume) volume
  have c := (volume_measurePreserving_piCongrLeft (fun _ : Fin 6 => Space) (Equiv.swap 0 i.succ)).symm
  --> c : MeasurePreserving (⇑(MeasurableEquiv.piCongrLeft (fun x => Space) (Equiv.swap 0 i.succ)).symm) volume volume
  convert! (a.comp c).comp b using 1
  --> ⊢ sx i = ((Prod.swap ∘ ⇑(MeasurableEquiv.piFinSuccAbove (fun x => Space) 0)) ∘ ⇑(MeasurableEquiv.piCongrLeft (fun x => Space) (Equiv.swap 0 i.succ)).symm) ∘ ⇑(MeasurableEquiv.piFinSuccAbove (fun x => Space) 0).symm ∘ Prod.swap
  funext z; refine Prod.ext (funext fun j => ?_) ?_
  --> z : Cfg × Space;  j : Fin 5  ⊢ (sx i z).1 j = ((… ∘ …) z).1 j
  · fin_cases i <;> fin_cases j <;> rfl
  --> z : Cfg × Space  ⊢ (sx i z).2 = ((… ∘ …) z).2
  · fin_cases i <;> rfl
lemma sx_int (i) (H : Cfg × Space → ℝ) : ∫ z, H (sx i z) ∂m6 = ∫ z, H z ∂m6 :=
  (sx_mp i).integral_comp (MeasurableEquiv.ofInvolutive _ (sx_inv i) (sx_mp i).measurable).measurableEmbedding H
lemma wt5_c (i) (c : Cfg → Space) (hc : Continuous c) (h : ∀ x y, c (update x i y) = c x) : Wt5 fun x => 1 / ‖x i - c x‖ := by
  refine ⟨by fun_prop, ?_⟩
  --> ⊢ Integrable (fun x => (fun x => 1 / ‖x i - c x‖) x * WT x) volume
  obtain ⟨k, hk, k0, hh⟩ := sing 1 (by norm_num)
  --> k : Space → ℝ;  hk : Integrable k volume;  k0 : ∀ (x : Space), 0 ≤ k x
  --> hh : ∀ (x : Space), 1 / ‖x‖ ^ 1 ≤ 1 + k x
  have mp : MeasurePreserving (fun z : Cfg × Space => (z.1, z.2 - c z.1)) m6 m6 :=
    (MeasurePreserving.id volume).skew_product (g := fun x y => y - c x) (by unfold uncurry; fun_prop) (ae_of_all _ fun x => map_sub_right_eq_self _ _)
  have : Integrable (fun z : Cfg × Space => 1 / ‖z.2 - c z.1‖ * wt z.2 * WT z.1) m6 := by
    refine ((WT_int.mul_prod wt_int).add (mp.integrable_comp_of_integrable (WT_int.mul_prod hk))).mono' (Measurable.aestronglyMeasurable (by fun_prop)) (ae_of_all _ fun z => ?_)
    --> z : Cfg × Space
    --> ⊢ ‖1 / ‖z.2 - c z.1‖ * wt z.2 * WT z.1‖ ≤ ((fun z => WT z.1 * wt z.2) + (fun z => WT z.1 * k z.2) ∘ fun z => (z.1, z.2 - c z.1)) z
    have a := wt_pos z.2; have b := WT_pos z.1
    --> a : 0 < wt z.2;  b : 0 < WT z.1
    rw [Real.norm_of_nonneg (by positivity)]
    --> ⊢ 1 / ‖z.2 - c z.1‖ * wt z.2 * WT z.1 ≤ …
    have : 1 / ‖z.2 - c z.1‖ ^ 1 * wt z.2 ≤ wt z.2 + k (z.2 - c z.1) := by nlinarith [hh (z.2 - c z.1), k0 (z.2 - c z.1), wt_le z.2]
    simp at this ⊢; /-> this : ‖z.2 - c z.1‖⁻¹ * wt z.2 ≤ wt z.2 + k (z.2 - c z.1)  ⊢ ‖z.2 - c z.1‖⁻¹ * wt z.2 * WT z.1 ≤ WT z.1 * wt z.2 + WT z.1 * k (z.2 - c z.1) -/ nlinarith
  obtain ⟨y, hy⟩ := ((sx_mp i).integrable_comp_of_integrable this).prod_left_ae.exists
  --> y : Space
  --> hy : Integrable (fun x => ((fun z => 1 / ‖z.2 - c z.1‖ * wt z.2 * WT z.1) ∘ sx i) (x, y)) volume
  refine (hy.div_const (wt y)).congr (ae_of_all _ fun x => ?_)
  --> x : Cfg  ⊢ (fun x => ((fun z => 1 / ‖z.2 - c z.1‖ * wt z.2 * WT z.1) ∘ sx i) (x, y) / wt y) x = … x
  have := wt_pos y; have := wt_pos (x i)
  --> this✝ : 0 < wt y;  this : 0 < wt (x i)
  simp only [comp, sx, h, WT_upd]; /-> ⊢ 1 / ‖x i - c x‖ * wt (x i) * (WT x / wt (x i) * wt y) / wt y = 1 / ‖x i - c x‖ * WT x -/ field_simp
lemma sl_bd {F : Cfg → ℝ} {C} (h : ∀ x, |F x| ≤ C * WT x) (v : Sw) (x i y) : ‖v y * F (update x i y)‖ ≤ C * (WT x / wt (x i)) * |v y| := by
  have := bd_nn (h x); have := WT_pos x; have := wt_pos (x i)
  --> this✝¹ : 0 ≤ C;  this✝ : 0 < WT x;  this : 0 < wt (x i)
  rw [norm_mul, mul_comm]; refine mul_le_mul_of_nonneg_right ((h _).trans ?_) (abs_nonneg _)
  --> ⊢ C * WT (update x i y) ≤ C * (WT x / wt (x i))
  rw [WT_upd, ← mul_assoc]; /-> ⊢ C * (WT x / wt (x i)) * wt y ≤ C * (WT x / wt (x i)) -/ exact mul_le_of_le_one_right (by positivity) (wt_le _)
lemma sl_int (F : NS) (v : Sw) (x i) : Integrable fun y => v y * F (update x i y) :=
  F.bd.elim fun C h => v.integrable.mul_bdd (Continuous.aestronglyMeasurable (by fun_prop)) (ae_of_all _ fun y => bd_le (h _))
lemma E_bd (i) (u v : Sw) : ∃ K, ∀ (F : Cfg → ℝ) C, (∀ x, |F x| ≤ C * WT x) → ∀ x, |u (x i) * ∫ y, v y * F (update x i y)| ≤ K * C * WT x := by
  obtain ⟨K, K0, hK⟩ := sw_wt u
  --> K : ℝ;  K0 : 0 ≤ K;  hK : ∀ (x : Space), |u x| ≤ K * wt x
  refine ⟨K * ∫ y, |v y|, fun F C h x => ?_⟩
  --> F : Cfg → ℝ;  C : ℝ;  h : ∀ (x : Cfg), |F x| ≤ C * WT x;  x : Fin 5 → Space
  --> ⊢ |u (x i) * ∫ (y : Space), v y * F (update x i y)| ≤ (K * ∫ (y : Space), |v y|) * C * WT x
  have := norm_integral_le_of_norm_le (v.integrable.abs.const_mul _) (ae_of_all volume (sl_bd h v x i))
  --> this : ‖∫ (x_1 : Space), v x_1 * F (update x i x_1) ∂volume‖ ≤ ∫ (x_1 : Space), C * (WT x / wt (x i)) * |v x_1| ∂volume
  refine (norm_mul_le_of_le (a₁ := u (x i)) (hK _) this).trans_eq ?_
  --> ⊢ K * wt (x i) * ∫ (x_1 : Space), C * (WT x / wt (x i)) * |v x_1| ∂volume = …
  have := wt_pos (x i); rw [integral_const_mul]; /-> this : 0 < wt (x i)  ⊢ K * wt (x i) * (C * (WT x / wt (x i)) * ∫ (a : Space), |v a| ∂volume) = (K * ∫ (y : Space), |v y|) * C * WT x -/ field_simp
def E0 (i : Fin 5) (u v : Sw) (F : NS) : NS := NS.mk (fun x => u (x i) * ∫ y, v y * F (update x i y))
  (by
    --> ⊢ Continuous fun x => u (x i) * ∫ (y : Space), v y * F (update x i y)
    obtain ⟨C, h⟩ := F.bd
    --> C : ℝ;  h : ∀ (x : Cfg), |F x| ≤ C * WT x
    exact (u.continuous.comp (continuous_apply i)).mul (continuous_of_dominated (fun x => (sl_int F v x i).1)
      (fun x => ae_of_all _ fun y => norm_mul_le_of_le le_rfl (bd_le (h _))) (v.integrable.norm.mul_const C) (ae_of_all _ fun y => by fun_prop)))
  (F.bd.elim fun C h => (E_bd i u v).elim fun K hK => ⟨_, hK F C h⟩)
def E (i : Fin 5) : Sw →ₗ[ℝ] Sw →ₗ[ℝ] NS →ₗ[ℝ] NS := LinearMap.mk₂ ℝ
  (fun u v => ⟨⟨E0 i u v, by intro F G; ext x; simp [E0, mul_add, integral_add (sl_int _ _ _ _) (sl_int _ _ _ _)]⟩, by intro r F; ext x; /-> r : ℝ;  F : NS;  x : Cfg  ⊢ ({ toFun := E0 i u v, map_add' := ⋯ }.toFun (r • F)) x = ((RingHom.id ℝ) r • { toFun := E0 i u v, map_add' := ⋯ }.toFun F) x -/ simp [E0, mul_left_comm _ r, integral_const_mul]⟩)
  (by intros; ext; simp [E0, add_mul]) (by intros; ext; /-> c✝ : ℝ;  m✝ n✝ : Sw;  x✝¹ : NS;  x✝ : Cfg  ⊢ ({ toFun := E0 i (c✝ • m✝) n✝, map_add' := ⋯, map_smul' := ⋯ } x✝¹) x✝ = ((c✝ • { toFun := E0 i m✝ n✝, map_add' := ⋯, map_smul' := ⋯ }) x✝¹) x✝ -/ simp [E0, mul_assoc])
  (by intros; ext; simp [E0, add_mul, mul_add, integral_add (sl_int _ _ _ _) (sl_int _ _ _ _)]) (by intro r _ _; ext; /-> r : ℝ;  m✝ n✝ : Sw;  x✝¹ : NS;  x✝ : Cfg  ⊢ ({ toFun := E0 i m✝ (r • n✝), map_add' := ⋯, map_smul' := ⋯ } x✝¹) x✝ = ((r • { toFun := E0 i m✝ n✝, map_add' := ⋯, map_smul' := ⋯ }) x✝¹) x✝ -/ simp [E0, mul_assoc, mul_left_comm _ r, integral_const_mul])
lemma E_apply (i u v) (F : NS) (x) : E i u v F x = u (x i) * ∫ y, v y * F (update x i y) := rfl
def t6 (F : NS) (u : Sw) (z : Cfg × Space) : ℝ := F z.1 * u z.2
lemma t6_L2 (F u) : MemLp (t6 F u) 2 m6 :=
  (memLp_two_iff_integrable_sq (Continuous.aestronglyMeasurable (by unfold t6; have := u.continuous; fun_prop))).2
    (((dt_int F F).mul_prod (ov_int u u)).congr (ae_of_all _ fun z => by simp only [t6]; /-> ⊢ F z.1 * F z.1 * (u z.2 * u z.2) = (F z.1 * u z.2) ^ 2 -/ ring))
lemma t6_int (F G u v i) : Integrable (fun z => t6 F u z * t6 G v (sx i z)) m6 :=
  (t6_L2 F u).integrable_mul ((t6_L2 G v).comp_measurePreserving (sx_mp i))
lemma dt_E (i u v) (F G : NS) : dt F (E i u v G) = ∫ z, t6 F v z * t6 G u (sx i z) ∂m6 := by
  rw [integral_prod _ (t6_int _ _ _ _ _), dt_apply]; congr 1; ext x
  --> x : Cfg  ⊢ F x * ((((E i) u) v) G) x = ∫ (y : Space), t6 F v (x, y) * t6 G u (sx i (x, y)) ∂volume
  simp only [E_apply, ← integral_const_mul, t6, sx]; congr 1; ext; /-> x✝ : Space  ⊢ F x * (u (x i) * (v x✝ * G (update x i x✝))) = F x * v x✝ * (G (update x i x✝) * u (x i)) -/ ring
lemma E_adj (i u v) (F G : NS) : dt (E i u v F) G = dt F (E i v u G) := by
  rw [dt_symm, dt_E, dt_E, ← sx_int i]; /-> ⊢ ∫ (z : Cfg × Space), t6 G v (sx i z) * t6 F u (sx i (sx i z)) ∂m6 = ∫ (z : Cfg × Space), t6 F u z * t6 G v (sx i z) ∂m6 -/ simp only [sx_inv i _, mul_comm]
lemma E_E (i u v u' v') (F : NS) : E i u v (E i u' v' F) = ov v u' • E i u v' F := by
  ext x; simp [E_apply, ← mul_assoc, integral_mul_const, ov_apply]; left; /-> x : Cfg  ⊢ u (x i) * ∫ (a : Space), v a * u' a = (∫ (x : Space), v x * u' x) * u (x i) -/ ring
lemma E2_apply {i j} (h : i ≠ j) (u v u' v') (F : NS) (x) : E i u v (E j u' v' F) x =
    u (x i) * u' (x j) * ∫ z : Space × Space, v z.1 * v' z.2 * F (update (update x i z.1) j z.2) ∂(volume.prod volume) := by
  obtain ⟨C, hC⟩ := F.bd
  --> C : ℝ;  hC : ∀ (x : Cfg), |F x| ≤ C * WT x
  rw [integral_prod _ ((v.integrable.mul_prod v'.integrable).mul_bdd (Continuous.aestronglyMeasurable (by fun_prop)) (ae_of_all _ fun y => bd_le (hC _)))]
  --> ⊢ … = u (x i) * u' (x j) * ∫ (x_1 : Space), ∫ (y : Space), v (x_1, y).1 * v' (x_1, y).2 * F (update (update x i (x_1, y).1) j (x_1, y).2) ∂volume ∂volume
  simp only [E_apply, update_of_ne h.symm, ← integral_const_mul]; congr 1; ext; congr 1; ext; /-> x✝¹ x✝ : Space  ⊢ u (x i) * (v x✝¹ * (u' (x j) * (v' x✝ * F (update (update x i x✝¹) j x✝)))) = u (x i) * u' (x j) * (v x✝¹ * v' x✝ * F (update (update x i x✝¹) j x✝)) -/ ring
lemma E_comm {i j} (h : i ≠ j) (u v u' v') (F : NS) : E i u v (E j u' v' F) = E j u' v' (E i u v F) := by
  ext x; rw [E2_apply h, E2_apply h.symm, ← integral_prod_swap]; /-> x : Cfg  ⊢ u (x i) * u' (x j) * ∫ (z : Space × Space), v z.swap.1 * v' z.swap.2 * F (update (update x i z.swap.1) j z.swap.2) ∂volume.prod volume = u' (x j) * u (x i) * ∫ (z : Space × Space), v' z.1 * v z.2 * F (update (update x j z.1) i z.2) ∂volume.prod volume -/ simp only [Prod.fst_swap, Prod.snd_swap, update_comm h, mul_comm]
def Pm (p : Equiv.Perm (Fin 5)) : NS →ₗ[ℝ] NS where
  toFun F := NS.mk (fun x => F (x ∘ p)) (by fun_prop) (F.bd.imp fun C h x => (h _).trans_eq (by congr 1; /-> ⊢ WT (x ∘ ⇑p) = WT x -/ exact Equiv.prod_comp p fun i => wt (x i)))
  map_add' _ _ := rfl
  map_smul' _ _ := rfl
lemma Pm_apply (p) (F : NS) (x) : Pm p F x = F (x ∘ p) := rfl
lemma Pm_Pm (p q) (F : NS) : Pm p (Pm q F) = Pm (p * q) F := rfl
lemma Pm_dt (p) (F G : NS) : dt (Pm p F) (Pm p G) = dt F G := by
  simp only [dt_apply]
  --> ⊢ ∫ (x : Cfg), ((Pm p) F) x * ((Pm p) G) x = ∫ (x : Cfg), F x * G x
  exact (volume_measurePreserving_piCongrLeft (fun _ : Fin 5 => Space) p).symm.integral_comp' fun x => F x * G x
lemma Pm_E (p i u v) (F : NS) : Pm p (E i u v F) = E (p i) u v (Pm p F) := by
  ext x; /-> x : Cfg  ⊢ ((Pm p) ((((E i) u) v) F)) x = ((((E (p i)) u) v) ((Pm p) F)) x -/ simp [Pm_apply, E_apply, update_comp_equiv]
lemma E_swap {i j} (h : i ≠ j) (u v u' v') (F : NS) : E i u v (E j u' v' (Pm (Equiv.swap i j) F)) = E i u v' (E j u' v F) := by
  ext x; rw [E2_apply h, E2_apply h, ← integral_prod_swap]; congr 2; ext z
  --> x : Cfg;  z : Space × Space
  --> ⊢ v z.swap.1 * v' z.swap.2 * ((Pm (Equiv.swap i j)) F) (update (update x i z.swap.1) j z.swap.2) = v' z.1 * v z.2 * F (update (update x i z.1) j z.2)
  rw [Pm_apply, mul_comm (v _)]; congr 2; funext k
  --> k : Fin 5
  --> ⊢ (update (update x i z.swap.1) j z.swap.2 ∘ ⇑(Equiv.swap i j)) k = update (update x i z.1) j z.2 k
  simp only [comp, Equiv.swap_apply_def, update_apply, Prod.fst_swap, Prod.snd_swap]; /-> ⊢ (if (if k = i then j else if k = j then i else k) = j then z.1 else if (if k = i then j else if k = j then i else k) = i then z.2 else x (if k = i then j else if k = j then i else k)) = if k = j then z.2 else if k = i then z.1 else x k -/ grind
def Same (i j : Fin 5) : Prop := i.val < 3 ↔ j.val < 3
instance (i j) : Decidable (Same i j) := by unfold Same; /-> ⊢ Decidable (↑i < 3 ↔ ↑j < 3) -/ infer_instance
def AS : Submodule ℝ NS where
  carrier := {F | ∀ i j, i ≠ j → Same i j → Pm (Equiv.swap i j) F = -F}
  zero_mem' := by intro _ _ _ _; /-> i✝ j✝ : Fin 5;  a✝¹ : i✝ ≠ j✝;  a✝ : Same i✝ j✝  ⊢ (Pm (Equiv.swap i✝ j✝)) 0 = -0 -/ simp
  add_mem' a b i j h s := by rw [map_add, a i j h s, b i j h s, neg_add]
  smul_mem' r F a i j h s := by rw [map_smul, a i j h s, smul_neg]
lemma AS_iff (F : NS) : F ∈ AS ↔ Pauli 3 F := forall₄_congr fun _ _ _ _ => DFunLike.ext_iff
lemma AS_E {F} (a : F ∈ AS) {i j} (h : i ≠ j) (s : Same i j) (u v u' v') : E i u v' (E j u' v F) = -E i u v (E j u' v' F) := by
  rw [← E_swap h, a i j h s]; /-> ⊢ (((E i) u) v) ((((E j) u') v') (-F)) = -(((E i) u) v) ((((E j) u') v') F) -/ simp
lemma star_ineq {V : Type} [AddCommGroup V] [Module ℝ V] (B : V →ₗ[ℝ] V →ₗ[ℝ] ℝ) (nn : ∀ v, 0 ≤ B v v) (sy : ∀ u v, B u v = B v u)
    (s : Finset (Fin 5)) (w : V) (v : Fin 5 → V) (h1 : ∀ j, B (v j) (v j) = B w w) (h2 : ∀ j ∈ s, ∀ k ∈ s, j ≠ k → B (v j) (v k) = -B w (v k)) :
    ∑ j ∈ s, B w (v j) ≤ B w w := by
  have := nn (w - ∑ j ∈ s, v j)
  --> this : 0 ≤ (B (w - ∑ j ∈ s, v j)) (w - ∑ j ∈ s, v j)
  have e : ∀ k ∈ s, ∑ j ∈ s, B (v j) (v k) = B w w + B w (v k) - s.card * B w (v k) := fun k hk => by
    --> k : Fin 5;  hk : k ∈ s  ⊢ ∑ j ∈ s, (B (v j)) (v k) = (B w) w + (B w) (v k) - ↑s.card * (B w) (v k)
    rw [Finset.sum_congr rfl (g := fun j => (if j = k then B w w + B w (v k) else 0) - B w (v k)) fun j hj => by
      --> j : Fin 5;  hj : j ∈ s
      --> ⊢ (B (v j)) (v k) = (if j = k then (B w) w + (B w) (v k) else 0) - (B w) (v k)
      split_ifs with h; simp [h, h1]; /-> h : ¬j = k  ⊢ (B (v j)) (v k) = 0 - (B w) (v k) -/ simp [h2 j hj k hk h]]
    --> ⊢ ∑ j ∈ s, ((if j = k then (B w) w + (B w) (v k) else 0) - (B w) (v k)) = …
    simp [hk]
  simp only [map_sub, map_sum, LinearMap.sub_apply, LinearMap.sum_apply, Finset.sum_sub_distrib, sy _ w] at this
  --> this : 0 ≤ (B w) w - ∑ x ∈ s, (B w) (v x) - (∑ x ∈ s, (B w) (v x) - ∑ x ∈ s, ∑ d ∈ s, (B (v d)) (v x))
  rw [Finset.sum_congr rfl e] at this
  --> this : 0 ≤ (B w) w - ∑ x ∈ s, (B w) (v x) - (∑ x ∈ s, (B w) (v x) - ∑ x ∈ s, ((B w) w + (B w) (v x) - ↑s.card * (B w) (v x)))
  simp only [Finset.sum_sub_distrib, Finset.sum_add_distrib, ← Finset.mul_sum, Finset.sum_const, nsmul_eq_mul] at this
  --> this : 0 ≤ (B w) w - ∑ x ∈ s, (B w) (v x) - (∑ x ∈ s, (B w) (v x) - (↑s.card * (B w) w + ∑ x ∈ s, (B w) (v x) - ↑s.card * ∑ x ∈ s, (B w) (v x)))
  nlinarith [(by positivity : (0:ℝ) ≤ s.card)]
lemma pauli_vec {ι : Type} (t : Finset ι) (F : ι → NS) (u : ι → Sw) (a : ∀ p, F p ∈ AS) (s : Finset (Fin 5)) (hs : ∀ j ∈ s, ∀ k ∈ s, Same j k) :
    ∑ j ∈ s, ∑ p ∈ t, ∑ q ∈ t, dt (F p) (E j (u q) (u p) (F q)) ≤ ∑ p ∈ t, ∑ q ∈ t, dt (F p) (F q) * ov (u p) (u q) := by
  let V : Submodule ℝ (Cfg × Space → ℝ) := ⟨⟨⟨{f | MemLp f 2 m6}, MemLp.add⟩, MemLp.zero⟩, fun r _ h => MemLp.const_smul h r⟩
  have I (f g : V) : Integrable (fun z => f.1 z * g.1 z) m6 := MemLp.integrable_mul (p := 2) (q := 2) f.2 g.2
  let B : V →ₗ[ℝ] V →ₗ[ℝ] ℝ := LinearMap.mk₂ ℝ (fun f g => ∫ z, f.1 z * g.1 z ∂m6)
    (by intros; simp [add_mul, integral_add (I _ _) (I _ _)]) (by intros; /-> c✝ : ℝ;  m✝ n✝ : ↥V  ⊢ ∫ (z : Cfg × Space), ↑(c✝ • m✝) z * ↑n✝ z ∂m6 = c✝ • ∫ (z : Cfg × Space), ↑m✝ z * ↑n✝ z ∂m6 -/ simp [mul_assoc, integral_const_mul])
    (by intros; simp [mul_add, integral_add (I _ _) (I _ _)]) (by intro r _ _; /-> r : ℝ;  m✝ n✝ : ↥V  ⊢ ∫ (z : Cfg × Space), ↑m✝ z * ↑(r • n✝) z ∂m6 = r • ∫ (z : Cfg × Space), ↑m✝ z * ↑n✝ z ∂m6 -/ simp [mul_left_comm _ r, integral_const_mul])
  have hB (f g) : B f g = ∫ z, f.1 z * g.1 z ∂m6 := rfl
  let f := fun z => ∑ p ∈ t, t6 (F p) (u p) z
  have hf : MemLp f 2 m6 := memLp_finset_sum _ fun _ _ => t6_L2 _ _
  have := star_ineq B (fun f => integral_nonneg fun _ => mul_self_nonneg _) (by intros; simp only [hB, mul_comm]) s ⟨f, hf⟩ (fun j => ⟨f ∘ sx j, hf.comp_measurePreserving (sx_mp j)⟩)
    (fun j => sx_int j fun z => f z * f z) (fun j hj k hk h => by
      --> j : Fin 5;  hj : j ∈ s;  k : Fin 5;  hk : k ∈ s;  h : j ≠ k
      --> ⊢ (B ⟨f ∘ sx j, ⋯⟩) ⟨f ∘ sx k, ⋯⟩ = -(B ⟨f, hf⟩) ⟨f ∘ sx k, ⋯⟩
      rw [hB, hB, ← sx_int j, ← integral_neg]; congr 1; ext z
      --> z : Cfg × Space
      --> ⊢ ↑⟨f ∘ sx j, ⋯⟩ (sx j z) * ↑⟨f ∘ sx k, ⋯⟩ (sx j z) = -(↑⟨f, hf⟩ z * ↑⟨f ∘ sx k, ⋯⟩ z)
      simp only [comp, sx_inv j _]; rw [← mul_neg]; congr 1
      --> ⊢ f (sx k (sx j z)) = -f (sx k z)
      simp only [f, ← Finset.sum_neg_distrib]; refine Finset.sum_congr rfl fun p _ => ?_
      --> p : ι;  x✝ : p ∈ t  ⊢ t6 (F p) (u p) (sx k (sx j z)) = -t6 (F p) (u p) (sx k z)
      simp only [t6, sx, update_of_ne h.symm]; rw [← neg_mul, ← (AS_iff _).1 (a p) j k h (hs j hj k hk)]; congr 2; funext l
      --> l : Fin 5  ⊢ update (update z.1 j z.2) k (z.1 j) l = (update z.1 k z.2 ∘ ⇑(Equiv.swap j k)) l
      simp only [comp, Equiv.swap_apply_def, update_apply]; /-> ⊢ (if l = k then z.1 j else if l = j then z.2 else z.1 l) = if (if l = j then k else if l = k then j else l) = k then z.2 else z.1 (if l = j then k else if l = k then j else l) -/ grind)
  --> this : ∑ j ∈ s, (B ⟨f, hf⟩) ⟨f ∘ sx j, ⋯⟩ ≤ (B ⟨f, hf⟩) ⟨f, hf⟩
  simp only [hB, comp, f, Finset.sum_mul_sum] at this
  --> this : ∑ x ∈ s, ∫ (z : Cfg × Space), ∑ i ∈ t, ∑ j ∈ t, t6 (F i) (u i) z * t6 (F j) (u j) (sx x z) ∂m6 ≤ ∫ (z : Cfg × Space), ∑ i ∈ t, ∑ j ∈ t, t6 (F i) (u i) z * t6 (F j) (u j) z ∂m6
  have J (p q) : Integrable (fun z => t6 (F p) (u p) z * t6 (F q) (u q) z) m6 := (t6_L2 _ _).integrable_mul (t6_L2 _ _)
  simp only [integral_finset_sum t fun p _ => integrable_finset_sum t fun q _ => J p q, integral_finset_sum t fun q _ => J _ q,
    integral_finset_sum t fun p _ => integrable_finset_sum t fun q _ => t6_int (F p) (F q) (u p) (u q) _, integral_finset_sum t fun q _ => t6_int _ (F q) _ (u q) _, ← dt_E] at this
  --> this : ∑ x ∈ s, ∑ x_1 ∈ t, ∑ x_2 ∈ t, (dt (F x_1)) ((((E x) (u x_2)) (u x_1)) (F x_2)) ≤ ∑ x ∈ t, ∑ i ∈ t, ∫ (a : Cfg × Space), t6 (F x) (u x) a * t6 (F i) (u i) a ∂m6
  refine this.trans_eq ?_
  --> ⊢ ∑ x ∈ t, ∑ i ∈ t, ∫ (a : Cfg × Space), t6 (F x) (u x) a * t6 (F i) (u i) a ∂m6 = …
  congr! 2 with p _ q _
  --> p : ι;  a✝¹ : p ∈ t;  q : ι;  a✝ : q ∈ t
  --> ⊢ ∫ (a : Cfg × Space), t6 (F p) (u p) a * t6 (F q) (u q) a ∂m6 = (dt (F p)) (F q) * (ov (u p)) (u q)
  rw [dt_apply, ov_apply, ← integral_prod_mul]; congr 1; ext; simp only [t6]; /-> x✝ : Cfg × Space  ⊢ (F p) x✝.1 * (u p) x✝.2 * ((F q) x✝.1 * (u q) x✝.2) = (F p) x✝.1 * (F q) x✝.1 * ((u p) x✝.2 * (u q) x✝.2) -/ ring
def w0 : Sw := (√(ov (ga0 1 one_pos) (ga0 1 one_pos)))⁻¹ • ga0 1 one_pos
@[simp] lemma w0_ov : ov w0 w0 = 1 := by
  have : 0 < ov (ga0 1 one_pos) (ga0 1 one_pos) := by
    rw [show ga0 1 one_pos = ga ⟨1, 0, one_pos⟩ by ext; simp [ga], ov_ga]; simp only [Pr.K, Z]; /-> ⊢ 0 < rexp (-(1 * 1 / (1 + 1) * ‖0 - 0‖ ^ 2)) * (π / (1 + 1) * √(π / (1 + 1))) -/ positivity
  simp [w0]; field_simp; /-> ⊢ (ov (ga0 1 w0._proof_1)) (ga0 1 w0._proof_1) = √((ov (ga0 1 w0._proof_1)) (ga0 1 w0._proof_1)) ^ 2 -/ rw [sq_sqrt this.le]
def HasI (g : Cfg → ℝ) (v : ℝ) : Prop := Integrable g ∧ ∫ x, g x = v
lemma HasI.add {f g a b} (h : HasI f a) (k : HasI g b) : HasI (fun x => f x + g x) (a + b) := ⟨h.1.add k.1, by rw [integral_add h.1 k.1, h.2, k.2]⟩
lemma HasI.sub {f g a b} (h : HasI f a) (k : HasI g b) : HasI (fun x => f x - g x) (a - b) := ⟨h.1.sub k.1, by rw [integral_sub h.1 k.1, h.2, k.2]⟩
lemma HasI.mul {f a} (h : HasI f a) (c : ℝ) : HasI (fun x => c * f x) (c * a) := ⟨h.1.const_mul c, by rw [integral_const_mul, h.2]⟩
lemma HasI.sum {ι : Type} (s : Finset ι) {f : ι → Cfg → ℝ} {a : ι → ℝ} (h : ∀ i, HasI (f i) (a i)) : HasI (fun x => ∑ i ∈ s, f i x) (∑ i ∈ s, a i) := …  -- left out, as it's much like another proof
lemma HasI.le {f g a b} (h : HasI f a) (k : HasI g b) (l : ∀ x, f x ≤ g x) : a ≤ b := h.2 ▸ k.2 ▸ integral_mono h.1 k.1 l
lemma HasI.congr {f g a} (h : HasI f a) (l : ∀ x, f x = g x) : HasI g a := funext l ▸ h
lemma HasI.dt (F G : NS) : HasI (fun x => F x * G x) (dt F G) := ⟨dt_int F G, (dt_apply F G).symm⟩
lemma HasI.wf {V} (h : Wt5 V) (F G : NS) : HasI (fun x => V x * (F x * G x)) (wf5 V h F G) := ⟨h.two F G, rfl⟩
lemma HasI.slice {f a} (h : HasI f a) (i) : HasI (fun x => w0 (x i) * w0 (x i) * ∫ y, f (update x i y)) a := by
  have I := (sx_mp i).integrable_comp_of_integrable (h.1.mul_prod (ov_int w0 w0))
  --> I : Integrable ((fun z => f z.1 * (w0 z.2 * w0 z.2)) ∘ sx i) m6
  refine HasI.congr ⟨I.integral_prod_left, ?_⟩ fun x => by simp only [comp, sx, integral_mul_const]; /-> x : Cfg  ⊢ (∫ (a : Space), f (update x i a) ∂volume) * (w0 (x i) * w0 (x i)) = w0 (x i) * w0 (x i) * ∫ (a : Space), f (update x i a) -/ ring
  --> ⊢ ∫ (x : Cfg), ∫ (y : Space), ((fun z => f z.1 * (w0 z.2 * w0 z.2)) ∘ sx i) (x, y) ∂volume = a
  rw [← integral_prod _ I]; refine (sx_int i fun z => f z.1 * (w0 z.2 * w0 z.2)).trans ?_
  --> ⊢ ∫ (z : Cfg × Space), f z.1 * (w0 z.2 * w0 z.2) ∂m6 = a
  rw [integral_prod_mul f fun y => w0 y * w0 y, ← ov_apply, w0_ov, h.2, mul_one]
lemma Sh_bd (i) (s : Space) : ∃ K, ∀ (F : Cfg → ℝ) C, (∀ x, |F x| ≤ C * WT x) → ∀ x, |F (update x i (x i - s))| ≤ K * C * WT x := by
  refine ⟨(1 + ‖s‖) ^ 4, fun F C h x => (h _).trans ?_⟩
  --> F : Cfg → ℝ;  C : ℝ;  h : ∀ (x : Cfg), |F x| ≤ C * WT x;  x : Fin 5 → Space
  --> ⊢ C * WT (update x i (x i - s)) ≤ (1 + ‖s‖) ^ 4 * C * WT x
  have := bd_nn (h x); have := WT_pos x
  --> this✝ : 0 ≤ C;  this : 0 < WT x
  have : 1 + ‖x i‖ ≤ (1 + ‖s‖) * (1 + ‖x i - s‖) := by nlinarith [norm_le_norm_sub_add (x i) s, norm_nonneg s, norm_nonneg (x i - s)]
  calc _ = C * WT x * (1 + ‖x i‖) ^ 4 / (1 + ‖x i - s‖) ^ 4 := by rw [WT_upd, wt, wt]; /-> ⊢ C * (WT x / (1 / (1 + ‖x i‖) ^ 4) * (1 / (1 + ‖x i - s‖) ^ 4)) = … -/ field_simp
    _ ≤ C * WT x * ((1 + ‖s‖) * (1 + ‖x i - s‖)) ^ 4 / (1 + ‖x i - s‖) ^ 4 := by gcongr
    _ = _ := by field_simp
def Sh (i : Fin 5) (s : Space) : NS →ₗ[ℝ] NS where
  toFun F := NS.mk (fun x => F (update x i (x i - s))) (by fun_prop) (F.bd.elim fun C h => (Sh_bd i s).elim fun K hK => ⟨_, hK F C h⟩)
  map_add' _ _ := rfl
  map_smul' _ _ := rfl
lemma Sh_apply (i s) (F : NS) (x) : Sh i s F x = F (update x i (x i - s)) := rfl
lemma Sh_adj (i s) (F G : NS) : dt (Sh i s F) G = dt F (Sh i (-s) G) := by
  rw [dt_apply, dt_apply, ← integral_add_right_eq_self _ (Pi.single i s)]; congr 1; ext x
  --> x : Fin 5 → Space
  --> ⊢ ((Sh i s) F) (x + Pi.single i s) * G (x + Pi.single i s) = F x * ((Sh i (-s)) G) x
  simp only [Sh_apply]; /-> ⊢ F (update (x + Pi.single i s) i ((x + Pi.single i s) i - s)) * G (x + Pi.single i s) = F x * G (update x i (x i - -s)) -/ congr 2 <;> funext j <;> by_cases h : j = i <;> simp [h]
def C5 (i : Fin 5) : NS →ₗ[ℝ] NS := (1 / 2 : ℝ) • (Sh i sv + Sh i (-sv))
def Aop : NS →ₗ[ℝ] NS := ∑ i, C5 i
lemma Aop_adj (F G : NS) : dt (Aop F) G = dt F (Aop G) := by simp [Aop, C5, Sh_adj, add_comm]
lemma Aop_auto (F : NS) : autocorrelation sv F = dt F (Aop F) := by
  simp only [autocorrelation, Aop, LinearMap.sum_apply, map_sum]; congr 1; ext i
  --> i : Fin 5  ⊢ ∫ (x : Fin 5 → Space), F x * F (update x i (x i + sv)) = (dt F) ((C5 i) F)
  have : dt F (C5 i F) = dt F (Sh i (-sv) F) := by simp [C5, dt_symm F (Sh i sv F), Sh_adj]; /-> ⊢ 2⁻¹ * (dt F) ((Sh i (-sv)) F) + 2⁻¹ * (dt F) ((Sh i (-sv)) F) = (dt F) ((Sh i (-sv)) F) -/ ring
  rw [this]; /-> ⊢ ∫ (x : Fin 5 → Space), F x * F (update x i (x i + sv)) = (dt F) ((Sh i (-sv)) F) -/ simp [dt_apply, Sh_apply]
end W
end
noncomputable section
namespace W
open MeasureTheory Real Filter Topology Function
def nc : Fin 3 → Space := ![!₂[-1.017, -0.018, 0], !₂[1.865, 0.666, 0], !₂[2.204, -0.596, 0]]
def nz : Fin 3 → ℝ := ![4, 1, 1]
lemma nz_pos (c) : 0 < nz c := by fin_cases c <;> simp [nz]
def Vn : BF := ∑ c, nz c • vv (nc c)
def h1 : BF := kin - Vn
lemma Vn_apply (f g) : Vn f g = ∑ c, nz c * vv (nc c) f g := by simp [Vn]
lemma h1_apply (f g) : h1 f g = kin f g - Vn f g := rfl
def ENUC : ℝ := nuclearRepulsion nuclei
lemma wt5_n (i : Fin 5) (c : Space) : Wt5 fun x => 1 / ‖x i - c‖ := wt5_c i (fun _ => c) continuous_const fun _ _ => rfl
lemma wt5_e (i j : Fin 5) : Wt5 fun x => 1 / ‖x i - x j‖ := by
  by_cases h : j = i
  --> h : j = i
  · simp [h, Wt5]
  --> h : ¬j = i
  · exact wt5_c i (fun x => x j) (by fun_prop) fun _ _ => update_of_ne h _ _
def Vne (i : Fin 5) (c : Space) := wf5 _ (wt5_n i c)
def Vee (i j : Fin 5) := wf5 _ (wt5_e i j)
def dir (i : Fin 5) (k : Fin 3) : Cfg := Pi.single i (ee k)
/-- A function with its partial derivatives. -/
abbrev JS := NS × (Fin 5 → Fin 3 → NS)
def CS : Submodule ℝ JS where
  carrier := {F | ContDiff ℝ (⊤ : ℕ∞) F.1 ∧ ∀ i k x, HasLineDerivAt ℝ F.1 (F.2 i k x) x (dir i k)}
  zero_mem' := ⟨contDiff_const (c := (0:ℝ)), fun _ _ _ => hasDerivAt_const _ (0:ℝ)⟩
  add_mem' a b := ⟨a.1.add b.1, fun i k x => HasDerivAt.add (a.2 i k x) (b.2 i k x)⟩
  smul_mem' r _ a := ⟨contDiff_const.mul a.1, fun i k x => HasDerivAt.const_mul r (a.2 i k x)⟩
def hi (i : Fin 5) (F G : JS) : ℝ := 1 / 2 * ∑ k, dt (F.2 i k) (G.2 i k) - ∑ c, nz c * Vne i (nc c) F.1 G.1
def en : JS →ₗ[ℝ] JS →ₗ[ℝ] ℝ := LinearMap.mk₂ ℝ (fun F G => ∑ i, hi i F G + ∑ i, ∑ j ∈ Finset.Iio i, Vee i j F.1 G.1 + ENUC * dt F.1 G.1)
  (by intros; simp [hi, Finset.sum_add_distrib, mul_add]; ring) (by intro r _ _; simp [hi, mul_left_comm (nz _) r, ← Finset.mul_sum]; /-> r : ℝ;  m✝ n✝ : JS  ⊢ 2⁻¹ * (r * ∑ i, ∑ i_1, (dt (m✝.2 i i_1)) (n✝.2 i i_1)) - r * ∑ i, ∑ i_1, nz i_1 * ((Vne i (nc i_1)) m✝.1) n✝.1 + r * ∑ i, ∑ i_1 < i, ((Vee i i_1) m✝.1) n✝.1 + ENUC * (r * (dt m✝.1) n✝.1) = r * (2⁻¹ * ∑ i, ∑ k, (dt (m✝.2 i k)) (n✝.2 i k) - ∑ x, ∑ c, nz c * ((Vne x (nc c)) m✝.1) n✝.1 + ∑ i, ∑ j < i, ((Vee i j) m✝.1) n✝.1 + ENUC * (dt m✝.1) n✝.1) -/ ring)
  (by intros; simp [hi, Finset.sum_add_distrib, mul_add]; ring) (by intro r _ _; simp [hi, mul_left_comm (nz _) r, ← Finset.mul_sum]; ring)
lemma en_apply (F G) : en F G = ∑ i, hi i F G + ∑ i, ∑ j ∈ Finset.Iio i, Vee i j F.1 G.1 + ENUC * dt F.1 G.1 := rfl
lemma wf5_symm (V h F G) : wf5 V h F G = wf5 V h G F := by simp only [wf5_apply, mul_comm]
lemma en_symm (F G) : en F G = en G F := by simp only [en_apply, hi, dt, Vne, Vee, wf5_symm _ _ F.1, wf5_symm _ _ (F.2 _ _)]
lemma CS_fd {F : JS} (h : F ∈ CS) (i k x) : fderiv ℝ F.1 x (dir i k) = F.2 i k x :=
  ((h.1.differentiable (by simp) x).hasFDerivAt.hasLineDerivAt _).unique (h.2 i k x)
abbrev Mol := molecule 5 3 nuclei
lemma en_energy {F : JS} (h : F ∈ CS) : Mol.energy F.1 = en F F := by
  refine (HasI.congr (((HasI.sum _ fun i => ((HasI.sum _ fun k => .dt (F.2 i k) (F.2 i k)).mul (1 / 2)).sub (.sum _ fun c => (HasI.wf (wt5_n i (nc c)) F.1 F.1).mul (nz c))).add
    (.sum _ fun i => .sum _ fun j => .wf (wt5_e i j) F.1 F.1)).add ((HasI.dt F.1 F.1).mul ENUC)) fun x => ?_).2
  --> x : Cfg
  --> ⊢ ∑ i, (1 / 2 * ∑ i_1, (F.2 i i_1) x * (F.2 i i_1) x - ∑ i_1, nz i_1 * (1 / ‖x i - nc i_1‖ * (F.1 x * F.1 x))) + ∑ i, ∑ i_1 < i, 1 / ‖x i - x i_1‖ * (F.1 x * F.1 x) + ENUC * (F.1 x * F.1 x) = kinetic Mol.mass (⇑F.1) x + Mol.potential x * F.1 x ^ 2
  have := fun i k => CS_fd h i k x
  --> this : ∀ (i : Fin 5) (k : Fin 3), (fderiv ℝ (⇑F.1) x) (dir i k) = (F.2 i k) x
  simp only [dir, ee] at this
  --> this : ∀ (i : Fin 5) (k : Fin 3), (fderiv ℝ (⇑F.1) x) (Pi.single i (EuclideanSpace.single k 1)) = (F.2 i k) x
  simp only [kinetic, this, molecule, coulomb, ENUC, ← Finset.sum_mul]
  --> ⊢ … + (∑ i, ∑ i_1 < i, 1 / ‖x i - x i_1‖) * (F.1 x * F.1 x) + nuclearRepulsion nuclei * (F.1 x * F.1 x) = ∑ x_1, ∑ x_2, (F.2 x_1 x_2) x ^ 2 / (2 * 1) + (∑ i, (∑ j < i, 1 / ‖x i - x j‖ - (List.map (fun n => n.1 / ‖x i - n.2‖) nuclei).sum) + nuclearRepulsion nuclei) * F.1 x ^ 2
  rw [add_mul, ← add_assoc, Finset.sum_mul, Finset.sum_mul, ← Finset.sum_add_distrib, ← Finset.sum_add_distrib, pow_two]
  --> ⊢ ∑ x_1, (1 / 2 * ∑ i, (F.2 x_1 i) x * (F.2 x_1 i) x - ∑ i, nz i * (1 / ‖x x_1 - nc i‖ * (F.1 x * F.1 x)) + (∑ i < x_1, 1 / ‖x x_1 - x i‖) * (F.1 x * F.1 x)) + … = ∑ x_1, (… + (∑ j < x_1, 1 / ‖x x_1 - x j‖ - (List.map (fun n => n.1 / ‖x x_1 - n.2‖) nuclei).sum) * (F.1 x * F.1 x)) + nuclearRepulsion nuclei * (F.1 x * F.1 x)
  congr 2; ext i; simp [nuclei, nc, nz, Fin.sum_univ_three]; /-> i : Fin 5  ⊢ (long) -/ ring
lemma bd_cpt {f : Cfg → ℝ} (c : Continuous f) (h : HasCompactSupport f) : ∃ C, ∀ x, |f x| ≤ C * WT x := by
  obtain ⟨C, hC⟩ := (c.mul (WT_cont.inv₀ fun x => (WT_pos x).ne')).bounded_above_of_compact_support h.mul_right
  --> C : ℝ;  hC : ∀ (x : Cfg), ‖(f * WT⁻¹) x‖ ≤ C
  refine ⟨C, fun x => ?_⟩
  --> x : Cfg
  rw [← mul_inv_le_iff₀ (WT_pos x)]; /-> ⊢ |f x| * (WT x)⁻¹ ≤ C -/ simpa [abs_of_pos (WT_pos x)] using hC x
lemma mkCS {f : Cfg → ℝ} (c : ContDiff ℝ (⊤ : ℕ∞) f) (h : HasCompactSupport f) : ∃ F ∈ CS, ⇑F.1 = f := by
  have d (v) : Continuous fun x => fderiv ℝ f x v := (c.continuous_fderiv (by simp)).clm_apply continuous_const
  exact ⟨(NS.mk f c.continuous (bd_cpt c.continuous h), fun i k => NS.mk _ (d (dir i k)) (bd_cpt (d _) (h.fderiv_apply ℝ _))),
    ⟨c, fun i k x => (c.differentiable (by simp) x).hasFDerivAt.hasLineDerivAt _⟩, rfl⟩
def DC (s : ℕ → NS) (F : NS) : Prop := (∃ C, ∀ n x, |s n x| ≤ C * WT x) ∧ ∀ x, Tendsto (fun n => s n x) atTop (𝓝 (F x))
lemma DC.wf {s t F G V} (a : DC s F) (b : DC t G) (h : Wt5 V) : Tendsto (fun n => wf5 V h (s n) (t n)) atTop (𝓝 (wf5 V h F G)) := by
  obtain ⟨C, hC⟩ := a.1; obtain ⟨D, hD⟩ := b.1
  --> C : ℝ;  hC : ∀ (n : ℕ) (x : Cfg), |(s n) x| ≤ C * WT x;  D : ℝ
  --> hD : ∀ (n : ℕ) (x : Cfg), |(t n) x| ≤ D * WT x
  exact tendsto_integral_of_dominated_convergence _ (fun n => (h.two _ _).1) (h.2.abs.const_mul (C * D))
    (fun n => ae_of_all _ fun x => bd_two (hC n x) (hD n x)) (ae_of_all _ fun x => ((a.2 x).mul (b.2 x)).const_mul _)
def DCop (O : NS →ₗ[ℝ] NS) : Prop := ∀ s F, DC s F → Tendsto (fun n => dt (s n) (O (s n))) atTop (𝓝 (dt F (O F)))
def DCo : Submodule ℝ (NS →ₗ[ℝ] NS) where
  carrier := {O | DCop O}
  zero_mem' s F _ := by simp
  add_mem' a b s F h := by simpa using (a s F h).add (b s F h)
  smul_mem' r _ a s F h := by simpa using (a s F h).const_mul r
lemma DCo_id : LinearMap.id ∈ DCo := fun _ _ h => h.wf h _
lemma DCo_E (i u v) : E i u v ∈ DCo := fun s F h => by
  --> ⊢ Tendsto (fun n => (dt (s n)) ((((E i) u) v) (s n))) atTop (𝓝 ((dt F) ((((E i) u) v) F)))
  obtain ⟨C, hC⟩ := h.1; obtain ⟨K, hK⟩ := E_bd i u v
  --> C : ℝ;  hC : ∀ (n : ℕ) (x : Cfg), |(s n) x| ≤ C * WT x;  K : ℝ
  --> hK : ∀ (F : Cfg → ℝ) (C : ℝ), (∀ (x : Cfg), |F x| ≤ C * WT x) → ∀ (x : Fin 5 → Space), |u (x i) * ∫ (y : Space), v y * F (update x i y)| ≤ K * C * WT x
  exact h.wf ⟨⟨_, fun n => hK _ C (hC n)⟩, fun x => (tendsto_integral_of_dominated_convergence _ (fun n => (sl_int _ v x i).1) (v.integrable.norm.mul_const C)
    (fun n => ae_of_all _ fun y => norm_mul_le_of_le le_rfl (bd_le (hC n _))) (ae_of_all _ fun y => (h.2 _).const_mul _)).const_mul _⟩ _
lemma DCo_A : Aop ∈ DCo := by
  have (i : Fin 5) (v : Space) : Sh i v ∈ DCo := fun s F h => by
    --> i : Fin 5;  v : Space;  s : ℕ → NS;  F : NS;  h : DC s F
    --> ⊢ Tendsto (fun n => (dt (s n)) ((Sh i v) (s n))) atTop (𝓝 ((dt F) ((Sh i v) F)))
    obtain ⟨C, hC⟩ := h.1; obtain ⟨K, hK⟩ := Sh_bd i v
    --> C : ℝ;  hC : ∀ (n : ℕ) (x : Cfg), |(s n) x| ≤ C * WT x;  K : ℝ
    --> hK : ∀ (F : Cfg → ℝ) (C : ℝ), (∀ (x : Cfg), |F x| ≤ C * WT x) → ∀ (x : Fin 5 → Space), |F (update x i (x i - v))| ≤ K * C * WT x
    exact h.wf (t := fun n => Sh i v (s n)) (G := Sh i v F) ⟨⟨_, fun n => hK _ C (hC n)⟩, fun x => h.2 _⟩ _
  exact sum_mem fun i _ => DCo.smul_mem _ (add_mem (this _ _) (this _ _))
lemma cutoff {O} (hO : O ∈ DCo) (H : ∀ F ∈ CS, F.1 ∈ AS → HasCompactSupport F.1 → 0 ≤ en F F + dt F.1 (O F.1)) :
    ∀ F ∈ CS, F.1 ∈ AS → 0 ≤ en F F + dt F.1 (O F.1) := fun F hF aF => by
  --> ⊢ 0 ≤ (en F) F + (dt F.1) (O F.1)
  obtain ⟨b, bs, bc, b0, bp⟩ : ∃ b : Cfg → ℝ, ContDiff ℝ (⊤ : ℕ∞) b ∧ HasCompactSupport b ∧ b 0 = 1 ∧ ∀ (p : Equiv.Perm (Fin 5)) x, b (x ∘ p) = b x := by
    let c : ContDiffBump (0 : Space) := ⟨1, 2, one_pos, one_lt_two⟩
    refine ⟨fun x => ∏ i, c (x i), contDiff_prod fun i _ => c.contDiff.comp (contDiff_apply ℝ Space i), ?_, ?_, fun p x => Equiv.prod_comp p fun i => c (x i)⟩
    --> ⊢ HasCompactSupport fun x => ∏ i, ↑c (x i)
    · refine .intro (isCompact_univ_pi fun _ => c.hasCompactSupport) fun x hx => ?_
      --> x : Cfg;  hx : x ∉ Set.univ.pi fun x => tsupport ↑c  ⊢ ∏ i, ↑c (x i) = 0
      obtain ⟨i, hi⟩ := not_forall.1 (mt Set.mem_univ_pi.2 hx)
      --> i : Fin 5;  hi : x i ∉ tsupport ↑c
      exact Finset.prod_eq_zero (Finset.mem_univ i) (image_eq_zero_of_notMem_tsupport hi)
    --> ⊢ (fun x => ∏ i, ↑c (x i)) 0 = 1
    · exact Finset.prod_eq_one fun _ _ => c.one_of_mem_closedBall (by simp [c])
  obtain ⟨e, e0, e1, el⟩ : ∃ e : ℕ → ℝ, (∀ n, 0 < e n) ∧ (∀ n, e n ≤ 1) ∧ Tendsto e atTop (𝓝 0) :=
    ⟨fun n => 1 / (n + 1), fun n => by positivity, fun n => div_le_one_of_le₀ (by simp) (by positivity), tendsto_one_div_add_atTop_nhds_zero_nat⟩
  have cp (n) : HasCompactSupport fun x => b (e n • x) * F.1 x := (bc.comp_smul (e0 n).ne').mul_right
  choose G hG eG using fun n => mkCS (f := fun x => b (e n • x) * F.1 x) ((bs.comp (contDiff_const_smul _)).mul hF.1) (cp n)
  --> G : ℕ → JS;  hG : ∀ (n : ℕ), G n ∈ CS;  eG : ∀ (n : ℕ), ⇑(G n).1 = fun x => b (e n • x) * F.1 x
  have dG (n i k x) : (G n).2 i k x = e n * fderiv ℝ b (e n • x) (dir i k) * F.1 x + b (e n • x) * F.2 i k x := by
    have := (hG n).2 i k x; rw [eG] at this
    --> this : HasLineDerivAt ℝ (fun x => b (e n • x) * F.1 x) (((G n).2 i k) x) x (dir i k)
    simpa using HasDerivAt.unique this (HasDerivAt.mul (((bs.differentiable (by simp) _).hasFDerivAt.comp x ((hasFDerivAt_id x).const_smul (e n))).hasLineDerivAt (dir i k)) (hF.2 i k x))
  obtain ⟨B, hB⟩ := bs.continuous.bounded_above_of_compact_support bc
  --> B : ℝ;  hB : ∀ (x : Cfg), ‖b x‖ ≤ B
  have l0 (x : Cfg) : Tendsto (fun n => e n • x) atTop (𝓝 0) := by simpa using el.smul_const x
  have l1 (x) := (bs.continuous.tendsto 0).comp (l0 x)
  --> l1 : ∀ (x : Cfg), Tendsto (b ∘ fun n => e n • x) atTop (𝓝 (b 0))
  have d1 : DC (fun n => (G n).1) F.1 := by
    obtain ⟨C, hC⟩ := F.1.bd
    --> C : ℝ;  hC : ∀ (x : Cfg), |F.1 x| ≤ C * WT x
    simp only [DC, eG]
    --> ⊢ (∃ C, ∀ (n : ℕ) (x : Cfg), |b (e n • x) * F.1 x| ≤ C * WT x) ∧ ∀ (x : Cfg), Tendsto (fun n => b (e n • x) * F.1 x) atTop (𝓝 (F.1 x))
    exact ⟨⟨B * C, fun n x => (norm_mul_le_of_le (hB _) (hC x)).trans_eq (by ring)⟩, fun x => by simpa [b0] using (l1 x).mul_const (F.1 x)⟩
  have d2 (i k) : DC (fun n => (G n).2 i k) (F.2 i k) := by
    have d : Continuous fun x => fderiv ℝ b x (dir i k) := (bs.continuous_fderiv (by simp)).clm_apply continuous_const
    obtain ⟨B', hB'⟩ := d.bounded_above_of_compact_support (bc.fderiv_apply ℝ _)
    --> B' : ℝ;  hB' : ∀ (x : Cfg), ‖(fderiv ℝ b x) (dir i k)‖ ≤ B'
    obtain ⟨C, hC⟩ := F.1.bd; obtain ⟨D, hD⟩ := (F.2 i k).bd
    --> C : ℝ;  hC : ∀ (x : Cfg), |F.1 x| ≤ C * WT x;  D : ℝ;  hD : ∀ (x : Cfg), |(F.2 i k) x| ≤ D * WT x
    simp only [DC, dG]
    --> ⊢ (∃ C, ∀ (n : ℕ) (x : Cfg), |e n * (fderiv ℝ b (e n • x)) (dir i k) * F.1 x + b (e n • x) * (F.2 i k) x| ≤ C * WT x) ∧ ∀ (x : Cfg), Tendsto (fun n => e n * (fderiv ℝ b (e n • x)) (dir i k) * F.1 x + b (e n • x) * (F.2 i k) x) atTop (𝓝 ((F.2 i k) x))
    exact ⟨⟨B' * C + B * D, fun n x => (norm_add_le_of_le (norm_mul_le_of_le (norm_mul_le_of_le ((norm_of_nonneg (e0 n).le).trans_le (e1 n)) (hB' _)) (hC x)) (norm_mul_le_of_le (hB _) (hD x))).trans_eq (by ring)⟩,
      fun x => by simpa [b0] using ((el.mul ((d.tendsto 0).comp (l0 x))).mul_const (F.1 x)).add ((l1 x).mul_const (F.2 i k x))⟩
  refine ge_of_tendsto' (x := atTop) (Tendsto.add ?_ (hO _ _ d1)) fun n => H (G n) (hG n) ?_ (eG n ▸ cp n)
  --> ⊢ Tendsto (fun n => (en (G n)) (G n)) atTop (𝓝 ((en F) F))
  · simp only [en_apply, hi]
    --> ⊢ Tendsto (fun n => ∑ i, (1 / 2 * ∑ k, (dt ((G n).2 i k)) ((G n).2 i k) - ∑ c, nz c * ((Vne i (nc c)) (G n).1) (G n).1) + ∑ i, ∑ j < i, ((Vee i j) (G n).1) (G n).1 + ENUC * (dt (G n).1) (G n).1) atTop (𝓝 (∑ i, (1 / 2 * ∑ k, (dt (F.2 i k)) (F.2 i k) - ∑ c, nz c * ((Vne i (nc c)) F.1) F.1) + ∑ i, ∑ j < i, ((Vee i j) F.1) F.1 + ENUC * (dt F.1) F.1))
    exact ((tendsto_finset_sum _ fun i _ => ((tendsto_finset_sum _ fun k _ => (d2 i k).wf (d2 i k) _).const_mul _).sub (tendsto_finset_sum _ fun c _ => (d1.wf d1 _).const_mul _)).add
      (tendsto_finset_sum _ fun i _ => tendsto_finset_sum _ fun j _ => d1.wf d1 _)).add ((d1.wf d1 _).const_mul _)
  --> n : ℕ  ⊢ (G n).1 ∈ AS
  · rw [AS_iff, eG]; intro i j h s x
    --> i j : Fin 5;  h : i ≠ j;  s : ↑i < 3 ↔ ↑j < 3;  x : Fin 5 → Space
    --> ⊢ (fun x => b (e n • x) * F.1 x) (x ∘ ⇑(Equiv.swap i j)) = -(fun x => b (e n • x) * F.1 x) x
    dsimp only; rw [(AS_iff _).1 aF i j h s, ← bp (Equiv.swap i j) (e n • x), mul_neg]; /-> ⊢ -(b (e n • x ∘ ⇑(Equiv.swap i j)) * F.1 x) = -(b ((e n • x) ∘ ⇑(Equiv.swap i j)) * F.1 x) -/ rfl

open scoped TensorProduct
abbrev Gem := Sw ⊗[ℝ] Sw
def fr (f : Sw) : Gem →ₗ[ℝ] ℝ := TensorProduct.lift ((LinearMap.mul ℝ ℝ).compl₁₂ (ov.flip f) (ov.flip f))
@[simp] lemma fr_tmul (f u v : Sw) : fr f (u ⊗ₜ v) = ov u f * ov v f := rfl
def fri (i : Fin 5) (F : NS) : Gem →ₗ[ℝ] ℝ := TensorProduct.lift ((E i).compr₂ ((dt F).comp (LinearMap.applyₗ F)))
@[simp] lemma fri_tmul (i F) (u v : Sw) : fri i F (u ⊗ₜ v) = dt F (E i u v F) := rfl
lemma dt_ww (i u v F G) : dt (E i w0 u F) (E i w0 v G) = dt F (E i u v G) := by rw [E_adj, E_E, w0_ov, one_smul]
def OneB {ι : Type} (lam ep : ℝ) (T : Gem) (s : Finset ι) (v : ι → Sw) (Y : ι → ι → ℝ) : Prop :=
  ∀ (f : Sw) (y : ι → ℝ), 2 * ∑ k ∈ s, ov (v k) f * y k - ∑ k ∈ s, ∑ l ∈ s, Y k l * (y k * y l) ≤ h1 f f + lam * ov f (Cs f) - ep * ov f f + fr f T
lemma lift1 {ι : Type} {lam ep T} {s : Finset ι} {v Y} (H : OneB lam ep T s v Y) {F : JS} (hF : F ∈ CS) (cp : HasCompactSupport F.1) (i) (y : ι → NS) :
    2 * ∑ k ∈ s, dt (E i w0 (v k) F.1) (y k) - ∑ k ∈ s, ∑ l ∈ s, Y k l * dt (y k) (y l) ≤ hi i F F + lam * dt F.1 (C5 i F.1) - ep * dt F.1 F.1 + fri i F.1 T := by
  let f (x : Cfg) : Sw := w0 (x i) • (cp.comp_isClosedEmbedding (isClosedEmbedding_update x i)).toSchwartzMap (hF.1.comp (contDiff_update _ x i))
  have fa (x y) : f x y = w0 (x i) * F.1 (update x i y) := rfl
  have fd (k x y) : dS k (f x) y = w0 (x i) * F.2 i k (update x i y) := by
    refine HasDerivAt.unique (dS_line k (f x) y) ?_
    --> ⊢ HasDerivAt (fun t => (f x) (y + t • ee k)) (w0 (x i) * (F.2 i k) (update x i y)) 0
    convert! HasDerivAt.const_mul (w0 (x i)) (hF.2 i k (update x i y)) using 2 with t
    --> ⊢ (f x) (y + x✝ • ee k) = w0 (x i) * F.1 (update x i y + x✝ • dir i k)
    rw [fa]; congr 2; funext j; /-> j : Fin 5  ⊢ update x i (y + x✝ • ee k) j = (update x i y + x✝ • dir i k) j -/ by_cases h : j = i <;> simp [dir, h]
  have fo (u x) : ov u (f x) = E i w0 u F.1 x := by simp only [ov_apply, fa, E_apply, mul_left_comm (u _), integral_const_mul]
  have a1 : HasI (fun x => ov (f x) (f x)) (dt F.1 F.1) := ((HasI.dt _ _).slice i).congr fun x => by
    --> x : Cfg
    --> ⊢ w0 (x i) * w0 (x i) * ∫ (y : Space), F.1 (update x i y) * F.1 (update x i y) = (ov (f x)) (f x)
    simp only [ov_apply, fa, ← integral_const_mul]; congr 1; ext; /-> x✝ : Space  ⊢ w0 (x i) * w0 (x i) * (F.1 (update x i x✝) * F.1 (update x i x✝)) = w0 (x i) * F.1 (update x i x✝) * (w0 (x i) * F.1 (update x i x✝)) -/ ring
  have a2 (k) : HasI (fun x => ov (dS k (f x)) (dS k (f x))) (dt (F.2 i k) (F.2 i k)) := ((HasI.dt _ _).slice i).congr fun x => by
    --> k : Fin 3;  x : Cfg
    --> ⊢ w0 (x i) * w0 (x i) * ∫ (y : Space), (F.2 i k) (update x i y) * (F.2 i k) (update x i y) = (ov ((dS k) (f x))) ((dS k) (f x))
    simp only [ov_apply, fd, ← integral_const_mul]; congr 1; ext; /-> x✝ : Space  ⊢ w0 (x i) * w0 (x i) * ((F.2 i k) (update x i x✝) * (F.2 i k) (update x i x✝)) = w0 (x i) * (F.2 i k) (update x i x✝) * (w0 (x i) * (F.2 i k) (update x i x✝)) -/ ring
  have a3 (c) : HasI (fun x => vv c (f x) (f x)) (Vne i c F.1 F.1) := ((HasI.wf (wt5_n i c) _ _).slice i).congr fun x => by
    --> c : Space;  x : Cfg
    --> ⊢ w0 (x i) * w0 (x i) * ∫ (y : Space), 1 / ‖update x i y i - c‖ * (F.1 (update x i y) * F.1 (update x i y)) = ((vv c) (f x)) (f x)
    simp only [vv, wf_apply, fa, ← integral_const_mul, update_self]; congr 1; ext; /-> ⊢ w0 (x i) * w0 (x i) * (1 / ‖x✝ - c‖ * (F.1 (update x i x✝) * F.1 (update x i x✝))) = 1 / ‖x✝ - c‖ * (w0 (x i) * F.1 (update x i x✝) * (w0 (x i) * F.1 (update x i x✝))) -/ ring
  have a4 : HasI (fun x => ov (f x) (Cs (f x))) (dt F.1 (C5 i F.1)) := ((HasI.dt _ _).slice i).congr fun x => by
    --> x : Cfg
    --> ⊢ w0 (x i) * w0 (x i) * ∫ (y : Space), F.1 (update x i y) * ((C5 i) F.1) (update x i y) = (ov (f x)) (Cs (f x))
    simp only [ov_apply, ← integral_const_mul]; congr 1; ext; simp [C5, Cs_apply, Sh_apply, fa]; /-> x✝ : Space  ⊢ w0 (x i) * w0 (x i) * (F.1 (update x i x✝) * (2⁻¹ * F.1 (update x i (x✝ - sv)) + 2⁻¹ * F.1 (update x i (x✝ + sv)))) = w0 (x i) * F.1 (update x i x✝) * (2⁻¹ * (w0 (x i) * F.1 (update x i (x✝ - sv))) + 2⁻¹ * (w0 (x i) * F.1 (update x i (x✝ + sv)))) -/ ring
  have a5 (T) : HasI (fun x => fr (f x) T) (fri i F.1 T) := by
    induction T using TensorProduct.induction_on with
    --> H : OneB lam ep T s v Y  ⊢ HasI (fun x => (fr (f x)) 0) ((fri i F.1) 0)
    | zero => simp [HasI]
    --> H : OneB lam ep T s v✝ Y;  u v : Sw
    --> ⊢ HasI (fun x => (fr (f x)) (u ⊗ₜ[ℝ] v)) ((fri i F.1) (u ⊗ₜ[ℝ] v))
    | tmul u v => simpa only [fr_tmul, fo, fri_tmul, dt_ww] using HasI.dt (E i w0 u F.1) (E i w0 v F.1)
    --> H : OneB lam ep T s v Y;  a b : Sw ⊗[ℝ] Sw;  c : HasI (fun x => (fr (f x)) a) ((fri i F.1) a)
    --> d : HasI (fun x => (fr (f x)) b) ((fri i F.1) b)
    --> ⊢ HasI (fun x => (fr (f x)) (a + b)) ((fri i F.1) (a + b))
    | add a b c d => simpa using c.add d
  refine HasI.le (((HasI.sum s fun k => .dt _ _).mul 2).sub (.sum s fun k => .sum s fun l => (HasI.dt _ _).mul _))
    ((((((HasI.sum _ a2).mul _).sub (.sum _ fun c => (a3 _).mul _)).add (a4.mul _)).sub (a1.mul _)).add (a5 T)) fun x => ?_
  --> x : Cfg
  --> ⊢ 2 * ∑ i_1 ∈ s, ((((E i) w0) (v i_1)) F.1) x * (y i_1) x - ∑ i ∈ s, ∑ i_1 ∈ s, Y i i_1 * ((y i) x * (y i_1) x) ≤ 1 / 2 * ∑ i, (ov ((dS i) (f x))) ((dS i) (f x)) - ∑ i, nz i * ((vv (nc i)) (f x)) (f x) + lam * (ov (f x)) (Cs (f x)) - ep * (ov (f x)) (f x) + (fr (f x)) T
  simpa only [fo (v _), h1_apply, kin_apply, Vn_apply] using H (f x) fun k => y k x
def cc (i j : Fin 5) (F : NS) : Gem →ₗ[ℝ] NS := TensorProduct.lift ((E i w0).compl₂ ((E j w0).flip F))
@[simp] lemma cc_tmul (i j F) (u v : Sw) : cc i j F (u ⊗ₜ v) = E i w0 u (E j w0 v F) := rfl
def ev (z : Space × Space) : Gem →ₗ[ℝ] ℝ := TensorProduct.lift (LinearMap.mk₂ ℝ (fun u v : Sw => u z.1 * v z.2)
  (by intros; simp; ring) (by intros; simp; ring) (by intros; simp; ring) (by intros; simp; /-> c✝ : ℝ;  m✝ n✝ : Sw  ⊢ m✝ z.1 * (c✝ * n✝ z.2) = c✝ * (m✝ z.1 * n✝ z.2) -/ ring))
@[simp] lemma ev_tmul (z) (u v : Sw) : ev z (u ⊗ₜ v) = u z.1 * v z.2 := rfl
def RG : Gem →ₗ[ℝ] Gem →ₗ[ℝ] ℝ := (TensorProduct.map₂ mulL mulL).compr₂ (TensorProduct.lift tR)
@[simp] lemma RG_tmul (a b c d : Sw) : RG (a ⊗ₜ b) (c ⊗ₜ d) = tR (mulL a c) (mulL b d) := rfl
lemma RG_int (G K : Gem) : Integrable (fun z : Space × Space => ‖z.1 - z.2‖ * (ev z G * ev z K)) (volume.prod volume) ∧
    ∫ z, ‖z.1 - z.2‖ * (ev z G * ev z K) ∂(volume.prod volume) = RG G K := by
  induction G using TensorProduct.induction_on with
  --> ⊢ Integrable (fun z => ‖z.1 - z.2‖ * ((ev z) 0 * (ev z) K)) (volume.prod volume) ∧ ∫ (z : Space × Space), ‖z.1 - z.2‖ * ((ev z) 0 * (ev z) K) ∂volume.prod volume = (RG 0) K
  | zero => simp
  --> a b : Sw ⊗[ℝ] Sw
  --> c : Integrable (fun z => ‖z.1 - z.2‖ * ((ev z) a * (ev z) K)) (volume.prod volume) ∧ ∫ (z : Space × Space), ‖z.1 - z.2‖ * ((ev z) a * (ev z) K) ∂volume.prod volume = (RG a) K
  --> d : Integrable (fun z => ‖z.1 - z.2‖ * ((ev z) b * (ev z) K)) (volume.prod volume) ∧ ∫ (z : Space × Space), ‖z.1 - z.2‖ * ((ev z) b * (ev z) K) ∂volume.prod volume = (RG b) K
  --> ⊢ Integrable (fun z => ‖z.1 - z.2‖ * ((ev z) (a + b) * (ev z) K)) (volume.prod volume) ∧ ∫ (z : Space × Space), ‖z.1 - z.2‖ * ((ev z) (a + b) * (ev z) K) ∂volume.prod volume = (RG (a + b)) K
  | add a b c d => simp only [map_add, add_mul, mul_add]; /-> ⊢ Integrable (fun z => ‖z.1 - z.2‖ * ((ev z) a * (ev z) K) + ‖z.1 - z.2‖ * ((ev z) b * (ev z) K)) (volume.prod volume) ∧ ∫ (z : Space × Space), ‖z.1 - z.2‖ * ((ev z) a * (ev z) K) + ‖z.1 - z.2‖ * ((ev z) b * (ev z) K) ∂volume.prod volume = (RG a + RG b) K -/ exact ⟨c.1.add d.1, by rw [integral_add c.1 d.1, c.2, d.2]; /-> ⊢ (RG a) K + (RG b) K = (RG a + RG b) K -/ rfl⟩
  --> u v : Sw
  --> ⊢ Integrable (fun z => ‖z.1 - z.2‖ * ((ev z) (u ⊗ₜ[ℝ] v) * (ev z) K)) (volume.prod volume) ∧ ∫ (z : Space × Space), ‖z.1 - z.2‖ * ((ev z) (u ⊗ₜ[ℝ] v) * (ev z) K) ∂volume.prod volume = (RG (u ⊗ₜ[ℝ] v)) K
  | tmul u v => induction K using TensorProduct.induction_on with
    --> ⊢ Integrable (fun z => ‖z.1 - z.2‖ * ((ev z) (u ⊗ₜ[ℝ] v) * (ev z) 0)) (volume.prod volume) ∧ ∫ (z : Space × Space), ‖z.1 - z.2‖ * ((ev z) (u ⊗ₜ[ℝ] v) * (ev z) 0) ∂volume.prod volume = (RG (u ⊗ₜ[ℝ] v)) 0
    | zero => simp
    --> a b : Sw ⊗[ℝ] Sw
    --> c : Integrable (fun z => ‖z.1 - z.2‖ * ((ev z) (u ⊗ₜ[ℝ] v) * (ev z) a)) (volume.prod volume) ∧ ∫ (z : Space × Space), ‖z.1 - z.2‖ * ((ev z) (u ⊗ₜ[ℝ] v) * (ev z) a) ∂volume.prod volume = (RG (u ⊗ₜ[ℝ] v)) a
    --> d : Integrable (fun z => ‖z.1 - z.2‖ * ((ev z) (u ⊗ₜ[ℝ] v) * (ev z) b)) (volume.prod volume) ∧ ∫ (z : Space × Space), ‖z.1 - z.2‖ * ((ev z) (u ⊗ₜ[ℝ] v) * (ev z) b) ∂volume.prod volume = (RG (u ⊗ₜ[ℝ] v)) b
    --> ⊢ Integrable (fun z => ‖z.1 - z.2‖ * ((ev z) (u ⊗ₜ[ℝ] v) * (ev z) (a + b))) (volume.prod volume) ∧ ∫ (z : Space × Space), ‖z.1 - z.2‖ * ((ev z) (u ⊗ₜ[ℝ] v) * (ev z) (a + b)) ∂volume.prod volume = (RG (u ⊗ₜ[ℝ] v)) (a + b)
    | add a b c d => simp only [map_add, mul_add]; /-> ⊢ Integrable (fun z => ‖z.1 - z.2‖ * ((ev z) (u ⊗ₜ[ℝ] v) * (ev z) a) + ‖z.1 - z.2‖ * ((ev z) (u ⊗ₜ[ℝ] v) * (ev z) b)) (volume.prod volume) ∧ ∫ (z : Space × Space), ‖z.1 - z.2‖ * ((ev z) (u ⊗ₜ[ℝ] v) * (ev z) a) + ‖z.1 - z.2‖ * ((ev z) (u ⊗ₜ[ℝ] v) * (ev z) b) ∂volume.prod volume = (RG (u ⊗ₜ[ℝ] v)) a + (RG (u ⊗ₜ[ℝ] v)) b -/ exact ⟨c.1.add d.1, by rw [integral_add c.1 d.1, c.2, d.2]⟩
    --> a b : Sw
    --> ⊢ Integrable (fun z => ‖z.1 - z.2‖ * ((ev z) (u ⊗ₜ[ℝ] v) * (ev z) (a ⊗ₜ[ℝ] b))) (volume.prod volume) ∧ ∫ (z : Space × Space), ‖z.1 - z.2‖ * ((ev z) (u ⊗ₜ[ℝ] v) * (ev z) (a ⊗ₜ[ℝ] b)) ∂volume.prod volume = (RG (u ⊗ₜ[ℝ] v)) (a ⊗ₜ[ℝ] b)
    | tmul a b => simp only [ev_tmul, mul_mul_mul_comm (u _) (v _)]; /-> ⊢ Integrable (fun z => ‖z.1 - z.2‖ * (u z.1 * a z.1 * (v z.2 * b z.2))) (volume.prod volume) ∧ ∫ (z : Space × Space), ‖z.1 - z.2‖ * (u z.1 * a z.1 * (v z.2 * b z.2)) ∂volume.prod volume = (RG (u ⊗ₜ[ℝ] v)) (a ⊗ₜ[ℝ] b) -/ exact ⟨wt2_r (mulL u a) (mulL v b), rfl⟩
lemma RG_symm (G K : Gem) : RG G K = RG K G := by simp only [← (RG_int _ _).2, mul_comm]
lemma lift2 {ι : Type} (s : Finset ι) (G : ι → Gem) (y : ι → NS) (F : NS) {i j} (h : i ≠ j) :
    2 * ∑ k ∈ s, dt (cc i j F (G k)) (y k) - ∑ k ∈ s, ∑ l ∈ s, RG (G k) (G l) * dt (y k) (y l) ≤ Vee i j F F := by
  refine HasI.le (((HasI.sum s fun k => .dt _ _).mul 2).sub (.sum s fun k => .sum s fun l => (HasI.dt _ _).mul _)) (((HasI.wf (wt5_e i j) F F).slice j).slice i) fun x => ?_
  --> x : Cfg
  --> ⊢ 2 * ∑ i_1 ∈ s, ((cc i j F) (G i_1)) x * (y i_1) x - ∑ i ∈ s, ∑ i_1 ∈ s, (RG (G i)) (G i_1) * ((y i) x * (y i_1) x) ≤ w0 (x i) * w0 (x i) * ∫ (y : Space), w0 (update x i y j) * w0 (update x i y j) * ∫ (y_1 : Space), 1 / ‖update (update x i y) j y_1 i - update (update x i y) j y_1 j‖ * (F (update (update x i y) j y_1) * F (update (update x i y) j y_1))
  obtain ⟨C, hC⟩ := F.bd
  --> C : ℝ;  hC : ∀ (x : Cfg), |F x| ≤ C * WT x
  let u := fun z : Space × Space => w0 (x i) * w0 (x j) * F (update (update x i z.1) j z.2)
  have uc : Continuous u := by fun_prop
  obtain ⟨D, D0, hD⟩ : ∃ D, 0 ≤ D ∧ ∀ z, |u z| ≤ D * (wt z.1 * wt z.2) := by
    have := bd_nn (hC x); have := WT_pos x; have := wt_pos (x i); have := wt_pos (x j)
    --> this✝² : 0 ≤ C;  this✝¹ : 0 < WT x;  this✝ : 0 < wt (x i);  this : 0 < wt (x j)
    refine ⟨‖w0 (x i) * w0 (x j)‖ * C * WT x / wt (x i) / wt (x j), by positivity, fun z => (norm_mul_le_of_le (a₁ := w0 (x i) * w0 (x j)) le_rfl (hC _)).trans_eq ?_⟩
    --> z : Space × Space
    --> ⊢ ‖w0 (x i) * w0 (x j)‖ * (C * WT (update (update x i z.1) j z.2)) = ‖w0 (x i) * w0 (x j)‖ * C * WT x / wt (x i) / wt (x j) * (wt z.1 * wt z.2)
    simp only [WT_upd, update_of_ne h.symm]; /-> ⊢ ‖w0 (x i) * w0 (x j)‖ * (C * (WT x / wt (x i) * wt z.1 / wt (x j) * wt z.2)) = … -/ ring
  have uD (z) : |u z| ≤ D := (hD z).trans (mul_le_of_le_one_right D0 (mul_le_one₀ (wt_le _) (wt_pos _).le (wt_le _)))
  have iu : Integrable (fun z : Space × Space => 1 / ‖z.1 - z.2‖ * (u z * u z)) (volume.prod volume) := by
    obtain ⟨k, hk, k0, h⟩ := sing 1 (by norm_num)
    --> k : Space → ℝ;  hk : Integrable k volume;  k0 : ∀ (x : Space), 0 ≤ k x
    --> h : ∀ (x : Space), 1 / ‖x‖ ^ 1 ≤ 1 + k x
    refine (((wt_int.mul_prod wt_int).add (wt_int.convolution_integrand (ContinuousLinearMap.mul ℝ ℝ) hk)).const_mul (D * D)).mono' (Measurable.aestronglyMeasurable (by fun_prop)) (ae_of_all _ fun z => ?_)
    --> z : Space × Space
    --> ⊢ ‖1 / ‖z.1 - z.2‖ * (u z * u z)‖ ≤ D * D * ((fun z => wt z.1 * wt z.2) + fun p => ((ContinuousLinearMap.mul ℝ ℝ) (wt p.2)) (k (p.1 - p.2))) z
    rw [norm_mul, Real.norm_of_nonneg (by positivity)]
    --> ⊢ 1 / ‖z.1 - z.2‖ * ‖u z * u z‖ ≤ …
    have : 1 / ‖z.1 - z.2‖ ^ 1 * wt z.1 ≤ wt z.1 + k (z.1 - z.2) := by nlinarith [h (z.1 - z.2), k0 (z.1 - z.2), wt_le z.1, wt_pos z.1]
    refine (mul_le_mul_of_nonneg_left (norm_mul_le_of_le (uD z) (hD z)) (by positivity)).trans ?_
    --> ⊢ 1 / ‖z.1 - z.2‖ * (D * (D * (wt z.1 * wt z.2))) ≤ …
    have := mul_le_mul_of_nonneg_left this (mul_nonneg (mul_nonneg D0 D0) (wt_pos z.2).le)
    --> this : D * D * wt z.2 * (1 / ‖z.1 - z.2‖ ^ 1 * wt z.1) ≤ D * D * wt z.2 * (wt z.1 + k (z.1 - z.2))
    simp at this ⊢; /-> this : D * D * wt z.2 * (‖z.1 - z.2‖⁻¹ * wt z.1) ≤ D * D * wt z.2 * (wt z.1 + k (z.1 - z.2))  ⊢ ‖z.1 - z.2‖⁻¹ * (D * (D * (wt z.1 * wt z.2))) ≤ D * D * (wt z.1 * wt z.2 + wt z.2 * k (z.1 - z.2)) -/ linarith
  have c (K : Gem) : Integrable (fun z => ev z K * u z) (volume.prod volume) ∧ ∫ z, ev z K * u z ∂(volume.prod volume) = cc i j F K x := by
    induction K using TensorProduct.induction_on with
    --> ⊢ Integrable (fun z => (ev z) 0 * u z) (volume.prod volume) ∧ ∫ (z : Space × Space), (ev z) 0 * u z ∂volume.prod volume = ((cc i j F) 0) x
    | zero => simp
    --> a b : Sw ⊗[ℝ] Sw
    --> c : Integrable (fun z => (ev z) a * u z) (volume.prod volume) ∧ ∫ (z : Space × Space), (ev z) a * u z ∂volume.prod volume = ((cc i j F) a) x
    --> d : Integrable (fun z => (ev z) b * u z) (volume.prod volume) ∧ ∫ (z : Space × Space), (ev z) b * u z ∂volume.prod volume = ((cc i j F) b) x
    --> ⊢ Integrable (fun z => (ev z) (a + b) * u z) (volume.prod volume) ∧ ∫ (z : Space × Space), (ev z) (a + b) * u z ∂volume.prod volume = ((cc i j F) (a + b)) x
    | add a b c d => simp only [map_add, add_mul]; /-> ⊢ Integrable (fun z => (ev z) a * u z + (ev z) b * u z) (volume.prod volume) ∧ ∫ (z : Space × Space), (ev z) a * u z + (ev z) b * u z ∂volume.prod volume = ((cc i j F) a + (cc i j F) b) x -/ exact ⟨c.1.add d.1, by rw [integral_add c.1 d.1, c.2, d.2]; /-> ⊢ ((cc i j F) a) x + ((cc i j F) b) x = ((cc i j F) a + (cc i j F) b) x -/ rfl⟩
    | tmul a b =>
      --> a b : Sw
      --> ⊢ Integrable (fun z => (ev z) (a ⊗ₜ[ℝ] b) * u z) (volume.prod volume) ∧ ∫ (z : Space × Space), (ev z) (a ⊗ₜ[ℝ] b) * u z ∂volume.prod volume = ((cc i j F) (a ⊗ₜ[ℝ] b)) x
      refine ⟨(a.integrable.mul_prod b.integrable).mul_bdd uc.aestronglyMeasurable (ae_of_all _ uD), ?_⟩
      --> ⊢ ∫ (z : Space × Space), (ev z) (a ⊗ₜ[ℝ] b) * u z ∂volume.prod volume = ((cc i j F) (a ⊗ₜ[ℝ] b)) x
      rw [cc_tmul, E2_apply h, ← integral_const_mul]; congr 1; ext; simp only [u, ev_tmul]; /-> x✝ : Space × Space  ⊢ a x✝.1 * b x✝.2 * (w0 (x i) * w0 (x j) * F (update (update x i x✝.1) j x✝.2)) = w0 (x i) * w0 (x j) * (a x✝.1 * b x✝.2 * F (update (update x i x✝.1) j x✝.2)) -/ ring
  have key (K : Gem) : 2 * cc i j F K x - RG K K ≤ ∫ z, 1 / ‖z.1 - z.2‖ * (u z * u z) ∂(volume.prod volume) := by
    rw [← (c K).2, ← (RG_int K K).2, ← integral_const_mul, ← integral_sub ((c K).1.const_mul 2) (RG_int K K).1]
    --> ⊢ ∫ (a : Space × Space), 2 * ((ev a) K * u a) - ‖a.1 - a.2‖ * ((ev a) K * (ev a) K) ∂volume.prod volume ≤ …
    refine integral_mono_ae (((c K).1.const_mul 2).sub (RG_int K K).1) iu ?_
    --> ⊢ (fun a => …) ≤ᵐ[volume.prod volume] fun z => 1 / ‖z.1 - z.2‖ * (u z * u z)
    have : ∀ᵐ z : Space × Space ∂(volume.prod volume), z.2 ≠ z.1 :=
      (Measure.ae_prod_iff_ae_ae (measurableSet_eq_fun measurable_snd measurable_fst).compl).2 (ae_of_all _ fun x => Measure.ae_ne _ x)
    filter_upwards [this] with z hz
    --> z : Space × Space;  hz : z.2 ≠ z.1
    --> ⊢ 2 * ((ev z) K * u z) - ‖z.1 - z.2‖ * ((ev z) K * (ev z) K) ≤ 1 / ‖z.1 - z.2‖ * (u z * u z)
    have := norm_pos_iff.2 (sub_ne_zero.2 hz.symm)
    --> this : 0 < ‖z.1 - z.2‖
    field_simp; /-> ⊢ (ev z) K * ‖z.1 - z.2‖ * (2 * u z - (ev z) K * ‖z.1 - z.2‖) ≤ u z ^ 2 -/ nlinarith [sq_nonneg (‖z.1 - z.2‖ * ev z K - u z)]
  refine le_of_eq_of_le ?_ ((key (∑ k ∈ s, y k x • G k)).trans_eq ?_)
  --> ⊢ … = 2 * ((cc i j F) (∑ k ∈ s, (y k) x • G k)) x - (RG (∑ k ∈ s, (y k) x • G k)) (∑ k ∈ s, (y k) x • G k)
  · simp only [map_sum, map_smul, NS.sum_apply, NS.smul_apply, LinearMap.sum_apply, LinearMap.smul_apply, smul_eq_mul, Finset.mul_sum]
    --> ⊢ ∑ i_1 ∈ s, 2 * (((cc i j F) (G i_1)) x * (y i_1) x) - … = ∑ i_1 ∈ s, 2 * ((y i_1) x * ((cc i j F) (G i_1)) x) - ∑ x_1 ∈ s, ∑ i ∈ s, (y x_1) x * ((y i) x * (RG (G i)) (G x_1))
    congr 1; congr! 1; /-> x✝ : ι;  a✝ : x✝ ∈ s  ⊢ 2 * (((cc i j F) (G x✝)) x * (y x✝) x) = 2 * ((y x✝) x * ((cc i j F) (G x✝)) x) -/ ring
    --> ⊢ ∑ i ∈ s, ∑ i_1 ∈ s, (RG (G i)) (G i_1) * ((y i) x * (y i_1) x) = ∑ x_1 ∈ s, ∑ i ∈ s, (y x_1) x * ((y i) x * (RG (G i)) (G x_1))
    refine Finset.sum_congr rfl fun k _ => Finset.sum_congr rfl fun l _ => ?_
    --> k : ι;  x✝¹ : k ∈ s;  l : ι;  x✝ : l ∈ s
    --> ⊢ (RG (G k)) (G l) * ((y k) x * (y l) x) = (y k) x * ((y l) x * (RG (G l)) (G k))
    rw [RG_symm (G k)]; /-> ⊢ (RG (G l)) (G k) * ((y k) x * (y l) x) = (y k) x * ((y l) x * (RG (G l)) (G k)) -/ ring
  --> ⊢ ∫ (z : Space × Space), 1 / ‖z.1 - z.2‖ * (u z * u z) ∂volume.prod volume = …
  · rw [integral_prod _ iu]; simp only [← integral_const_mul, update_of_ne h.symm, update_of_ne h, update_self, u]
    --> ⊢ ∫ (x_1 : Space) (y : Space), 1 / ‖x_1 - y‖ * (w0 (x i) * w0 (x j) * F (update (update x i x_1) j y) * (w0 (x i) * w0 (x j) * F (update (update x i x_1) j y))) = ∫ (a : Space) (a_1 : Space), w0 (x i) * w0 (x i) * (w0 (x j) * w0 (x j) * (1 / ‖a - a_1‖ * (F (update (update x i a) j a_1) * F (update (update x i a) j a_1))))
    congr 1; ext; congr 1; ext; /-> x✝¹ x✝ : Space  ⊢ 1 / ‖x✝¹ - x✝‖ * (w0 (x i) * w0 (x j) * F (update (update x i x✝¹) j x✝) * (w0 (x i) * w0 (x j) * F (update (update x i x✝¹) j x✝))) = w0 (x i) * w0 (x i) * (w0 (x j) * w0 (x j) * (1 / ‖x✝¹ - x✝‖ * (F (update (update x i x✝¹) j x✝) * F (update (update x i x✝¹) j x✝)))) -/ ring
end W
end
noncomputable section
namespace W
open Finset
open scoped TensorProduct
def PS {ι : Type} (s : Finset ι) (K : ι → ι → ℝ) : Prop := ∀ x : ι → ℝ, 0 ≤ ∑ a ∈ s, ∑ b ∈ s, x a * K a b * x b
lemma PS.dt {ι : Type} {s : Finset ι} {K} (h : PS s K) (y : ι → NS) : 0 ≤ ∑ a ∈ s, ∑ b ∈ s, K a b * dt (y a) (y b) :=
  HasI.le (f := fun _ => 0) (by simp [HasI]) (.sum s fun a => .sum s fun b => (HasI.dt _ _).mul _) fun x =>
    (h fun a => y a x).trans_eq (by congr! 2; /-> x✝¹ : ι;  a✝¹ : x✝¹ ∈ s;  x✝ : ι;  a✝ : x✝ ∈ s  ⊢ (y x✝¹) x * K x✝¹ x✝ * (y x✝) x = K x✝¹ x✝ * ((y x✝¹) x * (y x✝) x) -/ ring)
def ON (m : ℕ) (f : ℕ → Sw) : Prop := ∀ p < m, ∀ q < m, ov (f p) (f q) = if p = q then 1 else 0
def e1 (u v : Sw) : NS →ₗ[ℝ] NS := ∑ i, E i u v
lemma e1_apply (u v F) : e1 u v F = ∑ i, E i u v F := by simp [e1]
lemma e1_adj (u v F G) : dt (e1 u v F) G = dt F (e1 v u G) := by simp [e1, E_adj]
lemma e1_AS {F} (a : F ∈ AS) (u v) : e1 u v F ∈ AS := fun i j h s => by
  --> ⊢ (Pm (Equiv.swap i j)) ((e1 u v) F) = -(e1 u v) F
  simp only [e1_apply, map_sum, Pm_E, a i j h s, map_neg, sum_neg_distrib]
  --> ⊢ -∑ x, (((E ((Equiv.swap i j) x)) u) v) F = -∑ i, (((E i) u) v) F
  rw [Equiv.sum_comp (Equiv.swap i j) fun i => E i u v F]
def g1 (F : NS) : Gem →ₗ[ℝ] ℝ := ∑ i, fri i F
lemma g1_tmul (F u v) : g1 F (u ⊗ₜ v) = dt F (e1 u v F) := by simp [g1, e1]
lemma g1_symm (F u v) : g1 F (u ⊗ₜ v) = g1 F (v ⊗ₜ u) := by rw [g1_tmul, g1_tmul, dt_symm, e1_adj]
def G2 (F : NS) : Gem →ₗ[ℝ] Gem →ₗ[ℝ] ℝ := ∑ i, ∑ j ∈ univ.erase i, dt.compl₁₂ (cc i j F) (cc i j F)
lemma G2_apply (F G K) : G2 F G K = ∑ i, ∑ j ∈ univ.erase i, dt (cc i j F G) (cc i j F K) := by simp only [G2, LinearMap.sum_apply, LinearMap.compl₁₂_apply]
lemma G2_symm (F G K) : G2 F G K = G2 F K G := by simp only [G2_apply, dt_symm]
lemma cc_dt {i j} (h : i ≠ j) (F a b c d) : dt (cc i j F (a ⊗ₜ b)) (cc i j F (c ⊗ₜ d)) = dt F (E i a c (E j b d F)) := by
  rw [cc_tmul, cc_tmul, dt_ww, E_comm h, dt_ww, E_comm h]
lemma G2_tmul (F a b c d) : G2 F (a ⊗ₜ b) (c ⊗ₜ d) = ∑ i, ∑ j ∈ univ.erase i, dt F (E i a c (E j b d F)) := by
  rw [G2_apply]; /-> ⊢ ∑ i, ∑ j ∈ univ.erase i, (dt ((cc i j F) (a ⊗ₜ[ℝ] b))) ((cc i j F) (c ⊗ₜ[ℝ] d)) = … -/ exact sum_congr rfl fun i _ => sum_congr rfl fun j h => cc_dt (ne_of_mem_erase h).symm ..
lemma off_comm (f : Fin 5 → Fin 5 → ℝ) : ∑ i, ∑ j ∈ univ.erase i, f i j = ∑ i, ∑ j ∈ univ.erase i, f j i :=
  sum_comm' (by simp [eq_comm])
def sw : Gem →ₗ[ℝ] Gem := (TensorProduct.comm ℝ Sw Sw).toLinearMap
@[simp] lemma sw_tmul (a b : Sw) : sw (a ⊗ₜ b) = b ⊗ₜ a := rfl
lemma cc_sw {i j} (h : i ≠ j) (F G) : cc i j F (sw G) = cc j i F G := by
  induction G using TensorProduct.induction_on <;> simp [*, E_comm h]
lemma G2_sw (F G K) : G2 F (sw G) (sw K) = G2 F G K := by
  rw [G2_apply, G2_apply, off_comm]; /-> ⊢ ∑ i, ∑ j ∈ univ.erase i, (dt ((cc j i F) (sw G))) ((cc j i F) (sw K)) = ∑ i, ∑ j ∈ univ.erase i, (dt ((cc i j F) G)) ((cc i j F) K) -/ exact sum_congr rfl fun i _ => sum_congr rfl fun j h => by simp only [cc_sw (ne_of_mem_erase h)]
lemma PS.G2 {ι : Type} {s : Finset ι} {K} (h : PS s K) (F) (y : ι → Gem) : 0 ≤ ∑ a ∈ s, ∑ b ∈ s, K a b * G2 F (y a) (y b) := by
  refine le_of_le_of_eq (sum_nonneg (s := univ) fun i _ => sum_nonneg (s := univ.erase i) fun j _ => h.dt fun a => cc i j F (y a)) ?_
  --> ⊢ ∑ i, ∑ i_1 ∈ univ.erase i, ∑ a ∈ s, ∑ b ∈ s, K a b * (W.dt ((cc i i_1 F) (y a))) ((cc i i_1 F) (y b)) = …
  simp only [G2_apply, mul_sum]; /-> ⊢ … = ∑ x ∈ s, ∑ x_1 ∈ s, ∑ x_2, ∑ i ∈ univ.erase x_2, K x x_1 * (W.dt ((cc x_2 i F) (y x))) ((cc x_2 i F) (y x_1)) -/ sperm [2, 3, 0, 1]
lemma e1_e1 (F a b c d) : dt F (e1 a b (e1 c d F)) = ov b c * g1 F (a ⊗ₜ d) + G2 F (a ⊗ₜ c) (b ⊗ₜ d) := by
  simp only [g1_tmul, G2_tmul, e1_apply a, map_sum, mul_sum, ← sum_add_distrib]; congr! 1 with i
  --> i : Fin 5;  a✝ : i ∈ univ
  --> ⊢ (dt F) ((((E i) a) b) ((e1 c d) F)) = (ov b) c * (dt F) ((((E i) a) d) F) + ∑ j ∈ univ.erase i, (dt F) ((((E i) a) b) ((((E j) c) d) F))
  rw [e1_apply, ← add_sum_erase _ _ (mem_univ i)]; /-> ⊢ (dt F) ((((E i) a) b) ((((E i) c) d) F + ∑ x ∈ univ.erase i, (((E x) c) d) F)) = … -/ simp only [map_add, map_sum, E_E, map_smul, smul_eq_mul]
lemma V_ineq {ι : Type} (s : Finset ι) (G S : ι → Gem) (F : NS) :
    2 * ∑ k ∈ s, G2 F (G k) (S k) - ∑ k ∈ s, ∑ l ∈ s, RG (G k) (G l) * G2 F (S k) (S l) ≤ 2 * ∑ i, ∑ j ∈ Iio i, Vee i j F F := by
  refine le_of_eq_of_le ?_ ((sum_le_sum (s := univ) fun i _ => sum_le_sum (s := univ.erase i) fun j h => lift2 s G (fun k => cc i j F (S k)) F (ne_of_mem_erase h).symm).trans_eq ?_)
  --> ⊢ … = ∑ i, ∑ i_1 ∈ univ.erase i, (2 * ∑ k ∈ s, (dt ((cc i i_1 F) (G k))) ((cc i i_1 F) (S k)) - ∑ k ∈ s, ∑ l ∈ s, (RG (G k)) (G l) * (dt ((cc i i_1 F) (S k))) ((cc i i_1 F) (S l)))
  · simp only [G2_apply, sum_sub_distrib, mul_sum]; congr 1
    --> ⊢ ∑ x ∈ s, ∑ x_1, ∑ i ∈ univ.erase x_1, 2 * (dt ((cc x_1 i F) (G x))) ((cc x_1 i F) (S x)) = ∑ x, ∑ x_1 ∈ univ.erase x, ∑ i ∈ s, 2 * (dt ((cc x x_1 F) (G i))) ((cc x x_1 F) (S i))
    sperm [1, 2, 0]; /-> ⊢ ∑ x ∈ s, ∑ x_1 ∈ s, ∑ x_2, ∑ i ∈ univ.erase x_2, (RG (G x)) (G x_1) * (dt ((cc x_2 i F) (S x))) ((cc x_2 i F) (S x_1)) = ∑ x, ∑ x_1 ∈ univ.erase x, ∑ k ∈ s, ∑ l ∈ s, (RG (G k)) (G l) * (dt ((cc x x_1 F) (S k))) ((cc x x_1 F) (S l)) -/ sperm [2, 3, 0, 1]
  --> ⊢ ∑ i, ∑ i_1 ∈ univ.erase i, ((Vee i i_1) F) F = 2 * ∑ i, ∑ j < i, ((Vee i j) F) F
  · have (i : Fin 5) : univ.erase i = (Iio i).disjUnion (Ioi i) (by revert i; decide) := by revert i; /-> ⊢ ∀ (i : Fin 5), univ.erase i = (Iio i).disjUnion (Ioi i) ⋯ -/ decide
    simp only [this, sum_disjUnion, sum_add_distrib, two_mul]; congr 1
    --> ⊢ ∑ x, ∑ x_1 > x, ((Vee x x_1) F) F = ∑ x, ∑ x_1 < x, ((Vee x x_1) F) F
    rw [sum_comm' (t' := univ) (s' := Iio) (by simp)]; congr! 2
    --> x✝¹ : Fin 5;  a✝¹ : x✝¹ ∈ univ;  x✝ : Fin 5;  a✝ : x✝ ∈ Iio x✝¹
    --> ⊢ ((Vee x✝ x✝¹) F) F = ((Vee x✝¹ x✝) F) F
    simp only [Vee, wf5_apply, norm_sub_rev]
def left (lam ep : ℝ) (T : Gem) (F : JS) : ℝ := ∑ i, hi i F F + lam * dt F.1 (Aop F.1) - 5 * ep * dt F.1 F.1 + g1 F.1 T
lemma T_ineq {ι : Type} {lam ep T} {s : Finset ι} {v Y} (H : OneB lam ep T s v Y) {F : JS} (hF : F ∈ CS) (aF : F.1 ∈ AS) (cp : HasCompactSupport F.1)
    (m : ι → Sw) (S : ι → Gem) (hS : ∀ k, sw (S k) = S k) :
    -2 * ∑ k ∈ s, G2 F.1 (v k ⊗ₜ m k) (S k) - 5 / 2 * ∑ k ∈ s, ∑ l ∈ s, Y k l * ov (m k) (m l) * G2 F.1 (S k) (S l) ≤ left lam ep T F := by
  obtain ⟨a, ha⟩ : ∃ a : Fin 5 → Fin 5 → ℝ, ∀ i j, a i j = ∑ k ∈ s, dt (cc i j F.1 (v k ⊗ₜ m k)) (cc i j F.1 (S k)) := ⟨_, fun _ _ => rfl⟩
  obtain ⟨b, hb⟩ : ∃ b : Fin 5 → Fin 5 → ℝ, ∀ i j, b i j = ∑ k ∈ s, ∑ l ∈ s, Y k l * ov (m k) (m l) * dt (cc i j F.1 (S k)) (cc i j F.1 (S l)) := ⟨_, fun _ _ => rfl⟩
  obtain ⟨L, hL⟩ : ∃ L : Fin 5 → ℝ, ∀ i, L i = hi i F F + lam * dt F.1 (C5 i F.1) - ep * dt F.1 F.1 + fri i F.1 T := ⟨_, fun _ => rfl⟩
  have z (i j : Fin 5) (h : i ≠ j) (sm : Same i j) : a i j = 0 ∧ b i j = 0 := by
    have e (G : Gem) : cc i j F.1 (sw G) = -cc i j F.1 G := by
      induction G using TensorProduct.induction_on with
      --> ⊢ (cc i j F.1) (sw 0) = -(cc i j F.1) 0
      | zero => simp
      --> H : OneB lam ep T s v✝ Y
      --> ha : ∀ (i j : Fin 5), a i j = ∑ k ∈ s, (dt ((cc i j F.1) (v✝ k ⊗ₜ[ℝ] m k))) ((cc i j F.1) (S k))
      --> u v : Sw  ⊢ (cc i j F.1) (sw (u ⊗ₜ[ℝ] v)) = -(cc i j F.1) (u ⊗ₜ[ℝ] v)
      | tmul u v => exact AS_E aF h sm ..
      --> x✝ y✝ : Sw ⊗[ℝ] Sw;  a✝¹ : (cc i j F.1) (sw x✝) = -(cc i j F.1) x✝
      --> a✝ : (cc i j F.1) (sw y✝) = -(cc i j F.1) y✝  ⊢ (cc i j F.1) (sw (x✝ + y✝)) = -(cc i j F.1) (x✝ + y✝)
      | add => simp [*, add_comm]
    have (k : ι) : cc i j F.1 (S k) = 0 := by
      have := e (S k); rw [hS] at this; ext x; have := DFunLike.congr_fun this x; simp at this ⊢; /-> this✝ : (cc i j F.1) (S k) = -(cc i j F.1) (S k);  x : Cfg;  this : ((cc i j F.1) (S k)) x = -((cc i j F.1) (S k)) x  ⊢ ((cc i j F.1) (S k)) x = 0 -/ linarith
    simp [ha, hb, this]
  have sy (i j : Fin 5) (h : i < j) : b j i = b i j := by simp only [hb, ← cc_sw h.ne, hS]
  have key (i j : Fin 5) (h : i ≠ j) (c : ℝ) : -2 * c * a i j - c ^ 2 * b i j ≤ L i := by
    refine le_of_eq_of_le ?_ ((lift1 H hF cp i fun k => -c • E j (m k) w0 (cc i j F.1 (S k))).trans_eq (hL i).symm)
    --> ⊢ -2 * c * a i j - c ^ 2 * b i j = 2 * ∑ k ∈ s, (dt ((((E i) w0) (v k)) F.1)) (-c • (((E j) (m k)) w0) ((cc i j F.1) (S k))) - ∑ k ∈ s, ∑ l ∈ s, Y k l * (dt (-c • (((E j) (m k)) w0) ((cc i j F.1) (S k)))) (-c • (((E j) (m l)) w0) ((cc i j F.1) (S l)))
    have e (G : Gem) : E j w0 w0 (cc i j F.1 G) = cc i j F.1 G := by
      induction G using TensorProduct.induction_on <;> simp [*, E_comm h, E_E]
    simp only [ha, hb, mul_sum]; congr 1
    --> ⊢ ∑ i_1 ∈ s, -2 * c * (dt ((cc i j F.1) (v i_1 ⊗ₜ[ℝ] m i_1))) ((cc i j F.1) (S i_1)) = ∑ i_1 ∈ s, 2 * (dt ((((E i) w0) (v i_1)) F.1)) (-c • (((E j) (m i_1)) w0) ((cc i j F.1) (S i_1)))
    · congr! 1; rw [map_smul, ← E_adj, ← E_comm h]; simp; /-> x✝ : ι;  a✝ : x✝ ∈ s  ⊢ 2 * c * (dt ((((E i) w0) (v x✝)) ((((E j) w0) (m x✝)) F.1))) ((cc i j F.1) (S x✝)) = 2 * (c * (dt ((((E i) w0) (v x✝)) ((((E j) w0) (m x✝)) F.1))) ((cc i j F.1) (S x✝))) -/ ring
    --> ⊢ ∑ x ∈ s, ∑ i_1 ∈ s, c ^ 2 * (Y x i_1 * (ov (m x)) (m i_1) * (dt ((cc i j F.1) (S x))) ((cc i j F.1) (S i_1))) = …
    · congr! 2; simp only [map_smul, LinearMap.smul_apply, E_adj, E_E, e, smul_eq_mul]; /-> x✝¹ : ι;  a✝¹ : x✝¹ ∈ s;  x✝ : ι;  a✝ : x✝ ∈ s  ⊢ c ^ 2 * (Y x✝¹ x✝ * (ov (m x✝¹)) (m x✝) * (dt ((cc i j F.1) (S x✝¹))) ((cc i j F.1) (S x✝))) = Y x✝¹ x✝ * (-c * (-c * ((ov (m x✝¹)) (m x✝) * (dt ((cc i j F.1) (S x✝¹))) ((cc i j F.1) (S x✝))))) -/ ring
  have e1 : ∑ k ∈ s, G2 F.1 (v k ⊗ₜ m k) (S k) = ∑ i, ∑ j ∈ univ.erase i, a i j := by simp only [G2_apply, ha]; /-> ⊢ ∑ x ∈ s, ∑ i, ∑ j ∈ univ.erase i, (dt ((cc i j F.1) (v x ⊗ₜ[ℝ] m x))) ((cc i j F.1) (S x)) = ∑ x, ∑ x_1 ∈ univ.erase x, ∑ k ∈ s, (dt ((cc x x_1 F.1) (v k ⊗ₜ[ℝ] m k))) ((cc x x_1 F.1) (S k)) -/ sperm [1, 2, 0]
  have e2 : ∑ k ∈ s, ∑ l ∈ s, Y k l * ov (m k) (m l) * G2 F.1 (S k) (S l) = ∑ i, ∑ j ∈ univ.erase i, b i j := by simp only [G2_apply, hb, mul_sum]; /-> ⊢ ∑ x ∈ s, ∑ x_1 ∈ s, ∑ x_2, ∑ i ∈ univ.erase x_2, Y x x_1 * (ov (m x)) (m x_1) * (dt ((cc x_2 i F.1) (S x))) ((cc x_2 i F.1) (S x_1)) = ∑ x, ∑ x_1 ∈ univ.erase x, ∑ k ∈ s, ∑ l ∈ s, Y k l * (ov (m k)) (m l) * (dt ((cc x x_1 F.1) (S k))) ((cc x x_1 F.1) (S l)) -/ sperm [2, 3, 0, 1]
  have e3 : left lam ep T F = ∑ i, L i := by simp [left, hL, sum_add_distrib, Aop, g1, mul_sum, mul_assoc]
  rw [e1, e2, e3]
  --> ⊢ -2 * ∑ i, ∑ j ∈ univ.erase i, a i j - 5 / 2 * ∑ i, ∑ j ∈ univ.erase i, b i j ≤ ∑ i, L i
  simp (disch := decide) only [sum_erase_eq_sub (mem_univ _), Fin.sum_univ_five, fun i j h s => (z i j h s).1, fun i j h s => (z i j h s).2]
  have k2 (i j : Fin 5) (h : i < j) : -2 * a i j - 2 * a j i - 5 / 2 * (b i j + b j i) ≤ L i / 2 + L j / 3 := by linarith [key i j h.ne 2, key j i h.ne' 3, sy i j h]
  linarith [k2 0 3 (by decide), k2 1 3 (by decide), k2 2 3 (by decide), k2 0 4 (by decide), k2 1 4 (by decide), k2 2 4 (by decide)]

def up : Finset (Fin 5) := {0, 1, 2}
def dn : Finset (Fin 5) := {3, 4}
lemma sum_ud (f : Fin 5 → ℝ) : ∑ i, f i = ∑ i ∈ up, f i + ∑ i ∈ dn, f i := by simp [up, dn, Fin.sum_univ_five]; /-> ⊢ f 0 + f 1 + f 2 + f 3 + f 4 = f 0 + (f 1 + f 2) + (f 3 + f 4) -/ ring
def PosQ (c : ℝ) (T : Gem) : Prop := ∀ i F, fri i F T ≤ c * dt F F
def tr2 (F : NS) (u v : Sw) : Gem →ₗ[ℝ] ℝ := TensorProduct.lift ((G2 F).compl₁₂ ((TensorProduct.mk ℝ Sw Sw).flip u) ((TensorProduct.mk ℝ Sw Sw).flip v))
@[simp] lemma tr2_tmul (F u v a b) : tr2 F u v (a ⊗ₜ b) = G2 F (a ⊗ₜ u) (b ⊗ₜ v) := rfl
lemma PosQ.part {c T} (h : PosQ c T) (F u) : tr2 F u u T ≤ 4 * c * g1 F (u ⊗ₜ u) := by
  refine le_of_eq_of_le ?_ ((sum_le_sum (s := univ) fun i _ => sum_le_sum (s := univ.erase i) fun j _ => h i (E j w0 u F)).trans_eq ?_)
  --> ⊢ (tr2 F u u) T = ∑ i, ∑ i_1 ∈ univ.erase i, (fri i ((((E i_1) w0) u) F)) T
  · clear h
    induction T using TensorProduct.induction_on with
    --> ⊢ (tr2 F u u) 0 = ∑ i, ∑ i_1 ∈ univ.erase i, (fri i ((((E i_1) w0) u) F)) 0
    | zero => simp
    --> x✝ y✝ : Sw ⊗[ℝ] Sw;  a✝¹ : (tr2 F u u) x✝ = ∑ i, ∑ i_1 ∈ univ.erase i, (fri i ((((E i_1) w0) u) F)) x✝
    --> a✝ : (tr2 F u u) y✝ = ∑ i, ∑ i_1 ∈ univ.erase i, (fri i ((((E i_1) w0) u) F)) y✝
    --> ⊢ (tr2 F u u) (x✝ + y✝) = ∑ i, ∑ i_1 ∈ univ.erase i, (fri i ((((E i_1) w0) u) F)) (x✝ + y✝)
    | add => simp only [map_add, sum_add_distrib, *]
    | tmul a b =>
      --> a b : Sw
      --> ⊢ (tr2 F u u) (a ⊗ₜ[ℝ] b) = ∑ i, ∑ i_1 ∈ univ.erase i, (fri i ((((E i_1) w0) u) F)) (a ⊗ₜ[ℝ] b)
      rw [tr2_tmul, G2_tmul]; refine sum_congr rfl fun i _ => sum_congr rfl fun j h => ?_
      --> i : Fin 5;  x✝ : i ∈ univ;  j : Fin 5;  h : j ∈ univ.erase i
      --> ⊢ (dt F) ((((E i) a) b) ((((E j) u) u) F)) = (fri i ((((E j) w0) u) F)) (a ⊗ₜ[ℝ] b)
      have h := (ne_of_mem_erase h).symm
      --> h : i ≠ j
      rw [fri_tmul, E_comm h, E_comm h, dt_ww]
  --> ⊢ ∑ i, ∑ i ∈ univ.erase i, c * (dt ((((E i) w0) u) F)) ((((E i) w0) u) F) = 4 * c * (g1 F) (u ⊗ₜ[ℝ] u)
  · rw [off_comm]; /-> ⊢ ∑ i, ∑ j ∈ univ.erase i, c * (dt ((((E i) w0) u) F)) ((((E i) w0) u) F) = 4 * c * (g1 F) (u ⊗ₜ[ℝ] u) -/ simp [dt_ww, g1, mul_sum, mul_assoc]
lemma PosQ.hole {c T} (h : PosQ c T) {F} (aF : F ∈ AS) (u) :
    4 * c * g1 F (u ⊗ₜ u) - tr2 F u u T ≤ 2 * ov u u * (5 * c * dt F F - g1 F T) := by
  let O (i : Fin 5) : Gem →ₗ[ℝ] NS →ₗ[ℝ] NS := TensorProduct.lift (E i)
  have o1 (i : Fin 5) (G : NS) (T : Gem) : fri i G T = dt G (O i T G) := by induction T using TensorProduct.induction_on <;> simp [O, *]
  have o2 {i j : Fin 5} (n : j ≠ i) (G : NS) (T : Gem) : E j u u (O i T G) = O i T (E j u u G) := by induction T using TensorProduct.induction_on <;> simp [O, *, E_comm n]
  have o3 (T : Gem) : tr2 F u u T = ∑ i, ∑ j ∈ univ.erase i, dt F (O i T (E j u u F)) := by
    induction T using TensorProduct.induction_on <;> simp [-sum_erase_eq_sub, O, G2_tmul, sum_add_distrib, *]
  have key (i : Fin 5) (s : Finset (Fin 5)) (hi : ∀ j ∈ s, j ≠ i) (hs : ∀ j ∈ s, ∀ k ∈ s, Same j k) :
      ∑ j ∈ s, (c * dt F (E j u u F) - dt F (O i T (E j u u F))) ≤ ov u u * (c * dt F F - fri i F T) := by
    rcases (ov_nn u).eq_or_lt with z | z
    --> z : 0 = (ov u) u
    · have : u = 0 := by
        rw [ov_apply, eq_comm, MeasureTheory.integral_eq_zero_iff_of_nonneg (fun _ => mul_self_nonneg _) (ov_int u u)] at z
        --> z : (fun x => u x * u x) =ᵐ[volume] 0
        ext x; /-> x : Space  ⊢ u x = 0 x -/ exact mul_self_eq_zero.1 (congrFun (((u.continuous.mul u.continuous).ae_eq_iff_eq _ continuous_const).1 z) x)
      simp [this]
    --> z : 0 < (ov u) u
    let R : NS →ₗ[ℝ] NS := ov u u • LinearMap.id - ∑ j ∈ s, E j u u
    have r0 (G) : R G = ov u u • G - ∑ j ∈ s, E j u u G := by simp [R]
    have r1 (G K) : dt (R G) K = dt G (R K) := by simp [r0, E_adj]
    have r2 (G) : R (O i T G) = O i T (R G) := by simp only [r0, map_sub, map_smul, map_sum]; congr! 2 with j hj; /-> j : Fin 5;  hj : j ∈ s  ⊢ (((E j) u) u) (((O i) T) G) = ((O i) T) ((((E j) u) u) G) -/ exact o2 (hi j hj) ..
    have r3 : R (R F) = ov u u • R F := by
      rw [r0 (R F), sub_eq_self]; refine sum_eq_zero fun j hj => ?_
      --> j : Fin 5;  hj : j ∈ s  ⊢ (((E j) u) u) (R F) = 0
      rw [r0, map_sub, map_sum, sum_eq_single_of_mem j hj fun k hk n => ?_]; /-> ⊢ (((E j) u) u) ((ov u) u • F) - (((E j) u) u) ((((E j) u) u) F) = 0 -/ simp [E_E]
      --> k : Fin 5;  hk : k ∈ s;  n : k ≠ j  ⊢ (((E j) u) u) ((((E k) u) u) F) = 0
      ext x; have := DFunLike.congr_fun (AS_E aF n.symm (hs j hj k hk) u u u u) x; simp at this ⊢; /-> x : Cfg;  this : ((((E j) u) u) ((((E k) u) u) F)) x = -((((E j) u) u) ((((E k) u) u) F)) x  ⊢ ((((E j) u) u) ((((E k) u) u) F)) x = 0 -/ linarith
    have := h i (R F)
    --> this : (fri i (R F)) T ≤ c * (dt (R F)) (R F)
    rw [o1, r1, r1, r2, r3] at this
    --> this : (dt F) (((O i) T) ((ov u) u • R F)) ≤ c * (dt F) ((ov u) u • R F)
    simp only [map_smul, smul_eq_mul, mul_left_comm c] at this
    --> this : (ov u) u * (dt F) (((O i) T) (R F)) ≤ (ov u) u * (c * (dt F) (R F))
    have := le_of_mul_le_mul_left this z
    --> this : (dt F) (((O i) T) (R F)) ≤ c * (dt F) (R F)
    simp only [r0, map_sub, map_smul, map_sum, smul_eq_mul] at this
    --> this : (ov u) u * (dt F) (((O i) T) F) - ∑ x ∈ s, (dt F) (((O i) T) ((((E x) u) u) F)) ≤ c * ((ov u) u * (dt F) F - ∑ x ∈ s, (dt F) ((((E x) u) u) F))
    rw [sum_sub_distrib, ← mul_sum, o1]; /-> ⊢ c * ∑ i ∈ s, (dt F) ((((E i) u) u) F) - ∑ x ∈ s, (dt F) (((O i) T) ((((E x) u) u) F)) ≤ (ov u) u * (c * (dt F) F - (dt F) (((O i) T) F)) -/ linarith
  have := sum_le_sum (s := univ) fun i _ => add_le_add (key i (up.erase i) (fun _ => ne_of_mem_erase) (by revert i; decide)) (key i (dn.erase i) (fun _ => ne_of_mem_erase) (by revert i; /-> ⊢ ∀ i ∈ univ, ∀ j ∈ dn.erase i, ∀ k ∈ dn.erase i, Same j k -/ decide))
  --> this : ∑ i, (∑ j ∈ up.erase i, (c * (dt F) ((((E j) u) u) F) - (dt F) (((O i) T) ((((E j) u) u) F))) + ∑ j ∈ dn.erase i, (c * (dt F) ((((E j) u) u) F) - (dt F) (((O i) T) ((((E j) u) u) F)))) ≤ ∑ i, ((ov u) u * (c * (dt F) F - (fri i F) T) + (ov u) u * (c * (dt F) F - (fri i F) T))
  have e (i : Fin 5) (f : Fin 5 → ℝ) : ∑ j ∈ up.erase i, f j + ∑ j ∈ dn.erase i, f j = ∑ j ∈ univ.erase i, f j := by
    rw [← sum_union (by revert i; decide)]; congr 1; revert i; /-> ⊢ ∀ (i : Fin 5), up.erase i ∪ dn.erase i = univ.erase i -/ decide
  simp only [e] at this
  --> this : ∑ x, ∑ j ∈ univ.erase x, (c * (dt F) ((((E j) u) u) F) - (dt F) (((O x) T) ((((E j) u) u) F))) ≤ …
  simp only [sum_sub_distrib, ← o3] at this
  --> this : ∑ x, ∑ x ∈ univ.erase x, c * (dt F) ((((E x) u) u) F) - (tr2 F u u) T ≤ …
  simp [sum_add_distrib, ← mul_sum] at this
  --> this : c * (5 * ∑ i, (dt F) ((((E i) u) u) F) - ∑ i, (dt F) ((((E i) u) u) F)) ≤ (ov u) u * (5 * (c * (dt F) F) - ∑ x, (fri x F) T) + (ov u) u * (5 * (c * (dt F) F) - ∑ x, (fri x F) T) + (tr2 F u u) T
  simp [g1]; /-> ⊢ 4 * c * ∑ c, (dt F) ((((E c) u) u) F) ≤ 2 * (ov u) u * (5 * c * (dt F) F - ∑ c, (fri c F) T) + (tr2 F u u) T -/ linarith
lemma bessel {n} {u : ℕ → Sw} {d : ℕ → ℝ} {c : ℝ} {M : ℕ → ℕ → ℝ} (hc : 0 ≤ c) (h : PS (range n) fun k l => (if k = l then d k else 0) - d k * d l * ov (u k) (u l))
    (hM : PS (range n) fun k l => (if k = l then c * d k else 0) - M k l) : PosQ c (∑ k ∈ range n, ∑ l ∈ range n, M k l • u k ⊗ₜ u l) := fun i F => by
  --> ⊢ (fri i F) (∑ k ∈ range n, ∑ l ∈ range n, M k l • u k ⊗ₜ[ℝ] u l) ≤ c * (dt F) F
  have a := dt_nn (F - ∑ k ∈ range n, d k • E i (u k) (u k) F)
  --> a : 0 ≤ (dt (F - ∑ k ∈ range n, d k • (((E i) (u k)) (u k)) F)) (F - ∑ k ∈ range n, d k • (((E i) (u k)) (u k)) F)
  have b := h.dt fun k => E i w0 (u k) F
  --> b : 0 ≤ ∑ a ∈ range n, ∑ b ∈ range n, ((if a = b then d a else 0) - d a * d b * (ov (u a)) (u b)) * (dt ((((E i) w0) (u a)) F)) ((((E i) w0) (u b)) F)
  have e := hM.dt fun k => E i w0 (u k) F
  --> e : 0 ≤ ∑ a ∈ range n, ∑ b ∈ range n, ((if a = b then c * d a else 0) - M a b) * (dt ((((E i) w0) (u a)) F)) ((((E i) w0) (u b)) F)
  simp +contextual only [dt_ww, sub_mul, sum_sub_distrib, ite_mul, zero_mul, sum_ite_eq, if_true, mul_assoc c, ← mul_sum] at b e
  --> b : 0 ≤ ∑ x ∈ range n, d x * (dt F) ((((E i) (u x)) (u x)) F) - ∑ x ∈ range n, ∑ x_1 ∈ range n, d x * d x_1 * (ov (u x)) (u x_1) * (dt F) ((((E i) (u x)) (u x_1)) F)
  --> e : 0 ≤ c * ∑ i_1 ∈ range n, d i_1 * (dt F) ((((E i) (u i_1)) (u i_1)) F) - ∑ x ∈ range n, ∑ x_1 ∈ range n, M x x_1 * (dt F) ((((E i) (u x)) (u x_1)) F)
  simp only [map_sub, map_sum, map_smul, LinearMap.sub_apply, LinearMap.sum_apply, LinearMap.smul_apply, E_adj, E_E, smul_eq_mul, fri_tmul, mul_sub, sum_sub_distrib] at a ⊢
  --> a : 0 ≤ (dt F) F - ∑ x ∈ range n, d x * (dt F) ((((E i) (u x)) (u x)) F) - (∑ x ∈ range n, d x * (dt F) ((((E i) (u x)) (u x)) F) - ∑ x ∈ range n, d x * ∑ x_1 ∈ range n, d x_1 * ((ov (u x_1)) (u x) * (dt F) ((((E i) (u x_1)) (u x)) F)))
  --> ⊢ ∑ x ∈ range n, ∑ x_1 ∈ range n, M x x_1 * (dt F) ((((E i) (u x)) (u x_1)) F) ≤ c * (dt F) F
  have : ∑ l ∈ range n, d l * ∑ k ∈ range n, d k * (ov (u k) (u l) * dt F (E i (u k) (u l) F)) = ∑ k ∈ range n, ∑ l ∈ range n, d k * d l * ov (u k) (u l) * dt F (E i (u k) (u l) F) := by
    simp only [mul_sum]; rw [sum_comm]; congr! 2; /-> a✝¹ : x✝¹ ∈ range n;  a✝ : x✝ ∈ range n  ⊢ d x✝ * (d x✝¹ * ((ov (u x✝¹)) (u x✝) * (dt F) ((((E i) (u x✝¹)) (u x✝)) F))) = d x✝¹ * d x✝ * (ov (u x✝¹)) (u x✝) * (dt F) ((((E i) (u x✝¹)) (u x✝)) F) -/ ring
  nlinarith
def Qp (m : ℕ) (f : ℕ → Sw) (i : Fin 5) : NS →ₗ[ℝ] NS := ∑ p ∈ range m, E i (f p) (f p)
lemma Qp_adj (m f i F G) : dt (Qp m f i F) G = dt F (Qp m f i G) := by simp [Qp, E_adj]
lemma Qp_comm {i j} (h : i ≠ j) (m n f F) : Qp m f i (Qp n f j F) = Qp n f j (Qp m f i F) := by simp [Qp, E_comm h]; /-> ⊢ ∑ x ∈ range n, ∑ x_1 ∈ range m, (((E j) (f x)) (f x)) ((((E i) (f x_1)) (f x_1)) F) = ∑ x ∈ range m, ∑ c ∈ range n, (((E j) (f c)) (f c)) ((((E i) (f x)) (f x)) F) -/ exact sum_comm
lemma ON.idem {m f} (h : ON m f) (i F) : Qp m f i (Qp m f i F) = Qp m f i F := by
  simp only [Qp, LinearMap.sum_apply, map_sum, E_E]; refine sum_congr rfl fun p hp => ?_
  --> p : ℕ;  hp : p ∈ range m
  --> ⊢ ∑ x ∈ range m, (ov (f x)) (f p) • (((E i) (f x)) (f p)) F = (((E i) (f p)) (f p)) F
  rw [sum_congr rfl fun q hq => by rw [h q (mem_range.1 hq) p (mem_range.1 hp)]]; /-> ⊢ ∑ q ∈ range m, (if q = p then 1 else 0) • (((E i) (f q)) (f p)) F = (((E i) (f p)) (f p)) F -/ simp [hp]
lemma ON.pos {m f} (h : ON m f) (i F) : dt F (Qp m f i F) ≤ dt F F := by
  have := dt_nn (F - Qp m f i F)
  --> this : 0 ≤ (dt (F - (Qp m f i) F)) (F - (Qp m f i) F)
  simp only [map_sub, LinearMap.sub_apply, Qp_adj, h.idem] at this; /-> this : 0 ≤ (dt F) F - (dt F) ((Qp m f i) F) - ((dt F) ((Qp m f i) F) - (dt F) ((Qp m f i) F)) -/ linarith
lemma ON.posQ {m f} (h : ON m f) : PosQ 1 (∑ p ∈ range m, f p ⊗ₜ f p) := fun i F => by simpa [Qp] using h.pos i F
lemma ON.X3 {m f} (h : ON m f) (F) : 0 ≤ 20 * dt F F - 8 * ∑ p ∈ range m, g1 F (f p ⊗ₜ f p) + ∑ p ∈ range m, ∑ q ∈ range m, G2 F (f p ⊗ₜ f q) (f p ⊗ₜ f q) := by
  have k (i j : Fin 5) (n : j ≠ i) : 0 ≤ dt F F - dt F (Qp m f i F) - dt F (Qp m f j F) + dt F (Qp m f i (Qp m f j F)) := by
    have := h.pos i (F - Qp m f j F)
    --> this : (dt (F - (Qp m f j) F)) ((Qp m f i) (F - (Qp m f j) F)) ≤ (dt (F - (Qp m f j) F)) (F - (Qp m f j) F)
    simp only [map_sub, LinearMap.sub_apply, Qp_adj, Qp_comm n, h.idem] at this; /-> this : (dt F) ((Qp m f i) F) - (dt F) ((Qp m f i) ((Qp m f j) F)) - ((dt F) ((Qp m f i) ((Qp m f j) F)) - (dt F) ((Qp m f i) ((Qp m f j) F))) ≤ (dt F) F - (dt F) ((Qp m f j) F) - ((dt F) ((Qp m f j) F) - (dt F) ((Qp m f j) F)) -/ linarith
  refine (sum_nonneg (s := univ) fun i _ => sum_nonneg (s := univ.erase i) fun j hj => k i j (ne_of_mem_erase hj)).trans_eq ?_
  --> ⊢ ∑ i, ∑ i_1 ∈ univ.erase i, ((dt F) F - (dt F) ((Qp m f i) F) - (dt F) ((Qp m f i_1) F) + (dt F) ((Qp m f i) ((Qp m f i_1) F))) = …
  simp only [sum_add_distrib]; congr 1
  --> ⊢ ∑ x, ∑ x_1 ∈ univ.erase x, ((dt F) F - (dt F) ((Qp m f x) F) - (dt F) ((Qp m f x_1) F)) = …
  · have : ∑ p ∈ range m, g1 F (f p ⊗ₜ f p) = ∑ i, dt F (Qp m f i F) := by simp [g1, Qp]; /-> ⊢ ∑ p ∈ range m, ∑ c, (dt F) ((((E c) (f p)) (f p)) F) = ∑ x, ∑ x_1 ∈ range m, (dt F) ((((E x) (f x_1)) (f x_1)) F) -/ exact sum_comm
    rw [this]; simp [← mul_sum]; /-> ⊢ 5 * (4 * (dt F) F) - 4 * ∑ x, (dt F) ((Qp m f x) F) - (5 * ∑ x, (dt F) ((Qp m f x) F) - ∑ x, (dt F) ((Qp m f x) F)) = 20 * (dt F) F - 8 * ∑ x, (dt F) ((Qp m f x) F) -/ ring
  --> ⊢ ∑ x, ∑ x_1 ∈ univ.erase x, (dt F) ((Qp m f x) ((Qp m f x_1) F)) = …
  · simp only [G2_tmul, Qp, LinearMap.sum_apply, map_sum]; /-> ⊢ ∑ x, ∑ x_1 ∈ univ.erase x, ∑ x_2 ∈ range m, ∑ x_3 ∈ range m, (dt F) ((((E x) (f x_3)) (f x_3)) ((((E x_1) (f x_2)) (f x_2)) F)) = ∑ x ∈ range m, ∑ x_1 ∈ range m, ∑ i, ∑ j ∈ univ.erase i, (dt F) ((((E i) (f x)) (f x)) ((((E j) (f x_1)) (f x_1)) F)) -/ sperm [3, 2, 0, 1]
lemma GT_pos {ι : Type} (s : Finset ι) (u v : ι → Sw) {F} (aF : F ∈ AS) :
    PS s fun a b => 3 * (ov (u a) (u b) * g1 F (v a ⊗ₜ v b)) - G2 F (v a ⊗ₜ u b) (u a ⊗ₜ v b) - 2 * G2 F (v a ⊗ₜ u b) (v b ⊗ₜ u a) := fun x => by
  --> ⊢ 0 ≤ ∑ a ∈ s, ∑ b ∈ s, x a * (fun a b => 3 * ((ov (u a)) (u b) * (g1 F) (v a ⊗ₜ[ℝ] v b)) - ((G2 F) (v a ⊗ₜ[ℝ] u b)) (u a ⊗ₜ[ℝ] v b) - 2 * ((G2 F) (v a ⊗ₜ[ℝ] u b)) (v b ⊗ₜ[ℝ] u a)) a b * x b
  let g (i : Fin 5) : NS := ∑ a ∈ s, x a • E i (u a) (v a) F
  obtain ⟨G, hG⟩ : ∃ G : Fin 5 → Fin 5 → ℝ, ∀ i j, dt (g i) (g j) = G i j := ⟨_, fun _ _ => rfl⟩
  obtain ⟨K, hK⟩ : ∃ K : Fin 5 → Fin 5 → ℝ, ∀ i j, dt (g i) (Pm (Equiv.swap i j) (g i)) = K i j := ⟨_, fun _ _ => rfl⟩
  have same (i j : Fin 5) (h : i ≠ j) (sm : Same i j) : K i j = -G i j := by
    rw [← hK, ← hG, ← map_neg]; congr 1; /-> ⊢ (Pm (Equiv.swap i j)) (g i) = -g j -/ simp [g, Pm_E, aF i j h sm]
  have fl (i : Fin 5) (t : Finset (Fin 5)) (ht : ∀ j ∈ t, ∀ k ∈ t, j ≠ k → Same j k ∧ Equiv.swap j k i = i ∧ Equiv.swap i j * Equiv.swap i k = Equiv.swap i k * Equiv.swap j k) : ∑ j ∈ t, K i j ≤ G i i := by
    simp only [← hK, ← hG]
    --> ⊢ ∑ x ∈ t, (dt (g i)) ((Pm (Equiv.swap i x)) (g i)) ≤ (dt (g i)) (g i)
    refine star_ineq dt dt_nn dt_symm t _ _ (fun j => Pm_dt ..) fun j hj k hk n => ?_
    --> j : Fin 5;  hj : j ∈ t;  k : Fin 5;  hk : k ∈ t;  n : j ≠ k
    --> ⊢ (dt ((Pm (Equiv.swap i j)) (g i))) ((Pm (Equiv.swap i k)) (g i)) = -(dt (g i)) ((Pm (Equiv.swap i k)) (g i))
    obtain ⟨a, b, c⟩ := ht j hj k hk n
    --> a : Same j k;  b : (Equiv.swap j k) i = i
    --> c : Equiv.swap i j * Equiv.swap i k = Equiv.swap i k * Equiv.swap j k
    have : Pm (Equiv.swap j k) (g i) = -g i := by simp [g, Pm_E, aF j k n a, b]
    rw [← Pm_dt (Equiv.swap i j), Pm_Pm, Pm_Pm, c, ← Pm_Pm _ (Equiv.swap j k), this, Equiv.swap_mul_self, map_neg, map_neg]; /-> ⊢ -(dt ((Pm 1) (g i))) ((Pm (Equiv.swap i k)) (g i)) = -(dt (g i)) ((Pm (Equiv.swap i k)) (g i)) -/ rfl
  have z := dt_nn (g 0 + g 1 + g 2 - g 3 - g 4)
  --> z : 0 ≤ (dt (g 0 + g 1 + g 2 - g 3 - g 4)) (g 0 + g 1 + g 2 - g 3 - g 4)
  simp only [map_add, map_sub, LinearMap.add_apply, LinearMap.sub_apply, hG] at z
  --> z : 0 ≤ G 0 0 + G 1 0 + G 2 0 - G 3 0 - G 4 0 + (G 0 1 + G 1 1 + G 2 1 - G 3 1 - G 4 1) + (G 0 2 + G 1 2 + G 2 2 - G 3 2 - G 4 2) - (G 0 3 + G 1 3 + G 2 3 - G 3 3 - G 4 3) - (G 0 4 + G 1 4 + G 2 4 - G 3 4 - G 4 4)
  have : 0 ≤ ∑ i, (3 * G i i - ∑ j ∈ univ.erase i, (G i j + 2 * K i j)) := by
    have a0 := fl 0 dn (by decide); have a1 := fl 1 dn (by decide); have a2 := fl 2 dn (by decide); have a3 := fl 3 up (by decide); have a4 := fl 4 up (by decide)
    --> a0 : ∑ j ∈ dn, K 0 j ≤ G 0 0;  a1 : ∑ j ∈ dn, K 1 j ≤ G 1 1;  a2 : ∑ j ∈ dn, K 2 j ≤ G 2 2
    --> a3 : ∑ j ∈ up, K 3 j ≤ G 3 3;  a4 : ∑ j ∈ up, K 4 j ≤ G 4 4
    simp [up, dn] at a0 a1 a2 a3 a4
    --> a0 : K 0 3 + K 0 4 ≤ G 0 0;  a1 : K 1 3 + K 1 4 ≤ G 1 1;  a2 : K 2 3 + K 2 4 ≤ G 2 2
    --> a3 : K 3 0 + (K 3 1 + K 3 2) ≤ G 3 3;  a4 : K 4 0 + (K 4 1 + K 4 2) ≤ G 4 4
    simp (disch := decide) only [sum_erase_eq_sub (mem_univ _), Fin.sum_univ_five, same]; linarith
  refine this.trans_eq ?_
  --> ⊢ ∑ i, (3 * G i i - ∑ j ∈ univ.erase i, (G i j + 2 * K i j)) = …
  have ex (y z : ι → NS) : dt (∑ a ∈ s, x a • y a) (∑ a ∈ s, x a • z a) = ∑ a ∈ s, ∑ b ∈ s, x a * dt (y a) (z b) * x b := by
    simp [mul_sum]; rw [sum_comm]; congr! 2; /-> x✝¹ : ι;  a✝¹ : x✝¹ ∈ s;  x✝ : ι;  a✝ : x✝ ∈ s  ⊢ x x✝ * (x x✝¹ * (dt (y x✝¹)) (z x✝)) = x x✝¹ * (dt (y x✝¹)) (z x✝) * x x✝ -/ ring
  trans ∑ i, ∑ a ∈ s, ∑ b ∈ s, (3 * (x a * (ov (u a) (u b) * dt F (E i (v a) (v b) F)) * x b) - ∑ j ∈ univ.erase i, (x a * dt F (E i (v a) (u a) (E j (u b) (v b) F)) * x b + 2 * (x a * dt F (E i (v a) (v b) (E j (u b) (u a) F)) * x b)))
  --> ⊢ … = ∑ i, ∑ a ∈ s, ∑ b ∈ s, (3 * (x a * ((ov (u a)) (u b) * (dt F) ((((E i) (v a)) (v b)) F)) * x b) - ∑ j ∈ univ.erase i, (x a * (dt F) ((((E i) (v a)) (u a)) ((((E j) (u b)) (v b)) F)) * x b + 2 * (x a * (dt F) ((((E i) (v a)) (v b)) ((((E j) (u b)) (u a)) F)) * x b)))
  · refine sum_congr rfl fun i _ => ?_
    --> i : Fin 5;  x✝ : i ∈ univ  ⊢ 3 * G i i - … = …
    simp only [sum_sub_distrib]; congr 1
    --> ⊢ 3 * G i i = ∑ x_1 ∈ s, ∑ x_2 ∈ s, 3 * (x x_1 * ((ov (u x_1)) (u x_2) * (dt F) ((((E i) (v x_1)) (v x_2)) F)) * x x_2)
    · simp only [← hG, g, ex, E_adj, E_E, map_smul, smul_eq_mul, mul_sum]
    --> ⊢ … = ∑ x_1 ∈ s, ∑ x_2 ∈ s, ∑ j ∈ univ.erase i, (x x_1 * (dt F) ((((E i) (v x_1)) (u x_1)) ((((E j) (u x_2)) (v x_2)) F)) * x x_2 + 2 * (x x_1 * (dt F) ((((E i) (v x_1)) (v x_2)) ((((E j) (u x_2)) (u x_1)) F)) * x x_2))
    · symm; sperm [2, 0, 1]; refine sum_congr rfl fun j hj => ?_
      --> j : Fin 5;  hj : j ∈ univ.erase i  ⊢ ∑ x_1 ∈ s, ∑ x_2 ∈ s, … = G i j + 2 * K i j
      simp only [← hG, ← hK, g, map_sum (Pm _), map_smul, ex, Pm_E, E_adj, Equiv.swap_apply_left, E_swap (ne_of_mem_erase hj).symm, mul_sum, sum_add_distrib]
  --> ⊢ ∑ i, ∑ a ∈ s, ∑ b ∈ s, (3 * (x a * ((ov (u a)) (u b) * (dt F) ((((E i) (v a)) (v b)) F)) * x b) - ∑ j ∈ univ.erase i, (x a * (dt F) ((((E i) (v a)) (u a)) ((((E j) (u b)) (v b)) F)) * x b + 2 * (x a * (dt F) ((((E i) (v a)) (v b)) ((((E j) (u b)) (u a)) F)) * x b))) = …
  · sperm [1, 2, 0]; congr! 2
    --> x✝¹ : ι;  a✝¹ : x✝¹ ∈ s;  x✝ : ι;  a✝ : x✝ ∈ s
    --> ⊢ ∑ x_1, (3 * (x x✝¹ * ((ov (u x✝¹)) (u x✝) * (dt F) ((((E x_1) (v x✝¹)) (v x✝)) F)) * x x✝) - ∑ j ∈ univ.erase x_1, (x x✝¹ * (dt F) ((((E x_1) (v x✝¹)) (u x✝¹)) ((((E j) (u x✝)) (v x✝)) F)) * x x✝ + 2 * (x x✝¹ * (dt F) ((((E x_1) (v x✝¹)) (v x✝)) ((((E j) (u x✝)) (u x✝¹)) F)) * x x✝))) = x x✝¹ * … x✝¹ x✝ * x x✝
    simp only [g1_tmul, G2_tmul, e1_apply, map_sum, sum_sub_distrib, sum_add_distrib, ← mul_sum, ← sum_mul]; ring
lemma T2a_pos {ι : Type} (s : Finset ι) (u : ι → Sw) (y : ι → NS) : PS s fun a b => dt (y a) (e1 (u a) (u b) (y b)) := fun x => by
  --> ⊢ 0 ≤ ∑ a ∈ s, ∑ b ∈ s, x a * (fun a b => (dt (y a)) ((e1 (u a) (u b)) (y b))) a b * x b
  refine (sum_nonneg (s := univ) fun i _ => dt_nn (∑ a ∈ s, x a • E i w0 (u a) (y a))).trans_eq ?_
  --> ⊢ ∑ i, (dt (∑ a ∈ s, x a • (((E i) w0) (u a)) (y a))) (∑ a ∈ s, x a • (((E i) w0) (u a)) (y a)) = …
  simp only [map_sum, map_smul, LinearMap.sum_apply, LinearMap.smul_apply, dt_ww, smul_eq_mul, e1_apply, mul_sum, sum_mul]
  --> ⊢ ∑ x_1, ∑ x_2 ∈ s, ∑ i ∈ s, x x_2 * (x i * (dt (y i)) ((((E x_1) (u i)) (u x_2)) (y x_2))) = ∑ x_1 ∈ s, ∑ x_2 ∈ s, ∑ i, x x_1 * (dt (y x_1)) ((((E i) (u x_1)) (u x_2)) (y x_2)) * x x_2
  sperm [2, 1, 0]; congr! 3; /-> x✝² : ι;  a✝² : x✝² ∈ s;  x✝¹ : ι;  a✝¹ : x✝¹ ∈ s;  x✝ : Fin 5;  a✝ : x✝ ∈ univ  ⊢ x x✝¹ * (x x✝² * (dt (y x✝²)) ((((E x✝) (u x✝²)) (u x✝¹)) (y x✝¹))) = x x✝² * (dt (y x✝²)) ((((E x✝) (u x✝²)) (u x✝¹)) (y x✝¹)) * x x✝¹ -/ ring
lemma T2b_pos {ι : Type} (s : Finset ι) (u : ι → Sw) (y : ι → NS) (h : ∀ a, y a ∈ AS) :
    PS s fun a b => 2 * ov (u a) (u b) * dt (y b) (y a) - dt (y b) (e1 (u a) (u b) (y a)) := fun x => by
  --> ⊢ 0 ≤ ∑ a ∈ s, ∑ b ∈ s, x a * (fun a b => 2 * (ov (u a)) (u b) * (dt (y b)) (y a) - (dt (y b)) ((e1 (u a) (u b)) (y a))) a b * x b
  have k := pauli_vec s (fun a => x a • y a) u fun a => AS.smul_mem _ (h a)
  --> k : ∀ (s_1 : Finset (Fin 5)), (∀ j ∈ s_1, ∀ k ∈ s_1, Same j k) → ∑ j ∈ s_1, ∑ p ∈ s, ∑ q ∈ s, (dt (x p • y p)) ((((E j) (u q)) (u p)) (x q • y q)) ≤ ∑ p ∈ s, ∑ q ∈ s, (dt (x p • y p)) (x q • y q) * (ov (u p)) (u q)
  have := add_le_add (k up (by decide)) (k dn (by decide))
  --> this : ∑ j ∈ up, ∑ p ∈ s, ∑ q ∈ s, (dt (x p • y p)) ((((E j) (u q)) (u p)) (x q • y q)) + ∑ j ∈ dn, ∑ p ∈ s, ∑ q ∈ s, (dt (x p • y p)) ((((E j) (u q)) (u p)) (x q • y q)) ≤ ∑ p ∈ s, ∑ q ∈ s, (dt (x p • y p)) (x q • y q) * (ov (u p)) (u q) + ∑ p ∈ s, ∑ q ∈ s, (dt (x p • y p)) (x q • y q) * (ov (u p)) (u q)
  rw [← sum_ud, ← sub_nonneg] at this
  --> this : 0 ≤ … - ∑ i, ∑ p ∈ s, ∑ q ∈ s, (dt (x p • y p)) ((((E i) (u q)) (u p)) (x q • y q))
  refine this.trans_eq ?_
  --> ⊢ ∑ p ∈ s, ∑ q ∈ s, (dt (x p • y p)) (x q • y q) * (ov (u p)) (u q) + ∑ p ∈ s, ∑ q ∈ s, (dt (x p • y p)) (x q • y q) * (ov (u p)) (u q) - ∑ i, ∑ p ∈ s, ∑ q ∈ s, (dt (x p • y p)) ((((E i) (u q)) (u p)) (x q • y q)) = …
  rw [sum_comm (s := univ)]; simp only [sum_comm (s := univ) (t := s), ← sum_add_distrib, ← sum_sub_distrib]; congr! 2 with a _ b _
  --> a : ι;  a✝¹ : a ∈ s;  b : ι;  a✝ : b ∈ s
  --> ⊢ (dt (x a • y a)) (x b • y b) * (ov (u a)) (u b) + (dt (x a • y a)) (x b • y b) * (ov (u a)) (u b) - ∑ x_1, (dt (x a • y a)) ((((E x_1) (u b)) (u a)) (x b • y b)) = x a * (… - (dt (y b)) ((e1 (u a) (u b)) (y a))) * x b
  rw [dt_symm (y b), dt_symm (y b), e1_adj]; simp [e1_apply, ← mul_sum]; /-> ⊢ x b * (x a * (dt (y a)) (y b)) * (ov (u a)) (u b) + x b * (x a * (dt (y a)) (y b)) * (ov (u a)) (u b) - x b * (x a * ∑ i, (dt (y a)) ((((E i) (u b)) (u a)) (y b))) = x a * (2 * (ov (u a)) (u b) * (dt (y a)) (y b) - ∑ i, (dt (y a)) ((((E i) (u b)) (u a)) (y b))) * x b -/ ring
lemma GS_pos {ι : Type} (s : Finset ι) (y : ι → NS) : PS s fun a b => dt (y a) (y b) := fun x => by
  --> ⊢ 0 ≤ ∑ a ∈ s, ∑ b ∈ s, x a * (fun a b => (dt (y a)) (y b)) a b * x b
  refine (dt_nn (∑ a ∈ s, x a • y a)).trans_eq ?_
  --> ⊢ (dt (∑ a ∈ s, x a • y a)) (∑ a ∈ s, x a • y a) = …
  simp [mul_sum]; rw [sum_comm]; congr! 2; /-> x✝¹ : ι;  a✝¹ : x✝¹ ∈ s;  x✝ : ι;  a✝ : x✝ ∈ s  ⊢ x x✝ * (x x✝¹ * (dt (y x✝¹)) (y x✝)) = x x✝¹ * (dt (y x✝¹)) (y x✝) * x x✝ -/ ring
def Gr (Z : ℕ → ℕ → ℝ) : Prop := ∀ (ι : Type) (s : Finset ι) (K : ι → ι → ℝ) (p : ι → ℕ), PS s K → 0 ≤ ∑ a ∈ s, ∑ b ∈ s, Z (p a) (p b) * K a b
lemma Gr.mk {Z : ℕ → ℕ → ℝ} (cl rk : ℕ → ℕ) (L : ℕ → ℕ → ℝ) (h : ∀ a b, Z a b = if cl a = cl b then ∑ k ∈ range (rk (cl a)), L a k * L b k else 0) : Gr Z := fun ι s K p hK => by
  --> ⊢ 0 ≤ ∑ a ∈ s, ∑ b ∈ s, Z (p a) (p b) * K a b
  refine (sum_nonneg (s := s.image fun a => cl (p a)) fun c _ => sum_nonneg (s := range (rk c)) fun k _ => hK fun a => if cl (p a) = c then L (p a) k else 0).trans_eq ?_
  --> ⊢ (∑ i ∈ image (fun a => cl (p a)) s, ∑ i_1 ∈ range (rk i), ∑ a ∈ s, ∑ b ∈ s, (if cl (p a) = i then L (p a) i_1 else 0) * K a b * if cl (p b) = i then L (p b) i_1 else 0) = …
  simp only [sum_comm (s := range _) (t := s)]; sperm [1, 2, 0]
  --> ⊢ (∑ x ∈ s, ∑ y ∈ s, ∑ x_1 ∈ image (fun a => cl (p a)) s, ∑ x_2 ∈ range (rk x_1), (if cl (p x) = x_1 then L (p x) x_2 else 0) * K x y * if cl (p y) = x_1 then L (p y) x_2 else 0) = …
  refine sum_congr rfl fun a ha => sum_congr rfl fun b _ => ?_
  --> a : ι;  ha : a ∈ s;  b : ι;  x✝ : b ∈ s
  --> ⊢ (∑ x ∈ image (fun a => cl (p a)) s, ∑ x_1 ∈ range (rk x), (if cl (p a) = x then L (p a) x_1 else 0) * K a b * if cl (p b) = x then L (p b) x_1 else 0) = Z (p a) (p b) * K a b
  rw [sum_eq_single_of_mem (cl (p a)) (mem_image_of_mem (fun a => cl (p a)) ha) fun c _ n => by simp [n.symm], h]
  --> ⊢ (∑ x ∈ range (rk (cl (p a))), (if cl (p a) = cl (p a) then L (p a) x else 0) * K a b * if cl (p b) = cl (p a) then L (p b) x else 0) = (if cl (p a) = cl (p b) then ∑ k ∈ range (rk (cl (p a))), L (p a) k * L (p b) k else 0) * K a b
  by_cases e : cl (p b) = cl (p a)
  --> e : cl (p b) = cl (p a)
  · simp only [e, if_true, sum_mul]; congr! 1; /-> x✝ : ℕ;  a✝ : x✝ ∈ range (rk (cl (p a)))  ⊢ L (p a) x✝ * K a b * L (p b) x✝ = L (p a) x✝ * L (p b) x✝ * K a b -/ ring
  --> e : ¬cl (p b) = cl (p a)
  · simp [e, Ne.symm e]

/-- A two-body functional of the first `m` orbitals. -/
def val (F : NS) (f : ℕ → Sw) (m : ℕ) (c0 : ℝ) (c1 : ℕ → ℕ → ℝ) (c2 : ℕ → ℕ → ℕ → ℕ → ℝ) : ℝ :=
  c0 * dt F F + ∑ p : Fin m, ∑ q : Fin m, c1 p q * g1 F (f p ⊗ₜ f q) + ∑ p : Fin m, ∑ q : Fin m, ∑ r : Fin m, ∑ s : Fin m, c2 p q r s * G2 F (f p ⊗ₜ f q) (f r ⊗ₜ f s)
def valE (F : NS) (f : ℕ → Sw) (m : ℕ) (c0 : ℝ) (c1 : ℕ → ℕ → ℝ) (c2 : ℕ → ℕ → ℕ → ℕ → ℝ) : ℝ :=
  c0 * dt F F + ∑ p : Fin m, ∑ q : Fin m, c1 p q * dt F (e1 (f p) (f q) F) + ∑ p : Fin m, ∑ q : Fin m, ∑ r : Fin m, ∑ s : Fin m, c2 p q r s * dt F (e1 (f p) (f q) (e1 (f r) (f s) F))
lemma val_add {F f m a b c a' b' c'} (h : 0 ≤ val F f m a b c) (k : 0 ≤ val F f m a' b' c') :
    0 ≤ val F f m (a + a') (fun p q => b p q + b' p q) fun p q r s => c p q r s + c' p q r s := by
  simp only [val, add_mul, sum_add_distrib] at *; linarith
lemma valE_add {F f m a b c a' b' c'} (h : 0 ≤ valE F f m a b c) (k : 0 ≤ valE F f m a' b' c') :
    0 ≤ valE F f m (a + a') (fun p q => b p q + b' p q) fun p q r s => c p q r s + c' p q r s := by
  simp only [valE, add_mul, sum_add_distrib] at *; linarith
macro "dsum" "[" l:Lean.Parser.Tactic.simpLemma,* "]" : tactic => `(tactic| simp only [$l,*, Fin.val_inj, ite_mul, mul_ite, zero_mul, mul_zero, one_mul, mul_one, sum_ite_irrel, sum_const_zero, sum_ite_eq, sum_ite_eq', mem_univ, if_true, add_zero, zero_add])
section
variable {m : ℕ} {f : ℕ → Sw} (h : ON m f) {F : NS} (aF : F ∈ AS) {Z : ℕ → ℕ → ℝ} (hZ : Gr Z)
include h
lemma ON.fin (p q : Fin m) : ov (f p) (f q) = if p = q then 1 else 0 := by simp [h p p.2 q q.2, Fin.ext_iff]
lemma ON.toval {a b c} (k : 0 ≤ valE F f m a b c) : 0 ≤ val F f m a (fun p q => b p q + ∑ k ∈ range m, c p k k q) fun p q r s => c p r q s := by
  refine k.trans_eq ?_
  --> ⊢ valE F f m a b c = val F f m a (fun p q => b p q + ∑ k ∈ range m, c p k k q) fun p q r s => c p r q s
  dsum [val, valE, e1_e1, h.fin, add_mul, mul_add, sum_add_distrib, g1_tmul, sum_range, sum_mul, add_assoc]; congr 3
  --> ⊢ ∑ x, ∑ x_1, ∑ x_2, c ↑x ↑x_1 ↑x_1 ↑x_2 * (dt F) ((e1 (f ↑x) (f ↑x_2)) F) = ∑ x, ∑ x_1, ∑ i, c ↑x ↑i ↑i ↑x_1 * (dt F) ((e1 (f ↑x) (f ↑x_1)) F)
  sperm [0, 2, 1]; /-> ⊢ ∑ x, ∑ x_1, ∑ x_2, ∑ x_3, c ↑x ↑x_1 ↑x_2 ↑x_3 * ((G2 F) (f ↑x ⊗ₜ[ℝ] f ↑x_2)) (f ↑x_1 ⊗ₜ[ℝ] f ↑x_3) = ∑ x, ∑ x_1, ∑ x_2, ∑ x_3, c ↑x ↑x_2 ↑x_1 ↑x_3 * ((G2 F) (f ↑x ⊗ₜ[ℝ] f ↑x_1)) (f ↑x_2 ⊗ₜ[ℝ] f ↑x_3) -/ sperm [0, 2, 1, 3]
lemma ON.cX3 {x : ℝ} (hx : 0 ≤ x) : 0 ≤ val F f m (20 * x) (fun p q => if p = q then -8 * x else 0) fun p q r s => if p = r then if q = s then x else 0 else 0 := by
  refine (mul_nonneg hx (h.X3 F)).trans_eq ?_
  --> ⊢ x * (20 * (dt F) F - 8 * ∑ p ∈ range m, (g1 F) (f p ⊗ₜ[ℝ] f p) + ∑ p ∈ range m, ∑ q ∈ range m, ((G2 F) (f p ⊗ₜ[ℝ] f q)) (f p ⊗ₜ[ℝ] f q)) = …
  dsum [val, sum_range]; simp only [← mul_sum]; /-> ⊢ x * (20 * (dt F) F - 8 * ∑ i, (g1 F) (f ↑i ⊗ₜ[ℝ] f ↑i) + ∑ i, ∑ i_1, ((G2 F) (f ↑i ⊗ₜ[ℝ] f ↑i_1)) (f ↑i ⊗ₜ[ℝ] f ↑i_1)) = 20 * x * (dt F) F + -8 * x * ∑ i, (g1 F) (f ↑i ⊗ₜ[ℝ] f ↑i) + x * ∑ i, ∑ i_1, ((G2 F) (f ↑i ⊗ₜ[ℝ] f ↑i_1)) (f ↑i ⊗ₜ[ℝ] f ↑i_1) -/ ring
lemma ON.cX1 {M} (hM : PS (range m) M) : 0 ≤ val F f m 0 (fun p q => 4 * M p q) fun p q r s => if p = r then -M q s else 0 := by
  have k (i j : Fin 5) (n : j ≠ i) := hM.dt fun p => E j w0 (f p) F - Qp m f i (E j w0 (f p) F)
  --> k : ∀ (i j : Fin 5), j ≠ i → 0 ≤ ∑ a ∈ range m, ∑ b ∈ range m, M a b * (dt ((((E j) w0) (f a)) F - (Qp m f i) ((((E j) w0) (f a)) F))) ((((E j) w0) (f b)) F - (Qp m f i) ((((E j) w0) (f b)) F))
  refine (sum_nonneg (s := univ) fun i _ => sum_nonneg (s := univ.erase i) fun j hj => k i j (ne_of_mem_erase hj)).trans_eq ?_
  --> ⊢ ∑ i, ∑ i_1 ∈ univ.erase i, ∑ a ∈ range m, ∑ b ∈ range m, M a b * (dt ((((E i_1) w0) (f a)) F - (Qp m f i) ((((E i_1) w0) (f a)) F))) ((((E i_1) w0) (f b)) F - (Qp m f i) ((((E i_1) w0) (f b)) F)) = …
  trans ∑ p ∈ range m, ∑ q ∈ range m, M p q * ∑ i, ∑ j ∈ univ.erase i, (dt F (E j (f p) (f q) F) - ∑ k ∈ range m, dt F (E i (f k) (f k) (E j (f p) (f q) F)))
  --> ⊢ … = ∑ p ∈ range m, ∑ q ∈ range m, M p q * ∑ i, ∑ j ∈ univ.erase i, ((dt F) ((((E j) (f p)) (f q)) F) - ∑ k ∈ range m, (dt F) ((((E i) (f k)) (f k)) ((((E j) (f p)) (f q)) F)))
  · simp only [mul_sum]; sperm [2, 3, 0, 1]; congr! 5 with p _ q _ i _ j hj
    --> p : ℕ;  a✝² : p ∈ range m;  q : ℕ;  a✝¹ : q ∈ range m;  i : Fin 5;  a✝ : i ∈ univ;  j : Fin 5
    --> hj : j ∈ univ.erase i
    --> ⊢ (dt ((((E j) w0) (f p)) F - (Qp m f i) ((((E j) w0) (f p)) F))) ((((E j) w0) (f q)) F - (Qp m f i) ((((E j) w0) (f q)) F)) = (dt F) ((((E j) (f p)) (f q)) F) - …
    simp only [map_sub, LinearMap.sub_apply, Qp_adj, h.idem]; /-> ⊢ (dt ((((E j) w0) (f p)) F)) ((((E j) w0) (f q)) F) - (dt ((((E j) w0) (f p)) F)) ((Qp m f i) ((((E j) w0) (f q)) F)) - ((dt ((((E j) w0) (f p)) F)) ((Qp m f i) ((((E j) w0) (f q)) F)) - (dt ((((E j) w0) (f p)) F)) ((Qp m f i) ((((E j) w0) (f q)) F))) = … -/ simp [Qp, E_comm (ne_of_mem_erase hj).symm, dt_ww]
  --> ⊢ ∑ p ∈ range m, ∑ q ∈ range m, M p q * ∑ i, ∑ j ∈ univ.erase i, ((dt F) ((((E j) (f p)) (f q)) F) - ∑ k ∈ range m, (dt F) ((((E i) (f k)) (f k)) ((((E j) (f p)) (f q)) F))) = …
  · dsum [val, sum_sub_distrib, mul_sub, sum_range, neg_mul, sum_neg_distrib, ← sub_eq_add_neg]; congr 1
    --> ⊢ ∑ i, ∑ i_1, M ↑i ↑i_1 * ∑ x, ∑ x ∈ univ.erase x, (dt F) ((((E x) (f ↑i)) (f ↑i_1)) F) = ∑ x, ∑ x_1, 4 * M ↑x ↑x_1 * (g1 F) (f ↑x ⊗ₜ[ℝ] f ↑x_1)
    · congr! 2; rw [off_comm]; simp [g1, ← mul_sum]; /-> x✝¹ : Fin m;  a✝¹ : x✝¹ ∈ univ;  x✝ : Fin m;  a✝ : x✝ ∈ univ  ⊢ M ↑x✝¹ ↑x✝ * (4 * ∑ i, (dt F) ((((E i) (f ↑x✝¹)) (f ↑x✝)) F)) = 4 * M ↑x✝¹ ↑x✝ * ∑ i, (dt F) ((((E i) (f ↑x✝¹)) (f ↑x✝)) F) -/ ring
    --> ⊢ ∑ i, ∑ i_1, M ↑i ↑i_1 * ∑ x, ∑ x_1 ∈ univ.erase x, ∑ i_2, (dt F) ((((E x) (f ↑i_2)) (f ↑i_2)) ((((E x_1) (f ↑i)) (f ↑i_1)) F)) = ∑ x, ∑ x_1, ∑ x_2, M ↑x_1 ↑x_2 * ((G2 F) (f ↑x ⊗ₜ[ℝ] f ↑x_1)) (f ↑x ⊗ₜ[ℝ] f ↑x_2)
    · simp only [G2_tmul, mul_sum]; /-> ⊢ ∑ x, ∑ x_1, ∑ x_2, ∑ x_3 ∈ univ.erase x_2, ∑ i, M ↑x ↑x_1 * (dt F) ((((E x_2) (f ↑i)) (f ↑i)) ((((E x_3) (f ↑x)) (f ↑x_1)) F)) = ∑ x, ∑ x_1, ∑ x_2, ∑ x_3, ∑ i ∈ univ.erase x_3, M ↑x_1 ↑x_2 * (dt F) ((((E x_3) (f ↑x)) (f ↑x)) ((((E i) (f ↑x_1)) (f ↑x_2)) F)) -/ sperm [4, 0, 1, 2, 3]
include hZ
lemma ON.cGS (ps : ℕ → ℕ → ℕ) (o : ℕ) : 0 ≤ valE F f m (Z o o) (fun p q => Z o (ps p q) + Z (ps q p) o) fun p q r s => Z (ps q p) (ps r s) := by
  refine (hZ (Option (Fin m × Fin m)) univ _ (fun a => a.elim o fun a => ps a.1 a.2) (GS_pos _ fun a => a.elim F fun a => e1 (f a.1) (f a.2) F)).trans_eq ?_
  --> ⊢ ∑ a, ∑ b, Z (a.elim o fun a => ps ↑a.1 ↑a.2) (b.elim o fun a => ps ↑a.1 ↑a.2) * (dt (a.elim F fun a => (e1 (f ↑a.1) (f ↑a.2)) F)) (b.elim F fun a => (e1 (f ↑a.1) (f ↑a.2)) F) = …
  simp only [valE, Fintype.sum_option, Fintype.sum_prod_type, Option.elim, e1_adj, add_mul, sum_add_distrib, add_assoc]; congr 1
  rw [add_left_comm]; congr 2
  --> ⊢ ∑ x, ∑ x_1, Z (ps ↑x ↑x_1) o * (dt F) ((e1 (f ↑x_1) (f ↑x)) F) = ∑ x, ∑ x_1, Z (ps ↑x_1 ↑x) o * (dt F) ((e1 (f ↑x) (f ↑x_1)) F)
  sperm [1, 0]; /-> ⊢ ∑ x, ∑ x_1, ∑ x_2, ∑ x_3, Z (ps ↑x ↑x_1) (ps ↑x_2 ↑x_3) * (dt F) ((e1 (f ↑x_1) (f ↑x)) ((e1 (f ↑x_2) (f ↑x_3)) F)) = ∑ x, ∑ x_1, ∑ x_2, ∑ x_3, Z (ps ↑x_1 ↑x) (ps ↑x_2 ↑x_3) * (dt F) ((e1 (f ↑x) (f ↑x_1)) ((e1 (f ↑x_2) (f ↑x_3)) F)) -/ sperm [1, 0]
include aF
lemma ON.cX2 : 0 ≤ val F f m (10 * ∑ k ∈ range m, Z k k) (fun p q => -4 * Z p q - if p = q then 2 * ∑ k ∈ range m, Z k k else 0) fun p q r s => if p = r then Z q s else 0 := by
  have k : PS (univ : Finset (Fin m)) fun p q => 2 * ov (f p) (f q) * (5 * dt F F - ∑ k : Fin m, g1 F (f k ⊗ₜ f k)) - (4 * g1 F (f p ⊗ₜ f q) - ∑ k : Fin m, G2 F (f k ⊗ₜ f p) (f k ⊗ₜ f q)) := fun x => by
    --> x : Fin m → ℝ
    --> ⊢ 0 ≤ ∑ a, ∑ b, x a * (fun p q => 2 * (ov (f ↑p)) (f ↑q) * (5 * (dt F) F - ∑ k, (g1 F) (f ↑k ⊗ₜ[ℝ] f ↑k)) - (4 * (g1 F) (f ↑p ⊗ₜ[ℝ] f ↑q) - ∑ k, ((G2 F) (f ↑k ⊗ₜ[ℝ] f ↑p)) (f ↑k ⊗ₜ[ℝ] f ↑q))) a b * x b
    refine (sub_nonneg.2 (h.posQ.hole aF (∑ p : Fin m, x p • f p))).trans_eq ?_
    --> ⊢ 2 * (ov (∑ p, x p • f ↑p)) (∑ p, x p • f ↑p) * (5 * 1 * (dt F) F - (g1 F) (∑ p ∈ range m, f p ⊗ₜ[ℝ] f p)) - (4 * 1 * (g1 F) ((∑ p, x p • f ↑p) ⊗ₜ[ℝ] ∑ p, x p • f ↑p) - (tr2 F (∑ p, x p • f ↑p) (∑ p, x p • f ↑p)) (∑ p ∈ range m, f p ⊗ₜ[ℝ] f p)) = …
    rw [map_sum (g1 F), sum_range, mul_one, mul_one]; generalize 5 * dt F F - _ = t
    --> t : ℝ  ⊢ … * t - (4 * … - …) = ∑ a, ∑ b, x a * (fun p q => 2 * (ov (f ↑p)) (f ↑q) * t - …) a b * x b
    simp only [map_sum, tr2_tmul, TensorProduct.sum_tmul, TensorProduct.tmul_sum, ← TensorProduct.smul_tmul', TensorProduct.tmul_smul, map_smul, LinearMap.sum_apply, LinearMap.smul_apply, smul_eq_mul, mul_sub, sub_mul, sum_sub_distrib, mul_sum, sum_mul, sum_range]
    congr 1
    --> ⊢ ∑ x_1, ∑ i, 2 * (x x_1 * (x i * (ov (f ↑i)) (f ↑x_1))) * t = ∑ x_1, ∑ x_2, x x_1 * (2 * (ov (f ↑x_1)) (f ↑x_2) * t) * x x_2
    · sperm [1, 0]; congr! 2; /-> x✝¹ : Fin m;  a✝¹ : x✝¹ ∈ univ;  x✝ : Fin m;  a✝ : x✝ ∈ univ  ⊢ 2 * (x x✝ * (x x✝¹ * (ov (f ↑x✝¹)) (f ↑x✝))) * t = x x✝¹ * (2 * (ov (f ↑x✝¹)) (f ↑x✝) * t) * x x✝ -/ ring
    --> ⊢ ∑ x_1, ∑ i, 4 * (x x_1 * (x i * (g1 F) (f ↑i ⊗ₜ[ℝ] f ↑x_1))) - ∑ x_1, ∑ x_2, ∑ i, x x_2 * (x i * ((G2 F) (f ↑x_1 ⊗ₜ[ℝ] f ↑i)) (f ↑x_1 ⊗ₜ[ℝ] f ↑x_2)) = ∑ x_1, ∑ x_2, x x_1 * (4 * (g1 F) (f ↑x_1 ⊗ₜ[ℝ] f ↑x_2)) * x x_2 - ∑ x_1, ∑ x_2, ∑ i, x x_1 * ((G2 F) (f ↑i ⊗ₜ[ℝ] f ↑x_1)) (f ↑i ⊗ₜ[ℝ] f ↑x_2) * x x_2
    congr 1
    --> ⊢ ∑ x_1, ∑ i, 4 * (x x_1 * (x i * (g1 F) (f ↑i ⊗ₜ[ℝ] f ↑x_1))) = ∑ x_1, ∑ x_2, x x_1 * (4 * (g1 F) (f ↑x_1 ⊗ₜ[ℝ] f ↑x_2)) * x x_2
    · sperm [1, 0]; congr! 2; /-> x✝¹ : Fin m;  a✝¹ : x✝¹ ∈ univ;  x✝ : Fin m;  a✝ : x✝ ∈ univ  ⊢ 4 * (x x✝ * (x x✝¹ * (g1 F) (f ↑x✝¹ ⊗ₜ[ℝ] f ↑x✝))) = x x✝¹ * (4 * (g1 F) (f ↑x✝¹ ⊗ₜ[ℝ] f ↑x✝)) * x x✝ -/ ring
    --> ⊢ ∑ x_1, ∑ x_2, ∑ i, x x_2 * (x i * ((G2 F) (f ↑x_1 ⊗ₜ[ℝ] f ↑i)) (f ↑x_1 ⊗ₜ[ℝ] f ↑x_2)) = ∑ x_1, ∑ x_2, ∑ i, x x_1 * ((G2 F) (f ↑i ⊗ₜ[ℝ] f ↑x_1)) (f ↑i ⊗ₜ[ℝ] f ↑x_2) * x x_2
    · sperm [2, 1, 0]; congr! 3; /-> x✝² : Fin m;  a✝² : x✝² ∈ univ;  x✝¹ : Fin m;  a✝¹ : x✝¹ ∈ univ;  x✝ : Fin m;  a✝ : x✝ ∈ univ  ⊢ x x✝¹ * (x x✝² * ((G2 F) (f ↑x✝ ⊗ₜ[ℝ] f ↑x✝²)) (f ↑x✝ ⊗ₜ[ℝ] f ↑x✝¹)) = x x✝² * ((G2 F) (f ↑x✝ ⊗ₜ[ℝ] f ↑x✝²)) (f ↑x✝ ⊗ₜ[ℝ] f ↑x✝¹) * x x✝¹ -/ ring
  refine (hZ _ _ _ Fin.val k).trans_eq ?_
  --> ⊢ ∑ a, ∑ b, Z ↑a ↑b * (2 * (ov (f ↑a)) (f ↑b) * (5 * (dt F) F - ∑ k, (g1 F) (f ↑k ⊗ₜ[ℝ] f ↑k)) - (4 * (g1 F) (f ↑a ⊗ₜ[ℝ] f ↑b) - ∑ k, ((G2 F) (f ↑k ⊗ₜ[ℝ] f ↑a)) (f ↑k ⊗ₜ[ℝ] f ↑b))) = …
  have : ∑ p : Fin m, ∑ q : Fin m, Z p q * ∑ k : Fin m, G2 F (f k ⊗ₜ f p) (f k ⊗ₜ f q) = ∑ k : Fin m, ∑ p : Fin m, ∑ q : Fin m, Z p q * G2 F (f k ⊗ₜ f p) (f k ⊗ₜ f q) := by
    simp only [mul_sum]; /-> ⊢ ∑ x, ∑ x_1, ∑ i, Z ↑x ↑x_1 * ((G2 F) (f ↑i ⊗ₜ[ℝ] f ↑x)) (f ↑i ⊗ₜ[ℝ] f ↑x_1) = … -/ sperm [2, 0, 1]
  dsum [val, h.fin, mul_sub, sub_mul, sum_sub_distrib, sum_range, this, mul_left_comm _ (4:ℝ), mul_assoc]; simp only [← mul_sum, ← sum_mul]; ring
lemma ON.cGT (ps : ℕ → ℕ → ℕ) : 0 ≤ val F f m 0 (fun p q => 3 * ∑ k ∈ range m, Z (ps k p) (ps k q)) fun p q r s => -Z (ps r p) (ps q s) - 2 * Z (ps s p) (ps q r) := by
  refine (hZ (Fin m × Fin m) univ _ (fun a => ps a.1 a.2) (GT_pos _ (fun a => f a.1) (fun a => f a.2) aF)).trans_eq ?_
  --> ⊢ ∑ a, ∑ b, Z (ps ↑a.1 ↑a.2) (ps ↑b.1 ↑b.2) * (3 * ((ov (f ↑a.1)) (f ↑b.1) * (g1 F) (f ↑a.2 ⊗ₜ[ℝ] f ↑b.2)) - ((G2 F) (f ↑a.2 ⊗ₜ[ℝ] f ↑b.1)) (f ↑a.1 ⊗ₜ[ℝ] f ↑b.2) - 2 * ((G2 F) (f ↑a.2 ⊗ₜ[ℝ] f ↑b.1)) (f ↑b.2 ⊗ₜ[ℝ] f ↑a.1)) = …
  dsum [val, Fintype.sum_prod_type, h.fin, mul_sub, sub_mul, sum_sub_distrib, sum_range, neg_mul, sum_neg_distrib, ← add_sub_assoc, ← sub_eq_add_neg, mul_sum, sum_mul]
  congr 1; congr 1
  --> ⊢ ∑ x, ∑ x_1, ∑ x_2, Z (ps ↑x ↑x_1) (ps ↑x ↑x_2) * (3 * (g1 F) (f ↑x_1 ⊗ₜ[ℝ] f ↑x_2)) = ∑ x, ∑ x_1, ∑ i, 3 * Z (ps ↑i ↑x) (ps ↑i ↑x_1) * (g1 F) (f ↑x ⊗ₜ[ℝ] f ↑x_1)
  · sperm [1, 2, 0]; congr! 3; /-> x✝² : Fin m;  a✝² : x✝² ∈ univ;  x✝¹ : Fin m;  a✝¹ : x✝¹ ∈ univ;  x✝ : Fin m;  a✝ : x✝ ∈ univ  ⊢ Z (ps ↑x✝ ↑x✝²) (ps ↑x✝ ↑x✝¹) * (3 * (g1 F) (f ↑x✝² ⊗ₜ[ℝ] f ↑x✝¹)) = 3 * Z (ps ↑x✝ ↑x✝²) (ps ↑x✝ ↑x✝¹) * (g1 F) (f ↑x✝² ⊗ₜ[ℝ] f ↑x✝¹) -/ ring
  --> ⊢ ∑ x, ∑ x_1, ∑ x_2, ∑ x_3, Z (ps ↑x ↑x_1) (ps ↑x_2 ↑x_3) * ((G2 F) (f ↑x_1 ⊗ₜ[ℝ] f ↑x_2)) (f ↑x ⊗ₜ[ℝ] f ↑x_3) = ∑ x, ∑ x_1, ∑ x_2, ∑ x_3, Z (ps ↑x_2 ↑x) (ps ↑x_1 ↑x_3) * ((G2 F) (f ↑x ⊗ₜ[ℝ] f ↑x_1)) (f ↑x_2 ⊗ₜ[ℝ] f ↑x_3)
  · sperm [1, 2, 0, 3]
  --> ⊢ ∑ x, ∑ x_1, ∑ x_2, ∑ x_3, Z (ps ↑x ↑x_1) (ps ↑x_2 ↑x_3) * (2 * ((G2 F) (f ↑x_1 ⊗ₜ[ℝ] f ↑x_2)) (f ↑x_3 ⊗ₜ[ℝ] f ↑x)) = ∑ x, ∑ x_1, ∑ x_2, ∑ x_3, 2 * Z (ps ↑x_3 ↑x) (ps ↑x_1 ↑x_2) * ((G2 F) (f ↑x ⊗ₜ[ℝ] f ↑x_1)) (f ↑x_2 ⊗ₜ[ℝ] f ↑x_3)
  · sperm [1, 2, 3, 0]; congr! 4; /-> x✝³ : Fin m;  a✝³ : x✝³ ∈ univ;  x✝² : Fin m;  a✝² : x✝² ∈ univ;  x✝¹ : Fin m;  a✝¹ : x✝¹ ∈ univ;  x✝ : Fin m;  a✝ : x✝ ∈ univ  ⊢ Z (ps ↑x✝ ↑x✝³) (ps ↑x✝² ↑x✝¹) * (2 * ((G2 F) (f ↑x✝³ ⊗ₜ[ℝ] f ↑x✝²)) (f ↑x✝¹ ⊗ₜ[ℝ] f ↑x✝)) = 2 * Z (ps ↑x✝ ↑x✝³) (ps ↑x✝² ↑x✝¹) * ((G2 F) (f ↑x✝³ ⊗ₜ[ℝ] f ↑x✝²)) (f ↑x✝¹ ⊗ₜ[ℝ] f ↑x✝) -/ ring
set_option maxHeartbeats 2000000 in
lemma ON.cT2 (t : ℕ → ℕ → ℕ → ℕ) (u v : ℕ → ℕ) : 0 ≤ valE F f m (∑ k ∈ range m, 2 * Z (v k) (v k))
    (fun a b => Z (u a) (u b) - Z (v a) (v b) + ∑ k ∈ range m, (2 * Z (t k b a) (v k) + 2 * Z (v k) (t k a b)))
    fun a b c d => Z (t c b a) (u d) + Z (u a) (t b c d) - Z (t a d c) (v b) - Z (v c) (t d a b) + ∑ k ∈ range m,
      (Z (t k k a) (t b c d) - Z (t a b k) (t k c d) + Z (t a k c) (t b k d) - Z (t a d k) (t b c k) + Z (t a d c) (t k k b) - Z (t k d c) (t b a k) + 2 * Z (t k d c) (t k a b)) := by
  have k1 := hZ (Fin m × Option (Fin m × Fin m)) univ _ (fun a => a.2.elim (u a.1) fun b => t a.1 b.1 b.2) (T2a_pos _ (fun a => f a.1) fun a => a.2.elim F fun b => e1 (f b.1) (f b.2) F)
  --> k1 : 0 ≤ ∑ a, ∑ b, Z (a.2.elim (u ↑a.1) fun b => t ↑a.1 ↑b.1 ↑b.2) (b.2.elim (u ↑b.1) fun b_1 => t ↑b.1 ↑b_1.1 ↑b_1.2) * (dt (a.2.elim F fun b => (e1 (f ↑b.1) (f ↑b.2)) F)) ((e1 (f ↑a.1) (f ↑b.1)) (b.2.elim F fun b => (e1 (f ↑b.1) (f ↑b.2)) F))
  have k2 := hZ (Fin m × Option (Fin m × Fin m)) univ _ (fun a => a.2.elim (v a.1) fun b => t a.1 b.1 b.2) (T2b_pos _ (fun a => f a.1) (fun a => a.2.elim F fun b => e1 (f b.2) (f b.1) F)
    (by rintro ⟨a, _ | b⟩; exact aF; /-> a : Fin m;  b : Fin m × Fin m  ⊢ ((a, some b).2.elim F fun b => (e1 (f ↑b.2) (f ↑b.1)) F) ∈ AS -/ exact e1_AS aF _ _))
  --> k2 : 0 ≤ ∑ a, ∑ b, Z (a.2.elim (v ↑a.1) fun b => t ↑a.1 ↑b.1 ↑b.2) (b.2.elim (v ↑b.1) fun b_1 => t ↑b.1 ↑b_1.1 ↑b_1.2) * (2 * (ov (f ↑a.1)) (f ↑b.1) * (dt (b.2.elim F fun b => (e1 (f ↑b.2) (f ↑b.1)) F)) (a.2.elim F fun b => (e1 (f ↑b.2) (f ↑b.1)) F) - (dt (b.2.elim F fun b => (e1 (f ↑b.2) (f ↑b.1)) F)) ((e1 (f ↑a.1) (f ↑b.1)) (a.2.elim F fun b => (e1 (f ↑b.2) (f ↑b.1)) F)))
  have cm (a b c d : Sw) (G : NS) : e1 a b (e1 c d G) = e1 c d (e1 a b G) + ov b c • e1 a d G - ov d a • e1 c b G := by
    rw [eq_sub_iff_add_eq]; simp only [e1_apply, map_sum, smul_sum]; rw [sum_comm]; simp only [← sum_add_distrib]; congr! 1 with i
    --> i : Fin 5;  a✝ : i ∈ univ
    --> ⊢ ∑ x, (((E i) a) b) ((((E x) c) d) G) + (ov d) a • (((E i) c) b) G = ∑ i_1, (((E i_1) c) d) ((((E i) a) b) G) + (ov b) c • (((E i) a) d) G
    rw [← add_sum_erase _ _ (mem_univ i), ← add_sum_erase _ _ (mem_univ i), sum_congr rfl fun j hj => E_comm (ne_of_mem_erase hj).symm a b c d G, E_E, E_E]; /-> ⊢ (ov b) c • (((E i) a) d) G + ∑ j ∈ univ.erase i, (((E j) c) d) ((((E i) a) b) G) + (ov d) a • (((E i) c) b) G = (ov d) a • (((E i) c) b) G + ∑ x ∈ univ.erase i, (((E x) c) d) ((((E i) a) b) G) + (ov b) c • (((E i) a) d) G -/ abel
  obtain ⟨A, hA⟩ : ∃ A : Fin m → Fin m → ℝ, ∀ a b : Fin m, dt F (e1 (f a) (f b) F) = A a b := ⟨_, fun _ _ => rfl⟩
  obtain ⟨B, hB⟩ : ∃ B : Fin m → Fin m → Fin m → Fin m → ℝ, ∀ a b c d : Fin m, dt F (e1 (f a) (f b) (e1 (f c) (f d) F)) = B a b c d := ⟨_, fun _ _ _ _ => rfl⟩
  obtain ⟨C, hC⟩ : ∃ C : Fin m → Fin m → Fin m → Fin m → Fin m → Fin m → ℝ, ∀ a b c d x y : Fin m, dt F (e1 (f a) (f b) (e1 (f c) (f d) (e1 (f x) (f y) F))) = C a b c d x y := ⟨_, fun _ _ _ _ _ _ => rfl⟩
  have c3 (r q p p' q' r' : Fin m) : dt F (e1 (f r) (f q) (e1 (f p) (f p') (e1 (f q') (f r') F))) = C q' r' p p' r q + ov (f q) (f p) * B r p' q' r' - ov (f p') (f r) * B p q q' r'
      + ov (f q) (f q') * B p p' r r' - ov (f r') (f r) * B p p' q' q + ov (f p') (f q') * B p r' r q - ov (f r') (f p) * B q' p' r q := by
    rw [cm (f r) (f q), cm (f r) (f q)]; simp only [map_add, map_sub, map_smul]; rw [cm (f p) (f p') (f q') (f r')]
    simp only [map_add, map_sub, map_smul, hB, hC, smul_eq_mul]; /-> ⊢ C q' r' p p' r q + (ov (f ↑p')) (f ↑q') * B p r' r q - (ov (f ↑r')) (f ↑p) * B q' p' r q + (ov (f ↑q)) (f ↑q') * B p p' r r' - (ov (f ↑r')) (f ↑r) * B p p' q' q + (ov (f ↑q)) (f ↑p) * B r p' q' r' - (ov (f ↑p')) (f ↑r) * B p q q' r' = … -/ ring
  simp only [Fintype.sum_option, Fintype.sum_prod_type, Option.elim, e1_adj] at k1 k2
  simp only [c3] at k1
  revert k1 k2
  dsum [valE, hA, hB, hC, h.fin, mul_add, mul_sub, add_mul, sub_mul, sum_add_distrib, sum_sub_distrib, sum_range, sum_mul, mul_left_comm _ (2:ℝ), mul_assoc]
  simp only [← mul_sum _ _ (2:ℝ)]
  intro k1 k2
  have : ∑ k : Fin m, ∑ b : Fin m, ∑ a : Fin m, Z (t k b a) (v k) * A a b = ∑ a : Fin m, ∑ b : Fin m, ∑ k : Fin m, Z (t k b a) (v k) * A a b := by sperm [2, 1, 0]
  have : ∑ k : Fin m, ∑ a : Fin m, ∑ b : Fin m, Z (v k) (t k a b) * A a b = ∑ a : Fin m, ∑ b : Fin m, ∑ k : Fin m, Z (v k) (t k a b) * A a b := by sperm [1, 2, 0]
  have : ∑ c : Fin m, ∑ b : Fin m, ∑ a : Fin m, ∑ d : Fin m, Z (t c b a) (u d) * B a b c d = ∑ a : Fin m, ∑ b : Fin m, ∑ c : Fin m, ∑ d : Fin m, Z (t c b a) (u d) * B a b c d := by sperm [2, 1, 0, 3]
  have : ∑ a : Fin m, ∑ d : Fin m, ∑ c : Fin m, ∑ b : Fin m, Z (t a d c) (v b) * B a b c d = ∑ a : Fin m, ∑ b : Fin m, ∑ c : Fin m, ∑ d : Fin m, Z (t a d c) (v b) * B a b c d := by sperm [0, 3, 2, 1]
  have : ∑ c : Fin m, ∑ d : Fin m, ∑ a : Fin m, ∑ b : Fin m, Z (v c) (t d a b) * B a b c d = ∑ a : Fin m, ∑ b : Fin m, ∑ c : Fin m, ∑ d : Fin m, Z (v c) (t d a b) * B a b c d := by sperm [2, 3, 0, 1]
  have : ∑ k : Fin m, ∑ a : Fin m, ∑ b : Fin m, ∑ c : Fin m, ∑ d : Fin m, Z (t k k a) (t b c d) * B a b c d = ∑ a : Fin m, ∑ b : Fin m, ∑ c : Fin m, ∑ d : Fin m, ∑ k : Fin m, Z (t k k a) (t b c d) * B a b c d := by sperm [1, 2, 3, 4, 0]
  have : ∑ a : Fin m, ∑ b : Fin m, ∑ k : Fin m, ∑ c : Fin m, ∑ d : Fin m, Z (t a b k) (t k c d) * B a b c d = ∑ a : Fin m, ∑ b : Fin m, ∑ c : Fin m, ∑ d : Fin m, ∑ k : Fin m, Z (t a b k) (t k c d) * B a b c d := by sperm [0, 1, 3, 4, 2]
  have : ∑ a : Fin m, ∑ k : Fin m, ∑ c : Fin m, ∑ b : Fin m, ∑ d : Fin m, Z (t a k c) (t b k d) * B a b c d = ∑ a : Fin m, ∑ b : Fin m, ∑ c : Fin m, ∑ d : Fin m, ∑ k : Fin m, Z (t a k c) (t b k d) * B a b c d := by sperm [0, 3, 2, 4, 1]
  have : ∑ a : Fin m, ∑ d : Fin m, ∑ k : Fin m, ∑ b : Fin m, ∑ c : Fin m, Z (t a d k) (t b c k) * B a b c d = ∑ a : Fin m, ∑ b : Fin m, ∑ c : Fin m, ∑ d : Fin m, ∑ k : Fin m, Z (t a d k) (t b c k) * B a b c d := by sperm [0, 3, 4, 1, 2]
  have : ∑ a : Fin m, ∑ d : Fin m, ∑ c : Fin m, ∑ k : Fin m, ∑ b : Fin m, Z (t a d c) (t k k b) * B a b c d = ∑ a : Fin m, ∑ b : Fin m, ∑ c : Fin m, ∑ d : Fin m, ∑ k : Fin m, Z (t a d c) (t k k b) * B a b c d := by sperm [0, 4, 2, 1, 3]
  have : ∑ k : Fin m, ∑ d : Fin m, ∑ c : Fin m, ∑ b : Fin m, ∑ a : Fin m, Z (t k d c) (t b a k) * B a b c d = ∑ a : Fin m, ∑ b : Fin m, ∑ c : Fin m, ∑ d : Fin m, ∑ k : Fin m, Z (t k d c) (t b a k) * B a b c d := by sperm [4, 3, 2, 1, 0]
  have : ∑ k : Fin m, ∑ d : Fin m, ∑ c : Fin m, ∑ a : Fin m, ∑ b : Fin m, Z (t k d c) (t k a b) * B a b c d = ∑ a : Fin m, ∑ b : Fin m, ∑ c : Fin m, ∑ d : Fin m, ∑ k : Fin m, Z (t k d c) (t k a b) * B a b c d := by sperm [3, 4, 2, 1, 0]
  linarith
end
end W
end
noncomputable section
namespace W
open MeasureTheory Real Finset
open scoped TensorProduct
def Rz : Space ≃ₗᵢ[ℝ] Space where
  toFun x := !₂[x 0, x 1, -x 2]
  invFun x := !₂[x 0, x 1, -x 2]
  map_add' x y := by ext i; fin_cases i <;> simp [add_comm]
  map_smul' r x := by ext i; fin_cases i <;> simp
  left_inv x := by ext i; fin_cases i <;> simp
  right_inv x := by ext i; fin_cases i <;> simp
  norm_map' x := by simp [EuclideanSpace.norm_eq, Fin.sum_univ_three]
lemma Rz_apply (x) : Rz x = !₂[x 0, x 1, -x 2] := rfl
@[simp] lemma Rz_Rz (x) : Rz (Rz x) = x := Rz.left_inv x
lemma Rz_nc (c) : Rz (nc c) = nc c := by fin_cases c <;> simp [Rz_apply, nc]
lemma Rz_sv : Rz sv = sv := by simp [Rz_apply, sv]
lemma Rz_dist (x c) : ‖Rz x - nc c‖ = ‖x - nc c‖ := by rw [← Rz.norm_map (x - _), map_sub, Rz_nc]
def rf : Sw →ₗ[ℝ] Sw := (SchwartzMap.compCLMOfContinuousLinearEquiv ℝ Rz.toContinuousLinearEquiv).toLinearMap
lemma rf_apply (f : Sw) (x) : rf f x = f (Rz x) := rfl
@[simp] lemma rf_rf (f : Sw) : rf (rf f) = f := by ext; /-> x✝ : Space  ⊢ (rf (rf f)) x✝ = f x✝ -/ simp [rf_apply]
lemma Rz_int (H : Space → ℝ) : ∫ x, H (Rz x) = ∫ x, H x := Rz.measurePreserving.integral_comp Rz.toHomeomorph.measurableEmbedding H
def Inv (K : BF) : Prop := ∀ f g, K (rf f) (rf g) = K f g
lemma inv_wf (W h) (e : ∀ x, W (Rz x) = W x) : Inv (wf W h) := fun f g => by
  --> ⊢ ((wf W h) (rf f)) (rf g) = ((wf W h) f) g
  rw [wf_apply, wf_apply, ← Rz_int]; /-> ⊢ ∫ (x : Space), W (Rz x) * ((rf f) (Rz x) * (rf g) (Rz x)) = ∫ (x : Space), W x * (f x * g x) -/ simp [rf_apply, e]
lemma inv_ov : Inv ov := inv_wf _ _ fun _ => rfl
lemma inv_vv (c) : Inv (vv (nc c)) := inv_wf _ _ fun _ => by rw [Rz_dist]
lemma inv_rr (c) : Inv (rr (nc c)) := inv_wf _ _ fun _ => by rw [Rz_dist]
lemma inv_Vn : Inv Vn := fun f g => by simp only [Vn_apply, inv_vv _ f g]
lemma inv_kin : Inv kin := fun f g => by
  --> ⊢ (kin (rf f)) (rf g) = (kin f) g
  have d (k : Fin 3) (f : Sw) : dS k (rf f) = (if k = 2 then -1 else 1 : ℝ) • rf (dS k f) := by
    ext x
    --> x : Space  ⊢ ((dS k) (rf f)) x = ((if k = 2 then -1 else 1) • rf ((dS k) f)) x
    have e : Rz (ee k) = (if k = 2 then -1 else 1 : ℝ) • ee k := by ext i; /-> i : Fin 3  ⊢ (Rz (ee k)).ofLp i = ((if k = 2 then -1 else 1) • ee k).ofLp i -/ fin_cases k <;> fin_cases i <;> simp [Rz_apply, ee]
    rw [dS_apply, (show HasFDerivAt (rf f) _ x from (f.hasFDerivAt (Rz x)).comp x Rz.toContinuousLinearEquiv.hasFDerivAt).fderiv]
    --> ⊢ (fderiv ℝ (⇑f) (Rz x) ∘SL ↑↑Rz) (ee k) = ((if k = 2 then -1 else 1) • rf ((dS k) f)) x
    show fderiv ℝ f (Rz x) (Rz (ee k)) = _
    --> ⊢ (fderiv ℝ (⇑f) (Rz x)) (Rz (ee k)) = ((if k = 2 then -1 else 1) • rf ((dS k) f)) x
    rw [e, map_smul]; /-> ⊢ (if k = 2 then -1 else 1) • (fderiv ℝ (⇑f) (Rz x)) (ee k) = ((if k = 2 then -1 else 1) • rf ((dS k) f)) x -/ rfl
  simp [kin_apply, d, Fin.sum_univ_three, inv_ov _ _]
lemma rf_Cs (f) : Cs (rf f) = rf (Cs f) := by ext; /-> x✝ : Space  ⊢ (Cs (rf f)) x✝ = (rf (Cs f)) x✝ -/ simp [Cs_apply, rf_apply, Rz_sv]
lemma inv_two (W h) (e : ∀ x, W (Rz x) = W x) : Inv (two W h) := fun f g => by
  --> ⊢ ((two W h) (rf f)) (rf g) = ((two W h) f) g
  rw [two_apply, two_apply, ← (Rz.measurePreserving.prod Rz.measurePreserving).integral_comp (Rz.toHomeomorph.prodCongr Rz.toHomeomorph).measurableEmbedding]
  --> ⊢ ∫ (x : Space × Space), W ((Prod.map (⇑Rz) (⇑Rz) x).1 - (Prod.map (⇑Rz) (⇑Rz) x).2) * ((rf f) (Prod.map (⇑Rz) (⇑Rz) x).1 * (rf g) (Prod.map (⇑Rz) (⇑Rz) x).2) ∂volume.prod volume = ∫ (z : Space × Space), W (z.1 - z.2) * (f z.1 * g z.2) ∂volume.prod volume
  simp only [Prod.map, rf_apply, Rz_Rz, ← map_sub, e]
lemma inv_tV : Inv tV := inv_two _ _ fun _ => by simp
lemma inv_tR : Inv tR := inv_two _ _ fun _ => by simp
lemma rf_mul (f g) : rf (mulL f g) = mulL (rf f) (rf g) := by ext; /-> x✝ : Space  ⊢ (rf ((mulL f) g)) x✝ = ((mulL (rf f)) (rf g)) x✝ -/ rfl
def sg (s : ℕ) : ℝ := if s = 0 then 1 else -1
lemma sg_sq (s) : sg s * sg s = 1 := by unfold sg; split_ifs <;> simp
def Par (s : ℕ) : Submodule ℝ Sw := LinearMap.eqLocus rf (sg s • LinearMap.id)
lemma mem_Par {s f} : f ∈ Par s ↔ rf f = sg s • f := Iff.rfl
lemma Inv.z {K} (h : Inv K) {f g} (a : f ∈ Par 0) (b : g ∈ Par 1) : K f g = 0 ∧ K g f = 0 := by
  have c := h f g; have d := h g f
  --> c : (K (rf f)) (rf g) = (K f) g;  d : (K (rf g)) (rf f) = (K g) f
  simp [mem_Par.1 a, mem_Par.1 b, sg] at c d; /-> c : -(K f) g = (K f) g;  d : -(K g) f = (K g) f -/ constructor <;> linarith
def Pr.R (p : Pr) : Pr := ⟨p.a, Rz p.c, p.h⟩
lemma rf_ga (p) : rf (ga p) = ga p.R := by
  ext x; simp only [rf_apply, ga_apply, Pr.R]; /-> x : Space  ⊢ rexp (-p.a * ‖Rz x - p.c‖ ^ 2) = rexp (-p.a * ‖x - Rz p.c‖ ^ 2) -/ rw [← Rz.norm_map, map_sub, Rz_Rz]
def Pr.sh (p : Pr) (s : Space) : Pr := ⟨p.a, p.c + s, p.h⟩
lemma sh_ga (s p) : sh s (ga p) = ga (p.sh s) := by ext x; simp only [sh_apply, ga_apply, Pr.sh]; congr 4; /-> x : Space  ⊢ x - s - p.c = x - (p.c + s) -/ abel
def Nm (a : ℝ) : ℝ := 1 / √(Z (a + a))
def gn (p : Pr) : Sw := Nm p.a • ga p
lemma gn_ov (p) : ov (gn p) (gn p) = 1 := by
  have : 0 < Z (p.a + p.a) := by have := p.h; unfold Z; /-> this : 0 < p.a  ⊢ 0 < π / (p.a + p.a) * √(π / (p.a + p.a)) -/ positivity
  simp [gn, ov_ga, Pr.K, Nm]; generalize Z _ = z at *; field_simp; /-> z : ℝ;  this : 0 < z  ⊢ z = √z ^ 2 -/ rw [sq_sqrt this.le]
def sm (s : ℕ) : Sw →ₗ[ℝ] Sw := LinearMap.id + sg s • rf
lemma sm_apply (s f) : sm s f = f + sg s • rf f := rfl
lemma sm_Par (s f) : sm s f ∈ Par s := by simp [mem_Par, sm_apply, smul_smul, sg_sq, add_comm]
lemma Inv.sm {K} (h : Inv K) (s f g) : K (sm s f) (sm s g) = 2 * (K f g + sg s * K f (rf g)) := by
  have := h f (rf g); rw [rf_rf] at this
  --> this : (K (rf f)) g = (K f) (rf g)
  simp [sm_apply, this, h f g]; /-> ⊢ (K f) g + sg s * (K f) (rf g) + sg s * ((K f) (rf g) + sg s * (K f) g) = 2 * ((K f) g + sg s * (K f) (rf g)) -/ linear_combination K f g * sg_sq s

def VC (x : Space) : ℝ := ∑ c, nz c / √(‖x - nc c‖ ^ 2 + 0.001 ^ 2)
lemma crude {n} (P : ℕ → Pr) (w : ℕ → ℝ) {th ka c : ℝ} (hc : 0 ≤ c) (hw : ∀ k, 0 ≤ w k) (h1 : ∀ x, ∑ k ∈ range n, w k * (ga (P k) x + ga (P k).R x) ≤ th)
    (h2 : ∀ x, c * VC x ≤ ka + ∑ k ∈ range n, w k * (P k).a * (ga (P k) x + ga (P k).R x)) (q : Sw) :
    c * Vn q q ≤ (th + 0.016 * c) * kin q q + ka * ov q q + ∑ k ∈ range n, w k * (P k).a / Z (P k).a * Z ((P k).a + (P k).a) / 2 * (ov (sm 0 (gn (P k))) q ^ 2 + ov (sm 1 (gn (P k))) q ^ 2) := by
  have a1 : ov (∑ k ∈ range n, w k • (ga (P k) + ga (P k).R)) (∑ k, mulS (dS k q) (dS k q)) ≤ th * (2 * kin q q) := by
    rw [map_sum (ov _), kin_apply, ← mul_assoc 2, show (2:ℝ) * (1 / 2) = 1 by norm_num, one_mul, mul_sum]
    --> ⊢ ∑ x, … (mulS ((dS x) q) ((dS x) q)) ≤ ∑ i, th * (ov ((dS i) q)) ((dS i) q)
    refine sum_le_sum fun k _ => ?_
    --> k : Fin 3;  x✝ : k ∈ univ  ⊢ … (mulS ((dS k) q) ((dS k) q)) ≤ th * (ov ((dS k) q)) ((dS k) q)
    rw [ov_apply, ov_apply, ← integral_const_mul]
    --> ⊢ ∫ (x : Space), … x * (mulS ((dS k) q) ((dS k) q)) x ≤ ∫ (a : Space), th * (((dS k) q) a * ((dS k) q) a)
    exact integral_mono (ov_int _ _) ((ov_int _ _).const_mul _) fun x => mul_le_mul_of_nonneg_right (by simpa [-smul_add] using h1 x) (mul_self_nonneg _)
  have I (d : Fin 3) := (((wt_sq (nc d) (e := 0.001 ^ 2) (by norm_num)).two q q).const_mul (nz d))
  --> I : ∀ (d : Fin 3), Integrable (fun x => nz d * (1 / √(‖x - nc d‖ ^ 2 + 1e-3 ^ 2) * (q x * q x))) volume
  have a2 : c * ∑ d, nz d * ∫ x, 1 / √(‖x - nc d‖ ^ 2 + 0.001 ^ 2) * (q x * q x) ≤ ka * ov q q + ov (∑ k ∈ range n, (w k * (P k).a) • (ga (P k) + ga (P k).R)) (mulS q q) := by
    simp only [ov_apply, ← integral_const_mul]
    --> ⊢ c * ∑ x, ∫ (a : Space), nz x * (1 / √(‖a - nc x‖ ^ 2 + 1e-3 ^ 2) * (q a * q a)) ≤ (∫ (a : Space), ka * (q a * q a)) + ∫ (x : Space), … x * (mulS q q) x
    rw [← integral_finset_sum _ fun d _ => I d, ← integral_const_mul, ← integral_add ((ov_int _ _).const_mul _) (ov_int _ _)]
    --> ⊢ ∫ (a : Space), c * ∑ i, nz i * (1 / √(‖a - nc i‖ ^ 2 + 1e-3 ^ 2) * (q a * q a)) ≤ ∫ (a : Space), ka * (q a * q a) + … a * (mulS q q) a
    refine integral_mono ((integrable_finset_sum _ fun d _ => I d).const_mul _) (((ov_int _ _).const_mul _).add (ov_int _ _)) fun x => ?_
    --> x : Space
    --> ⊢ c * ∑ i, nz i * (1 / √(‖x - nc i‖ ^ 2 + 1e-3 ^ 2) * (q x * q x)) ≤ ka * (q x * q x) + … x * (mulS q q) x
    have := mul_le_mul_of_nonneg_right (h2 x) (mul_self_nonneg (q x))
    --> this : c * VC x * (q x * q x) ≤ (ka + ∑ k ∈ range n, w k * (P k).a * ((ga (P k)) x + (ga (P k).R) x)) * (q x * q x)
    refine le_of_eq_of_le ?_ (this.trans_eq ?_)
    --> ⊢ c * ∑ i, nz i * (1 / √(‖x - nc i‖ ^ 2 + 1e-3 ^ 2) * (q x * q x)) = c * VC x * (q x * q x)
    · simp only [VC, Fin.sum_univ_three]; /-> ⊢ c * (nz 0 * (1 / √(‖x - nc 0‖ ^ 2 + 1e-3 ^ 2) * (q x * q x)) + nz 1 * (1 / √(‖x - nc 1‖ ^ 2 + 1e-3 ^ 2) * (q x * q x)) + nz 2 * (1 / √(‖x - nc 2‖ ^ 2 + 1e-3 ^ 2) * (q x * q x))) = c * (nz 0 / √(‖x - nc 0‖ ^ 2 + 1e-3 ^ 2) + nz 1 / √(‖x - nc 1‖ ^ 2 + 1e-3 ^ 2) + nz 2 / √(‖x - nc 2‖ ^ 2 + 1e-3 ^ 2)) * (q x * q x) -/ ring
    --> ⊢ (ka + ∑ k ∈ range n, w k * (P k).a * ((ga (P k)) x + (ga (P k).R) x)) * (q x * q x) = …
    · simp [-smul_add]; /-> ⊢ … = ka * (q x * q x) + (∑ k ∈ range n, w k * (P k).a * ((ga (P k)) x + (ga (P k).R) x)) * (q x * q x) -/ ring
  have a3 : Vn q q ≤ (∑ d, nz d * ∫ x, 1 / √(‖x - nc d‖ ^ 2 + 0.001 ^ 2) * (q x * q x)) + 0.016 * kin q q := by
    have (d : Fin 3) := hardy (nc d) (r := 0.001) (by norm_num) q
    --> this : ∀ (d : Fin 3), ((vv (nc d)) q) q ≤ (∫ (x : Space), 1 / √(‖x - nc d‖ ^ 2 + 1e-3 ^ 2) * (q x * q x)) + 8 / 3 * 1e-3 * (kin q) q
    simp only [Vn_apply, Fin.sum_univ_three, nz, Matrix.cons_val]; /-> ⊢ 4 * ((vv (nc 0)) q) q + 1 * ((vv (nc 1)) q) q + 1 * ((vv (nc 2)) q) q ≤ (((4 * ∫ (x : Space), 1 / √(‖x - nc 0‖ ^ 2 + 1e-3 ^ 2) * (q x * q x)) + 1 * ∫ (x : Space), 1 / √(‖x - nc 1‖ ^ 2 + 1e-3 ^ 2) * (q x * q x)) + 1 * ∫ (x : Space), 1 / √(‖x - nc 2‖ ^ 2 + 1e-3 ^ 2) * (q x * q x)) + 16e-3 * (kin q) q -/ linarith [this 0, this 1, this 2]
  have a4 : ov (∑ k ∈ range n, (w k * (P k).a) • (ga (P k) + ga (P k).R)) (mulS q q) ≤ 1 / 2 * ov (∑ k ∈ range n, w k • (ga (P k) + ga (P k).R)) (∑ k, mulS (dS k q) (dS k q)) +
      ∑ k ∈ range n, w k * (P k).a / Z (P k).a * Z ((P k).a + (P k).a) / 2 * (ov (sm 0 (gn (P k))) q ^ 2 + ov (sm 1 (gn (P k))) q ^ 2) := by
    have p (p : Pr) : p.a * ov (ga p) (mulS q q) - p.a / Z p.a * ov (ga p) q ^ 2 ≤ 1 / 2 * ov (ga p) (∑ k, mulS (dS k q) (dS k q)) := by
      rw [ov_apply _ (∑ k, _), ov_apply _ (mulS _ _)]; /-> ⊢ (p.a * ∫ (x : Space), (ga p) x * (mulS q q) x) - p.a / Z p.a * (ov (ga p)) q ^ 2 ≤ 1 / 2 * ∫ (x : Space), (ga p) x * (∑ k, mulS ((dS k) q) ((dS k) q)) x -/ simpa using poincare p q
    generalize ∑ k, mulS (dS k q) (dS k q) = D at p
    --> D : Sw
    --> p : ∀ (p : Pr), p.a * (ov (ga p)) (mulS q q) - p.a / Z p.a * (ov (ga p)) q ^ 2 ≤ 1 / 2 * (ov (ga p)) D
    --> ⊢ … ≤ 1 / 2 * … D + …
    simp only [map_sum, LinearMap.sum_apply, mul_sum, ← sum_add_distrib]; refine sum_le_sum fun k _ => ?_
    --> k : ℕ;  x✝ : k ∈ range n
    --> ⊢ (ov ((w k * (P k).a) • (ga (P k) + ga (P k).R))) (mulS q q) ≤ 1 / 2 * (ov (w k • (ga (P k) + ga (P k).R))) D + …
    have z : 0 < Z ((P k).a + (P k).a) := by have := (P k).h; unfold Z; /-> this : 0 < (P k).a  ⊢ 0 < π / ((P k).a + (P k).a) * √(π / ((P k).a + (P k).a)) -/ positivity
    have e : Z ((P k).a + (P k).a) * Nm (P k).a ^ 2 = 1 := by rw [Nm, div_pow, sq_sqrt z.le]; /-> ⊢ Z ((P k).a + (P k).a) * (1 ^ 2 / Z ((P k).a + (P k).a)) = 1 -/ simp [z.ne']
    have := mul_le_mul_of_nonneg_left (add_le_add (p (P k)) (p (P k).R)) (hw k)
    --> this : w k * ((P k).a * (ov (ga (P k))) (mulS q q) - (P k).a / Z (P k).a * (ov (ga (P k))) q ^ 2 + ((P k).R.a * (ov (ga (P k).R)) (mulS q q) - (P k).R.a / Z (P k).R.a * (ov (ga (P k).R)) q ^ 2)) ≤ w k * (1 / 2 * (ov (ga (P k))) D + 1 / 2 * (ov (ga (P k).R)) D)
    rw [show (P k).R.a = (P k).a from rfl] at this
    --> this : w k * (… + ((P k).a * (ov (ga (P k).R)) (mulS q q) - (P k).a / Z (P k).a * (ov (ga (P k).R)) q ^ 2)) ≤ …
    simp [sm_apply, sg, gn, rf_ga]
    --> ⊢ w k * (P k).a * (ov (ga (P k))) (mulS q q) + w k * (P k).a * (ov (ga (P k).R)) (mulS q q) ≤ 2⁻¹ * (w k * (ov (ga (P k))) D + w k * (ov (ga (P k).R)) D) + … * ((Nm (P k).a * (ov (ga (P k))) q + Nm (P k).a * (ov (ga (P k).R)) q) ^ 2 + (Nm (P k).a * (ov (ga (P k))) q + -(Nm (P k).a * (ov (ga (P k).R)) q)) ^ 2)
    linear_combination this - w k * (P k).a / Z (P k).a * (ov (ga (P k)) q ^ 2 + ov (ga (P k).R) q ^ 2) * e
  nlinarith

def Up (x : ℕ → ℝ) (N : ℕ) (g : ℝ → ℝ) (h : ℕ → ℝ) : Prop := ∀ n < N, ∀ t : ℝ, 0 ≤ t → t ≤ 1 → g ((1 - t) * x n + t * x (n + 1)) ≤ (1 - t) * h n + t * h (n + 1)
def Lo (x : ℕ → ℝ) (N : ℕ) (g : ℝ → ℝ) (h : ℕ → ℝ) : Prop := ∀ n < N, ∀ t : ℝ, 0 ≤ t → t ≤ 1 → (1 - t) * h n + t * h (n + 1) ≤ g ((1 - t) * x n + t * x (n + 1))
lemma locate (x : ℕ → ℝ) {N} (hN : 0 < N) {y} (a : x 0 ≤ y) (b : y ≤ x N) : ∃ n < N, ∃ t : ℝ, 0 ≤ t ∧ t ≤ 1 ∧ y = (1 - t) * x n + t * x (n + 1) := by
  obtain ⟨n, h, c, d⟩ : ∃ n < N, x n ≤ y ∧ y ≤ x (n + 1) := by
    induction N, hN using Nat.le_induction with
    --> b : y ≤ x (Nat.succ 0)  ⊢ ∃ n < Nat.succ 0, x n ≤ y ∧ y ≤ x (n + 1)
    | base => exact ⟨0, one_pos, a, b⟩
    --> n : ℕ;  hmn✝ : Nat.succ 0 ≤ n;  ih : y ≤ x n → ∃ n_1 < n, x n_1 ≤ y ∧ y ≤ x (n_1 + 1)
    --> b : y ≤ x (n + 1)  ⊢ ∃ n_1 < n + 1, x n_1 ≤ y ∧ y ≤ x (n_1 + 1)
    | succ n _ ih => exact (le_total y (x n)).elim (fun h => (ih h).imp fun _ h => ⟨by omega, h.2⟩) fun h => ⟨n, by omega, h, b⟩
  obtain ⟨u, t, u0, t0, e, f⟩ := Icc_subset_segment (𝕜 := ℝ) ⟨c, d⟩
  --> u t : ℝ;  u0 : 0 ≤ u;  t0 : 0 ≤ t;  e : u + t = 1;  f : u • x n + t • x (n + 1) = y
  exact ⟨n, h, t, t0, by linarith, by rw [← f, ← e]; /-> ⊢ u • x n + t • x (n + 1) = (u + t - t) * x n + t * x (n + 1) -/ simp⟩
def g1d (w a c y : ℝ) : ℝ := w * exp (-a * (y - c) ^ 2)
def Cell (w a m h : ℝ) (h0 h1 l0 l1 : ℕ) : Prop := w * exp (a * m * (2 * h - m)) ≤ h0 ∧ w * exp (-(a * m * (2 * h + m))) ≤ h1 ∧
  (l0 + l1 = 0 ∨ l0 ≤ w * exp (-(a * m * m)) * (1 + a * h * (2 * m - h)) ∧ l1 ≤ w * exp (-(a * m * m)) * (1 - a * h * (2 * m + h)))
def Ax (x : ℕ → ℝ) (N : ℕ) (w a c : ℝ) (hi lo : ℕ → ℕ) : Prop :=
  ∀ n < N, Cell w a ((x n + x (n + 1)) / 2 - c) ((x (n + 1) - x n) / 2) (hi n) (hi (n + 1)) (lo n) (lo (n + 1))
lemma Ax.ok {x N w a c hi lo} (H : Ax x N w a c hi lo) (w0 : 0 ≤ w) (a0 : 0 < a) : Up x N (g1d w a c) (fun n => hi n) ∧ Lo x N (g1d w a c) (fun n => lo n) := by
  simp only [Up, Lo, ← forall_and]; intro n hn t t0 t1
  --> n : ℕ;  hn : n < N;  t : ℝ;  t0 : 0 ≤ t;  t1 : t ≤ 1
  --> ⊢ g1d w a c ((1 - t) * x n + t * x (n + 1)) ≤ (1 - t) * ↑(hi n) + t * ↑(hi (n + 1)) ∧ (1 - t) * ↑(lo n) + t * ↑(lo (n + 1)) ≤ g1d w a c ((1 - t) * x n + t * x (n + 1))
  obtain ⟨b0, b1, b2⟩ := H n hn
  --> b0 : w * rexp (a * ((x n + x (n + 1)) / 2 - c) * (2 * ((x (n + 1) - x n) / 2) - ((x n + x (n + 1)) / 2 - c))) ≤ ↑(hi n)
  --> b1 : w * rexp (-(a * ((x n + x (n + 1)) / 2 - c) * (2 * ((x (n + 1) - x n) / 2) + ((x n + x (n + 1)) / 2 - c)))) ≤ ↑(hi (n + 1))
  --> b2 : lo n + lo (n + 1) = 0 ∨ ↑(lo n) ≤ w * rexp (-(a * ((x n + x (n + 1)) / 2 - c) * ((x n + x (n + 1)) / 2 - c))) * (1 + a * ((x (n + 1) - x n) / 2) * (2 * ((x n + x (n + 1)) / 2 - c) - (x (n + 1) - x n) / 2)) ∧ ↑(lo (n + 1)) ≤ w * rexp (-(a * ((x n + x (n + 1)) / 2 - c) * ((x n + x (n + 1)) / 2 - c))) * (1 - a * ((x (n + 1) - x n) / 2) * (2 * ((x n + x (n + 1)) / 2 - c) + (x (n + 1) - x n) / 2))
  rw [g1d, show (1 - t) * x n + t * x (n + 1) - c = ((x n + x (n + 1)) / 2 - c) + (2 * t - 1) * ((x (n + 1) - x n) / 2) by ring]
  --> ⊢ w * rexp (-a * ((x n + x (n + 1)) / 2 - c + (2 * t - 1) * ((x (n + 1) - x n) / 2)) ^ 2) ≤ … ∧ … ≤ w * rexp (-a * ((x n + x (n + 1)) / 2 - c + (2 * t - 1) * ((x (n + 1) - x n) / 2)) ^ 2)
  generalize (x n + x (n + 1)) / 2 - c = m at *; generalize (x (n + 1) - x n) / 2 = h at *
  --> m h : ℝ;  b0 : w * rexp (a * m * (2 * h - m)) ≤ ↑(hi n)
  --> b1 : w * rexp (-(a * m * (2 * h + m))) ≤ ↑(hi (n + 1))
  --> b2 : lo n + lo (n + 1) = 0 ∨ ↑(lo n) ≤ w * rexp (-(a * m * m)) * (1 + a * h * (2 * m - h)) ∧ ↑(lo (n + 1)) ≤ w * rexp (-(a * m * m)) * (1 - a * h * (2 * m + h))
  --> ⊢ w * rexp (-a * (m + (2 * t - 1) * h) ^ 2) ≤ … ∧ … ≤ w * rexp (-a * (m + (2 * t - 1) * h) ^ 2)
  have t2 := sub_nonneg.2 t1
  --> t2 : 0 ≤ 1 - t
  constructor
  --> ⊢ w * rexp (-a * (m + (2 * t - 1) * h) ^ 2) ≤ (1 - t) * ↑(hi n) + t * ↑(hi (n + 1))
  · have := convexOn_exp.2 (Set.mem_univ (a * m * (2 * h - m))) (Set.mem_univ (-(a * m * (2 * h + m)))) t2 t0 (by ring)
    --> this : rexp ((1 - t) • (a * m * (2 * h - m)) + t • -(a * m * (2 * h + m))) ≤ (1 - t) • rexp (a * m * (2 * h - m)) + t • rexp (-(a * m * (2 * h + m)))
    have := mul_le_mul_of_nonneg_left ((exp_le_exp.2 (show -a * (m + (2 * t - 1) * h) ^ 2 ≤ _ by simp only [smul_eq_mul]; nlinarith [mul_nonneg a0.le (sq_nonneg ((2 * t - 1) * h))])).trans this) w0
    --> this : w * rexp (-a * (m + (2 * t - 1) * h) ^ 2) ≤ w * (… + t • rexp (-(a * m * (2 * h + m))))
    simp only [smul_eq_mul] at this ⊢; /-> this : … ≤ w * ((1 - t) * rexp (a * m * (2 * h - m)) + t * rexp (-(a * m * (2 * h + m)))) -/ nlinarith
  --> ⊢ (1 - t) * ↑(lo n) + t * ↑(lo (n + 1)) ≤ w * rexp (-a * (m + (2 * t - 1) * h) ^ 2)
  · rcases b2 with z | ⟨c0, c1⟩
    --> z : lo n + lo (n + 1) = 0
    · simp at z; simp [z]; /-> z : lo n = 0 ∧ lo (n + 1) = 0  ⊢ 0 ≤ w * rexp (-(a * (m + (2 * t - 1) * h) ^ 2)) -/ positivity
    --> c0 : ↑(lo n) ≤ w * rexp (-(a * m * m)) * (1 + a * h * (2 * m - h))
    --> c1 : ↑(lo (n + 1)) ≤ w * rexp (-(a * m * m)) * (1 - a * h * (2 * m + h))
    have : 1 + (-2 * a * m * (2 * t - 1) * h - a * h ^ 2) ≤ exp (-a * (m + (2 * t - 1) * h) ^ 2 + a * m * m) := by
      refine le_trans ?_ (add_one_le_exp _); have : 0 ≤ a * h ^ 2 * t * (1 - t) := by positivity
      --> ⊢ 1 + (-2 * a * m * (2 * t - 1) * h - a * h ^ 2) ≤ -a * (m + (2 * t - 1) * h) ^ 2 + a * m * m + 1
      linarith
    have := mul_le_mul_of_nonneg_left this (by positivity : 0 ≤ w * exp (-(a * m * m)))
    --> this : w * rexp (-(a * m * m)) * (1 + …) ≤ w * rexp (-(a * m * m)) * …
    rw [mul_assoc w _ (exp _), ← exp_add, neg_add_cancel_comm_assoc] at this
    --> this : … ≤ w * rexp (-a * (m + (2 * t - 1) * h) ^ 2)
    linarith [mul_le_mul_of_nonneg_left c0 t2, mul_le_mul_of_nonneg_left c1 t0]
lemma up_step {x N n} {g : ℕ → ℝ → ℝ} {h : ℕ → ℕ → ℝ} (H : ∀ k < n, Up x N (g k) (h k)) (hN : 0 < N) {y} (a : x 0 ≤ y ∧ y ≤ x N) (c : ℕ → ℝ) (c0 : ∀ k, 0 ≤ c k) {M}
    (b : ∀ i < N + 1, ∑ k ∈ range n, h k i * c k ≤ M) : ∑ k ∈ range n, g k y * c k ≤ M := by
  obtain ⟨i, hi, t, t0, t1, rfl⟩ := locate x hN a.1 a.2
  --> i : ℕ;  hi : i < N;  t : ℝ;  t0 : 0 ≤ t;  t1 : t ≤ 1
  --> a : x 0 ≤ (1 - t) * x i + t * x (i + 1) ∧ (1 - t) * x i + t * x (i + 1) ≤ x N
  --> ⊢ ∑ k ∈ range n, g k ((1 - t) * x i + t * x (i + 1)) * c k ≤ M
  refine (sum_le_sum fun k hk => mul_le_mul_of_nonneg_right (H k (mem_range.1 hk) i hi t t0 t1) (c0 k)).trans ?_
  --> ⊢ ∑ i_1 ∈ range n, ((1 - t) * h i_1 i + t * h i_1 (i + 1)) * c i_1 ≤ M
  simp only [add_mul, sum_add_distrib, mul_assoc, ← mul_sum]; /-> ⊢ (1 - t) * ∑ i_1 ∈ range n, h i_1 i * c i_1 + t * ∑ i_1 ∈ range n, h i_1 (i + 1) * c i_1 ≤ M -/ nlinarith [b i (by omega), b (i + 1) (by omega)]
def PL (c U : ℝ) (r : Fin 3 → ℝ) : Prop := (∀ d, 0 < r d) ∧ c * ∑ d, nz d / √(r d) ≤ U
lemma lo_step {x N n} {g : ℕ → ℝ → ℝ} {h : ℕ → ℕ → ℝ} (H : ∀ k < n, Lo x N (g k) (h k)) {G : Fin 3 → ℝ → ℝ} {R : Fin 3 → ℕ → ℝ} (HR : ∀ d, Lo x N (G d) (R d)) (hN : 0 < N) {y} (a : x 0 ≤ y ∧ y ≤ x N)
    (c : ℕ → ℝ) (c0 : ∀ k, 0 ≤ c k) (r : Fin 3 → ℝ) {e ka} (e0 : 0 ≤ e)
    (b : ∀ i < N + 1, PL e (ka + ∑ k ∈ range n, h k i * c k) fun d => R d i + r d) : PL e (ka + ∑ k ∈ range n, g k y * c k) fun d => G d y + r d := by
  obtain ⟨i, hi, t, t0, t1, rfl⟩ := locate x hN a.1 a.2
  --> i : ℕ;  hi : i < N;  t : ℝ;  t0 : 0 ≤ t;  t1 : t ≤ 1
  --> a : x 0 ≤ (1 - t) * x i + t * x (i + 1) ∧ (1 - t) * x i + t * x (i + 1) ≤ x N
  --> ⊢ PL e (ka + ∑ k ∈ range n, g k ((1 - t) * x i + t * x (i + 1)) * c k) fun d => G d ((1 - t) * x i + t * x (i + 1)) + r d
  have s := sum_le_sum fun k hk => mul_le_mul_of_nonneg_right (H k (mem_range.1 hk) i hi t t0 t1) (c0 k)
  --> s : ∑ i_1 ∈ range n, ((1 - t) * h i_1 i + t * h i_1 (i + 1)) * c i_1 ≤ ∑ i_1 ∈ range n, g i_1 ((1 - t) * x i + t * x (i + 1)) * c i_1
  obtain ⟨p0, q0⟩ := b i (by omega); obtain ⟨p1, q1⟩ := b (i + 1) (by omega)
  --> p0 : ∀ (d : Fin 3), 0 < (fun d => R d i + r d) d
  --> q0 : e * ∑ d, nz d / √((fun d => R d i + r d) d) ≤ ka + ∑ k ∈ range n, h k i * c k
  --> p1 : ∀ (d : Fin 3), 0 < (fun d => R d (i + 1) + r d) d
  --> q1 : e * ∑ d, nz d / √((fun d => R d (i + 1) + r d) d) ≤ ka + ∑ k ∈ range n, h k (i + 1) * c k
  have t2 := sub_nonneg.2 t1
  --> t2 : 0 ≤ 1 - t
  have cv {u v w : ℝ} (u0 : 0 < u) (v0 : 0 < v) (h : (1 - t) * u + t * v ≤ w) : 0 < w ∧ (√w)⁻¹ ≤ (1 - t) * (√u)⁻¹ + t * (√v)⁻¹ := by
    have a : 0 < (1 - t) * √u + t * √v := convex_Ioi (0:ℝ) (sqrt_pos.2 u0) (sqrt_pos.2 v0) t2 t0 (by ring)
    have b := (strictConcaveOn_sqrt.concaveOn.2 u0.le v0.le t2 t0 (by ring)).trans (sqrt_le_sqrt h)
    --> b : (1 - t) • (fun x => √x) u + t • (fun x => √x) v ≤ √w
    exact ⟨sqrt_pos.1 (a.trans_le b), (inv_anti₀ a b).trans (by simpa using (convexOn_zpow (-1)).2 (sqrt_pos.2 u0) (sqrt_pos.2 v0) t2 t0 (by ring))⟩
  have k (d : Fin 3) := cv (w := G d ((1 - t) * x i + t * x (i + 1)) + r d) (p0 d) (p1 d) (by linarith [HR d i hi t t0 t1])
  --> k : ∀ (d : Fin 3), 0 < G d ((1 - t) * x i + t * x (i + 1)) + r d ∧ (√(G d ((1 - t) * x i + t * x (i + 1)) + r d))⁻¹ ≤ (1 - t) * (√((fun d => R d i + r d) d))⁻¹ + t * (√((fun d => R d (i + 1) + r d) d))⁻¹
  refine ⟨fun d => (k d).1, ?_⟩
  --> ⊢ e * ∑ d, nz d / √((fun d => …) d) ≤ ka + ∑ k ∈ range n, g k ((1 - t) * x i + t * x (i + 1)) * c k
  have := mul_le_mul_of_nonneg_left (sum_le_sum (s := univ) fun d _ => mul_le_mul_of_nonneg_left (k d).2 (nz_pos d).le) e0
  --> this : e * ∑ i_1, nz i_1 * (√(G i_1 ((1 - t) * x i + t * x (i + 1)) + r i_1))⁻¹ ≤ e * ∑ i_1, nz i_1 * ((1 - t) * (√((fun d => R d i + r d) i_1))⁻¹ + t * (√((fun d => R d (i + 1) + r d) i_1))⁻¹)
  simp only [add_mul, sum_add_distrib, mul_assoc, ← mul_sum] at s
  --> s : (1 - t) * ∑ i_1 ∈ range n, h i_1 i * c i_1 + t * ∑ i_1 ∈ range n, h i_1 (i + 1) * c i_1 ≤ …
  simp only [div_eq_mul_inv, Fin.sum_univ_three] at this q0 q1 ⊢
  --> this : e * (nz 0 * (√(G 0 ((1 - t) * x i + t * x (i + 1)) + r 0))⁻¹ + nz 1 * (√(G 1 ((1 - t) * x i + t * x (i + 1)) + r 1))⁻¹ + nz 2 * (√(G 2 ((1 - t) * x i + t * x (i + 1)) + r 2))⁻¹) ≤ e * (nz 0 * ((1 - t) * (√(R 0 i + r 0))⁻¹ + t * (√(R 0 (i + 1) + r 0))⁻¹) + nz 1 * ((1 - t) * (√(R 1 i + r 1))⁻¹ + t * (√(R 1 (i + 1) + r 1))⁻¹) + nz 2 * ((1 - t) * (√(R 2 i + r 2))⁻¹ + t * (√(R 2 (i + 1) + r 2))⁻¹))
  --> q0 : e * (nz 0 * (√(R 0 i + r 0))⁻¹ + nz 1 * (√(R 1 i + r 1))⁻¹ + nz 2 * (√(R 2 i + r 2))⁻¹) ≤ ka + ∑ k ∈ range n, h k i * c k
  --> q1 : e * (nz 0 * (√(R 0 (i + 1) + r 0))⁻¹ + nz 1 * (√(R 1 (i + 1) + r 1))⁻¹ + nz 2 * (√(R 2 (i + 1) + r 2))⁻¹) ≤ …
  --> ⊢ e * (nz 0 * (√(G 0 ((1 - t) * x i + t * x (i + 1)) + r 0))⁻¹ + nz 1 * (√(G 1 ((1 - t) * x i + t * x (i + 1)) + r 1))⁻¹ + nz 2 * (√(G 2 ((1 - t) * x i + t * x (i + 1)) + r 2))⁻¹) ≤ …
  linarith [mul_le_mul_of_nonneg_left q0 t2, mul_le_mul_of_nonneg_left q1 t0]
def rho (x : ℕ → ℝ) (c : ℝ) (n : ℕ) : ℝ := (x n - c) ^ 2 - max ((x (n + 1) - x n) ^ 2) ((x n - x (n - 1)) ^ 2) / 4
lemma rho_lo (x N c) : Lo x N (fun y => (y - c) ^ 2) (rho x c) := fun n _ t t0 t1 => by
  --> ⊢ (1 - t) * rho x c n + t * rho x c (n + 1) ≤ (fun y => (y - c) ^ 2) ((1 - t) * x n + t * x (n + 1))
  have a := mul_le_mul_of_nonneg_left (le_max_left ((x (n + 1) - x n) ^ 2) ((x n - x (n - 1)) ^ 2)) (sub_nonneg.2 t1)
  --> a : (1 - t) * (x (n + 1) - x n) ^ 2 ≤ (1 - t) * max ((x (n + 1) - x n) ^ 2) ((x n - x (n - 1)) ^ 2)
  have b := mul_le_mul_of_nonneg_left (le_max_right ((x (n + 1 + 1) - x (n + 1)) ^ 2) ((x (n + 1) - x n) ^ 2)) t0
  --> b : t * (x (n + 1) - x n) ^ 2 ≤ t * max ((x (n + 1 + 1) - x (n + 1)) ^ 2) ((x (n + 1) - x n) ^ 2)
  simp only [rho, Nat.add_sub_cancel]; /-> ⊢ (1 - t) * ((x n - c) ^ 2 - max ((x (n + 1) - x n) ^ 2) ((x n - x (n - 1)) ^ 2) / 4) + t * ((x (n + 1) - c) ^ 2 - max ((x (n + 1 + 1) - x (n + 1)) ^ 2) ((x (n + 1) - x n) ^ 2) / 4) ≤ ((1 - t) * x n + t * x (n + 1) - c) ^ 2 -/ linarith [sq_nonneg ((2 * t - 1) * (x (n + 1) - x n))]
set_option maxHeartbeats 1000000 in
lemma grid {n} (P : ℕ → Pr) (w : ℕ → ℝ) {th ka c Rb : ℝ} (x : Fin 3 → ℕ → ℝ) (N : Fin 3 → ℕ) {hx hy hz hm lx ly lz lm h' l' : ℕ → ℕ → ℕ} (hc : 0 ≤ c) (hw : ∀ k, 0 ≤ w k) (hN : ∀ d, 0 < N d)
    (A : ∀ k < n, Ax (x 0) (N 0) (w k * 65536) (P k).a ((P k).c 0) (hx k) (l' k) ∧ Ax (x 0) (N 0) (w k * (P k).a * 65536) (P k).a ((P k).c 0) (h' k) (lx k) ∧
      Ax (x 1) (N 1) 65536 (P k).a ((P k).c 1) (hy k) (ly k) ∧ Ax (x 2) (N 2) 65536 (P k).a ((P k).c 2) (hz k) (lz k) ∧ Ax (x 2) (N 2) 65536 (P k).a (-(P k).c 2) (hm k) (lm k))
    (B : ∀ k < n, ∀ d, x d 0 ≤ (P k).c d ∧ (P k).c d ≤ x d (N d)) (z0 : x 2 0 = 0) (R0 : 0 < Rb) (R1 : 6 * c ≤ ka * Rb)
    (C : ∀ e d, nc e d + Rb ≤ x d (N d) ∧ (d = 2 ∨ x d 0 + Rb ≤ nc e d))
    (U : ∀ i < N 0 + 1, ∀ j < N 1 + 1, ∀ l < N 2 + 1, ((∑ k ∈ range n, hx k i * hy k j * (hz k l + hm k l) : ℕ) : ℝ) ≤ th * 65536 ^ 3 ∧
      PL (c * 65536 ^ 3) (ka * 65536 ^ 3 + (∑ k ∈ range n, lx k i * ly k j * (lz k l + lm k l) : ℕ)) fun e => rho (x 0) (nc e 0) i + rho (x 1) (nc e 1) j + (rho (x 2) (nc e 2) l + 0.001 ^ 2)) (y : Space) :
    ∑ k ∈ range n, w k * (ga (P k) y + ga (P k).R y) ≤ th ∧ c * VC y ≤ ka + ∑ k ∈ range n, w k * (P k).a * (ga (P k) y + ga (P k).R y) := by
  wlog y0 : 0 ≤ y 2 generalizing y
  --> this : ∀ (y : Space), 0 ≤ y.ofLp 2 → ∑ k ∈ range n, w k * ((ga (P k)) y + (ga (P k).R) y) ≤ th ∧ c * VC y ≤ ka + ∑ k ∈ range n, w k * (P k).a * ((ga (P k)) y + (ga (P k).R) y)
  --> y0 : ¬0 ≤ y.ofLp 2
  · simpa only [← rf_ga, rf_apply, Rz_Rz, VC, Rz_dist, add_comm (ga _ (Rz y))] using this (Rz y) (by simp [Rz_apply]; /-> ⊢ y.ofLp 2 ≤ 0 -/ linarith)
  --> y0 : 0 ≤ y.ofLp 2
  have gp {w a c y : ℝ} (h : 0 ≤ w) : 0 ≤ g1d w a c y := by unfold g1d; /-> ⊢ 0 ≤ w * rexp (-a * (y - c) ^ 2) -/ positivity
  have s0 : (0:ℝ) ≤ 65536 := by norm_num
  have w1 (k : ℕ) := mul_nonneg (hw k) s0
  --> w1 : ∀ (k : ℕ), 0 ≤ w k * 65536
  have w2 (k : ℕ) := mul_nonneg (mul_nonneg (hw k) (P k).h.le) s0
  --> w2 : ∀ (k : ℕ), 0 ≤ w k * (P k).a * 65536
  have e (w : ℝ) (p : Pr) (y : Space) : w * (ga p y + ga p.R y) * 65536 ^ 3 = g1d (w * 65536) p.a (p.c 0) (y 0) * (g1d 65536 p.a (p.c 1) (y 1) * (g1d 65536 p.a (p.c 2) (y 2) + g1d 65536 p.a (-p.c 2) (y 2))) := by
    simp only [ga_apply, nsq, mul_add, exp_add]; simp [Pr.R, Rz_apply, g1d]; ring
  have z1 : 0 ≤ x 2 (N 2) := by have := (C 0 2).1; simp [nc] at this; /-> this : Rb ≤ x 2 (N 2) -/ linarith
  constructor
  --> ⊢ ∑ k ∈ range n, w k * ((ga (P k)) y + (ga (P k).R) y) ≤ th
  · let v : Space := WithLp.toLp 2 fun d => max (x d 0) (min (y d) (x d (N d)))
    have vi (d : Fin 3) : x d 0 ≤ v d ∧ v d ≤ x d (N d) := ⟨le_max_left _ _, max_le (by obtain ⟨a, rfl | b⟩ := C 0 d <;> linarith) (min_le_right _ _)⟩
    have cl (d : Fin 3) (u : ℝ) (a : x d 0 ≤ u ∨ x d 0 ≤ y d) (b : u ≤ x d (N d)) : (v d - u) ^ 2 ≤ (y d - u) ^ 2 := by
      have := (vi d).1.trans (vi d).2
      --> this : x d 0 ≤ x d (N d)
      rw [sq_le_sq]; show |max (x d 0) (min (y d) (x d (N d))) - u| ≤ _
      --> ⊢ |max (x d 0) (min (y.ofLp d) (x d (N d))) - u| ≤ |y.ofLp d - u|
      generalize x d 0 = p at a this ⊢; generalize x d (N d) = q at b this ⊢; generalize y d = r at a ⊢
      --> p q : ℝ;  b : u ≤ q;  this : p ≤ q;  r : ℝ;  a : p ≤ u ∨ p ≤ r  ⊢ |max p (min r q) - u| ≤ |r - u|
      clear * - a b this; grind
    have : ∑ k ∈ range n, w k * (ga (P k) v + ga (P k).R v) ≤ th := by
      refine le_of_mul_le_mul_right ?_ (by norm_num : (0:ℝ) < 65536 ^ 3)
      --> ⊢ (∑ k ∈ range n, w k * ((ga (P k)) v + (ga (P k).R) v)) * 65536 ^ 3 ≤ th * 65536 ^ 3
      simp only [sum_mul, e]
      --> ⊢ ∑ x ∈ range n, g1d (w x * 65536) (P x).a ((P x).c.ofLp 0) (v.ofLp 0) * (g1d 65536 (P x).a ((P x).c.ofLp 1) (v.ofLp 1) * (g1d 65536 (P x).a ((P x).c.ofLp 2) (v.ofLp 2) + g1d 65536 (P x).a (-(P x).c.ofLp 2) (v.ofLp 2))) ≤ th * 65536 ^ 3
      refine up_step (fun k hk => ((A k hk).1.ok (w1 k) (P k).h).1) (hN 0) (vi 0) _ (fun k => mul_nonneg (gp s0) (add_nonneg (gp s0) (gp s0))) fun i hi => ?_
      --> i : ℕ;  hi : i < N 0 + 1
      --> ⊢ ∑ k ∈ range n, ↑(hx k i) * (g1d 65536 (P k).a ((P k).c.ofLp 1) (v.ofLp 1) * (g1d 65536 (P k).a ((P k).c.ofLp 2) (v.ofLp 2) + g1d 65536 (P k).a (-(P k).c.ofLp 2) (v.ofLp 2))) ≤ th * 65536 ^ 3
      simp only [mul_left_comm (hx _ i : ℝ)]
      --> ⊢ ∑ x ∈ range n, g1d 65536 (P x).a ((P x).c.ofLp 1) (v.ofLp 1) * (↑(hx x i) * (g1d 65536 (P x).a ((P x).c.ofLp 2) (v.ofLp 2) + g1d 65536 (P x).a (-(P x).c.ofLp 2) (v.ofLp 2))) ≤ th * 65536 ^ 3
      refine up_step (fun k hk => ((A k hk).2.2.1.ok s0 (P k).h).1) (hN 1) (vi 1) _ (fun k => mul_nonneg (by simp) (add_nonneg (gp s0) (gp s0))) fun j hj => ?_
      --> j : ℕ;  hj : j < N 1 + 1
      --> ⊢ ∑ k ∈ range n, ↑(hy k j) * (↑(hx k i) * (g1d 65536 (P k).a ((P k).c.ofLp 2) (v.ofLp 2) + g1d 65536 (P k).a (-(P k).c.ofLp 2) (v.ofLp 2))) ≤ th * 65536 ^ 3
      refine le_of_eq_of_le (by congr! 1; ring) (up_step (n := n) (g := fun k y => g1d 65536 (P k).a ((P k).c 2) y + g1d 65536 (P k).a (-(P k).c 2) y) (h := fun k l => hz k l + hm k l) (fun k hk l hl t t0 t1 => ?_) (hN 2) (vi 2) (fun k => hx k i * hy k j) (fun k => by positivity) fun l hl => ?_)
      --> k : ℕ;  hk : k < n;  l : ℕ;  hl : l < N 2;  t : ℝ;  t0 : 0 ≤ t;  t1 : t ≤ 1
      --> ⊢ (fun y => g1d 65536 (P k).a ((P k).c.ofLp 2) y + g1d 65536 (P k).a (-(P k).c.ofLp 2) y) ((1 - t) * x 2 l + t * x 2 (l + 1)) ≤ (1 - t) * (fun l => ↑(hz k l) + ↑(hm k l)) l + t * (fun l => ↑(hz k l) + ↑(hm k l)) (l + 1)
      · linarith [((A k hk).2.2.2.1.ok s0 (P k).h).1 l hl t t0 t1, ((A k hk).2.2.2.2.ok s0 (P k).h).1 l hl t t0 t1]
      --> l : ℕ;  hl : l < N 2 + 1
      --> ⊢ ∑ k ∈ range n, (↑(hz k l) + ↑(hm k l)) * (↑(hx k i) * ↑(hy k j)) ≤ th * 65536 ^ 3
      · refine le_of_eq_of_le ?_ (U i hi j hj l hl).1; push_cast; congr! 1; /-> a✝ : x✝ ∈ range n  ⊢ (↑(hz x✝ l) + ↑(hm x✝ l)) * (↑(hx x✝ i) * ↑(hy x✝ j)) = ↑(hx x✝ i) * ↑(hy x✝ j) * (↑(hz x✝ l) + ↑(hm x✝ l)) -/ ring
    refine le_trans (sum_le_sum fun k hk => ?_) this
    --> k : ℕ;  hk : k ∈ range n
    --> ⊢ w k * ((ga (P k)) y + (ga (P k).R) y) ≤ w k * ((ga (P k)) v + (ga (P k).R) v)
    have b := B k (mem_range.1 hk)
    --> b : ∀ (d : Fin 3), x d 0 ≤ (P k).c.ofLp d ∧ (P k).c.ofLp d ≤ x d (N d)
    have c (d : Fin 3) := cl d _ (.inl (b d).1) (b d).2
    --> hc : 0 ≤ c✝;  R1 : 6 * c✝ ≤ ka * Rb
    --> U : ∀ i < N 0 + 1, ∀ j < N 1 + 1, ∀ l < N 2 + 1, … ∧ PL (c✝ * 65536 ^ 3) … …
    --> c : ∀ (d : Fin 3), (v.ofLp d - (P k).c.ofLp d) ^ 2 ≤ (y.ofLp d - (P k).c.ofLp d) ^ 2
    have c' := cl 2 (-(P k).c 2) (.inr (z0 ▸ y0)) (by linarith [(b 2).1])
    --> c' : (v.ofLp 2 - -(P k).c.ofLp 2) ^ 2 ≤ (y.ofLp 2 - -(P k).c.ofLp 2) ^ 2
    refine mul_le_mul_of_nonneg_left (add_le_add ?_ ?_) (hw k) <;> refine exp_le_exp.2 (mul_le_mul_of_nonpos_left ?_ (neg_nonpos.2 (P k).h.le)) <;>
      simp [nsq, Pr.R, Rz_apply] <;> linarith [c 0, c 1, c 2]
  --> ⊢ c * VC y ≤ ka + ∑ k ∈ range n, w k * (P k).a * ((ga (P k)) y + (ga (P k).R) y)
  by_cases vi : ∀ d, x d 0 ≤ y d ∧ y d ≤ x d (N d)
  --> vi : ∀ (d : Fin 3), x d 0 ≤ y.ofLp d ∧ y.ofLp d ≤ x d (N d)
  · have c1 : 0 ≤ c * 65536 ^ 3 := by positivity
    have : PL (c * 65536 ^ 3) (ka * 65536 ^ 3 + (∑ k ∈ range n, w k * (P k).a * (ga (P k) y + ga (P k).R y)) * 65536 ^ 3) fun e => (y 0 - nc e 0) ^ 2 + ((y 1 - nc e 1) ^ 2 + ((y 2 - nc e 2) ^ 2 + 0.001 ^ 2)) := by
      simp only [sum_mul, e]
      --> ⊢ PL (c * 65536 ^ 3) (ka * 65536 ^ 3 + ∑ x ∈ range n, g1d (w x * (P x).a * 65536) (P x).a ((P x).c.ofLp 0) (y.ofLp 0) * (g1d 65536 (P x).a ((P x).c.ofLp 1) (y.ofLp 1) * (g1d 65536 (P x).a ((P x).c.ofLp 2) (y.ofLp 2) + g1d 65536 (P x).a (-(P x).c.ofLp 2) (y.ofLp 2)))) …
      refine lo_step (fun k hk => ((A k hk).2.1.ok (w2 k) (P k).h).2) (fun e => rho_lo _ _ (nc e 0)) (hN 0) (vi 0) _ (fun k => mul_nonneg (gp s0) (add_nonneg (gp s0) (gp s0))) _ c1 fun i hi => ?_
      --> i : ℕ;  hi : i < N 0 + 1
      --> ⊢ PL (c * 65536 ^ 3) (ka * 65536 ^ 3 + ∑ k ∈ range n, ↑(lx k i) * (g1d 65536 (P k).a ((P k).c.ofLp 1) (y.ofLp 1) * (g1d 65536 (P k).a ((P k).c.ofLp 2) (y.ofLp 2) + g1d 65536 (P k).a (-(P k).c.ofLp 2) (y.ofLp 2)))) fun d => rho (x 0) ((nc d).ofLp 0) i + ((y.ofLp 1 - (nc d).ofLp 1) ^ 2 + ((y.ofLp 2 - (nc d).ofLp 2) ^ 2 + 1e-3 ^ 2))
      simp only [mul_left_comm (lx _ i : ℝ), add_left_comm (rho _ _ i)]
      --> ⊢ PL (c * 65536 ^ 3) (ka * 65536 ^ 3 + ∑ x ∈ range n, g1d 65536 (P x).a ((P x).c.ofLp 1) (y.ofLp 1) * (↑(lx x i) * (g1d 65536 (P x).a ((P x).c.ofLp 2) (y.ofLp 2) + g1d 65536 (P x).a (-(P x).c.ofLp 2) (y.ofLp 2)))) fun d => (y.ofLp 1 - (nc d).ofLp 1) ^ 2 + ((y.ofLp 2 - (nc d).ofLp 2) ^ 2 + (rho (x 0) ((nc d).ofLp 0) i + 1e-3 ^ 2))
      refine lo_step (fun k hk => ((A k hk).2.2.1.ok s0 (P k).h).2) (fun e => rho_lo _ _ (nc e 1)) (hN 1) (vi 1) _ (fun k => mul_nonneg (by simp) (add_nonneg (gp s0) (gp s0))) _ c1 fun j hj => ?_
      --> j : ℕ;  hj : j < N 1 + 1
      --> ⊢ PL (c * 65536 ^ 3) (ka * 65536 ^ 3 + ∑ k ∈ range n, ↑(ly k j) * (↑(lx k i) * (g1d 65536 (P k).a ((P k).c.ofLp 2) (y.ofLp 2) + g1d 65536 (P k).a (-(P k).c.ofLp 2) (y.ofLp 2)))) fun d => rho (x 1) ((nc d).ofLp 1) j + …
      have := lo_step (n := n) (ka := ka * 65536 ^ 3) (g := fun k y => g1d 65536 (P k).a ((P k).c 2) y + g1d 65536 (P k).a (-(P k).c 2) y) (h := fun k l => lz k l + lm k l)
        (fun k hk l hl t t0 t1 => by linarith [((A k hk).2.2.2.1.ok s0 (P k).h).2 l hl t t0 t1, ((A k hk).2.2.2.2.ok s0 (P k).h).2 l hl t t0 t1]) (fun e => rho_lo _ _ (nc e 2)) (hN 2) (vi 2) (fun k => lx k i * ly k j) (fun k => by positivity)
        (fun e => rho (x 0) (nc e 0) i + rho (x 1) (nc e 1) j + 0.001 ^ 2) c1 fun l hl => by
          --> l : ℕ;  hl : l < N 2 + 1
          --> ⊢ PL (c * 65536 ^ 3) (ka * 65536 ^ 3 + ∑ k ∈ range n, (↑(lz k l) + ↑(lm k l)) * (↑(lx k i) * ↑(ly k j))) fun d => rho (x 2) ((nc d).ofLp 2) l + (rho (x 0) ((nc d).ofLp 0) i + rho (x 1) ((nc d).ofLp 1) j + 1e-3 ^ 2)
          refine Eq.mp (congrArg₂ (PL _) ?_ ?_) (U i hi j hj l hl).2
          --> ⊢ ka * 65536 ^ 3 + ↑(∑ k ∈ range n, lx k i * ly k j * (lz k l + lm k l)) = ka * 65536 ^ 3 + …
          push_cast; congr! 2; ring; ext; /-> x✝ : Fin 3  ⊢ rho (x 0) ((nc x✝).ofLp 0) i + rho (x 1) ((nc x✝).ofLp 1) j + (rho (x 2) ((nc x✝).ofLp 2) l + 1e-3 ^ 2) = rho (x 2) ((nc x✝).ofLp 2) l + (rho (x 0) ((nc x✝).ofLp 0) i + rho (x 1) ((nc x✝).ofLp 1) j + 1e-3 ^ 2) -/ ring
      --> this : PL (c * 65536 ^ 3) (ka * 65536 ^ 3 + ∑ k ∈ range n, (g1d 65536 (P k).a ((P k).c.ofLp 2) (y.ofLp 2) + g1d 65536 (P k).a (-(P k).c.ofLp 2) (y.ofLp 2)) * (↑(lx k i) * ↑(ly k j))) fun d => (y.ofLp 2 - (nc d).ofLp 2) ^ 2 + (rho (x 0) ((nc d).ofLp 0) i + rho (x 1) ((nc d).ofLp 1) j + 1e-3 ^ 2)
      refine Eq.mp (congrArg₂ (PL _) ?_ ?_) this
      --> ⊢ ka * 65536 ^ 3 + ∑ k ∈ range n, … * (↑(lx k i) * ↑(ly k j)) = ka * 65536 ^ 3 + ∑ k ∈ range n, ↑(ly k j) * (↑(lx k i) * (g1d 65536 (P k).a ((P k).c.ofLp 2) (y.ofLp 2) + g1d 65536 (P k).a (-(P k).c.ofLp 2) (y.ofLp 2)))
      congr! 2; ring; ext; /-> x✝ : Fin 3  ⊢ (y.ofLp 2 - (nc x✝).ofLp 2) ^ 2 + (rho (x 0) ((nc x✝).ofLp 0) i + rho (x 1) ((nc x✝).ofLp 1) j + 1e-3 ^ 2) = rho (x 1) ((nc x✝).ofLp 1) j + ((y.ofLp 2 - (nc x✝).ofLp 2) ^ 2 + (rho (x 0) ((nc x✝).ofLp 0) i + 1e-3 ^ 2)) -/ ring
    have := this.2
    --> this : c * 65536 ^ 3 * ∑ d, nz d / √((fun e => …) d) ≤ ka * 65536 ^ 3 + (∑ k ∈ range n, w k * (P k).a * ((ga (P k)) y + (ga (P k).R) y)) * 65536 ^ 3
    simp only [VC, nsq, PiLp.sub_apply, add_assoc] at this ⊢; /-> this : c * 65536 ^ 3 * ∑ x, nz x / √((y.ofLp 0 - (nc x).ofLp 0) ^ 2 + ((y.ofLp 1 - (nc x).ofLp 1) ^ 2 + ((y.ofLp 2 - (nc x).ofLp 2) ^ 2 + 1e-3 ^ 2))) ≤ …  ⊢ c * ∑ x, nz x / √((y.ofLp 0 - (nc x).ofLp 0) ^ 2 + ((y.ofLp 1 - (nc x).ofLp 1) ^ 2 + ((y.ofLp 2 - (nc x).ofLp 2) ^ 2 + 1e-3 ^ 2))) ≤ … -/ linarith
  --> vi : ¬∀ (d : Fin 3), x d 0 ≤ y.ofLp d ∧ y.ofLp d ≤ x d (N d)
  · obtain ⟨d, hd⟩ := not_forall.1 vi
    --> d : Fin 3;  hd : ¬(x d 0 ≤ y.ofLp d ∧ y.ofLp d ≤ x d (N d))
    have k (e : Fin 3) : Rb ≤ √(‖y - nc e‖ ^ 2 + 0.001 ^ 2) := by
      refine le_trans ?_ ((PiLp.norm_apply_le (y - nc e) d).trans (le_sqrt_of_sq_le (by norm_num)))
      --> ⊢ Rb ≤ ‖(y - nc e).ofLp d‖
      simp only [PiLp.sub_apply, Real.norm_eq_abs, le_abs]
      --> ⊢ Rb ≤ y.ofLp d - (nc e).ofLp d ∨ Rb ≤ -(y.ofLp d - (nc e).ofLp d)
      by_contra! h; /-> h : y.ofLp d - (nc e).ofLp d < Rb ∧ -(y.ofLp d - (nc e).ofLp d) < Rb  ⊢ False -/ obtain ⟨a, rfl | b⟩ := C e d <;> exact hd ⟨by linarith, by linarith⟩
    have : VC y ≤ 6 / Rb := (sum_le_sum fun e _ => div_le_div_of_nonneg_left (nz_pos e).le R0 (k e)).trans_eq (by simp [Fin.sum_univ_three, nz]; /-> ⊢ 4 / Rb + Rb⁻¹ + Rb⁻¹ = 6 / Rb -/ ring)
    refine le_add_of_le_of_nonneg ((mul_le_mul_of_nonneg_left this hc).trans (by field_simp; linarith)) (sum_nonneg fun k _ => ?_)
    --> k : ℕ;  x✝ : k ∈ range n  ⊢ 0 ≤ w k * (P k).a * ((ga (P k)) y + (ga (P k).R) y)
    have := hw k; have := (P k).h; simp only [ga_apply]; /-> this✝ : 0 ≤ w k;  this : 0 < (P k).a  ⊢ 0 ≤ w k * (P k).a * (rexp (-(P k).a * ‖y - (P k).c‖ ^ 2) + rexp (-(P k).R.a * ‖y - (P k).R.c‖ ^ 2)) -/ positivity
end W
end
noncomputable section
namespace W
open Finset
open scoped TensorProduct
lemma Vn_symm (f g) : Vn f g = Vn g f := by simp only [Vn_apply, vv, wf_symm _ _ f g]
def aa (lam ep : ℝ) : BF := kin - Vn + lam • ov.compl₂ Cs - ep • ov
lemma aa_apply (lam ep f g) : aa lam ep f g = kin f g - Vn f g + lam * ov f (Cs g) - ep * ov f g := rfl
lemma master {lam ep eta om : ℝ} (he : 0 < eta) (ho : 0 < om) (f b D : Sw) (Gc : Fin 3 → Sw) (K : ℝ)
    (H : eta * kin (f - b) (f - b) + om * Vn (f - b) (f - b) ≤ aa lam ep (f - b) (f - b) + K) (r : Sw) (hr : r = lam • Cs b - ep • b - ∑ c, nz c • Gc c - D) :
    aa lam ep b b + 2 * ov D (f - b) - K - (kin b b + 2 * ov b r + gm r r) / eta - (Vn b b + ∑ c, nz c * (rr (nc c) (Gc c) (Gc c) - 2 * ov b (Gc c))) / om ≤ aa lam ep f f := by
  obtain ⟨q, rfl⟩ : ∃ q, f = q + b := ⟨f - b, by simp⟩
  --> ⊢ ((aa lam ep) b) b + 2 * (ov D) (q + b - b) - K - … - … ≤ ((aa lam ep) (q + b)) (q + b)
  rw [add_sub_cancel_right] at *
  --> H : eta * (kin q) q + om * (Vn q) q ≤ ((aa lam ep) q) q + K
  --> ⊢ ((aa lam ep) b) b + 2 * (ov D) q - K - … - … ≤ ((aa lam ep) (q + b)) (q + b)
  have a : -(eta * kin q q + 2 * kin b q + 2 * ov r q) ≤ (kin b b + 2 * ov b r + gm r r) / eta := by
    have := gm_ineq (-r) (b + eta • q)
    --> this : 2 * (ov (-r)) (b + eta • q) ≤ (kin (b + eta • q)) (b + eta • q) + (gm (-r)) (-r)
    simp only [map_add, map_neg, map_smul, LinearMap.add_apply, LinearMap.neg_apply, LinearMap.smul_apply, smul_eq_mul, kin_symm q b, ov_symm r b] at this
    --> this : 2 * (-(ov b) r + eta * -(ov r) q) ≤ (kin b) b + eta * (kin b) q + eta * ((kin b) q + eta * (kin q) q) + - -(gm r) r
    rw [le_div_iff₀ he]; /-> ⊢ -(eta * (kin q) q + 2 * (kin b) q + 2 * (ov r) q) * eta ≤ (kin b) b + 2 * (ov b) r + (gm r) r -/ linarith
  have c : 2 * Vn b q - 2 * ∑ c, nz c * ov (Gc c) q - om * Vn q q ≤ (Vn b b + ∑ c, nz c * (rr (nc c) (Gc c) (Gc c) - 2 * ov b (Gc c))) / om := by
    have (c : Fin 3) := mul_le_mul_of_nonneg_left (vv_ineq (nc c) (Gc c) (b - om • q)) (nz_pos c).le
    --> this : ∀ (c : Fin 3), nz c * (2 * (ov (Gc c)) (b - om • q)) ≤ nz c * (((vv (nc c)) (b - om • q)) (b - om • q) + ((rr (nc c)) (Gc c)) (Gc c))
    simp only [map_sub, map_smul, LinearMap.sub_apply, LinearMap.smul_apply, smul_eq_mul, vv, wf_symm _ _ q b, ov_symm _ b] at this
    --> this : ∀ (c : Fin 3), nz c * (2 * ((ov b) (Gc c) - om * (ov (Gc c)) q)) ≤ nz c * (((wf (fun x => 1 / ‖x - nc c‖) ⋯) b) b - om * ((wf (fun x => 1 / ‖x - nc c‖) ⋯) b) q - om * (((wf (fun x => 1 / ‖x - nc c‖) ⋯) b) q - om * ((wf (fun x => 1 / ‖x - nc c‖) ⋯) q) q) + ((rr (nc c)) (Gc c)) (Gc c))
    rw [le_div_iff₀ ho]; simp only [Vn_apply, Fin.sum_univ_three, vv]; linarith [this 0, this 1, this 2]
  have e : ov r q = lam * ov b (Cs q) - ep * ov b q - ∑ c, nz c * ov (Gc c) q - ov D q := by simp [hr, ov_Cs]
  have s : ov q (Cs b) = ov b (Cs q) := by rw [ov_Cs, ov_symm]
  simp only [aa_apply, map_add, LinearMap.add_apply, kin_symm q b, Vn_symm q b, ov_symm q b, s] at H ⊢; linarith
def lc {V : Type} [AddCommGroup V] [Module ℝ V] (n : ℕ) (c : ℕ → ℝ) (f : ℕ → V) : V := ∑ t ∈ range n, c t • f t
section
variable {V : Type} [AddCommGroup V] [Module ℝ V]
lemma lc_mem {S : Submodule ℝ V} {f : ℕ → V} (h : ∀ t, f t ∈ S) (n c) : lc n c f ∈ S := sum_mem fun _ _ => S.smul_mem _ (h _)
lemma lc_r (l : V →ₗ[ℝ] ℝ) (n c) (f : ℕ → V) : l (lc n c f) = ∑ t ∈ range n, c t * l (f t) := by simp [lc]
lemma lc_l (K : V →ₗ[ℝ] V →ₗ[ℝ] ℝ) (n c) (f : ℕ → V) (g) : K (lc n c f) g = ∑ t ∈ range n, c t * K (f t) g := by simp [lc]
lemma lc_b (K : V →ₗ[ℝ] V →ₗ[ℝ] ℝ) (n m c d) (f g : ℕ → V) : K (lc n c f) (lc m d g) = ∑ t ∈ range n, ∑ u ∈ range m, c t * K (f t) (g u) * d u := by
  rw [lc_l]; simp only [lc_r, mul_sum]; congr! 2; /-> a✝¹ : x✝¹ ∈ range n;  a✝ : x✝ ∈ range m  ⊢ c x✝¹ * (d x✝ * (K (f x✝¹)) (g x✝)) = c x✝¹ * (K (f x✝¹)) (g x✝) * d x✝ -/ ring
end
def cat {α : Type} (n : ℕ) (f g : ℕ → α) (i : ℕ) : α := if i < n then f i else g (i - n)
lemma cat_l {α : Type} {n i} (f g : ℕ → α) (h : i ∈ range n) : cat n f g i = f i := if_pos (mem_range.1 h)
lemma cat_r {α : Type} (n i) (f g : ℕ → α) : cat n f g (n + i) = g i := by simp [cat]
lemma cat_all {α : Type} {P : α → Prop} {f g : ℕ → α} (a : ∀ i, P (f i)) (b : ∀ i, P (g i)) (n i) : P (cat n f g i) := by unfold cat; /-> ⊢ P (if i < n then f i else g (i - n)) -/ split_ifs <;> simp [*]
def cat2 (n : ℕ) (A B : ℕ → ℕ → ℝ) (i j : ℕ) : ℝ := if i < n then (if j < n then A i j else 0) else if j < n then 0 else B (i - n) (j - n)
lemma cat2_sum (n m A B) (g : ℕ → ℕ → ℝ) : ∑ i ∈ range (n + m), ∑ j ∈ range (n + m), cat2 n A B i j * g i j =
    ∑ i ∈ range n, ∑ j ∈ range n, A i j * g i j + ∑ i ∈ range m, ∑ j ∈ range m, B i j * g (n + i) (n + j) := by
  simp only [sum_range_add]; congr 1 <;> refine sum_congr rfl fun i hi => ?_
  --> i : ℕ;  hi : i ∈ range n
  --> ⊢ ∑ j ∈ range n, cat2 n A B i j * g i j + ∑ x ∈ range m, cat2 n A B i (n + x) * g i (n + x) = ∑ j ∈ range n, A i j * g i j
  · rw [sum_eq_zero (s := range m) fun j _ => by simp [cat2, mem_range.1 hi], add_zero]
    --> ⊢ ∑ j ∈ range n, cat2 n A B i j * g i j = ∑ j ∈ range n, A i j * g i j
    exact sum_congr rfl fun j hj => by simp [cat2, mem_range.1 hi, mem_range.1 hj]
  --> i : ℕ;  hi : i ∈ range m
  --> ⊢ ∑ j ∈ range n, cat2 n A B (n + i) j * g (n + i) j + ∑ x ∈ range m, cat2 n A B (n + i) (n + x) * g (n + i) (n + x) = …
  · rw [sum_eq_zero (s := range n) fun j hj => by simp [cat2, mem_range.1 hj]]; /-> ⊢ 0 + ∑ x ∈ range m, cat2 n A B (n + i) (n + x) * g (n + i) (n + x) = ∑ j ∈ range m, B i j * g (n + i) (n + j) -/ simp [cat2]
set_option maxHeartbeats 1000000 in
lemma dual {lam ep eta om : ℝ} (he : 0 < eta) (ho : 0 < om) {s nF n r : ℕ} {F b p : ℕ → Sw} {Gc : Fin 3 → ℕ → Sw} {k : ℕ → ℝ} {ka gF gR L Q Wh Lw LL G Di : ℕ → ℕ → ℝ}
    (bP : ∀ j, b j ∈ Par s) (H : ∀ q ∈ Par s, eta * kin q q + om * Vn q q ≤ aa lam ep q q + ∑ i ∈ range nF, k i * ov (F i) q ^ 2)
    (hp : ∀ j, p j = ep • b j + ∑ c, nz c • Gc c j) (hG : ∀ i j, G i j = gm (F i) (F j))
    (hka : ∀ j i, ka j i = k i * ov (F i) (b j)) (hgF : ∀ j i, gF j i = lam * gm (F i) (Cs (b j)) - gm (F i) (p j))
    (hgR : ∀ j i, gR j i = gF j i + ∑ t ∈ range nF, ka j t * G i t) (hL : ∀ i j, L i j = (1 - 1 / eta) * ov (F i) (b j) - gR j i / eta)
    (hQ : ∀ j l, Q j l = ((1 / eta - 1) * kin (b j) (b l) + (1 + 1 / om) * Vn (b j) (b l) + lam * (2 / eta - 1) * ov (b j) (Cs (b l)) + ep * (1 + 2 / om) * ov (b j) (b l) + lam * lam / eta * gm (Cs (b j)) (Cs (b l)))
      + (gm (p j) (p l) / eta - 2 * lam / eta * gm (p j) (Cs (b l)) - (2 / eta + 2 / om) * ov (p j) (b l)) + (∑ c, nz c * rr (nc c) (Gc c j) (Gc c l)) / om
      + ∑ i ∈ range nF, ka j i * ((2 / eta - 1) * ov (F i) (b l) + (gF l i + gR l i) / eta))
    (hLw : ∀ i a, Lw i a = ∑ l ∈ range r, Wh a l * L i l) (hLL : ∀ i t, LL i t = ∑ j ∈ range r, Lw i j * Lw t j)
    (PQ : PS (range r) fun a c => (if a = c then 1 else 0) - ∑ j ∈ range r, Wh a j * ∑ l ∈ range r, Wh c l * Q j l)
    (P : PS (range n) fun i t => Di i t - G i t / eta + LL i t) {f} (fP : f ∈ Par s) (u : ℕ → ℝ) :
    2 * ∑ i ∈ range n, u i * ov (F i) f - ∑ i ∈ range n, ∑ j ∈ range n, Di i j * (u i * u j) ≤ aa lam ep f f + ∑ i ∈ range nF, k i * ov (F i) f ^ 2 := by
  obtain ⟨y, hy⟩ : ∃ z : ℕ → ℝ, ∀ j, z j = ∑ i ∈ range n, u i * Lw i j := ⟨_, fun _ => rfl⟩
  obtain ⟨z, hz⟩ : ∃ z : ℕ → ℝ, ∀ j, z j = ∑ a ∈ range r, -(y a * Wh a j) := ⟨_, fun _ => rfl⟩
  obtain ⟨κ, hκ⟩ : ∃ κ : ℕ → Sw, ∀ j, κ j = lc nF (ka j) F := ⟨_, fun _ => rfl⟩
  have k1 (K : BF) (j g) : ∑ i ∈ range nF, ka j i * K (F i) g = K (κ j) g := by rw [hκ, lc_l]
  have gR' (j i) : gR j i = lam * gm (F i) (Cs (b j)) - gm (F i) (p j) + gm (F i) (κ j) := by simp only [hgR, hgF, hκ, lc_r, hG]
  set U := lc n u F; set B := lc r z b; set Pp := lc r z p; set Kb := lc r z κ
  have cb : Cs B = lc r z fun j => Cs (b j) := by simp [B, lc]
  have pp : Pp = ep • B + ∑ c, nz c • lc r z (Gc c) := by
    simp only [Pp, B, lc, hp, Fin.sum_univ_three, smul_sum, ← sum_add_distrib]; refine sum_congr rfl fun j _ => ?_; /-> j : ℕ;  x✝ : j ∈ range r  ⊢ z j • (ep • b j + (nz 0 • Gc 0 j + nz 1 • Gc 1 j + nz 2 • Gc 2 j)) = ep • z j • b j + (nz 0 • z j • Gc 0 j + nz 1 • z j • Gc 1 j + nz 2 • z j • Gc 2 j) -/ module
  have kb (g) : ov Kb g = ∑ i ∈ range nF, k i * ov (F i) B * ov (F i) g := by
    simp only [Kb, B, lc_l, lc_r, hκ, hka, mul_sum, sum_mul]; rw [sum_comm]; congr! 2; /-> a✝¹ : x✝¹ ∈ range nF;  a✝ : x✝ ∈ range r  ⊢ z x✝ * (k x✝¹ * (ov (F x✝¹)) (b x✝) * (ov (F x✝¹)) g) = k x✝¹ * (z x✝ * (ov (F x✝¹)) (b x✝)) * (ov (F x✝¹)) g -/ ring
  have m := master he ho f B (U - Kb) (fun c => lc r z (Gc c)) _ (H _ (sub_mem fP (lc_mem bP _ _))) (lam • Cs B - Pp + Kb - U) (by rw [pp]; /-> ⊢ lam • Cs B - (ep • B + ∑ c, nz c • lc r z (Gc c)) + Kb - U = lam • Cs B - ep • B - ∑ c, nz c • lc r z (Gc c) - (U - Kb) -/ abel)
  --> m : ((aa lam ep) B) B + 2 * (ov (U - Kb)) (f - B) - ∑ i ∈ range nF, k i * (ov (F i)) (f - B) ^ 2 - ((kin B) B + 2 * (ov B) (lam • Cs B - Pp + Kb - U) + (gm (lam • Cs B - Pp + Kb - U)) (lam • Cs B - Pp + Kb - U)) / eta - ((Vn B) B + ∑ c, nz c * (((rr (nc c)) (lc r z (Gc c))) (lc r z (Gc c)) - 2 * (ov B) (lc r z (Gc c)))) / om ≤ ((aa lam ep) f) f
  have e1 : ∑ i ∈ range nF, k i * ov (F i) (f - B) ^ 2 = ∑ i ∈ range nF, k i * ov (F i) f ^ 2 - 2 * ov Kb f + ov Kb B := by
    simp only [kb, mul_sum, ← sum_sub_distrib, ← sum_add_distrib, map_sub]; congr! 1; /-> a✝ : x✝ ∈ range nF  ⊢ k x✝ * ((ov (F x✝)) f - (ov (F x✝)) B) ^ 2 = k x✝ * (ov (F x✝)) f ^ 2 - 2 * (k x✝ * (ov (F x✝)) B * (ov (F x✝)) f) + k x✝ * (ov (F x✝)) B * (ov (F x✝)) B -/ ring
  have e2 : ∑ c, nz c * (rr (nc c) (lc r z (Gc c)) (lc r z (Gc c)) - 2 * ov B (lc r z (Gc c))) = ∑ c, nz c * rr (nc c) (lc r z (Gc c)) (lc r z (Gc c)) - 2 * ov Pp B + 2 * ep * ov B B := by
    rw [ov_symm Pp, pp]; simp only [Fin.sum_univ_three, map_add, map_smul, smul_eq_mul]; ring
  have eL : ∑ i ∈ range n, ∑ j ∈ range r, u i * L i j * z j = (1 - 1 / eta) * ov U B - (lam * gm U (Cs B) - gm U Pp + gm U Kb) / eta := by
    rw [cb]; simp only [U, B, Pp, Kb, lc_b, mul_sum, sum_div, ← sum_sub_distrib, ← sum_add_distrib, hL, gR']; congr! 2; /-> a✝¹ : x✝¹ ∈ range n;  a✝ : x✝ ∈ range r  ⊢ u x✝¹ * ((1 - 1 / eta) * (ov (F x✝¹)) (b x✝) - (lam * (gm (F x✝¹)) (Cs (b x✝)) - (gm (F x✝¹)) (p x✝) + (gm (F x✝¹)) (κ x✝)) / eta) * z x✝ = (1 - 1 / eta) * (u x✝¹ * (ov (F x✝¹)) (b x✝) * z x✝) - (lam * (u x✝¹ * (gm (F x✝¹)) (Cs (b x✝)) * z x✝) - u x✝¹ * (gm (F x✝¹)) (p x✝) * z x✝ + u x✝¹ * (gm (F x✝¹)) (κ x✝) * z x✝) / eta -/ ring
  have eQ : ∑ i ∈ range r, ∑ j ∈ range r, z i * Q i j * z j = ((1 / eta - 1) * kin B B + (1 + 1 / om) * Vn B B + lam * (2 / eta - 1) * ov B (Cs B) + ep * (1 + 2 / om) * ov B B + lam * lam / eta * gm (Cs B) (Cs B))
      + (gm Pp Pp / eta - 2 * lam / eta * gm Pp (Cs B) - (2 / eta + 2 / om) * ov Pp B) + (∑ c, nz c * rr (nc c) (lc r z (Gc c)) (lc r z (Gc c))) / om
      + ((2 / eta - 1) * ov Kb B + (2 * lam * gm Kb (Cs B) - 2 * gm Kb Pp + gm Kb Kb) / eta) := by
    have (j l : ℕ) : ∑ i ∈ range nF, ka j i * ((2 / eta - 1) * ov (F i) (b l) + (gF l i + gR l i) / eta) = (2 / eta - 1) * ov (κ j) (b l) + (2 * lam * gm (κ j) (Cs (b l)) - 2 * gm (κ j) (p l) + gm (κ j) (κ l)) / eta := by
      simp only [← k1, mul_sum, sum_div, ← sum_sub_distrib, ← sum_add_distrib, gR', hgF]; congr! 1; /-> a✝ : x✝ ∈ range nF  ⊢ ka j x✝ * ((2 / eta - 1) * (ov (F x✝)) (b l) + (lam * (gm (F x✝)) (Cs (b l)) - (gm (F x✝)) (p l) + (lam * (gm (F x✝)) (Cs (b l)) - (gm (F x✝)) (p l) + (gm (F x✝)) (κ l))) / eta) = (2 / eta - 1) * (ka j x✝ * (ov (F x✝)) (b l)) + (2 * lam * (ka j x✝ * (gm (F x✝)) (Cs (b l))) - 2 * (ka j x✝ * (gm (F x✝)) (p l)) + ka j x✝ * (gm (F x✝)) (κ l)) / eta -/ ring
    rw [cb]; simp only [hQ, this, Fin.sum_univ_three]; simp only [B, Pp, Kb, lc_b, mul_sum, sum_div, ← sum_sub_distrib, ← sum_add_distrib]; congr! 2; /-> a✝¹ : x✝¹ ∈ range r;  a✝ : x✝ ∈ range r  ⊢ (long) -/ ring
  have eP : 0 ≤ ∑ i ∈ range n, ∑ j ∈ range n, Di i j * (u i * u j) - gm U U / eta - (2 * ∑ i ∈ range n, ∑ j ∈ range r, u i * L i j * z j + ∑ i ∈ range r, ∑ j ∈ range r, z i * Q i j * z j) := by
    have a := P u; have b := PQ y
    --> bP : ∀ (j : ℕ), b✝ j ∈ Par s;  hp : ∀ (j : ℕ), p j = ep • b✝ j + ∑ c, nz c • Gc c j
    --> hka : ∀ (j i : ℕ), ka j i = k i * (ov (F i)) (b✝ j)
    --> hgF : ∀ (j i : ℕ), gF j i = lam * (gm (F i)) (Cs (b✝ j)) - (gm (F i)) (p j)
    --> hL : ∀ (i j : ℕ), L i j = (1 - 1 / eta) * (ov (F i)) (b✝ j) - gR j i / eta
    --> gR' : ∀ (j i : ℕ), gR j i = lam * (gm (F i)) (Cs (b✝ j)) - (gm (F i)) (p j) + (gm (F i)) (κ j)
    --> cb : Cs B = lc r z fun j => Cs (b✝ j)
    have e1 : ∑ i ∈ range n, ∑ t ∈ range n, u i * (Di i t - G i t / eta) * u t = ∑ i ∈ range n, ∑ j ∈ range n, Di i j * (u i * u j) - gm U U / eta := by
      simp only [U, lc_b, hG, sum_div, ← sum_sub_distrib]; congr! 2; /-> a✝¹ : x✝¹ ∈ range n;  a✝ : x✝ ∈ range n  ⊢ u x✝¹ * (Di x✝¹ x✝ - (gm (F x✝¹)) (F x✝) / eta) * u x✝ = Di x✝¹ x✝ * (u x✝¹ * u x✝) - u x✝¹ * (gm (F x✝¹)) (F x✝) * u x✝ / eta -/ ring
    have e2 : ∑ i ∈ range n, ∑ t ∈ range n, u i * LL i t * u t = ∑ a ∈ range r, y a * y a := by
      simp only [hy, hLL, mul_sum, sum_mul]; sperm [2, 1, 0]; congr! 3; /-> a✝² : x✝² ∈ range r;  a✝¹ : x✝¹ ∈ range n;  a✝ : x✝ ∈ range n  ⊢ u x✝ * (Lw x✝ x✝² * Lw x✝¹ x✝²) * u x✝¹ = u x✝ * Lw x✝ x✝² * (u x✝¹ * Lw x✝¹ x✝²) -/ ring
    have e3 : ∑ i ∈ range n, ∑ j ∈ range r, u i * L i j * z j = -∑ a ∈ range r, y a * ∑ i ∈ range n, u i * Lw i a := by
      simp only [hz, hLw, mul_sum, ← sum_neg_distrib]; sperm [2, 0, 1]; congr! 3; /-> a✝² : x✝² ∈ range r;  a✝¹ : x✝¹ ∈ range n;  a✝ : x✝ ∈ range r  ⊢ u x✝¹ * L x✝¹ x✝ * -(y x✝² * Wh x✝² x✝) = -(y x✝² * (u x✝¹ * (Wh x✝² x✝ * L x✝¹ x✝))) -/ ring
    have e4 : ∑ i ∈ range r, ∑ j ∈ range r, z i * Q i j * z j = ∑ a ∈ range r, ∑ c ∈ range r, y a * (∑ j ∈ range r, Wh a j * ∑ l ∈ range r, Wh c l * Q j l) * y c := by
      simp only [hz, mul_sum, sum_mul]; sperm [3, 2, 0, 1]; congr! 4; /-> a✝³ : x✝³ ∈ range r;  a✝² : x✝² ∈ range r;  a✝¹ : x✝¹ ∈ range r;  a✝ : x✝ ∈ range r  ⊢ -(y x✝³ * Wh x✝³ x✝¹) * Q x✝¹ x✝ * -(y x✝² * Wh x✝² x✝) = y x✝³ * (Wh x✝³ x✝¹ * (Wh x✝² x✝ * Q x✝¹ x✝)) * y x✝² -/ ring
    simp only [← hy] at e3
    --> e3 : ∑ i ∈ range n, ∑ j ∈ range r, u i * L i j * z j = -∑ x ∈ range r, y x * y x
    simp only [mul_add, add_mul, sum_add_distrib, e1, e2] at a
    --> a : 0 ≤ ∑ i ∈ range n, ∑ j ∈ range n, Di i j * (u i * u j) - (gm U) U / eta + ∑ a ∈ range r, y a * y a
    simp +contextual only [mul_sub, sub_mul, sum_sub_distrib, mul_ite, ite_mul, mul_one, mul_zero, zero_mul, sum_ite_eq, if_true] at b
    --> b : 0 ≤ ∑ x ∈ range r, y x * y x - ∑ x ∈ range r, ∑ x_1 ∈ range r, (y x * ∑ j ∈ range r, Wh x j * ∑ l ∈ range r, Wh x_1 l * Q j l) * y x_1
    linarith only [a, b, e3, e4]
  rw [eL, eQ] at eP; rw [e1, e2, aa_apply _ _ B] at m; rw [← lc_l]
  --> m : (kin B) B - (Vn B) B + lam * (ov B) (Cs B) - ep * (ov B) B + 2 * (ov (U - Kb)) (f - B) - (∑ i ∈ range nF, k i * (ov (F i)) f ^ 2 - 2 * (ov Kb) f + (ov Kb) B) - … - ((Vn B) B + (∑ c, nz c * … - 2 * (ov Pp) B + 2 * ep * (ov B) B)) / om ≤ ((aa lam ep) f) f
  --> ⊢ 2 * (ov (lc n u F)) f - … ≤ …
  simp only [map_add, map_sub, map_smul, LinearMap.add_apply, LinearMap.sub_apply, LinearMap.smul_apply, smul_eq_mul, gm_symm (Cs B) Pp, gm_symm (Cs B) Kb, gm_symm (Cs B) U, gm_symm Pp Kb, gm_symm Pp U, gm_symm Kb U, ov_symm B Pp, ov_symm B Kb, ov_symm B U] at m
  linear_combination m + eP
lemma base {n} (P : ℕ → Pr) (w : ℕ → ℝ) {th ka om eta lam ep c : ℝ} (ho : 0 < om) (hw : ∀ k, 0 ≤ w k)
    (h : ∀ x, ∑ k ∈ range n, w k * (ga (P k) x + ga (P k).R x) ≤ th ∧ (1 + om) * VC x ≤ ka + ∑ k ∈ range n, w k * (P k).a * (ga (P k) x + ga (P k).R x)) (hc : 0.75 ≤ c)
    (h1 : eta + th + 0.016 * (1 + om) + max lam 0 * (4.5 * (c ^ 3 - c / 2)) ≤ 1) (h2 : ka + ep + max lam 0 * (8 * c ^ 2 * (1 - c ^ 2) - 32 * (c ^ 3 - c / 2) * (1 - c)) ≤ lam)
    {s} (hs : s < 2) (q) (hq : q ∈ Par s) : eta * kin q q + om * Vn q q ≤ aa lam ep q q + ∑ k ∈ range n, w k * (P k).a / Z (P k).a * Z ((P k).a + (P k).a) / 2 * ov (sm s (gn (P k))) q ^ 2 := by
  have a := crude P w (by linarith) hw (fun x => (h x).1) (fun x => (h x).2) q
  --> a : (1 + om) * (Vn q) q ≤ (th + 16e-3 * (1 + om)) * (kin q) q + ka * (ov q) q + ∑ k ∈ range n, w k * (P k).a / Z (P k).a * Z ((P k).a + (P k).a) / 2 * ((ov ((sm 0) (gn (P k)))) q ^ 2 + (ov ((sm 1) (gn (P k)))) q ^ 2)
  have e (g : Sw) : ov (sm 0 g) q ^ 2 + ov (sm 1 g) q ^ 2 = ov (sm s g) q ^ 2 := by
    interval_cases s
    --> hs : 0 < 2;  hq : q ∈ Par 0  ⊢ (ov ((sm 0) g)) q ^ 2 + (ov ((sm 1) g)) q ^ 2 = (ov ((sm 0) g)) q ^ 2
    simp [(inv_ov.z hq (sm_Par 1 g)).2]; /-> hs : 1 < 2;  hq : q ∈ Par 1  ⊢ (ov ((sm 0) g)) q ^ 2 + (ov ((sm 1) g)) q ^ 2 = (ov ((sm 1) g)) q ^ 2 -/ simp [(inv_ov.z (sm_Par 0 g) hq).1]
  simp only [e] at a
  --> a : (1 + om) * (Vn q) q ≤ … + ∑ x ∈ range n, w x * (P x).a / Z (P x).a * Z ((P x).a + (P x).a) / 2 * (ov ((sm s) (gn (P x)))) q ^ 2
  have k0 : 0 ≤ kin q q := by rw [kin_apply]; /-> ⊢ 0 ≤ 1 / 2 * ∑ k, (ov ((dS k) q)) ((dS k) q) -/ exact mul_nonneg (by norm_num) (sum_nonneg fun _ _ => ov_nn _)
  have b1 := mul_le_mul_of_nonneg_right h1 k0
  --> b1 : (eta + th + 16e-3 * (1 + om) + max lam 0 * (4.5 * (c ^ 3 - c / 2))) * (kin q) q ≤ 1 * (kin q) q
  have b2 := mul_le_mul_of_nonneg_right h2 (ov_nn q)
  --> b2 : (ka + ep + max lam 0 * (8 * c ^ 2 * (1 - c ^ 2) - 32 * (c ^ 3 - c / 2) * (1 - c))) * (ov q) q ≤ lam * (ov q) q
  rw [aa_apply]
  --> ⊢ eta * (kin q) q + om * (Vn q) q ≤ (kin q) q - (Vn q) q + lam * (ov q) (Cs q) - ep * (ov q) q + …
  rcases le_total lam 0 with l | l
  --> l : lam ≤ 0
  · rw [max_eq_right l] at b1 b2; /-> b1 : (eta + th + 16e-3 * (1 + om) + 0 * (4.5 * (c ^ 3 - c / 2))) * (kin q) q ≤ 1 * (kin q) q;  b2 : (ka + ep + 0 * (8 * c ^ 2 * (1 - c ^ 2) - 32 * (c ^ 3 - c / 2) * (1 - c))) * (ov q) q ≤ lam * (ov q) q -/ linarith [mul_le_mul_of_nonpos_left (Cs_le q) l]
  --> l : 0 ≤ lam
  · rw [max_eq_left l] at b1 b2; /-> b1 : (eta + th + 16e-3 * (1 + om) + lam * (4.5 * (c ^ 3 - c / 2))) * (kin q) q ≤ 1 * (kin q) q;  b2 : (ka + ep + lam * (8 * c ^ 2 * (1 - c ^ 2) - 32 * (c ^ 3 - c / 2) * (1 - c))) * (ov q) q ≤ lam * (ov q) q -/ linarith [mul_le_mul_of_nonneg_left (Cs_bd c hc q) l]
def OneP (s : ℕ) (lam ep : ℝ) (T : Gem) (nt : ℕ) (v : ℕ → Sw) (Y : ℕ → ℕ → ℝ) : Prop := (∀ k, v k ∈ Par s) ∧ (∀ f g, (∀ u ∈ Par s, ov u g = 0) → fr (f + g) T = fr f T) ∧
  ∀ f ∈ Par s, ∀ y : ℕ → ℝ, 2 * ∑ k ∈ range nt, ov (v k) f * y k - ∑ k ∈ range nt, ∑ l ∈ range nt, Y k l * (y k * y l) ≤ aa lam ep f f + fr f T
def Th (m mc : ℕ) (χ : ℕ → Sw) (kc : ℕ → ℝ) (Gx Ya : ℕ → ℕ → ℝ) : Gem := ∑ k ∈ range mc, kc k • χ k ⊗ₜ χ k + ∑ p ∈ range m, ∑ q ∈ range m, Ya p q • χ p ⊗ₜ χ q
  - ∑ p ∈ range m, ∑ k ∈ range mc, (2 * Gx p k) • χ p ⊗ₜ χ k
lemma sum_cat {α β : Type} (n m) (a b : ℕ → α) (c d : ℕ → β) (g : α → β → ℝ) :
    ∑ i ∈ range (n + m), g (cat n a b i) (cat n c d i) = ∑ i ∈ range n, g (a i) (c i) + ∑ i ∈ range m, g (b i) (d i) := by
  simp +contextual only [sum_range_add, cat_l, cat_r]
lemma onep {s n0 nU m nt mc : ℕ} {lam ep eta om : ℝ} {g U χ v F : ℕ → Sw} {k0 dU xw kc k : ℕ → ℝ} {Gx Ya Y Di : ℕ → ℕ → ℝ}
    (hF : F = cat n0 g (cat nU U (cat m (fun p => lc mc (Gx p) χ) (cat nt v χ))))
    (hk : k = cat n0 k0 (cat nU (fun i => dU i + xw i) (cat m (fun _ => 0) (cat nt (fun _ => 0) kc))))
    (hD : Di = cat2 n0 (fun i j => if i = j then 1 / k0 i else 0) (cat2 nU (fun i j => if i = j then 1 / dU i else 0) (cat2 m Ya Y)))
    (UP : ∀ k, U k ∈ Par s) (χP : ∀ k, χ k ∈ Par s) (vP : ∀ k, v k ∈ Par s)
    (p1 : ∀ k < nU, 0 ≤ dU k + xw k) (p2 : ∀ k < mc, 0 ≤ kc k)
    (B : ∀ q ∈ Par s, eta * kin q q + om * Vn q q ≤ aa lam ep q q + ∑ k ∈ range n0, k0 k * ov (g k) q ^ 2)
    (D : (∀ q ∈ Par s, eta * kin q q + om * Vn q q ≤ aa lam ep q q + ∑ i ∈ range (n0 + (nU + (m + (nt + mc)))), k i * ov (F i) q ^ 2) → ∀ f ∈ Par s, ∀ u : ℕ → ℝ,
      2 * ∑ i ∈ range (n0 + (nU + (m + nt))), u i * ov (F i) f - ∑ i ∈ range (n0 + (nU + (m + nt))), ∑ j ∈ range (n0 + (nU + (m + nt))), Di i j * (u i * u j) ≤ aa lam ep f f + ∑ i ∈ range (n0 + (nU + (m + (nt + mc)))), k i * ov (F i) f ^ 2) :
    OneP s lam ep (Th m mc χ kc Gx Ya + ∑ i ∈ range nU, xw i • U i ⊗ₜ U i) nt v Y := by
  have e (f : Sw) : ∑ i ∈ range (n0 + (nU + (m + (nt + mc)))), k i * ov (F i) f ^ 2 = ∑ k ∈ range n0, k0 k * ov (g k) f ^ 2 + (∑ k ∈ range nU, (dU k + xw k) * ov (U k) f ^ 2 + ∑ k ∈ range mc, kc k * ov (χ k) f ^ 2) := by
    simp only [hF, hk, sum_cat _ _ _ _ _ _ fun a b => a * ov b f ^ 2]; /-> ⊢ ∑ i ∈ range n0, k0 i * (ov (g i)) f ^ 2 + (∑ i ∈ range nU, (dU i + xw i) * (ov (U i)) f ^ 2 + (∑ i ∈ range m, 0 * (ov (lc mc (Gx i) χ)) f ^ 2 + (∑ i ∈ range nt, 0 * (ov (v i)) f ^ 2 + ∑ i ∈ range mc, kc i * (ov (χ i)) f ^ 2))) = ∑ i ∈ range n0, k0 i * (ov (g i)) f ^ 2 + (∑ i ∈ range nU, (dU i + xw i) * (ov (U i)) f ^ 2 + ∑ i ∈ range mc, kc i * (ov (χ i)) f ^ 2) -/ simp
  refine ⟨vP, fun f g h => by simp [Th, h _ (UP _), h _ (χP _)], fun f fP y => ?_⟩
  --> f : Sw;  fP : f ∈ Par s;  y : ℕ → ℝ
  --> ⊢ 2 * ∑ k ∈ range nt, (ov (v k)) f * y k - ∑ k ∈ range nt, ∑ l ∈ range nt, Y k l * (y k * y l) ≤ ((aa lam ep) f) f + (fr f) …
  have := D (fun q hq => by
    --> q : Sw;  hq : q ∈ Par s
    --> ⊢ eta * (kin q) q + om * (Vn q) q ≤ ((aa lam ep) q) q + ∑ i ∈ range (n0 + (nU + (m + (nt + mc)))), k i * (ov (F i)) q ^ 2
    rw [e, ← add_assoc]; exact le_add_of_le_of_nonneg (B q hq) (add_nonneg (sum_nonneg fun k hk => mul_nonneg (p1 k (mem_range.1 hk)) (sq_nonneg _)) (sum_nonneg fun k hk => mul_nonneg (p2 k (mem_range.1 hk)) (sq_nonneg _)))) f fP
    (cat n0 (fun i => k0 i * ov (g i) f) (cat nU (fun i => dU i * ov (U i) f) (cat m (fun p => ov (χ p) f) y)))
  rw [e] at this
  simp only [hF, hD, sum_cat _ _ _ _ _ _ fun a b => a * ov b f, cat2_sum] at this
  have i (a c : ℝ) : 1 / a * (a * c * (a * c)) = a * (c * c) := by by_cases h : a = 0; simp [h]; /-> h : ¬a = 0 -/ field_simp
  simp +contextual only [cat_l, cat_r, ite_mul, zero_mul, sum_ite_eq, if_true, i, lc_l] at this
  have j : ∑ p ∈ range m, ∑ k ∈ range mc, 2 * Gx p k * (ov (χ p) f * ov (χ k) f) = 2 * ∑ p ∈ range m, ov (χ p) f * ∑ k ∈ range mc, Gx p k * ov (χ k) f := by
    simp only [mul_sum]; congr! 2; /-> a✝¹ : x✝¹ ∈ range m;  a✝ : x✝ ∈ range mc  ⊢ 2 * Gx x✝¹ x✝ * ((ov (χ x✝¹)) f * (ov (χ x✝)) f) = 2 * ((ov (χ x✝¹)) f * (Gx x✝¹ x✝ * (ov (χ x✝)) f)) -/ ring
  simp only [Th, map_add, map_sub, map_sum, map_smul, fr_tmul, smul_eq_mul, j, mul_comm (ov (v _) f)]
  --> ⊢ 2 * ∑ x ∈ range nt, y x * (ov (v x)) f - … ≤ ((aa lam ep) f) f + (∑ x ∈ range mc, kc x * ((ov (χ x)) f * (ov (χ x)) f) + ∑ x ∈ range m, ∑ x_1 ∈ range m, Ya x x_1 * ((ov (χ x)) f * (ov (χ x_1)) f) - 2 * ∑ p ∈ range m, (ov (χ p)) f * ∑ k ∈ range mc, Gx p k * (ov (χ k)) f + ∑ x ∈ range nU, xw x * ((ov (U x)) f * (ov (U x)) f))
  simp only [add_mul, sum_add_distrib, pow_two, mul_assoc] at this; linarith
def Y2 (A B : ℕ → ℕ → ℝ) : ℕ ⊕ ℕ → ℕ ⊕ ℕ → ℝ := Matrix.fromBlocks A 0 0 B
lemma Y2_eq (A B i j) : Y2 A B (.inl i) (.inl j) = A i j ∧ Y2 A B (.inl i) (.inr j) = 0 ∧ Y2 A B (.inr i) (.inl j) = 0 ∧ Y2 A B (.inr i) (.inr j) = B i j := ⟨rfl, rfl, rfl, rfl⟩
lemma oneb {lam ep T0 T1 nt v0 v1 Y0 Y1} (a : OneP 0 lam ep T0 nt v0 Y0) (b : OneP 1 lam ep T1 nt v1 Y1) :
    OneB lam ep (T0 + T1) ((range nt).disjSum (range nt)) (Sum.elim v0 v1) (Y2 Y0 Y1) := fun f y => by
  --> ⊢ 2 * ∑ k ∈ (range nt).disjSum (range nt), (ov (Sum.elim v0 v1 k)) f * y k - ∑ k ∈ (range nt).disjSum (range nt), ∑ l ∈ (range nt).disjSum (range nt), Y2 Y0 Y1 k l * (y k * y l) ≤ (h1 f) f + lam * (ov f) (Cs f) - ep * (ov f) f + (fr f) (T0 + T1)
  obtain ⟨f, g, fP, gP, rfl⟩ : ∃ u g, u ∈ Par 0 ∧ g ∈ Par 1 ∧ f = u + g :=
    ⟨_, _, sm_Par 0 ((1 / 2 : ℝ) • f), sm_Par 1 ((1 / 2 : ℝ) • f), by simp [sm_apply, sg]; /-> ⊢ f = 2⁻¹ • f + 2⁻¹ • rf f + (2⁻¹ • f + -(2⁻¹ • rf f)) -/ module⟩
  --> ⊢ 2 * ∑ k ∈ (range nt).disjSum (range nt), (ov (Sum.elim v0 v1 k)) (f + g) * y k - … ≤ (h1 (f + g)) (f + g) + lam * (ov (f + g)) (Cs (f + g)) - ep * (ov (f + g)) (f + g) + (fr (f + g)) (T0 + T1)
  have i : Inv (aa lam ep) := fun f g => by simp only [aa_apply, rf_Cs, inv_ov _ _, inv_kin _ _, inv_Vn _ _]
  have e := b.2.1 g f fun u h => (inv_ov.z fP h).2
  --> e : (fr (g + f)) T1 = (fr g) T1
  rw [h1_apply, ← aa_apply, map_add (fr _), a.2.1 f g fun u h => (inv_ov.z h gP).1, add_comm f g, e]
  --> ⊢ 2 * ∑ k ∈ (range nt).disjSum (range nt), (ov (Sum.elim v0 v1 k)) (g + f) * y k - … ≤ ((aa lam ep) (g + f)) (g + f) + ((fr f) T0 + (fr g) T1)
  have := add_le_add (a.2.2 f fP fun k => y (.inl k)) (b.2.2 g gP fun k => y (.inr k))
  --> this : 2 * ∑ k ∈ range nt, (ov (v0 k)) f * y (Sum.inl k) - ∑ k ∈ range nt, ∑ l ∈ range nt, Y0 k l * (y (Sum.inl k) * y (Sum.inl l)) + (2 * ∑ k ∈ range nt, (ov (v1 k)) g * y (Sum.inr k) - ∑ k ∈ range nt, ∑ l ∈ range nt, Y1 k l * (y (Sum.inr k) * y (Sum.inr l))) ≤ ((aa lam ep) f) f + (fr f) T0 + (((aa lam ep) g) g + (fr g) T1)
  simp [Y2_eq, i.z fP gP, inv_ov.z (a.1 _) gP, inv_ov.z fP (b.1 _)]; /-> ⊢ 2 * (∑ x ∈ range nt, (ov (v0 x)) f * y (Sum.inl x) + ∑ x ∈ range nt, (ov (v1 x)) g * y (Sum.inr x)) ≤ ((aa lam ep) g) g + ((aa lam ep) f) f + ((fr f) T0 + (fr g) T1) + (∑ x ∈ range nt, ∑ x_1 ∈ range nt, Y0 x x_1 * (y (Sum.inl x) * y (Sum.inl x_1)) + ∑ x ∈ range nt, ∑ x_1 ∈ range nt, Y1 x x_1 * (y (Sum.inr x) * y (Sum.inr x_1))) -/ linarith
end W
end
noncomputable section
namespace W
open Finset
open scoped TensorProduct
def rf2 : Gem →ₗ[ℝ] Gem := TensorProduct.map rf rf
@[simp] lemma rf2_tmul (a b) : rf2 (a ⊗ₜ b) = rf a ⊗ₜ rf b := rfl
def Cl (s t : ℕ) : Submodule ℝ Gem := LinearMap.eqLocus sw (sg s • LinearMap.id) ⊓ LinearMap.eqLocus rf2 (sg t • LinearMap.id)
lemma mem_Cl {s t G} : G ∈ Cl s t ↔ sw G = sg s • G ∧ rf2 G = sg t • G := Iff.rfl
lemma RG_inv (G K : Gem) : RG (sw G) (sw K) = RG G K ∧ RG (rf2 G) (rf2 K) = RG G K := by
  induction G using TensorProduct.induction_on with
  --> ⊢ (RG (sw 0)) (sw K) = (RG 0) K ∧ (RG (rf2 0)) (rf2 K) = (RG 0) K
  | zero => simp
  --> x✝ y✝ : Sw ⊗[ℝ] Sw;  a✝¹ : (RG (sw x✝)) (sw K) = (RG x✝) K ∧ (RG (rf2 x✝)) (rf2 K) = (RG x✝) K
  --> a✝ : (RG (sw y✝)) (sw K) = (RG y✝) K ∧ (RG (rf2 y✝)) (rf2 K) = (RG y✝) K
  --> ⊢ (RG (sw (x✝ + y✝))) (sw K) = (RG (x✝ + y✝)) K ∧ (RG (rf2 (x✝ + y✝))) (rf2 K) = (RG (x✝ + y✝)) K
  | add => simp [*]
  --> a b : Sw
  --> ⊢ (RG (sw (a ⊗ₜ[ℝ] b))) (sw K) = (RG (a ⊗ₜ[ℝ] b)) K ∧ (RG (rf2 (a ⊗ₜ[ℝ] b))) (rf2 K) = (RG (a ⊗ₜ[ℝ] b)) K
  | tmul a b => induction K using TensorProduct.induction_on with
    --> ⊢ (RG (sw (a ⊗ₜ[ℝ] b))) (sw 0) = (RG (a ⊗ₜ[ℝ] b)) 0 ∧ (RG (rf2 (a ⊗ₜ[ℝ] b))) (rf2 0) = (RG (a ⊗ₜ[ℝ] b)) 0
    | zero => simp
    --> x✝ y✝ : Sw ⊗[ℝ] Sw
    --> a✝¹ : (RG (sw (a ⊗ₜ[ℝ] b))) (sw x✝) = (RG (a ⊗ₜ[ℝ] b)) x✝ ∧ (RG (rf2 (a ⊗ₜ[ℝ] b))) (rf2 x✝) = (RG (a ⊗ₜ[ℝ] b)) x✝
    --> a✝ : (RG (sw (a ⊗ₜ[ℝ] b))) (sw y✝) = (RG (a ⊗ₜ[ℝ] b)) y✝ ∧ (RG (rf2 (a ⊗ₜ[ℝ] b))) (rf2 y✝) = (RG (a ⊗ₜ[ℝ] b)) y✝
    --> ⊢ (RG (sw (a ⊗ₜ[ℝ] b))) (sw (x✝ + y✝)) = (RG (a ⊗ₜ[ℝ] b)) (x✝ + y✝) ∧ (RG (rf2 (a ⊗ₜ[ℝ] b))) (rf2 (x✝ + y✝)) = (RG (a ⊗ₜ[ℝ] b)) (x✝ + y✝)
    | add => simp_all
    --> c d : Sw
    --> ⊢ (RG (sw (a ⊗ₜ[ℝ] b))) (sw (c ⊗ₜ[ℝ] d)) = (RG (a ⊗ₜ[ℝ] b)) (c ⊗ₜ[ℝ] d) ∧ (RG (rf2 (a ⊗ₜ[ℝ] b))) (rf2 (c ⊗ₜ[ℝ] d)) = (RG (a ⊗ₜ[ℝ] b)) (c ⊗ₜ[ℝ] d)
    | tmul c d => exact ⟨tR_symm _ _, by simp [← rf_mul, inv_tR _ _]⟩
lemma RG_z {s t s' t' G K} (a : G ∈ Cl s t) (b : K ∈ Cl s' t') (h : s + s' = 1 ∨ t + t' = 1) : RG G K = 0 := by
  have := RG_inv G K
  --> this : (RG (sw G)) (sw K) = (RG G) K ∧ (RG (rf2 G)) (rf2 K) = (RG G) K
  have e {a b : ℕ} (h : a + b = 1) : sg b * sg a = -1 := by rcases Nat.add_eq_one_iff.1 h with h | h <;> simp [h, sg]
  simp [mem_Cl.1 a, mem_Cl.1 b, ← mul_assoc] at this
  --> this : sg s' * sg s * (RG G) K = (RG G) K ∧ sg t' * sg t * (RG G) K = (RG G) K
  rcases h with h | h <;> rw [e h] at this <;> linarith [this.1, this.2]
def BlkR (F : NS) (s t : ℕ) (v : ℝ) : Prop := ∃ (n : ℕ) (G S : ℕ → Gem), (∀ a < n, G a ∈ Cl s t) ∧
  v ≤ 2 * ∑ k ∈ range n, G2 F (G k) (S k) - ∑ k ∈ range n, ∑ l ∈ range n, RG (G k) (G l) * G2 F (S k) (S l)
lemma four {F a b c d} (h0 : BlkR F 0 0 a) (h1 : BlkR F 1 0 b) (h2 : BlkR F 0 1 c) (h3 : BlkR F 1 1 d) : a + b + c + d ≤ 2 * ∑ i, ∑ j ∈ Iio i, Vee i j F F := by
  have : ∀ j : Fin 4, BlkR F (j.val % 2) (j.val / 2) (![a, b, c, d] j) := by intro j; /-> j : Fin 4 -/ fin_cases j <;> assumption
  choose n G S hG hv using this
  --> n : Fin 4 → ℕ;  G S : Fin 4 → ℕ → Gem;  hG : ∀ (j : Fin 4), ∀ a < n j, G j a ∈ Cl (↑j % 2) (↑j / 2)
  --> hv : ∀ (j : Fin 4), ![a, b, c, d] j ≤ 2 * ∑ k ∈ range (n j), ((G2 F) (G j k)) (S j k) - ∑ k ∈ range (n j), ∑ l ∈ range (n j), (RG (G j k)) (G j l) * ((G2 F) (S j k)) (S j l)
  refine le_trans (le_of_eq_of_le (by simp [Fin.sum_univ_four]) ((sum_le_sum (s := univ) fun j _ => hv j).trans_eq ?_)) (V_ineq (univ.sigma fun j => range (n j)) (fun k => G k.1 k.2) (fun k => S k.1 k.2) F)
  --> ⊢ ∑ i, (2 * ∑ k ∈ range (n i), ((G2 F) (G i k)) (S i k) - ∑ k ∈ range (n i), ∑ l ∈ range (n i), (RG (G i k)) (G i l) * ((G2 F) (S i k)) (S i l)) = 2 * ∑ k ∈ univ.sigma fun j => range (n j), ((G2 F) (G k.fst k.snd)) (S k.fst k.snd) - ∑ k ∈ univ.sigma fun j => range (n j), ∑ l ∈ univ.sigma fun j => range (n j), (RG (G k.fst k.snd)) (G l.fst l.snd) * ((G2 F) (S k.fst k.snd)) (S l.fst l.snd)
  simp only [sum_sigma, sum_sub_distrib, ← mul_sum]; congr 1
  --> ⊢ ∑ x, ∑ k ∈ range (n x), ∑ l ∈ range (n x), (RG (G x k)) (G x l) * ((G2 F) (S x k)) (S x l) = ∑ x, ∑ x_1 ∈ range (n x), ∑ x_2, ∑ x_3 ∈ range (n x_2), (RG (G x x_1)) (G x_2 x_3) * ((G2 F) (S x x_1)) (S x_2 x_3)
  refine sum_congr rfl fun j _ => sum_congr rfl fun k hk => ?_
  --> j : Fin 4;  x✝ : j ∈ univ;  k : ℕ;  hk : k ∈ range (n j)
  --> ⊢ ∑ l ∈ range (n j), (RG (G j k)) (G j l) * ((G2 F) (S j k)) (S j l) = ∑ x, ∑ x_1 ∈ range (n x), (RG (G j k)) (G x x_1) * ((G2 F) (S j k)) (S x x_1)
  rw [Fintype.sum_eq_single j]
  --> ⊢ ∀ (x : Fin 4), x ≠ j → ∑ x_1 ∈ range (n x), (RG (G j k)) (G x x_1) * ((G2 F) (S j k)) (S x x_1) = 0
  exact fun i hi => sum_eq_zero fun l hl => by rw [RG_z (hG j k (mem_range.1 hk)) (hG i l (mem_range.1 hl)) (by omega), zero_mul]
def tri (R : ℕ → ℕ → ℝ) (a b : ℕ) : ℝ := if a = b then R a a else R a b + R b a
lemma tri_sum (R g : ℕ → ℕ → ℝ) (h : ∀ a b, g a b = g b a) (n) : ∑ a ∈ range n, ∑ b ∈ range n, R a b * g a b = ∑ a ∈ range n, ∑ b ∈ range (a + 1), tri R a b * g a b := by
  induction n with
  --> ⊢ ∑ a ∈ range 0, ∑ b ∈ range 0, R a b * g a b = ∑ a ∈ range 0, ∑ b ∈ range (a + 1), tri R a b * g a b
  | zero => simp
  | succ n ih =>
    --> ih : ∑ a ∈ range n, ∑ b ∈ range n, R a b * g a b = ∑ a ∈ range n, ∑ b ∈ range (a + 1), tri R a b * g a b
    --> ⊢ ∑ a ∈ range (n + 1), ∑ b ∈ range (n + 1), R a b * g a b = ∑ a ∈ range (n + 1), …
    rw [sum_range_succ (fun a => ∑ b ∈ range (a + 1), _), ← ih]; simp only [sum_range_succ, sum_add_distrib]
    --> ⊢ ∑ x ∈ range n, ∑ b ∈ range n, R x b * g x b + ∑ b ∈ range n, R n b * g n b + (∑ x ∈ range n, R x n * g x n + R n n * g n n) = ∑ x ∈ range n, ∑ b ∈ range n, R x b * g x b + (∑ b ∈ range n, tri R n b * g n b + tri R n n * g n n)
    rw [sum_congr rfl (f := fun b => tri R n b * g n b) (g := fun b => R n b * g n b + R b n * g b n) fun b hb => by rw [tri, if_neg (mem_range.1 hb).ne', h b n]; /-> b : ℕ;  hb : b ∈ range n  ⊢ (R n b + R b n) * g n b = R n b * g n b + R b n * g n b -/ ring]
    --> ⊢ … = … + (∑ b ∈ range n, (R n b * g n b + R b n * g b n) + tri R n n * g n n)
    simp [tri, sum_add_distrib]; /-> ⊢ … = … + (∑ b ∈ range n, R n b * g n b + ∑ x ∈ range n, R x n * g x n + R n n * g n n) -/ ring
def TailB (F : NS) (nk : ℕ) (D : ℕ → Gem) (K : ℕ → ℕ → ℝ) (s : ℕ) (l : ℝ) : Prop := ∀ S : ℕ → Gem, (∀ k, sw (S k) = sg s • S k) →
  2 * ∑ k ∈ range nk, G2 F (D k) (S k) - ∑ k ∈ range nk, ∑ j ∈ range nk, K k j * G2 F (S k) (S j) ≤ l
lemma blk {F s t nb nk l} {b Gk : ℕ → Gem} {X R Kk Lt M : ℕ → ℕ → ℝ} (hb : ∀ a < nb, b a ∈ Cl s t) (hG : ∀ a < nk, Gk a ∈ Cl s t)
    (hR : ∀ a < nb + nk, ∀ c < nb + nk, R a c = RG (cat nb b Gk a) (cat nb b Gk c) + cat2 nb 0 Kk a c) (T : TailB F nk (fun k => lc nb (Lt k) b - Gk k) Kk s l)
    (P : PS (range nb) fun i j => 2 * (X j i + ∑ k ∈ range nk, Lt k i * X j (nb + k)) - ∑ a ∈ range (nb + nk), X i a * ∑ c ∈ range (a + 1), tri R a c * X j c - M i j) :
    BlkR F s t (∑ i ∈ range nb, ∑ j ∈ range nb, M i j * G2 F (b i) (b j) - l) := by
  obtain ⟨S, hS⟩ : ∃ S : ℕ → Gem, ∀ a, S a = lc nb (fun i => X i a) b := ⟨_, fun _ => rfl⟩
  refine ⟨nb + nk, cat nb b Gk, S, fun a h => by unfold cat; split_ifs with e; exact hb a e; exact hG _ (by omega), ?_⟩
  --> ⊢ … - l ≤ 2 * ∑ k ∈ range (nb + nk), ((G2 F) (cat nb b Gk k)) (S k) - ∑ k ∈ range (nb + nk), ∑ l ∈ range (nb + nk), (RG (cat nb b Gk k)) (cat nb b Gk l) * ((G2 F) (S k)) (S l)
  have t := T (fun k => S (nb + k)) fun k => (mem_Cl.1 (show S _ ∈ Cl s t by rw [hS]; exact sum_mem fun a h => (Cl s t).smul_mem _ (hb a (mem_range.1 h)))).1
  --> hb : ∀ a < nb, b a ∈ Cl s t✝;  hG : ∀ a < nk, Gk a ∈ Cl s t✝
  --> t : 2 * ∑ k ∈ range nk, ((G2 F) ((fun k => lc nb (Lt k) b - Gk k) k)) (S (nb + k)) - ∑ k ∈ range nk, ∑ j ∈ range nk, Kk k j * ((G2 F) (S (nb + k))) (S (nb + j)) ≤ l
  have e := tri_sum R (fun a c => G2 F (S a) (S c)) (fun _ _ => G2_symm ..) (nb + nk)
  --> e : ∑ a ∈ range (nb + nk), ∑ b ∈ range (nb + nk), R a b * ((G2 F) (S a)) (S b) = ∑ a ∈ range (nb + nk), ∑ b ∈ range (a + 1), tri R a b * ((G2 F) (S a)) (S b)
  rw [sum_congr rfl fun a ha => sum_congr rfl fun c hc => by rw [hR a (mem_range.1 ha) c (mem_range.1 hc)]] at e
  --> e : ∑ a ∈ range (nb + nk), ∑ c ∈ range (nb + nk), ((RG (cat nb b Gk a)) (cat nb b Gk c) + cat2 nb 0 Kk a c) * ((G2 F) (S a)) (S c) = …
  simp only [add_mul, sum_add_distrib, cat2_sum, Pi.zero_apply, zero_mul, sum_const_zero] at e
  --> e : ∑ x ∈ range (nb + nk), ∑ x_1 ∈ range (nb + nk), (RG (cat nb b Gk x)) (cat nb b Gk x_1) * ((G2 F) (S x)) (S x_1) + (0 + ∑ i ∈ range nk, ∑ j ∈ range nk, Kk i j * ((G2 F) (S (nb + i))) (S (nb + j))) = …
  simp only [map_sub, LinearMap.sub_apply, sum_sub_distrib] at t
  --> t : 2 * (∑ x ∈ range nk, ((G2 F) (lc nb (Lt x) b)) (S (nb + x)) - ∑ x ∈ range nk, ((G2 F) (Gk x)) (S (nb + x))) - … ≤ l
  have p : 0 ≤ 2 * (∑ a ∈ range nb, G2 F (b a) (S a) + ∑ k ∈ range nk, G2 F (lc nb (Lt k) b) (S (nb + k))) - ∑ a ∈ range (nb + nk), ∑ c ∈ range (a + 1), tri R a c * G2 F (S a) (S c) - ∑ i ∈ range nb, ∑ j ∈ range nb, M i j * G2 F (b i) (b j) := by
    refine (P.G2 F b).trans_eq ?_
    --> ⊢ ∑ a ∈ range nb, ∑ b_1 ∈ range nb, (2 * (X b_1 a + ∑ k ∈ range nk, Lt k a * X b_1 (nb + k)) - ∑ a_1 ∈ range (nb + nk), X a a_1 * ∑ c ∈ range (a_1 + 1), tri R a_1 c * X b_1 c - M a b_1) * ((G2 F) (b a)) (b b_1) = …
    simp only [hS, lc_l]; simp only [lc_r, mul_add, add_mul, sub_mul, sum_sub_distrib, sum_add_distrib, mul_sum, sum_mul]
    refine congrArg₂ _ (congrArg₂ _ (congrArg₂ _ ?_ ?_) ?_) rfl
    --> ⊢ ∑ x ∈ range nb, ∑ x_1 ∈ range nb, 2 * X x_1 x * ((G2 F) (b x)) (b x_1) = ∑ x ∈ range nb, ∑ i ∈ range nb, 2 * (X i x * ((G2 F) (b x)) (b i))
    · congr! 2; /-> a✝¹ : x✝¹ ∈ range nb;  a✝ : x✝ ∈ range nb  ⊢ 2 * X x✝ x✝¹ * ((G2 F) (b x✝¹)) (b x✝) = 2 * (X x✝ x✝¹ * ((G2 F) (b x✝¹)) (b x✝)) -/ ring
    --> ⊢ ∑ x ∈ range nb, ∑ x_1 ∈ range nb, ∑ i ∈ range nk, 2 * (Lt i x * X x_1 (nb + i)) * ((G2 F) (b x)) (b x_1) = ∑ x ∈ range nk, ∑ x_1 ∈ range nb, ∑ i ∈ range nb, 2 * (Lt x x_1 * (X i (nb + x) * ((G2 F) (b x_1)) (b i)))
    · sperm [2, 0, 1]; congr! 3; /-> a✝² : x✝² ∈ range nk;  a✝¹ : x✝¹ ∈ range nb;  a✝ : x✝ ∈ range nb  ⊢ 2 * (Lt x✝² x✝¹ * X x✝ (nb + x✝²)) * ((G2 F) (b x✝¹)) (b x✝) = 2 * (Lt x✝² x✝¹ * (X x✝ (nb + x✝²) * ((G2 F) (b x✝¹)) (b x✝))) -/ ring
    --> ⊢ ∑ x ∈ range nb, ∑ x_1 ∈ range nb, ∑ x_2 ∈ range (nb + nk), ∑ i ∈ range (x_2 + 1), X x x_2 * (tri R x_2 i * X x_1 i) * ((G2 F) (b x)) (b x_1) = ∑ x ∈ range (nb + nk), ∑ x_1 ∈ range (x + 1), ∑ x_2 ∈ range nb, ∑ i ∈ range nb, tri R x x_1 * (X x_2 x * (X i x_1 * ((G2 F) (b x_2)) (b i)))
    · sperm [2, 3, 0, 1]; congr! 4; /-> a✝³ : x✝³ ∈ range (nb + nk);  a✝² : x✝² ∈ range (x✝³ + 1);  a✝¹ : x✝¹ ∈ range nb;  a✝ : x✝ ∈ range nb  ⊢ X x✝¹ x✝³ * (tri R x✝³ x✝² * X x✝ x✝²) * ((G2 F) (b x✝¹)) (b x✝) = tri R x✝³ x✝² * (X x✝¹ x✝³ * (X x✝ x✝² * ((G2 F) (b x✝¹)) (b x✝))) -/ ring
  rw [sum_range_add (fun k => G2 F (cat nb b Gk k) (S k)), sum_congr rfl (f := fun k => G2 F (cat nb b Gk k) (S k)) fun k h => by rw [cat_l _ _ h]]
  --> ⊢ … ≤ 2 * (∑ k ∈ range nb, ((G2 F) (b k)) (S k) + ∑ x ∈ range nk, ((G2 F) (cat nb b Gk (nb + x))) (S (nb + x))) - …
  simp only [cat_r]; /-> ⊢ … ≤ 2 * (… + ∑ x ∈ range nk, ((G2 F) (Gk x)) (S (nb + x))) - … -/ linarith
lemma tailB {lam ep T nt nk} {t0 t1 p0 p1 : ℕ → Sw} {Y0 Y1 ta K : ℕ → ℕ → ℝ} (H : OneB lam ep T ((range nt).disjSum (range nt)) (Sum.elim (fun k => t0 k - p0 k) fun k => t1 k - p1 k) (Y2 Y0 Y1))
    {F : JS} (hF : F ∈ CS) (aF : F.1 ∈ AS) (cp : HasCompactSupport F.1)
    (hK : ∀ k l, K k l = 5 / 4 * (Y0 k l * ov (t0 k + p0 k) (t0 l + p0 l) + Y1 k l * ov (t1 k + p1 k) (t1 l + p1 l))) :
    TailB F.1 nk (fun a => lc nt (ta a) (fun k => p0 k ⊗ₜ p0 k + p1 k ⊗ₜ p1 k) - lc nt (ta a) fun k => t0 k ⊗ₜ t0 k + t1 k ⊗ₜ t1 k)
      (fun a b => ∑ k ∈ range nt, ta a k * ∑ l ∈ range nt, ta b l * K k l) 0 (2 * left lam ep T F) := fun S hS => by
  --> ⊢ 2 * ∑ k ∈ range nk, ((G2 F.1) ((fun a => (lc nt (ta a) fun k => p0 k ⊗ₜ[ℝ] p0 k + p1 k ⊗ₜ[ℝ] p1 k) - lc nt (ta a) fun k => t0 k ⊗ₜ[ℝ] t0 k + t1 k ⊗ₜ[ℝ] t1 k) k)) (S k) - ∑ k ∈ range nk, ∑ j ∈ range nk, (fun a b => ∑ k ∈ range nt, ta a k * ∑ l ∈ range nt, ta b l * K k l) k j * ((G2 F.1) (S k)) (S j) ≤ 2 * left lam ep T F
  obtain ⟨U, hU⟩ : ∃ U : ℕ → Gem, ∀ k, U k = lc nk (fun a => ta a k) S := ⟨_, fun _ => rfl⟩
  have sU (k) : sw (U k) = U k := by simp [hU, lc, hS, sg]
  have := T_ineq H hF aF cp (Sum.elim (fun k => (1 / 2 : ℝ) • (t0 k + p0 k)) fun k => (1 / 2 : ℝ) • (t1 k + p1 k)) (Sum.elim U U) (by simp [sU])
  refine le_of_eq_of_le ?_ (mul_le_mul_of_nonneg_left this zero_le_two)
  rw [mul_sub]; refine congrArg₂ _ ?_ ?_
  --> ⊢ … = 2 * (-2 * ∑ k ∈ (range nt).disjSum (range nt), ((G2 F.1) (Sum.elim (fun k => t0 k - p0 k) (fun k => t1 k - p1 k) k ⊗ₜ[ℝ] Sum.elim (fun k => (1 / 2) • (t0 k + p0 k)) (fun k => (1 / 2) • (t1 k + p1 k)) k)) (Sum.elim U U k))
  · trans ∑ k ∈ range nt, 2 * G2 F.1 (p0 k ⊗ₜ p0 k + p1 k ⊗ₜ p1 k - (t0 k ⊗ₜ t0 k + t1 k ⊗ₜ t1 k)) (U k)
    --> ⊢ … = ∑ k ∈ range nt, 2 * ((G2 F.1) (p0 k ⊗ₜ[ℝ] p0 k + p1 k ⊗ₜ[ℝ] p1 k - (t0 k ⊗ₜ[ℝ] t0 k + t1 k ⊗ₜ[ℝ] t1 k))) (U k)
    · simp only [map_sub, LinearMap.sub_apply, lc_l]; simp only [hU, lc_r, ← sum_sub_distrib, mul_sum]; /-> ⊢ ∑ x ∈ range nk, ∑ i ∈ range nt, 2 * (ta x i * ((G2 F.1) (p0 i ⊗ₜ[ℝ] p0 i + p1 i ⊗ₜ[ℝ] p1 i)) (S x) - ta x i * ((G2 F.1) (t0 i ⊗ₜ[ℝ] t0 i + t1 i ⊗ₜ[ℝ] t1 i)) (S x)) = ∑ x ∈ range nt, ∑ i ∈ range nk, 2 * (ta i x * ((G2 F.1) (p0 x ⊗ₜ[ℝ] p0 x + p1 x ⊗ₜ[ℝ] p1 x)) (S i) - ta i x * ((G2 F.1) (t0 x ⊗ₜ[ℝ] t0 x + t1 x ⊗ₜ[ℝ] t1 x)) (S i)) -/ rw [sum_comm]
    --> ⊢ ∑ k ∈ range nt, 2 * ((G2 F.1) (p0 k ⊗ₜ[ℝ] p0 k + p1 k ⊗ₜ[ℝ] p1 k - (t0 k ⊗ₜ[ℝ] t0 k + t1 k ⊗ₜ[ℝ] t1 k))) (U k) = …
    simp only [sum_disjSum, Sum.elim_inl, Sum.elim_inr, ← sum_add_distrib, mul_sum]; congr! 1 with k
    --> k : ℕ;  a✝ : k ∈ range nt
    --> ⊢ … = 2 * (-2 * (((G2 F.1) ((t0 k - p0 k) ⊗ₜ[ℝ] ((1 / 2) • (t0 k + p0 k)))) (U k) + ((G2 F.1) ((t1 k - p1 k) ⊗ₜ[ℝ] ((1 / 2) • (t1 k + p1 k)))) (U k)))
    have e (a b : Sw) : G2 F.1 (a ⊗ₜ b) (U k) = G2 F.1 (b ⊗ₜ a) (U k) := by rw [← G2_sw, sU, sw_tmul]
    simp [TensorProduct.sub_tmul, TensorProduct.tmul_add, e (p0 k) (t0 k), e (p1 k) (t1 k)]; ring
  --> ⊢ … = 2 * (5 / 2 * ∑ k ∈ (range nt).disjSum (range nt), ∑ l ∈ (range nt).disjSum (range nt), Y2 Y0 Y1 k l * (ov (Sum.elim (fun k => (1 / 2) • (t0 k + p0 k)) (fun k => (1 / 2) • (t1 k + p1 k)) k)) (Sum.elim (fun k => (1 / 2) • (t0 k + p0 k)) (fun k => (1 / 2) • (t1 k + p1 k)) l) * ((G2 F.1) (Sum.elim U U k)) (Sum.elim U U l))
  · trans ∑ k ∈ range nt, ∑ l ∈ range nt, K k l * G2 F.1 (U k) (U l)
    --> ⊢ … = ∑ k ∈ range nt, ∑ l ∈ range nt, K k l * ((G2 F.1) (U k)) (U l)
    · simp only [hU, lc_b, mul_sum, sum_mul]; sperm [2, 3, 0, 1]; congr! 4; /-> a✝³ : x✝³ ∈ range nt;  a✝² : x✝² ∈ range nt;  a✝¹ : x✝¹ ∈ range nk;  a✝ : x✝ ∈ range nk  ⊢ ta x✝¹ x✝³ * (ta x✝ x✝² * K x✝³ x✝²) * ((G2 F.1) (S x✝¹)) (S x✝) = K x✝³ x✝² * (ta x✝¹ x✝³ * ((G2 F.1) (S x✝¹)) (S x✝) * ta x✝ x✝²) -/ ring
    --> ⊢ ∑ k ∈ range nt, ∑ l ∈ range nt, K k l * ((G2 F.1) (U k)) (U l) = …
    simp only [sum_disjSum, Sum.elim_inl, Sum.elim_inr, ← sum_add_distrib, mul_sum, Y2_eq, hK, map_smul, LinearMap.smul_apply, smul_eq_mul]; congr! 2; /-> a✝¹ : x✝¹ ∈ range nt;  a✝ : x✝ ∈ range nt  ⊢ (long) -/ ring
def cnt (nb : ℕ) (p q w : ℕ → ℕ) (i j : ℕ) : ℕ := ∑ a ∈ range nb, ((if p a = i ∧ q a = j then w a else 0) + if q a = i ∧ p a = j then w a else 0)
lemma cnt_sum {V : Type} [AddCommGroup V] {nb mt} {p q : ℕ → ℕ} (h : ∀ a < nb, p a < mt ∧ q a < mt) (w) (f : ℕ → ℕ → V) :
    ∑ i ∈ range mt, ∑ j ∈ range mt, cnt nb p q w i j • f i j = ∑ a ∈ range nb, w a • (f (p a) (q a) + f (q a) (p a)) := by
  simp only [cnt, sum_smul]; sperm [2, 0, 1]; refine sum_congr rfl fun a ha => ?_
  --> a : ℕ;  ha : a ∈ range nb
  --> ⊢ ∑ x ∈ range mt, ∑ x_1 ∈ range mt, ((if p a = x ∧ q a = x_1 then w a else 0) + if q a = x ∧ p a = x_1 then w a else 0) • f x x_1 = …
  simp [add_smul, sum_add_distrib, ite_and, h a (mem_range.1 ha)]
def pb (χ : ℕ → Sw) (s : ℕ) (p q : ℕ → ℕ) (a : ℕ) : Gem := χ (p a) ⊗ₜ χ (q a) + sg s • χ (q a) ⊗ₜ χ (p a)
def cls (a b : ℕ) : ℕ := if a = 0 then b else if b = 0 then 1 else 0
lemma sg_cls (a b) : sg (cls a b) = sg a * sg b := by unfold sg cls; split_ifs <;> simp_all
lemma pb_Cl {χ : ℕ → Sw} {pa : ℕ → ℕ} (h : ∀ k, χ k ∈ Par (pa k)) (s p q a) : pb χ s p q a ∈ Cl s (cls (pa (p a)) (pa (q a))) := by
  rw [mem_Cl]; constructor
  --> ⊢ sw (pb χ s p q a) = sg s • pb χ s p q a
  · simp [pb, smul_smul, sg_sq, add_comm]
  --> ⊢ rf2 (pb χ s p q a) = sg (cls (pa (p a)) (pa (q a))) • pb χ s p q a
  · simp only [pb, map_add, map_smul, rf2_tmul, mem_Par.1 (h _), sg_cls, TensorProduct.smul_tmul_smul]; /-> ⊢ (sg (pa (p a)) * sg (pa (q a))) • χ (p a) ⊗ₜ[ℝ] χ (q a) + sg s • (sg (pa (q a)) * sg (pa (p a))) • χ (q a) ⊗ₜ[ℝ] χ (p a) = (sg (pa (p a)) * sg (pa (q a))) • (χ (p a) ⊗ₜ[ℝ] χ (q a) + sg s • χ (q a) ⊗ₜ[ℝ] χ (p a)) -/ module
def Wm (cx : ℕ → ℕ → ℕ → ℕ → ℝ) (s : ℕ) (p q w : ℕ → ℕ) (a b : ℕ) : ℝ :=
  ((w a * w b : ℕ) : ℝ) / 8 * (cx (p a) (q a) (p b) (q b) + cx (q a) (p a) (q b) (p b) + sg s * (cx (q a) (p a) (p b) (q b) + cx (p a) (q a) (q b) (p b)))
def Wv (F : NS) (χ : ℕ → Sw) (cx : ℕ → ℕ → ℕ → ℕ → ℝ) (s nb : ℕ) (p q w : ℕ → ℕ) : ℝ := ∑ a ∈ range nb, ∑ b ∈ range nb, Wm cx s p q w a b * G2 F (pb χ s p q a) (pb χ s p q b)
lemma Wv_eq (F χ cx) {nb mt} {p q : ℕ → ℕ} (h : ∀ a < nb, p a < mt ∧ q a < mt) (w) : 2 * (Wv F χ cx 0 nb p q w + Wv F χ cx 1 nb p q w) =
    ∑ i ∈ range mt, ∑ j ∈ range mt, ∑ k ∈ range mt, ∑ l ∈ range mt, cnt nb p q w i j • cnt nb p q w k l • (cx i j k l * G2 F (χ i ⊗ₜ χ j) (χ k ⊗ₜ χ l)) := by
  simp only [← smul_sum, cnt_sum h]
  simp only [Wv, ← sum_add_distrib, smul_sum, mul_sum]; congr! 2 with a _ b _
  --> a : ℕ;  a✝¹ : a ∈ range nb;  b : ℕ;  a✝ : b ∈ range nb  ⊢ (long)
  have e (u v : Sw) : G2 F (χ (q a) ⊗ₜ χ (p a)) (u ⊗ₜ v) = G2 F (χ (p a) ⊗ₜ χ (q a)) (v ⊗ₜ u) := by rw [← G2_sw]; /-> ⊢ ((G2 F) (sw (χ (q a) ⊗ₜ[ℝ] χ (p a)))) (sw (u ⊗ₜ[ℝ] v)) = ((G2 F) (χ (p a) ⊗ₜ[ℝ] χ (q a))) (v ⊗ₜ[ℝ] u) -/ rfl
  simp [Wm, pb, e, sg]; ring
def Used (m mc i j : ℕ) : Prop := i < m ∧ j < m ∨ m ≤ i ∧ i < mc ∧ mc ≤ j
def Cover (m mc : ℕ) (pa : ℕ → ℕ) (t nb : ℕ) (p q w : ℕ → ℕ) : Prop := (∀ a < nb, p a < mc + 2 ∧ q a < mc + 2) ∧
  ∀ i < mc + 2, ∀ j < mc + 2, ¬Used m mc i j ∨ cnt nb p q w i j = if cls (pa i) (pa j) = t then 2 else 0
def Ux (m mc : ℕ) (u : ℕ → ℕ → ℝ) (a i j : ℕ) : ℝ := if i < m then (if j < m then u a j else 0) else if i < mc ∧ j = mc + a then 1 else 0
def cxx (m mc : ℕ) (u : ℕ → ℕ → ℝ) (Eh : ℕ → ℕ → ℕ → ℝ) (c2 : ℕ → ℕ → ℕ → ℕ → ℝ) (i j k l : ℕ) : ℝ :=
  (if i < m ∧ j < m ∧ k < m ∧ l < m then c2 i j k l else 0) + ∑ a ∈ range 2, Eh a i k * Ux m mc u a i j * Ux m mc u a k l
lemma sum_lt {V : Type} [AddCommMonoid V] {m n} (h : m ≤ n) (f : ℕ → V) : ∑ i ∈ range n, (if i < m then f i else 0) = ∑ i ∈ range m, f i := by
  rw [← sum_filter]; congr 1; ext; simp; omega
def Tm (n : ℕ) (χ : ℕ → Sw) (M : ℕ → ℕ → ℝ) : Gem := ∑ k ∈ range n, ∑ l ∈ range n, M k l • χ k ⊗ₜ χ l
lemma Wv_all (F) {χ : ℕ → Sw} {m mc n0 n1 pa p0 q0 w0 p1 q1 w1 u} (Eh c2) (hm : m ≤ mc) (hp : ∀ i, pa i < 2) (a : Cover m mc pa 0 n0 p0 q0 w0) (b : Cover m mc pa 1 n1 p1 q1 w1) (hu : ∀ a < 2, χ (mc + a) = lc m (u a) χ)
    (z : ∀ i < mc + 2, ∀ j < mc + 2, ¬Used m mc i j ∨ ∀ k < mc + 2, ∀ l < mc + 2, ¬Used m mc k l ∨ cls (pa i) (pa j) = cls (pa k) (pa l) ∨ cxx m mc u Eh c2 i j k l = 0) :
    Wv F χ (cxx m mc u Eh c2) 0 n0 p0 q0 w0 + Wv F χ (cxx m mc u Eh c2) 1 n0 p0 q0 w0 + Wv F χ (cxx m mc u Eh c2) 0 n1 p1 q1 w1 + Wv F χ (cxx m mc u Eh c2) 1 n1 p1 q1 w1 =
    2 * (val F χ m 0 0 c2 + ∑ a ∈ range 2, tr2 F (χ (mc + a)) (χ (mc + a)) (Tm mc χ (Eh a))) := by
  have e := congrArg₂ (· + ·) (Wv_eq F χ (cxx m mc u Eh c2) a.1 w0) (Wv_eq F χ (cxx m mc u Eh c2) b.1 w1)
  have uz {i j : ℕ} (h : ¬Used m mc i j) (a : ℕ) : Ux m mc u a i j = 0 := by unfold Ux; unfold Used at h; /-> h : ¬(i < m ∧ j < m ∨ m ≤ i ∧ i < mc ∧ mc ≤ j)  ⊢ (if i < m then if j < m then u a j else 0 else if i < mc ∧ j = mc + a then 1 else 0) = 0 -/ split_ifs <;> first | rfl | omega
  have e := e.trans (c := 4 * ∑ i ∈ range (mc + 2), ∑ j ∈ range (mc + 2), ∑ k ∈ range (mc + 2), ∑ l ∈ range (mc + 2), cxx m mc u Eh c2 i j k l * G2 F (χ i ⊗ₜ χ j) (χ k ⊗ₜ χ l)) (by
    simp only [mul_sum, ← sum_add_distrib]; congr! 4 with i hi j hj k hk l hl
    --> i : ℕ;  hi : i ∈ range (mc + 2);  j : ℕ;  hj : j ∈ range (mc + 2);  k : ℕ;  hk : k ∈ range (mc + 2)
    --> l : ℕ;  hl : l ∈ range (mc + 2)
    --> ⊢ cnt n0 p0 q0 w0 i j • cnt n0 p0 q0 w0 k l • (cxx m mc u Eh c2 i j k l * ((G2 F) (χ i ⊗ₜ[ℝ] χ j)) (χ k ⊗ₜ[ℝ] χ l)) + cnt n1 p1 q1 w1 i j • cnt n1 p1 q1 w1 k l • (cxx m mc u Eh c2 i j k l * ((G2 F) (χ i ⊗ₜ[ℝ] χ j)) (χ k ⊗ₜ[ℝ] χ l)) = 4 * (cxx m mc u Eh c2 i j k l * ((G2 F) (χ i ⊗ₜ[ℝ] χ j)) (χ k ⊗ₜ[ℝ] χ l))
    rw [mem_range] at hi hj hk hl
    --> hi : i < mc + 2;  hj : j < mc + 2;  hk : k < mc + 2;  hl : l < mc + 2
    by_cases c : cxx m mc u Eh c2 i j k l = 0
    --> c : cxx m mc u Eh c2 i j k l = 0
    · simp [c]
    --> c : ¬cxx m mc u Eh c2 i j k l = 0
    have u1 : Used m mc i j := by by_contra h; apply c; rw [cxx, if_neg (by unfold Used at h; omega)]; /-> h : ¬Used m mc i j  ⊢ 0 + ∑ a ∈ range 2, Eh a i k * Ux m mc u a i j * Ux m mc u a k l = 0 -/ simp [uz h]
    have u2 : Used m mc k l := by by_contra h; apply c; rw [cxx, if_neg (by unfold Used at h; omega)]; /-> h : ¬Used m mc k l  ⊢ 0 + ∑ a ∈ range 2, Eh a i k * Ux m mc u a i j * Ux m mc u a k l = 0 -/ simp [uz h]
    rw [(a.2 i hi j hj).neg_resolve_left u1, (b.2 i hi j hj).neg_resolve_left u1, (a.2 k hk l hl).neg_resolve_left u2, (b.2 k hk l hl).neg_resolve_left u2,
      (((z i hi j hj).neg_resolve_left u1 k hk l hl).neg_resolve_left u2).resolve_right c]
    --> ⊢ (if cls (pa k) (pa l) = 0 then 2 else 0) • (if cls (pa k) (pa l) = 0 then 2 else 0) • … + (if cls (pa k) (pa l) = 1 then 2 else 0) • (if cls (pa k) (pa l) = 1 then 2 else 0) • … = …
    have : cls (pa k) (pa l) < 2 := by have := hp l; unfold cls; /-> this : pa l < 2  ⊢ (if pa k = 0 then pa l else if pa l = 0 then 1 else 0) < 2 -/ split_ifs <;> omega
    interval_cases cls (pa k) (pa l) <;> simp <;> ring)
  --> e : 2 * (Wv F χ (cxx m mc u Eh c2) 0 n0 p0 q0 w0 + Wv F χ (cxx m mc u Eh c2) 1 n0 p0 q0 w0) + 2 * (Wv F χ (cxx m mc u Eh c2) 0 n1 p1 q1 w1 + Wv F χ (cxx m mc u Eh c2) 1 n1 p1 q1 w1) = 4 * ∑ i ∈ range (mc + 2), ∑ j ∈ range (mc + 2), ∑ k ∈ range (mc + 2), ∑ l ∈ range (mc + 2), cxx m mc u Eh c2 i j k l * ((G2 F) (χ i ⊗ₜ[ℝ] χ j)) (χ k ⊗ₜ[ℝ] χ l)
  suffices ∑ i ∈ range (mc + 2), ∑ j ∈ range (mc + 2), ∑ k ∈ range (mc + 2), ∑ l ∈ range (mc + 2), cxx m mc u Eh c2 i j k l * G2 F (χ i ⊗ₜ χ j) (χ k ⊗ₜ χ l) = val F χ m 0 0 c2 + ∑ a ∈ range 2, tr2 F (χ (mc + a)) (χ (mc + a)) (Tm mc χ (Eh a)) by
    --> this : ∑ i ∈ range (mc + 2), ∑ j ∈ range (mc + 2), ∑ k ∈ range (mc + 2), ∑ l ∈ range (mc + 2), cxx m mc u Eh c2 i j k l * ((G2 F) (χ i ⊗ₜ[ℝ] χ j)) (χ k ⊗ₜ[ℝ] χ l) = val F χ m 0 0 c2 + ∑ a ∈ range 2, (tr2 F (χ (mc + a)) (χ (mc + a))) (Tm mc χ (Eh a))
    rw [this] at e; /-> e : … = 4 * (val F χ m 0 0 c2 + ∑ a ∈ range 2, (tr2 F (χ (mc + a)) (χ (mc + a))) (Tm mc χ (Eh a))) -/ linarith
  simp only [cxx, add_mul, sum_add_distrib]; congr 1
  --> ⊢ ∑ x ∈ range (mc + 2), ∑ x_1 ∈ range (mc + 2), ∑ x_2 ∈ range (mc + 2), ∑ x_3 ∈ range (mc + 2), (if x < m ∧ x_1 < m ∧ x_2 < m ∧ x_3 < m then c2 x x_1 x_2 x_3 else 0) * ((G2 F) (χ x ⊗ₜ[ℝ] χ x_1)) (χ x_2 ⊗ₜ[ℝ] χ x_3) = val F χ m 0 0 c2
  · simp only [ite_and, ite_mul, zero_mul, sum_ite_irrel, sum_const_zero, sum_lt (by omega : m ≤ mc + 2)]; /-> ⊢ ∑ i ∈ range m, ∑ i_1 ∈ range m, ∑ i_2 ∈ range m, ∑ i_3 ∈ range m, c2 i i_1 i_2 i_3 * ((G2 F) (χ i ⊗ₜ[ℝ] χ i_1)) (χ i_2 ⊗ₜ[ℝ] χ i_3) = val F χ m 0 0 c2 -/ simp [val, sum_range]
  --> ⊢ ∑ x ∈ range (mc + 2), ∑ x_1 ∈ range (mc + 2), ∑ x_2 ∈ range (mc + 2), ∑ x_3 ∈ range (mc + 2), (∑ a ∈ range 2, Eh a x x_2 * Ux m mc u a x x_1 * Ux m mc u a x_2 x_3) * ((G2 F) (χ x ⊗ₜ[ℝ] χ x_1)) (χ x_2 ⊗ₜ[ℝ] χ x_3) = …
  simp only [sum_mul]; sperm [4, 0, 2, 1, 3]; refine sum_congr rfl fun a ha => ?_
  --> a : ℕ;  ha : a ∈ range 2
  --> ⊢ ∑ x ∈ range (mc + 2), ∑ y ∈ range (mc + 2), ∑ x_1 ∈ range (mc + 2), ∑ x_2 ∈ range (mc + 2), Eh a x y * Ux m mc u a x x_1 * Ux m mc u a y x_2 * ((G2 F) (χ x ⊗ₜ[ℝ] χ x_1)) (χ y ⊗ₜ[ℝ] χ x_2) = …
  have ha := mem_range.1 ha
  --> ha : a < 2
  have v (i : ℕ) : lc (mc + 2) (Ux m mc u a i) (fun j => χ i ⊗ₜ[ℝ] χ j) = if i < mc then χ i ⊗ₜ χ (mc + a) else 0 := by
    by_cases h : i < m
    --> h : i < m
    · rw [if_pos (by omega), hu a ha]; /-> ⊢ (lc (mc + 2) (Ux m mc u a i) fun j => χ i ⊗ₜ[ℝ] χ j) = χ i ⊗ₜ[ℝ] lc m (u a) χ -/ simp only [lc, Ux, h, if_true, ite_smul, zero_smul, sum_lt (by omega : m ≤ mc + 2), TensorProduct.tmul_sum, TensorProduct.tmul_smul]
    --> h : ¬i < m
    · by_cases h2 : i < mc <;> simp [lc, Ux, h, h2, ha]
  trans ∑ i ∈ range (mc + 2), ∑ k ∈ range (mc + 2), if i < mc then if k < mc then Eh a i k * G2 F (χ i ⊗ₜ χ (mc + a)) (χ k ⊗ₜ χ (mc + a)) else 0 else 0
  --> ⊢ … = ∑ i ∈ range (mc + 2), ∑ k ∈ range (mc + 2), if i < mc then if k < mc then Eh a i k * ((G2 F) (χ i ⊗ₜ[ℝ] χ (mc + a))) (χ k ⊗ₜ[ℝ] χ (mc + a)) else 0 else 0
  · congr! 2 with i _ k _
    --> i : ℕ;  a✝¹ : i ∈ range (mc + 2);  k : ℕ;  a✝ : k ∈ range (mc + 2)
    --> ⊢ ∑ x ∈ range (mc + 2), ∑ x_1 ∈ range (mc + 2), Eh a i k * Ux m mc u a i x * Ux m mc u a k x_1 * ((G2 F) (χ i ⊗ₜ[ℝ] χ x)) (χ k ⊗ₜ[ℝ] χ x_1) = …
    trans Eh a i k * G2 F (lc (mc + 2) (Ux m mc u a i) fun j => χ i ⊗ₜ[ℝ] χ j) (lc (mc + 2) (Ux m mc u a k) fun j => χ k ⊗ₜ[ℝ] χ j)
    --> ⊢ … = Eh a i k * ((G2 F) (lc (mc + 2) (Ux m mc u a i) fun j => χ i ⊗ₜ[ℝ] χ j)) (lc (mc + 2) (Ux m mc u a k) fun j => χ k ⊗ₜ[ℝ] χ j)
    · simp only [lc_b, mul_sum]; congr! 2; /-> a✝¹ : x✝¹ ∈ range (mc + 2);  a✝ : x✝ ∈ range (mc + 2)  ⊢ Eh a i k * Ux m mc u a i x✝¹ * Ux m mc u a k x✝ * ((G2 F) (χ i ⊗ₜ[ℝ] χ x✝¹)) (χ k ⊗ₜ[ℝ] χ x✝) = Eh a i k * (Ux m mc u a i x✝¹ * ((G2 F) (χ i ⊗ₜ[ℝ] χ x✝¹)) (χ k ⊗ₜ[ℝ] χ x✝) * Ux m mc u a k x✝) -/ ring
    --> ⊢ Eh a i k * ((G2 F) (lc (mc + 2) (Ux m mc u a i) fun j => χ i ⊗ₜ[ℝ] χ j)) (lc (mc + 2) (Ux m mc u a k) fun j => χ k ⊗ₜ[ℝ] χ j) = …
    · rw [v, v]; /-> ⊢ Eh a i k * ((G2 F) (if i < mc then χ i ⊗ₜ[ℝ] χ (mc + a) else 0)) (if k < mc then χ k ⊗ₜ[ℝ] χ (mc + a) else 0) = … -/ split_ifs <;> simp
  --> ⊢ (∑ i ∈ range (mc + 2), ∑ k ∈ range (mc + 2), if i < mc then if k < mc then Eh a i k * ((G2 F) (χ i ⊗ₜ[ℝ] χ (mc + a))) (χ k ⊗ₜ[ℝ] χ (mc + a)) else 0 else 0) = …
  · simp only [sum_ite_irrel, sum_const_zero, sum_lt (by omega : mc ≤ mc + 2)]; /-> ⊢ ∑ i ∈ range mc, ∑ i_1 ∈ range mc, Eh a i i_1 * ((G2 F) (χ i ⊗ₜ[ℝ] χ (mc + a))) (χ i_1 ⊗ₜ[ℝ] χ (mc + a)) = … -/ simp [Tm]
def mk (pa : ℕ → ℕ) (s : ℕ) (χ : ℕ → Sw) (k : ℕ) : Sw := if pa k = s then χ k else 0
def FhM (m : ℕ) (pa : ℕ → ℕ) (kc : ℕ → ℝ) (Gx Ya : ℕ → ℕ → ℝ) (k l : ℕ) : ℝ :=
  (if k = l then kc k else 0) + (if k < m ∧ l < m ∧ pa k = pa l then Ya k l else 0) - if k < m ∧ pa k = pa l then 2 * Gx k l else 0
lemma mk_two {pa : ℕ → ℕ} (hp : ∀ i, pa i < 2) (χ k l) : mk pa 0 χ k ⊗ₜ[ℝ] mk pa 0 χ l + mk pa 1 χ k ⊗ₜ mk pa 1 χ l = if pa k = pa l then χ k ⊗ₜ χ l else 0 := by
  have := hp k; have := hp l; unfold mk; /-> this✝ : pa k < 2;  this : pa l < 2  ⊢ (((if pa k = 0 then χ k else 0) ⊗ₜ[ℝ] if pa l = 0 then χ l else 0) + (if pa k = 1 then χ k else 0) ⊗ₜ[ℝ] if pa l = 1 then χ l else 0) = … -/ interval_cases pa k <;> interval_cases pa l <;> simp
lemma Th_two {pa : ℕ → ℕ} (hp : ∀ i, pa i < 2) {m mc} (hm : m ≤ mc) (χ kc Gx Ya) : Th m mc (mk pa 0 χ) kc Gx Ya + Th m mc (mk pa 1 χ) kc Gx Ya = Tm mc χ (FhM m pa kc Gx Ya) := by
  rw [Th, Th, sub_add_sub_comm, add_add_add_comm]; simp only [← sum_add_distrib, ← smul_add, mk_two hp]
  --> ⊢ (((∑ x ∈ range mc, kc x • if True then χ x ⊗ₜ[ℝ] χ x else 0) + ∑ x ∈ range m, ∑ x_1 ∈ range m, Ya x x_1 • if pa x = pa x_1 then χ x ⊗ₜ[ℝ] χ x_1 else 0) - ∑ x ∈ range m, ∑ x_1 ∈ range mc, (2 * Gx x x_1) • if pa x = pa x_1 then χ x ⊗ₜ[ℝ] χ x_1 else 0) = Tm mc χ (FhM m pa kc Gx Ya)
  simp +contextual only [Tm, FhM, sub_smul, add_smul, sum_add_distrib, sum_sub_distrib, ite_and, ite_smul, zero_smul, sum_ite_irrel, sum_const_zero, sum_lt hm, sum_ite_eq, if_true, smul_ite, smul_zero]
lemma Lt_eq {χ : ℕ → Sw} {m mc nb pa p q w} (hm : m ≤ mc) (hp : ∀ i, pa i < 2) (a : Cover m mc pa 0 nb p q w) (B : ℕ → ℝ) :
    lc nb (fun a => if p a < m ∧ q a < m then w a / 2 * B (p a) * B (q a) else 0) (pb χ 0 p q) = lc m B (mk pa 0 χ) ⊗ₜ lc m B (mk pa 0 χ) + lc m B (mk pa 1 χ) ⊗ₜ lc m B (mk pa 1 χ) := by
  refine Eq.trans ?_ ((cnt_sum a.1 w fun i j => if i < m then if j < m then (B i * B j / 2) • χ i ⊗ₜ[ℝ] χ j else 0 else 0).symm.trans ?_)
  --> ⊢ … = ∑ a ∈ range nb, w a • ((if p a < m then if q a < m then (B (p a) * B (q a) / 2) • χ (p a) ⊗ₜ[ℝ] χ (q a) else 0 else 0) + if q a < m then if p a < m then (B (q a) * B (p a) / 2) • χ (q a) ⊗ₜ[ℝ] χ (p a) else 0 else 0)
  · refine sum_congr rfl fun a _ => ?_
    --> a : ℕ;  x✝ : a ∈ range nb  ⊢ … a • pb χ 0 p q a = …
    by_cases h : p a < m <;> by_cases k : q a < m <;> simp only [h, k, and_true, and_false, if_true, if_false, pb, sg] <;> module
  --> ⊢ (∑ i ∈ range (mc + 2), ∑ j ∈ range (mc + 2), cnt nb p q w i j • if i < m then if j < m then (B i * B j / 2) • χ i ⊗ₜ[ℝ] χ j else 0 else 0) = …
  simp only [smul_ite, smul_zero, sum_ite_irrel, sum_const_zero, sum_lt (by omega : m ≤ mc + 2), lc, TensorProduct.sum_tmul]
  --> ⊢ ∑ i ∈ range m, ∑ i_1 ∈ range m, cnt nb p q w i i_1 • (B i * B i_1 / 2) • χ i ⊗ₜ[ℝ] χ i_1 = ∑ a ∈ range m, (B a • mk pa 0 χ a) ⊗ₜ[ℝ] ∑ t ∈ range m, B t • mk pa 0 χ t + ∑ a ∈ range m, (B a • mk pa 1 χ a) ⊗ₜ[ℝ] ∑ t ∈ range m, B t • mk pa 1 χ t
  simp only [TensorProduct.tmul_sum, TensorProduct.smul_tmul_smul, ← sum_add_distrib, ← smul_add, mk_two hp]
  --> ⊢ … = ∑ x ∈ range m, ∑ x_1 ∈ range m, (B x * B x_1) • if pa x = pa x_1 then χ x ⊗ₜ[ℝ] χ x_1 else 0
  refine sum_congr rfl fun i hi => sum_congr rfl fun j hj => ?_
  --> i : ℕ;  hi : i ∈ range m;  j : ℕ;  hj : j ∈ range m
  --> ⊢ cnt nb p q w i j • (B i * B j / 2) • χ i ⊗ₜ[ℝ] χ j = (B i * B j) • if pa i = pa j then χ i ⊗ₜ[ℝ] χ j else 0
  rw [mem_range] at hi hj
  --> hi : i < m;  hj : j < m
  rw [(a.2 i (by omega) j (by omega)).neg_resolve_left (.inl ⟨hi, hj⟩)]
  --> ⊢ (if cls (pa i) (pa j) = 0 then 2 else 0) • (B i * B j / 2) • χ i ⊗ₜ[ℝ] χ j = …
  have := hp i; have := hp j; /-> this✝ : pa i < 2;  this : pa j < 2 -/ interval_cases pa i <;> interval_cases pa j <;> simp [cls] <;> module
def Xop (De : ℝ) (n : ℕ) (xw : ℕ → ℝ) (U : ℕ → Sw) : NS →ₗ[ℝ] NS := (9 * De) • LinearMap.id - ∑ i ∈ range n, xw i • e1 (U i) (U i)
def LB (lam E : ℝ) (X : NS →ₗ[ℝ] NS) : Prop := ∀ F ∈ CS, F.1 ∈ AS → E * dt F.1 F.1 ≤ en F F + lam * dt F.1 (Aop F.1) - dt F.1 (X F.1)
lemma side {χ U : ℕ → Sw} {m mc nU : ℕ} {lam ep c0 De El : ℝ} {xw D : ℕ → ℝ} {Fh u c1 : ℕ → ℕ → ℝ} {Eh : ℕ → ℕ → ℕ → ℝ} {c2} (hm : m ≤ mc)
    (hu : ∀ a < 2, χ (mc + a) = lc m (u a) χ) (hn : ∀ a < 2, ov (χ (mc + a)) (χ (mc + a)) = 1) (hq : ∀ a < 2, PosQ (D a) (Tm mc χ (Eh a)))
    (hv : ∀ F ∈ AS, 0 ≤ val F χ m c0 c1 c2)
    (h1 : ∀ k l, 2 * Eh 0 k l + 2 * Eh 1 k l - Fh k l = if k < m then if l < m then c1 k l - 4 * D 0 * (u 0 k * u 0 l) - 4 * D 1 * (u 1 k * u 1 l) else 0 else 0)
    (h2 : ∀ F ∈ CS, F.1 ∈ AS → HasCompactSupport F.1 → val F.1 χ m 0 0 c2 + ∑ a ∈ range 2, tr2 F.1 (χ (mc + a)) (χ (mc + a)) (Tm mc χ (Eh a)) ≤
      left lam ep (Tm mc χ Fh + ∑ i ∈ range nU, xw i • U i ⊗ₜ U i) F + ∑ i, ∑ j ∈ Iio i, Vee i j F.1 F.1)
    (hE : El = ENUC + 5 * ep - 10 * (D 0 + D 1) - c0 - 9 * De) : LB lam El (Xop De nU xw U) := by
  have := cutoff (O := lam • Aop - Xop De nU xw U - El • LinearMap.id) (sub_mem (sub_mem (DCo.smul_mem _ DCo_A) (sub_mem (DCo.smul_mem _ DCo_id) (sum_mem fun _ _ => DCo.smul_mem _ (sum_mem fun _ _ => DCo_E _ _ _)))) (DCo.smul_mem _ DCo_id)) fun F hF aF cp => by
    --> F : JS;  hF : F ∈ CS;  aF : F.1 ∈ AS;  cp : HasCompactSupport ⇑F.1
    --> ⊢ 0 ≤ (en F) F + (dt F.1) ((lam • Aop - Xop De nU xw U - El • LinearMap.id) F.1)
    have a := h2 F hF aF cp; have b := hv _ aF
    --> a : val F.1 χ m 0 0 c2 + ∑ a ∈ range 2, (tr2 F.1 (χ (mc + a)) (χ (mc + a))) (Tm mc χ (Eh a)) ≤ left lam ep (Tm mc χ Fh + ∑ i ∈ range nU, xw i • U i ⊗ₜ[ℝ] U i) F + ∑ i, ∑ j < i, ((Vee i j) F.1) F.1
    --> b : 0 ≤ val F.1 χ m c0 c1 c2
    have q0 := (hq 0 (by omega)).hole aF (χ (mc + 0)); have q1 := (hq 1 (by omega)).hole aF (χ (mc + 1))
    --> q0 : 4 * D 0 * (g1 F.1) (χ (mc + 0) ⊗ₜ[ℝ] χ (mc + 0)) - (tr2 F.1 (χ (mc + 0)) (χ (mc + 0))) (Tm mc χ (Eh 0)) ≤ 2 * (ov (χ (mc + 0))) (χ (mc + 0)) * (5 * D 0 * (dt F.1) F.1 - (g1 F.1) (Tm mc χ (Eh 0)))
    --> q1 : 4 * D 1 * (g1 F.1) (χ (mc + 1) ⊗ₜ[ℝ] χ (mc + 1)) - (tr2 F.1 (χ (mc + 1)) (χ (mc + 1))) (Tm mc χ (Eh 1)) ≤ 2 * (ov (χ (mc + 1))) (χ (mc + 1)) * (5 * D 1 * (dt F.1) F.1 - (g1 F.1) (Tm mc χ (Eh 1)))
    rw [hn _ (by omega)] at q0 q1
    --> q0 : 4 * D 0 * (g1 F.1) (χ (mc + 0) ⊗ₜ[ℝ] χ (mc + 0)) - (tr2 F.1 (χ (mc + 0)) (χ (mc + 0))) (Tm mc χ (Eh 0)) ≤ 2 * 1 * (5 * D 0 * (dt F.1) F.1 - (g1 F.1) (Tm mc χ (Eh 0)))
    --> q1 : 4 * D 1 * (g1 F.1) (χ (mc + 1) ⊗ₜ[ℝ] χ (mc + 1)) - (tr2 F.1 (χ (mc + 1)) (χ (mc + 1))) (Tm mc χ (Eh 1)) ≤ 2 * 1 * (5 * D 1 * (dt F.1) F.1 - (g1 F.1) (Tm mc χ (Eh 1)))
    have e : (2:ℝ) • Tm mc χ (Eh 0) + (2:ℝ) • Tm mc χ (Eh 1) - Tm mc χ Fh = Tm m χ c1 - (4 * D 0) • χ (mc + 0) ⊗ₜ χ (mc + 0) - (4 * D 1) • χ (mc + 1) ⊗ₜ χ (mc + 1) := by
      rw [hu 0 (by omega), hu 1 (by omega)]; simp only [lc, TensorProduct.sum_tmul]
      --> ⊢ … = Tm m χ c1 - (4 * D 0) • ∑ a ∈ range m, (u 0 a • χ a) ⊗ₜ[ℝ] ∑ t ∈ range m, u 0 t • χ t - (4 * D 1) • ∑ a ∈ range m, (u 1 a • χ a) ⊗ₜ[ℝ] ∑ t ∈ range m, u 1 t • χ t
      simp only [Tm, TensorProduct.tmul_sum, TensorProduct.smul_tmul_smul, smul_sum, smul_smul, ← sum_add_distrib, ← sum_sub_distrib, ← add_smul, ← sub_smul, h1, ite_smul, zero_smul, sum_ite_irrel, sum_const_zero, sum_lt hm]
    have e := congrArg (g1 F.1) e
    --> e : (g1 F.1) (… - Tm mc χ Fh) = (g1 F.1) (… - …)
    have t : g1 F.1 (Tm m χ c1) = ∑ p : Fin m, ∑ q : Fin m, c1 p q * g1 F.1 (χ p ⊗ₜ χ q) := by simp [Tm, sum_range]
    simp only [val, left, Pi.zero_apply, zero_mul, sum_const_zero, sum_range_succ, sum_range_zero, en_apply, Xop, map_add, map_sub, map_smul, map_sum, smul_eq_mul, LinearMap.sub_apply, LinearMap.smul_apply, LinearMap.sum_apply, LinearMap.id_apply, ← g1_tmul] at a b e ⊢
    --> b : 0 ≤ c0 * (dt F.1) F.1 + ∑ p, ∑ q, c1 ↑p ↑q * (g1 F.1) (χ ↑p ⊗ₜ[ℝ] χ ↑q) + ∑ p, ∑ q, ∑ r, ∑ s, c2 ↑p ↑q ↑r ↑s * ((G2 F.1) (χ ↑p ⊗ₜ[ℝ] χ ↑q)) (χ ↑r ⊗ₜ[ℝ] χ ↑s)
    --> a : 0 + 0 + ∑ p, ∑ q, ∑ r, ∑ s, c2 ↑p ↑q ↑r ↑s * ((G2 F.1) (χ ↑p ⊗ₜ[ℝ] χ ↑q)) (χ ↑r ⊗ₜ[ℝ] χ ↑s) + (0 + (tr2 F.1 (χ (mc + 0)) (χ (mc + 0))) (Tm mc χ (Eh 0)) + (tr2 F.1 (χ (mc + 1)) (χ (mc + 1))) (Tm mc χ (Eh 1))) ≤ ∑ i, hi i F F + lam * (dt F.1) (Aop F.1) - 5 * ep * (dt F.1) F.1 + ((g1 F.1) (Tm mc χ Fh) + ∑ x ∈ range nU, xw x * (g1 F.1) (U x ⊗ₜ[ℝ] U x)) + ∑ i, ∑ j < i, ((Vee i j) F.1) F.1
    --> e : 2 * (g1 F.1) (Tm mc χ (Eh 0)) + 2 * (g1 F.1) (Tm mc χ (Eh 1)) - (g1 F.1) (Tm mc χ Fh) = (g1 F.1) (Tm m χ c1) - 4 * D 0 * (g1 F.1) (χ (mc + 0) ⊗ₜ[ℝ] χ (mc + 0)) - 4 * D 1 * (g1 F.1) (χ (mc + 1) ⊗ₜ[ℝ] χ (mc + 1))
    --> ⊢ 0 ≤ ∑ i, hi i F F + ∑ i, ∑ j < i, ((Vee i j) F.1) F.1 + ENUC * (dt F.1) F.1 + (lam * (dt F.1) (Aop F.1) - (9 * De * (dt F.1) F.1 - ∑ x ∈ range nU, xw x * (g1 F.1) (U x ⊗ₜ[ℝ] U x)) - El * (dt F.1) F.1)
    rw [hE]; /-> ⊢ 0 ≤ … + (… - (ENUC + 5 * ep - 10 * (D 0 + D 1) - c0 - 9 * De) * (dt F.1) F.1) -/ linarith
  --> this : ∀ F ∈ CS, F.1 ∈ AS → 0 ≤ (en F) F + (dt F.1) ((lam • Aop - Xop De nU xw U - El • LinearMap.id) F.1)
  intro F hF aF; have := this F hF aF; simp at this; /-> F : JS;  hF : F ∈ CS;  aF : F.1 ∈ AS;  this : 0 ≤ (en F) F + (lam * (dt F.1) (Aop F.1) - (dt F.1) ((Xop De nU xw U) F.1) - El * (dt F.1) F.1)  ⊢ El * (dt F.1) F.1 ≤ (en F) F + lam * (dt F.1) (Aop F.1) - (dt F.1) ((Xop De nU xw U) F.1) -/ linarith
lemma gs_on {n} {f g : ℕ → Sw} (h : ∀ p < n, g p = f p - ∑ q ∈ range p, (ov (f p) (g q) / ov (f q) (g q)) • g q) (pos : ∀ p < n, 0 < ov (f p) (g p)) :
    ON n fun p => (1 / √(ov (f p) (g p))) • g p := by
  have k : ∀ p < n, (∀ q < p, ov (g p) (g q) = 0) ∧ ov (g p) (g p) = ov (f p) (g p) := by
    intro p; induction p using Nat.strong_induction_on with | _ p ih => ?_
    --> p : ℕ;  ih : ∀ m < p, m < n → (∀ q < m, (ov (g m)) (g q) = 0) ∧ (ov (g m)) (g m) = (ov (f m)) (g m)
    --> ⊢ p < n → (∀ q < p, (ov (g p)) (g q) = 0) ∧ (ov (g p)) (g p) = (ov (f p)) (g p)
    intro hp
    --> hp : p < n
    have a : ∀ q < p, ov (g p) (g q) = 0 := fun q hq => by
      --> q : ℕ;  hq : q < p  ⊢ (ov (g p)) (g q) = 0
      rw [h p hp]; simp only [map_sub, map_sum, map_smul, LinearMap.sub_apply, LinearMap.sum_apply, LinearMap.smul_apply, smul_eq_mul]
      --> ⊢ (ov (f p)) (g q) - ∑ x ∈ range p, (ov (f p)) (g x) / (ov (f x)) (g x) * (ov (g x)) (g q) = 0
      rw [sum_eq_single_of_mem q (mem_range.2 hq), (ih q hq (by omega)).2, div_mul_cancel₀ _ (pos q (by omega)).ne', sub_self]
      --> ⊢ ∀ b ∈ range p, b ≠ q → (ov (f p)) (g b) / (ov (f b)) (g b) * (ov (g b)) (g q) = 0
      intro r hr e; have hr := mem_range.1 hr
      --> r : ℕ;  hr✝ : r ∈ range p;  e : r ≠ q;  hr : r < p
      --> ⊢ (ov (f p)) (g r) / (ov (f r)) (g r) * (ov (g r)) (g q) = 0
      rcases e.lt_or_gt with e | e
      --> e : r < q
      · rw [ov_symm (g r), (ih q hq (by omega)).1 r e, mul_zero]
      --> e : q < r
      · rw [(ih r hr (by omega)).1 q e, mul_zero]
    refine ⟨a, ?_⟩
    --> ⊢ (ov (g p)) (g p) = (ov (f p)) (g p)
    nth_rw 2 [h p hp]; /-> ⊢ (ov (g p)) (f p - ∑ q ∈ range p, ((ov (f p)) (g q) / (ov (f q)) (g q)) • g q) = (ov (f p)) (g p) -/ rw [map_sub, map_sum, sum_eq_zero fun q hq => by simp [a q (mem_range.1 hq)], sub_zero, ov_symm]
  intro p hp q hq
  --> p : ℕ;  hp : p < n;  q : ℕ;  hq : q < n
  --> ⊢ (ov ((fun p => (1 / √((ov (f p)) (g p))) • g p) p)) ((fun p => (1 / √((ov (f p)) (g p))) • g p) q) = if p = q then 1 else 0
  rcases lt_trichotomy p q with e | rfl | e
  --> e : p < q
  · simp [e.ne, ov_symm (g p), (k q hq).1 p e]
  --> hq : p < n  ⊢ … (… p) = if p = p then 1 else 0
  · have := pos p hp; simp [(k p hp).2]; field_simp; /-> this : 0 < (ov (f p)) (g p)  ⊢ (ov (f p)) (g p) = √((ov (f p)) (g p)) ^ 2 -/ rw [Real.sq_sqrt this.le]
  --> e : q < p
  · simp [e.ne', (k p hp).1 q e]
lemma ON.cat {n m f g} (a : ON n f) (b : ON m g) (c : ∀ p, f p ∈ Par 0) (d : ∀ p, g p ∈ Par 1) : ON (n + m) (cat n f g) := fun p hp q hq => by
  --> ⊢ (ov (W.cat n f g p)) (W.cat n f g q) = if p = q then 1 else 0
  unfold W.cat; by_cases h : p < n <;> by_cases k : q < n <;> simp only [h, k, if_true, if_false]
  --> h : p < n;  k : q < n  ⊢ (ov (f p)) (f q) = if p = q then 1 else 0
  · exact a p h q k
  --> h : p < n;  k : ¬q < n  ⊢ (ov (f p)) (g (q - n)) = if p = q then 1 else 0
  · rw [(inv_ov.z (c _) (d _)).1, if_neg (by omega)]
  --> h : ¬p < n;  k : q < n  ⊢ (ov (g (p - n))) (f q) = if p = q then 1 else 0
  · rw [(inv_ov.z (c _) (d _)).2, if_neg (by omega)]
  --> h : ¬p < n;  k : ¬q < n  ⊢ (ov (g (p - n))) (g (q - n)) = if p = q then 1 else 0
  · rw [b _ (by omega) _ (by omega)]; /-> ⊢ (if p - n = q - n then 1 else 0) = if p = q then 1 else 0 -/ exact if_congr (by omega) rfl rfl
lemma ON.span {m n f} (h : ON m f) (hn : n ≤ m) (r : ℕ → Sw) (hr : ∀ p < n, ∃ c, f p = lc n c r) {a} (ha : a < n) : r a = lc m (fun p => ov (f p) (r a)) f := by
  have li : LinearIndependent ℝ fun p : Fin n => f p := Fintype.linearIndependent_iff.2 fun c e p => by
    --> c : Fin n → ℝ;  e : ∑ i, c i • f ↑i = 0;  p : Fin n  ⊢ c p = 0
    have on : ON n f := fun p a q b => h p (by omega) q (by omega)
    simpa [on.fin] using congrArg (ov (f p)) e
  have := FiniteDimensional.span_of_finite ℝ (Set.finite_range fun p : Fin n => r p)
  --> this : FiniteDimensional ℝ ↥(Submodule.span ℝ (Set.range fun p => r ↑p))
  have e : Submodule.span ℝ (Set.range fun p : Fin n => f p) = Submodule.span ℝ (Set.range fun p : Fin n => r p) :=
    Submodule.eq_of_le_of_finrank_le (Submodule.span_le.2 (Set.range_subset_iff.2 fun p => by
      --> p : Fin n  ⊢ f ↑p ∈ ↑(Submodule.span ℝ (Set.range fun p => r ↑p))
      obtain ⟨c, e⟩ := hr p p.2
      --> c : ℕ → ℝ;  e : f ↑p = lc n c r
      exact (Submodule.mem_span_range_iff_exists_fun ℝ).2 ⟨fun i => c i, by rw [e, lc, sum_range]⟩)) (by rw [finrank_span_eq_card li]; /-> ⊢ Module.finrank ℝ ↥(Submodule.span ℝ (Set.range fun p => r ↑p)) ≤ Fintype.card (Fin n) -/ exact finrank_range_le_card _)
  obtain ⟨c, hc⟩ := (Submodule.mem_span_range_iff_exists_fun ℝ).1 (e.ge (Submodule.subset_span ⟨⟨a, ha⟩, rfl⟩))
  --> c : Fin n → ℝ;  hc : ∑ i, c i • f ↑i = (fun p => r ↑p) ⟨a, ha⟩
  dsimp only at hc; rw [← hc]; simp only [lc, map_sum, sum_smul]; rw [sum_comm]; refine sum_congr rfl fun i _ => ?_
  --> hc : ∑ i, c i • f ↑i = r a;  i : Fin n;  x✝ : i ∈ univ
  --> ⊢ c i • f ↑i = ∑ x ∈ range m, (ov (f x)) (c i • f ↑i) • f x
  have hi : i.val < m := by omega
  rw [sum_congr rfl fun p hp => by rw [map_smul, h p (mem_range.1 hp) i hi]]; /-> ⊢ c i • f ↑i = ∑ p ∈ range m, (c i • if p = ↑i then 1 else 0) • f p -/ simp [hi]
end W
end
noncomputable section
namespace W
open MeasureTheory Finset Function
def pr (f : Fin 5 → Sw) : NS := NS.mk (fun x => ∏ i, f i (x i)) (continuous_finset_prod _ fun i _ => (f i).continuous.comp (continuous_apply i)) (by
  --> ⊢ ∃ C, ∀ (x : Cfg), |∏ i, (f i) (x i)| ≤ C * WT x
  choose C _ h using fun i => sw_wt (f i)
  --> C : Fin 5 → ℝ;  h✝ : ∀ (i : Fin 5), 0 ≤ C i;  h : ∀ (i : Fin 5) (x : Space), |(f i) x| ≤ C i * wt x
  exact ⟨∏ i, C i, fun x => by rw [abs_prod, WT, ← prod_mul_distrib]; /-> x : Cfg  ⊢ ∏ x_1, |(f x_1) (x x_1)| ≤ ∏ x_1, C x_1 * wt (x x_1) -/ exact prod_le_prod (fun _ _ => abs_nonneg _) fun i _ => h i _⟩)
lemma pr_apply (f x) : pr f x = ∏ i, f i (x i) := rfl
lemma pr_upd (f : Fin 5 → Sw) (i u) (x : Cfg) (y) : pr (update f i u) (update x i y) = u y * ∏ k ∈ univ.erase i, f k (x k) := by
  rw [pr_apply, ← mul_prod_erase _ _ (mem_univ i)]; simp only [update_self]; congr! 2 with k hk; /-> k : Fin 5;  hk : k ∈ univ.erase i  ⊢ (update f i u k) (update x i y k) = (f k) (x k) -/ simp [ne_of_mem_erase hk]
lemma pr_u1 (f : Fin 5 → Sw) (i u) (x : Cfg) : pr (update f i u) x = u (x i) * ∏ k ∈ univ.erase i, f k (x k) := by rw [← pr_upd, update_eq_self]
lemma pr_u2 (f : Fin 5 → Sw) (i) (x : Cfg) (y) : pr f (update x i y) = f i y * ∏ k ∈ univ.erase i, f k (x k) := by rw [← pr_upd, update_eq_self]
def jp (f : Fin 5 → Sw) : JS := (pr f, fun i k => pr (update f i (dS k (f i))))
lemma jp_CS (f) : jp f ∈ CS := ⟨contDiff_prod (t := univ) (f := fun i (x : Cfg) => f i (x i)) fun i _ => ((f i).smooth ⊤).comp (contDiff_apply ℝ Space i), fun i k x => by
  --> ⊢ HasLineDerivAt ℝ (⇑(jp f).1) (((jp f).2 i k) x) x (dir i k)
  have (t : ℝ) : x + t • dir i k = update x i (x i + t • ee k) := by funext j; /-> j : Fin 5  ⊢ (x + t • dir i k) j = update x i (x i + t • ee k) j -/ by_cases h : j = i <;> simp [dir, h]
  simp only [HasLineDerivAt, jp, this, pr_u1, pr_u2]; /-> ⊢ HasDerivAt (fun t => (f i) (x i + t • ee k) * ∏ k ∈ univ.erase i, (f k) (x k)) (((dS k) (f i)) (x i) * ∏ k ∈ univ.erase i, (f k) (x k)) 0 -/ exact HasDerivAt.mul_const (dS_line k (f i) (x i)) _⟩
lemma dt_pr (f g) : dt (pr f) (pr g) = ∏ i, ov (f i) (g i) := by
  simp only [dt_apply, pr_apply, ← prod_mul_distrib, ov_apply]; /-> ⊢ ∫ (x : Cfg), ∏ x_1, (f x_1) (x x_1) * (g x_1) (x x_1) = ∏ x, ∫ (x_1 : Space), (f x) x_1 * (g x) x_1 -/ exact integral_fintype_prod_volume_eq_prod fun i y => f i y * g i y
lemma E_pr (i u v f) : E i u v (pr f) = ov v (f i) • pr (update f i u) := by
  ext x; simp only [E_apply, NS.smul_apply, pr_u1, pr_u2, ← mul_assoc, integral_mul_const, ov_apply]; /-> x : Cfg  ⊢ (u (x i) * ∫ (a : Space), v a * (f i) a) * ∏ k ∈ univ.erase i, (f k) (x k) = (∫ (x : Space), v x * (f i) x) * u (x i) * ∏ k ∈ univ.erase i, (f k) (x k) -/ ring
lemma C5_pr (i f) : C5 i (pr f) = pr (update f i (Cs (f i))) := by ext x; simp [C5, Sh_apply, pr_u1, pr_u2, Cs_apply]; /-> x : Cfg  ⊢ 2⁻¹ * ((f i) (x i - sv) * ∏ k ∈ univ.erase i, (f k) (x k)) + 2⁻¹ * ((f i) (x i + sv) * ∏ k ∈ univ.erase i, (f k) (x k)) = (2⁻¹ * (f i) (x i - sv) + 2⁻¹ * (f i) (x i + sv)) * ∏ k ∈ univ.erase i, (f k) (x k) -/ ring
lemma Vne_pr (i c f g) : Vne i c (pr f) (pr g) = ∏ k, if k = i then vv c (f k) (g k) else ov (f k) (g k) := by
  refine Eq.trans ?_ ((integral_fintype_prod_volume_eq_prod fun k y => (if k = i then 1 / ‖y - c‖ else 1) * (f k y * g k y)).trans ?_)
  --> ⊢ ((Vne i c) (pr f)) (pr g) = ∫ (x : Fin 5 → Space), ∏ i_1, (if i_1 = i then 1 / ‖x i_1 - c‖ else 1) * ((f i_1) (x i_1) * (g i_1) (x i_1))
  · simp only [Vne, wf5_apply, pr_apply, prod_mul_distrib, prod_ite_eq', mem_univ, if_true]
  --> ⊢ ∏ i_1, ∫ (x : Space), (if i_1 = i then 1 / ‖x - c‖ else 1) * ((f i_1) x * (g i_1) x) = …
  · congr! 1; /-> a✝ : x✝ ∈ univ  ⊢ ∫ (x : Space), (if x✝ = i then 1 / ‖x - c‖ else 1) * ((f x✝) x * (g x✝) x) = if x✝ = i then ((vv c) (f x✝)) (g x✝) else (ov (f x✝)) (g x✝) -/ split_ifs <;> rfl
def rest (o : Fin 5 → ℝ) (i j : Fin 5) : ℝ := ∏ k, if k = i ∨ k = j then 1 else o k
lemma Vee_pr {i j} (h : i ≠ j) (f g) : Vee i j (pr f) (pr g) = rest (fun k => ov (f k) (g k)) i j * tV (mulL (f i) (g i)) (mulL (f j) (g j)) := by
  have e (f : Fin 5 → Sw) (x : Cfg) (y z : Space) : w0 (x i) * w0 (x j) * pr f (update (update x i y) j z) = f i y * f j z * pr (update (update f i w0) j w0) x := by
    have s (a : Fin 5 → ℝ) : ∏ k, a k = a i * (a j * ∏ k ∈ (univ.erase i).erase j, a k) := by rw [mul_prod_erase _ _ (by simp [h.symm]), mul_prod_erase _ _ (mem_univ i)]
    rw [pr_apply, pr_apply, s, s, prod_congr rfl (g := fun k => update (update f i w0) j w0 k (x k)) fun k hk => by simp at hk; /-> k : Fin 5;  hk : ¬k = j ∧ ¬k = i  ⊢ (f k) (update (update x i y) j z k) = (update (update f i w0) j w0 k) (x k) -/ simp [hk]]
    --> ⊢ w0 (x i) * w0 (x j) * ((f i) (update (update x i y) j z i) * ((f j) (update (update x i y) j z j) * ∏ k ∈ (univ.erase i).erase j, (update (update f i w0) j w0 k) (x k))) = (f i) y * (f j) z * ((update (update f i w0) j w0 i) (x i) * ((update (update f i w0) j w0 j) (x j) * ∏ k ∈ (univ.erase i).erase j, (update (update f i w0) j w0 k) (x k)))
    simp [h]; /-> ⊢ w0 (x i) * w0 (x j) * ((f i) y * ((f j) z * …)) = (f i) y * (f j) z * (w0 (x i) * (w0 (x j) * …)) -/ ring
  refine (((HasI.wf (wt5_e i j) (pr f) (pr g)).slice j).slice i).2.symm.trans ((((HasI.dt (pr (update (update f i w0) j w0)) (pr (update (update g i w0) j w0))).mul (tV (mulL (f i) (g i)) (mulL (f j) (g j)))).congr fun x => ?_).2.trans ?_)
  --> x : Cfg
  --> ⊢ … * ((pr (update (update f i w0) j w0)) x * (pr (update (update g i w0) j w0)) x) = w0 (x i) * w0 (x i) * ∫ (y : Space), w0 (update x i y j) * w0 (update x i y j) * ∫ (y_1 : Space), 1 / ‖update (update x i y) j y_1 i - update (update x i y) j y_1 j‖ * ((pr f) (update (update x i y) j y_1) * (pr g) (update (update x i y) j y_1))
  · rw [tV, two_apply, integral_prod _ (wt2_v _ _)]
    --> ⊢ (∫ (x : Space) (y : Space), (fun x => 1 / ‖x‖) ((x, y).1 - (x, y).2) * (((mulL (f i)) (g i)) (x, y).1 * ((mulL (f j)) (g j)) (x, y).2)) * … = …
    simp only [← integral_const_mul, ← integral_mul_const, update_of_ne h, update_of_ne h.symm, update_self, mulL_apply]; congr 1; ext y; congr 1; ext z
    --> y z : Space
    --> ⊢ 1 / ‖y - z‖ * ((f i) y * (g i) y * ((f j) z * (g j) z)) * … = w0 (x i) * w0 (x i) * (w0 (x j) * w0 (x j) * (1 / ‖y - z‖ * ((pr f) (update (update x i y) j z) * (pr g) (update (update x i y) j z))))
    linear_combination -(1 / ‖y - z‖) * congrArg₂ (· * ·) (e f x y z) (e g x y z)
  --> ⊢ … * (dt (pr (update (update f i w0) j w0))) (pr (update (update g i w0) j w0)) = rest (fun k => (ov (f k)) (g k)) i j * (tV ((mulL (f i)) (g i))) ((mulL (f j)) (g j))
  · rw [dt_pr, mul_comm, rest]; congr! 2 with k
    --> k : Fin 5;  a✝ : k ∈ univ
    --> ⊢ (ov (update (update f i w0) j w0 k)) (update (update g i w0) j w0 k) = if k = i ∨ k = j then 1 else (ov (f k)) (g k)
    by_cases a : k = j; simp [a]; /-> a : ¬k = j -/ by_cases b : k = i <;> simp [a, b, h]
def EL (g2 : Sw → Sw → Sw → Sw → ℝ) (f g : Fin 5 → Sw) : ℝ := ∑ i, ∑ j, if i = j then 0 else rest (fun k => ov (f k) (g k)) i j * g2 (f i) (g i) (f j) (g j) / 2
def gH (a b c d : Sw) : ℝ := tV (mulL a b) (mulL c d) + ((h1 a b + ENUC / 5 * ov a b) * ov c d + (h1 c d + ENUC / 5 * ov c d) * ov a b) / 4
def gA (a b c d : Sw) : ℝ := (ov a (Cs b) * ov c d + ov c (Cs d) * ov a b) / 4
def gB (a b c d : Sw) : ℝ := 2 * (ov a (Cs b) * ov c (Cs d)) + (ov a (Cs (Cs b)) * ov c d + ov c (Cs (Cs d)) * ov a b) / 4
def fA : JS →ₗ[ℝ] JS →ₗ[ℝ] ℝ := dt.compl₁₂ (LinearMap.fst ℝ _ _) (Aop.comp (LinearMap.fst ℝ _ _))
def fB : JS →ₗ[ℝ] JS →ₗ[ℝ] ℝ := dt.compl₁₂ (Aop.comp (LinearMap.fst ℝ _ _)) (Aop.comp (LinearMap.fst ℝ _ _))
def fN : JS →ₗ[ℝ] JS →ₗ[ℝ] ℝ := dt.compl₁₂ (LinearMap.fst ℝ _ _) (LinearMap.fst ℝ _ _)
set_option maxHeartbeats 1000000 in
lemma EL_H (f g) : en (jp f) (jp g) = EL gH f g := by
  have a (i : Fin 5) : hi i (jp f) (jp g) = ∏ k, if k = i then h1 (f k) (g k) else ov (f k) (g k) := by
    simp only [hi, jp, dt_pr, Vne_pr, Fin.prod_univ_five, Fin.sum_univ_three, h1_apply, kin_apply, Vn_apply]; fin_cases i <;> simp <;> ring
  have b (i : Fin 5) : ∑ j ∈ Iio i, Vee i j (pr f) (pr g) = ∑ j, if j < i then rest (fun k => ov (f k) (g k)) i j * (tV (mulL (f i) (g i)) (mulL (f j) (g j)) + tV (mulL (f j) (g j)) (mulL (f i) (g i))) / 2 else 0 := by
    rw [← sum_filter, filter_gt_eq_Iio]; refine sum_congr rfl fun j h => ?_; rw [Vee_pr (mem_Iio.1 h).ne', tV_symm]; /-> j : Fin 5;  h : j ∈ Iio i  ⊢ … * … = rest (fun k => (ov (f k)) (g k)) i j * ((tV ((mulL (f j)) (g j))) ((mulL (f i)) (g i)) + (tV ((mulL (f j)) (g j))) ((mulL (f i)) (g i))) / 2 -/ ring
  rw [en_apply]; simp only [a]; simp only [jp, b, dt_pr, EL, gH]
  simp [rest, Fin.sum_univ_five, Fin.prod_univ_five]; ring
lemma EL_A (f g) : fA (jp f) (jp g) = EL gA f g := by
  simp [fA, jp, Aop, C5_pr, dt_pr, EL, gA, rest, Fin.sum_univ_five, Fin.prod_univ_five]; ring
lemma EL_B (f g) : fB (jp f) (jp g) = EL gB f g := by
  simp [fB, jp, Aop, C5_pr, dt_pr, EL, gB, rest, Fin.sum_univ_five, Fin.prod_univ_five, ← ov_Cs]; ring
def pmN (a i : ℕ) : ℕ := if i < 3 then (a + if a % 6 < 3 then i else 2 * i) % 3 else if a < 6 then i else 7 - i
def sgN (a : ℕ) : ℕ := (a / 3 + a / 6) % 2
def pm (a : Fin 12) (i : Fin 5) : Fin 5 := ⟨pmN a i, by revert a i; /-> ⊢ ∀ (a : Fin 12) (i : Fin 5), pmN ↑a ↑i < 5 -/ decide⟩
def pmul (a c : Fin 12) : Fin 12 := ((List.finRange 12).find? fun b => ∀ i, pm b i = pm c (pm a i)).getD 0
lemma pm_facts : ∀ a, Bijective (pm a) ∧ Bijective (pmul a) ∧ ∀ c, sgN (pmul a c) = cls (sgN a) (sgN c) ∧ ∀ i, pm (pmul a c) i = pm c (pm a i) := by decide +kernel
def det (f : Fin 5 → Sw) : JS := (1 / √12) • ∑ a : Fin 12, sg (sgN a) • jp fun i => f (pm a i)
lemma det_CS (f) : det f ∈ CS := CS.smul_mem _ (sum_mem fun _ _ => CS.smul_mem _ (jp_CS _))
lemma det_fst (f) : (det f).1 = (1 / √12) • ∑ a : Fin 12, sg (sgN a) • pr fun i => f (pm a i) := by simp [det, Prod.fst_sum, jp]
lemma det_AS (f) : (det f).1 ∈ AS := by
  rw [det_fst]; refine AS.smul_mem _ fun i j h s => ?_
  --> i j : Fin 5;  h : i ≠ j;  s : Same i j
  --> ⊢ (Pm (Equiv.swap i j)) (∑ a, sg (sgN ↑a) • pr fun i => f (pm a i)) = -∑ a, sg (sgN ↑a) • pr fun i => f (pm a i)
  obtain ⟨a, s1, e⟩ : ∃ a : Fin 12, sgN a = 1 ∧ ∀ k, pm a k = Equiv.swap i j k := by revert i j; /-> ⊢ ∀ (i j : Fin 5), i ≠ j → Same i j → ∃ a, sgN ↑a = 1 ∧ ∀ (k : Fin 5), pm a k = (Equiv.swap i j) k -/ decide +kernel
  rw [map_sum, ← (pm_facts a).2.1.sum_comp, ← sum_neg_distrib]; refine sum_congr rfl fun c _ => ?_
  --> c : Fin 12;  x✝ : c ∈ univ
  --> ⊢ (Pm (Equiv.swap i j)) (sg (sgN ↑(pmul a c)) • pr fun i => f (pm (pmul a c) i)) = -(sg (sgN ↑c) • pr fun i => f (pm c i))
  simp only [(pm_facts a).2.2 c, sg_cls, s1, e, map_smul, ← neg_smul]; congr 1
  --> ⊢ sg 1 * sg (sgN ↑c) = -sg (sgN ↑c)
  · simp [show sg 1 = -1 from rfl]
  --> ⊢ (Pm (Equiv.swap i j)) (pr fun i_1 => f (pm c ((Equiv.swap i j) i_1))) = pr fun i => f (pm c i)
  · ext x; /-> x : Cfg  ⊢ ((Pm (Equiv.swap i j)) (pr fun i_1 => f (pm c ((Equiv.swap i j) i_1)))) x = (pr fun i => f (pm c i)) x -/ exact Equiv.prod_comp (Equiv.swap i j) fun k => f (pm c k) (x k)
lemma det_form (B : JS →ₗ[ℝ] JS →ₗ[ℝ] ℝ) (h : ∀ (p : Fin 5 → Fin 5) f g, Bijective p → B (jp fun i => f (p i)) (jp fun i => g (p i)) = B (jp f) (jp g)) (f g) :
    B (det f) (det g) = ∑ a : Fin 12, sg (sgN a) * B (jp f) (jp fun i => g (pm a i)) := by
  have (a : Fin 12) : B (sg (sgN a) • jp fun i => f (pm a i)) (∑ a : Fin 12, sg (sgN a) • jp fun i => g (pm a i)) = ∑ a : Fin 12, sg (sgN a) * B (jp f) (jp fun i => g (pm a i)) := by
    rw [map_sum, ← (pm_facts a).2.1.sum_comp]; refine sum_congr rfl fun c _ => ?_
    --> c : Fin 12;  x✝ : c ∈ univ
    --> ⊢ … (sg (sgN ↑(pmul a c)) • jp fun i => g (pm (pmul a c) i)) = sg (sgN ↑c) * (B (jp f)) (jp fun i => g (pm c i))
    simp only [(pm_facts a).2.2 c, sg_cls, map_smul, LinearMap.smul_apply, smul_eq_mul, h (pm a) f (fun i => g (pm c i)) (pm_facts a).1]
    --> ⊢ sg (sgN ↑a) * sg (sgN ↑c) * (sg (sgN ↑a) * (B (jp f)) (jp fun i => g (pm c i))) = …
    rw [mul_mul_mul_comm, sg_sq, one_mul]
  rw [det, det, map_smul, map_smul, LinearMap.smul_apply, map_sum B, LinearMap.sum_apply]; simp only [this]
  --> ⊢ (1 / √12) • (1 / √12) • ∑ x, … = ∑ a, sg (sgN ↑a) * (B (jp f)) (jp fun i => g (pm a i))
  simp; rw [← mul_assoc, ← mul_inv, Real.mul_self_sqrt (by norm_num)]; /-> ⊢ 12⁻¹ * (12 * …) = … -/ ring
def ne1 (d e : ℕ → ℕ) (a i : ℕ) : ℕ := if d i = e (pmN a i) then 0 else 1
def mis (d e : ℕ → ℕ) (a : ℕ) : ℕ := ne1 d e a 0 + ne1 d e a 1 + ne1 d e a 2 + ne1 d e a 3 + ne1 d e a 4
def OpN (g : ℕ → ℕ → ℕ → ℕ → ℝ) (d e : ℕ → ℕ) : ℝ := ∑ a ∈ range 12, if mis d e a ≤ 2 then
  sg (sgN a) * ∑ i ∈ range 5, ∑ j ∈ range i, if mis d e a = ne1 d e a i + ne1 d e a j then g (d i) (e (pmN a i)) (d j) (e (pmN a j)) else 0 else 0
def DD (U : ℕ → Sw) (d : ℕ → ℕ) : JS := det fun i => U (d i)
lemma det_op {M U} (hon : ON M U) {B : JS →ₗ[ℝ] JS →ₗ[ℝ] ℝ} {g2} (hB : ∀ f g, B (jp f) (jp g) = EL g2 f g) (sy : ∀ a b c d, g2 a b c d = g2 c d a b) {g : ℕ → ℕ → ℕ → ℕ → ℝ}
    (hg : ∀ a < M, ∀ b < M, ∀ c < M, ∀ d < M, g a b c d = g2 (U a) (U b) (U c) (U d)) {d e : ℕ → ℕ} (hd : ∀ i < 5, d i < M) (he : ∀ i < 5, e i < M) : B (DD U d) (DD U e) = OpN g d e := by
  rw [DD, DD, det_form, OpN, sum_range]
  swap
  --> ⊢ ∀ (p : Fin 5 → Fin 5) (f g : Fin 5 → Sw), Bijective p → (B (jp fun i => f (p i))) (jp fun i => g (p i)) = (B (jp f)) (jp g)
  · intro p f g h; rw [hB, hB, EL, EL]; symm; rw [← h.sum_comp]; congr! 1; rw [← h.sum_comp]; congr! 1
    --> hg : ∀ a < M, ∀ b < M, ∀ c < M, ∀ d < M, g✝ a b c d = g2 (U a) (U b) (U c) (U d);  p : Fin 5 → Fin 5
    --> f g : Fin 5 → Sw;  h : Bijective p;  x✝¹ : Fin 5;  a✝¹ : x✝¹ ∈ univ;  x✝ : Fin 5;  a✝ : x✝ ∈ univ
    --> ⊢ (if p x✝¹ = p x✝ then 0 else rest (fun k => (ov (f k)) (g k)) (p x✝¹) (p x✝) * g2 (f (p x✝¹)) (g (p x✝¹)) (f (p x✝)) (g (p x✝)) / 2) = if x✝¹ = x✝ then 0 else rest (fun k => (ov (f (p k))) (g (p k))) x✝¹ x✝ * g2 (f (p x✝¹)) (g (p x✝¹)) (f (p x✝)) (g (p x✝)) / 2
    simp only [rest]; rw [← h.prod_comp]; /-> ⊢ (if p x✝¹ = p x✝ then 0 else (∏ i, if p i = p x✝¹ ∨ p i = p x✝ then 1 else (ov (f (p i))) (g (p i))) * … / 2) = if x✝¹ = x✝ then 0 else (∏ x, if x = x✝¹ ∨ x = x✝ then 1 else (ov (f (p x))) (g (p x))) * … / 2 -/ simp only [h.1.eq_iff]
  --> ⊢ ∑ a, sg (sgN ↑a) * (B (jp fun i => U (d ↑i))) (jp fun i => U (e ↑(pm a i))) = ∑ i, if mis d e ↑i ≤ 2 then sg (sgN ↑i) * ∑ i_1 ∈ range 5, ∑ j ∈ range i_1, if mis d e ↑i = ne1 d e (↑i) i_1 + ne1 d e (↑i) j then g (d i_1) (e (pmN (↑i) i_1)) (d j) (e (pmN (↑i) j)) else 0 else 0
  refine sum_congr rfl fun a _ => ?_
  --> a : Fin 12;  x✝ : a ∈ univ
  --> ⊢ … = if mis d e ↑a ≤ 2 then sg (sgN ↑a) * ∑ i ∈ range 5, ∑ j ∈ range i, if mis d e ↑a = ne1 d e (↑a) i + ne1 d e (↑a) j then g (d i) (e (pmN (↑a) i)) (d j) (e (pmN (↑a) j)) else 0 else 0
  have r (i j : Fin 5) (h : i ≠ j) : rest (fun k => ov (U (d k)) (U (e (pm a k)))) i j = if mis d e a = ne1 d e a i + ne1 d e a j then 1 else 0 := by
    have : mis d e a = ne1 d e a i + ne1 d e a j + ∑ k ∈ (univ.erase i).erase j, ne1 d e a k := by
      rw [add_assoc, add_sum_erase _ (fun k : Fin 5 => ne1 d e a k) (by simp [h.symm]), add_sum_erase _ (fun k : Fin 5 => ne1 d e a k) (mem_univ i), Fin.sum_univ_five]; /-> ⊢ mis d e ↑a = ne1 d e ↑a ↑0 + ne1 d e ↑a ↑1 + ne1 d e ↑a ↑2 + ne1 d e ↑a ↑3 + ne1 d e ↑a ↑4 -/ rfl
    simp only [rest, fun k : Fin 5 => hon _ (hd k k.2) _ (he _ (pm a k).2), ← ite_or, Fintype.prod_boole, this]
    --> ⊢ (if ∀ (i_1 : Fin 5), (i_1 = i ∨ i_1 = j) ∨ d ↑i_1 = e ↑(pm a i_1) then 1 else 0) = if ne1 d e ↑a ↑i + ne1 d e ↑a ↑j + ∑ k ∈ (univ.erase i).erase j, ne1 d e ↑a ↑k = ne1 d e ↑a ↑i + ne1 d e ↑a ↑j then 1 else 0
    congr 1; simp [ne1, pm]; /-> ⊢ (∀ (i_1 : Fin 5), (i_1 = i ∨ i_1 = j) ∨ d ↑i_1 = e (pmN ↑a ↑i_1)) ↔ ∀ (i_1 : Fin 5), ¬i_1 = j → ¬i_1 = i → d ↑i_1 = e (pmN ↑a ↑i_1) -/ grind
  have t (o : Fin 5 → Fin 5 → ℝ) (s : ∀ i j, o i j = o j i) : ∑ i, ∑ j, (if i = j then 0 else o i j / 2) = o 1 0 + o 2 0 + o 2 1 + o 3 0 + o 3 1 + o 3 2 + o 4 0 + o 4 1 + o 4 2 + o 4 3 := by
    simp [Fin.sum_univ_five, s 0, s 1 2, s 1 3, s 1 4, s 2 3, s 2 4, s 3 4]; /-> ⊢ o 1 0 / 2 + o 2 0 / 2 + o 3 0 / 2 + o 4 0 / 2 + (o 1 0 / 2 + o 2 1 / 2 + o 3 1 / 2 + o 4 1 / 2) + (o 2 0 / 2 + o 2 1 / 2 + o 3 2 / 2 + o 4 2 / 2) + (o 3 0 / 2 + o 3 1 / 2 + o 3 2 / 2 + o 4 3 / 2) + (o 4 0 / 2 + o 4 1 / 2 + o 4 2 / 2 + o 4 3 / 2) = … -/ ring
  have : EL g2 (fun i => U (d i)) (fun i => U (e (pm a i))) = ∑ i ∈ range 5, ∑ j ∈ range i, if mis d e a = ne1 d e a i + ne1 d e a j then g (d i) (e (pmN a i)) (d j) (e (pmN a j)) else 0 := by
    have hg' (i j : Fin 5) := hg _ (hd i i.2) (e (pmN a i)) (he _ (pm a i).2) _ (hd j j.2) (e (pmN a j)) (he _ (pm a j).2)
    --> hg' : ∀ (i j : Fin 5), g (d ↑i) (e (pmN ↑a ↑i)) (d ↑j) (e (pmN ↑a ↑j)) = g2 (U (d ↑i)) (U (e (pmN ↑a ↑i))) (U (d ↑j)) (U (e (pmN ↑a ↑j)))
    refine Eq.trans ?_ ((t (fun i j => if mis d e a = ne1 d e a i + ne1 d e a j then g (d i) (e (pmN a i)) (d j) (e (pmN a j)) else 0) fun i j => by rw [add_comm, hg', hg', sy]).trans ?_)
    --> ⊢ … = ∑ i, ∑ j, if i = j then 0 else (if mis d e ↑a = ne1 d e ↑a ↑i + ne1 d e ↑a ↑j then g (d ↑i) (e (pmN ↑a ↑i)) (d ↑j) (e (pmN ↑a ↑j)) else 0) / 2
    · refine sum_congr rfl fun i _ => sum_congr rfl fun j _ => ?_
      --> i : Fin 5;  x✝¹ : i ∈ univ;  j : Fin 5;  x✝ : j ∈ univ
      --> ⊢ (if i = j then 0 else rest (fun k => (ov ((fun i => U (d ↑i)) k)) ((fun i => U (e ↑(pm a i))) k)) i j * g2 ((fun i => U (d ↑i)) i) ((fun i => U (e ↑(pm a i))) i) ((fun i => U (d ↑i)) j) ((fun i => U (e ↑(pm a i))) j) / 2) = …
      by_cases h : i = j; /-> h : i = j -/ simp [h]
      --> h : ¬i = j
      rw [if_neg h, if_neg h, r i j h, hg']; /-> ⊢ (if … then 1 else 0) * g2 ((fun i => U (d ↑i)) i) ((fun i => U (e ↑(pm a i))) i) ((fun i => U (d ↑i)) j) ((fun i => U (e ↑(pm a i))) j) / 2 = (if mis d e ↑a = ne1 d e ↑a ↑i + ne1 d e ↑a ↑j then g2 (U (d ↑i)) (U (e (pmN ↑a ↑i))) (U (d ↑j)) (U (e (pmN ↑a ↑j))) else 0) / 2 -/ simp [pm]
    · simp only [sum_range_succ, sum_range_zero, zero_add, add_assoc]; rfl
  rw [hB, this]; split_ifs with h; /-> h : mis d e ↑a ≤ 2  ⊢ (sg (sgN ↑a) * …) = sg (sgN ↑a) * ∑ i ∈ range 5, ∑ j ∈ range i, if mis d e ↑a = ne1 d e (↑a) i + ne1 d e (↑a) j then g (d i) (e (pmN (↑a) i)) (d j) (e (pmN (↑a) j)) else 0 -/ rfl
  --> h : ¬mis d e ↑a ≤ 2  ⊢ (sg (sgN ↑a) * …) = 0
  have l (i : ℕ) : ne1 d e a i ≤ 1 := by unfold ne1; /-> ⊢ (if d i = e (pmN (↑a) i) then 0 else 1) ≤ 1 -/ split_ifs <;> simp
  rw [sum_eq_zero fun i _ => sum_eq_zero fun j _ => if_neg (by have := l i; have := l j; omega), mul_zero]
lemma det_on {M U} (hon : ON M U) {d e : ℕ → ℕ} (hd : ∀ i < 5, d i < M) (he : ∀ i < 5, e i < M) :
    dt (DD U d).1 (DD U e).1 = ∑ a ∈ range 12, if mis d e a = 0 then sg (sgN a) else 0 := by
  have n (f g) : fN (jp f) (jp g) = ∏ i, ov (f i) (g i) := dt_pr f g
  have k (F G : JS) : dt F.1 G.1 = fN F G := rfl
  rw [k, DD, DD, det_form fN fun p f g h => by rw [n, n]; /-> p : Fin 5 → Fin 5;  f g : Fin 5 → Sw;  h : Bijective p  ⊢ ∏ i, (ov (f (p i))) (g (p i)) = ∏ i, (ov (f i)) (g i) -/ exact h.prod_comp fun i => ov (f i) (g i)]
  --> ⊢ ∑ a, sg (sgN ↑a) * (fN (jp fun i => U (d ↑i))) (jp fun i => U (e ↑(pm a i))) = …
  rw [sum_range]; refine sum_congr rfl fun a _ => ?_
  --> a : Fin 12;  x✝ : a ∈ univ  ⊢ … = if mis d e ↑a = 0 then sg (sgN ↑a) else 0
  simp only [n, fun k : Fin 5 => hon _ (hd k k.2) _ (he _ (pm a k).2), Fintype.prod_boole]
  --> ⊢ (sg (sgN ↑a) * if ∀ (i : Fin 5), d ↑i = e ↑(pm a i) then 1 else 0) = if mis d e ↑a = 0 then sg (sgN ↑a) else 0
  simp [mis, ne1, Fin.forall_fin_succ, pm, and_assoc]
def XN (De : ℝ) (n : ℕ) (xw : ℕ → ℝ) (d : ℕ → ℕ) : ℝ := 9 * De - ∑ i ∈ range 5, if d i < n then xw (d i) else 0
lemma X_det {M U} (hon : ON M U) {n} (hn : n ≤ M) (De xw) {d : ℕ → ℕ} (hd : ∀ i < 5, d i < M) : Xop De n xw U (DD U d).1 = XN De n xw d • (DD U d).1 := by
  rw [DD, det_fst]; simp only [map_smul, map_sum, smul_sum]; refine sum_congr rfl fun a _ => ?_
  --> a : Fin 12;  x✝ : a ∈ univ
  --> ⊢ (1 / √12) • sg (sgN ↑a) • (Xop De n xw U) (pr fun i => U (d ↑(pm a i))) = XN De n xw d • (1 / √12) • sg (sgN ↑a) • pr fun i => U (d ↑(pm a i))
  rw [smul_comm (XN ..), smul_comm (XN ..)]; congr 2
  --> ⊢ (Xop De n xw U) (pr fun i => U (d ↑(pm a i))) = XN De n xw d • pr fun i => U (d ↑(pm a i))
  rw [XN, sum_range, ← (pm_facts a).1.sum_comp]
  --> ⊢ … = (9 * De - ∑ i, if d ↑(pm a i) < n then xw (d ↑(pm a i)) else 0) • pr fun i => U (d ↑(pm a i))
  simp only [Xop, LinearMap.sub_apply, LinearMap.smul_apply, LinearMap.id_apply, LinearMap.sum_apply, e1_apply, smul_sum, sub_smul, sum_smul, E_pr]; congr 1
  --> ⊢ ∑ x ∈ range n, ∑ x_1, xw x • (ov (U x)) (U (d ↑(pm a x_1))) • pr (update (fun i => U (d ↑(pm a i))) x_1 (U x)) = ∑ i, (if d ↑(pm a i) < n then xw (d ↑(pm a i)) else 0) • pr fun i => U (d ↑(pm a i))
  rw [sum_comm]; refine sum_congr rfl fun i _ => ?_
  --> i : Fin 5;  x✝ : i ∈ univ
  --> ⊢ ∑ x ∈ range n, xw x • (ov (U x)) (U (d ↑(pm a i))) • pr (update (fun i => U (d ↑(pm a i))) i (U x)) = …
  rw [sum_congr rfl fun p hp => by rw [hon p ((mem_range.1 hp).trans_le hn) _ (hd _ (pm a i).2)]]; /-> ⊢ ∑ p ∈ range n, xw p • (if p = d ↑(pm a i) then 1 else 0) • pr (update (fun i => U (d ↑(pm a i))) i (U p)) = … -/ simp
def d4 (k i : ℕ) : ℕ := if i < 3 then (if i < k then i else i + 1) else i - 3
set_option maxHeartbeats 1000000 in
lemma X0_pos {U} (hon : ON 4 U) {F} (aF : F ∈ AS) (z : ∀ k < 4, dt (DD U (d4 k)).1 F = 0) :
    2 * dt F (e1 (U 0) (U 0) F) + 2 * dt F (e1 (U 1) (U 1) F) + dt F (e1 (U 2) (U 2) F) + dt F (e1 (U 3) (U 3) F) ≤ 8 * dt F F := by
  have on2 : ON 2 U := fun p a q b => hon p (by omega) q (by omega)
  obtain ⟨c, hc⟩ : ∃ c : ℕ → ℕ → ℕ → ℕ → ℕ → ℝ, ∀ a b d e f, dt (pr ![U a, U b, U d, U e, U f]) F = c a b d e f := ⟨_, fun _ _ _ _ _ => rfl⟩
  have sw (i j : Fin 5) (f g : Fin 5 → Sw) (h : i ≠ j ∧ Same i j) (e : ∀ k, f k = g (Equiv.swap i j k)) : dt (pr f) F = -dt (pr g) F := by
    rw [← Pm_dt (Equiv.swap i j), aF i j h.1 h.2, map_neg]; congr 3; ext x
    --> x : Cfg  ⊢ ((Pm (Equiv.swap i j)) (pr f)) x = (pr g) x
    simp only [Pm_apply, pr_apply, e]; /-> ⊢ ∏ x_1, (g ((Equiv.swap i j) x_1)) ((x ∘ ⇑(Equiv.swap i j)) x_1) = ∏ i, (g i) (x i) -/ exact Equiv.prod_comp (Equiv.swap i j) fun k => g k (x k)
  have s1 (a b d e f : ℕ) : c a b d e f = -c b a d e f := by simp only [← hc]; /-> ⊢ (dt (pr ![U a, U b, U d, U e, U f])) F = -(dt (pr ![U b, U a, U d, U e, U f])) F -/ exact sw 0 1 _ _ (by decide) fun k => by fin_cases k <;> rfl
  have s2 (a b d e f : ℕ) : c a b d e f = -c a d b e f := by simp only [← hc]; /-> ⊢ (dt (pr ![U a, U b, U d, U e, U f])) F = -(dt (pr ![U a, U d, U b, U e, U f])) F -/ exact sw 1 2 _ _ (by decide) fun k => by fin_cases k <;> rfl
  have s3 (a b d e f : ℕ) : c a b d e f = -c a b d f e := by simp only [← hc]; /-> ⊢ (dt (pr ![U a, U b, U d, U e, U f])) F = -(dt (pr ![U a, U b, U d, U f, U e])) F -/ exact sw 3 4 _ _ (by decide) fun k => by fin_cases k <;> rfl
  have t1 (a b d e f : ℕ) (_ : b < a) := s1 a b d e f
  --> t1 : ∀ (a b d e f : ℕ), b < a → c a b d e f = -c b a d e f
  have t2 (a b d e f : ℕ) (_ : d < b) := s2 a b d e f
  --> t2 : ∀ (a b d e f : ℕ), d < b → c a b d e f = -c a d b e f
  have t3 (a b d e f : ℕ) (_ : f < e) := s3 a b d e f
  --> t3 : ∀ (a b d e f : ℕ), f < e → c a b d e f = -c a b d f e
  have z1 (a d e f : ℕ) : c a a d e f = 0 := by linarith [s1 a a d e f]
  have z2 (a d e f : ℕ) : c a d d e f = 0 := by linarith [s2 a d d e f]
  have z3 (a d e f : ℕ) : c a d e f f = 0 := by linarith [s3 a d e f f]
  have z0 (k : ℕ) (hk : k < 4) : c (d4 k 0) (d4 k 1) (d4 k 2) 0 1 = 0 := by
    replace z := z k hk
    --> z : (dt (DD U (d4 k)).1) F = 0
    have (d : Fin 5 → ℕ) : dt (pr fun i => U (d i)) F = c (d 0) (d 1) (d 2) (d 3) (d 4) := by rw [← hc]; /-> ⊢ (dt (pr fun i => U (d i))) F = (dt (pr ![U (d 0), U (d 1), U (d 2), U (d 3), U (d 4)])) F -/ congr 3
    simp only [DD, det_fst, map_smul, map_sum, LinearMap.smul_apply, LinearMap.sum_apply, this, pm] at z
    --> z : (1 / √12) • ∑ x, sg (sgN ↑x) • c (d4 k (pmN ↑x ↑0)) (d4 k (pmN ↑x ↑1)) (d4 k (pmN ↑x ↑2)) (d4 k (pmN ↑x ↑3)) (d4 k (pmN ↑x ↑4)) = 0
    rw [← sum_range fun a => sg (sgN a) • c (d4 k (pmN a (0 : Fin 5))) (d4 k (pmN a (1 : Fin 5))) (d4 k (pmN a (2 : Fin 5))) (d4 k (pmN a (3 : Fin 5))) (d4 k (pmN a (4 : Fin 5)))] at z
    --> z : (1 / √12) • ∑ i ∈ range 12, sg (sgN i) • c (d4 k (pmN i ↑0)) (d4 k (pmN i ↑1)) (d4 k (pmN i ↑2)) (d4 k (pmN i ↑3)) (d4 k (pmN i ↑4)) = 0
    interval_cases k <;> simp [sum_range_succ, pmN, sgN, sg, t1, t2, t3, d4] at z ⊢ <;> linarith
  simp only [Nat.forall_lt_succ_right] at z0; simp [d4] at z0
  --> z0 : ((c 1 2 3 0 1 = 0 ∧ c 0 2 3 0 1 = 0) ∧ c 0 1 3 0 1 = 0) ∧ c 0 1 2 0 1 = 0
  have zz : ∀ a < 4, ∀ b < 4, ∀ d < 4, ∀ e < 2, ∀ f < 2, c a b d e f = 0 := by
    simp only [Nat.forall_lt_succ_right, Nat.not_lt_zero, false_imp_iff, implies_true, true_and]; simp [t1, t2, t3, z0, z1, z2, z3]
  have E5 (a b d e f : Sw) (h : dt (pr ![a, b, d, e, f]) F = 0) : dt (E 0 a a (E 1 b b (E 2 d d (E 3 e e (E 4 f f F))))) F = 0 := by
    have u (x : Cfg) (p q r s t : Space) : update (update (update (update (update x 0 p) 1 q) 2 r) 3 s) 4 t = ![p, q, r, s, t] := by funext k; /-> k : Fin 5  ⊢ update (update (update (update (update x 0 p) 1 q) 2 r) 3 s) 4 t k = ![p, q, r, s, t] k -/ fin_cases k <;> rfl
    have : E 0 a a (E 1 b b (E 2 d d (E 3 e e (E 4 f f F)))) = (∫ p, a p * ∫ q, b q * ∫ r, d r * ∫ s, e s * ∫ t, f t * F ![p, q, r, s, t]) • pr ![a, b, d, e, f] := by
      ext x; simp only [E_apply, u, NS.smul_apply, pr_apply, Fin.prod_univ_five]; simp only [← integral_const_mul, ← integral_mul_const]
      --> x : Cfg  ⊢ (long)
      iterate 5 congr 1; funext _
      --> x✝⁴ x✝³ x✝² x✝¹ x✝ : Space  ⊢ (long)
      simp; /-> ⊢ a (x 0) * (a x✝⁴ * (b (x 1) * (b x✝³ * (d (x 2) * (d x✝² * (e (x 3) * (e x✝¹ * (f (x 4) * (f x✝ * F ![x✝⁴, x✝³, x✝², x✝¹, x✝]))))))))) = a x✝⁴ * (b x✝³ * (d x✝² * (e x✝¹ * (f x✝ * F ![x✝⁴, x✝³, x✝², x✝¹, x✝])))) * (a (x 0) * b (x 1) * d (x 2) * e (x 3) * f (x 4)) -/ ring
    simp [this, h]
  have Z : dt (Qp 4 U 0 (Qp 4 U 1 (Qp 4 U 2 (Qp 2 U 3 (Qp 2 U 4 F))))) F = 0 := by
    simp only [Qp, LinearMap.sum_apply, map_sum]
    --> ⊢ ∑ x ∈ range 2, ∑ x_1 ∈ range 2, ∑ x_2 ∈ range 4, ∑ x_3 ∈ range 4, ∑ d ∈ range 4, (dt ((((E 0) (U d)) (U d)) ((((E 1) (U x_3)) (U x_3)) ((((E 2) (U x_2)) (U x_2)) ((((E 3) (U x_1)) (U x_1)) ((((E 4) (U x)) (U x)) F)))))) F = 0
    iterate 5 refine sum_eq_zero fun _ _ => ?_
    --> x✝⁹ : ℕ;  x✝⁸ : x✝⁹ ∈ range 2;  x✝⁷ : ℕ;  x✝⁶ : x✝⁷ ∈ range 2;  x✝⁵ : ℕ;  x✝⁴ : x✝⁵ ∈ range 4
    --> x✝³ : ℕ;  x✝² : x✝³ ∈ range 4;  x✝¹ : ℕ;  x✝ : x✝¹ ∈ range 4
    --> ⊢ (dt ((((E 0) (U x✝¹)) (U x✝¹)) ((((E 1) (U x✝³)) (U x✝³)) ((((E 2) (U x✝⁵)) (U x✝⁵)) ((((E 3) (U x✝⁷)) (U x✝⁷)) ((((E 4) (U x✝⁹)) (U x✝⁹)) F)))))) F = 0
    apply E5; rw [hc]; /-> ⊢ c x✝¹ x✝³ x✝⁵ x✝⁷ x✝⁹ = 0 -/ apply zz <;> rwa [← mem_range]
  have st {n : ℕ} (hon : ON n U) (i : Fin 5) (G : NS) (K : NS →ₗ[ℝ] NS) (ad : ∀ F G, dt (K F) G = dt F (K G)) (id : ∀ F, K (K F) = K F) (cm : ∀ F, K (Qp n U i F) = Qp n U i (K F)) :
      dt (K F) F + dt F (Qp n U i F) ≤ dt F F + dt (Qp n U i (K F)) F := by
    have := hon.pos i (F - K F)
    --> this : (dt (F - K F)) ((Qp n U i) (F - K F)) ≤ (dt (F - K F)) (F - K F)
    simp only [map_sub, LinearMap.sub_apply, ad, cm, id, Qp_adj] at this ⊢; /-> this : (dt F) ((Qp n U i) F) - (dt F) ((Qp n U i) (K F)) - ((dt F) ((Qp n U i) (K F)) - (dt F) ((Qp n U i) (K F))) ≤ (dt F) F - (dt F) (K F) - ((dt F) (K F) - (dt F) (K F))  ⊢ (dt F) (K F) + (dt F) ((Qp n U i) F) ≤ (dt F) F + (dt F) ((Qp n U i) (K F)) -/ linarith
  have cm (i j : Fin 5) (h : j < i) (m n : ℕ) (G : NS) := Qp_comm h.ne' m n U G
  --> cm : ∀ (i j : Fin 5), j < i → ∀ (m n : ℕ) (G : NS), (Qp m U i) ((Qp n U j) G) = (Qp n U j) ((Qp m U i) G)
  have a3 := st on2 3 F (Qp 2 U 4) ?_ ?_ ?_
  --> a3 : (dt ((Qp 2 U 4) F)) F + (dt F) ((Qp 2 U 3) F) ≤ (dt F) F + (dt ((Qp 2 U 3) ((Qp 2 U 4) F))) F
  have a2 := st hon 2 F (Qp 2 U 3 * Qp 2 U 4) ?_ ?_ ?_
  --> a2 : (dt ((Qp 2 U 3 * Qp 2 U 4) F)) F + (dt F) ((Qp 4 U 2) F) ≤ (dt F) F + (dt ((Qp 4 U 2) ((Qp 2 U 3 * Qp 2 U 4) F))) F
  have a1 := st hon 1 F (Qp 4 U 2 * Qp 2 U 3 * Qp 2 U 4) ?_ ?_ ?_
  --> a1 : (dt ((Qp 4 U 2 * Qp 2 U 3 * Qp 2 U 4) F)) F + (dt F) ((Qp 4 U 1) F) ≤ (dt F) F + (dt ((Qp 4 U 1) ((Qp 4 U 2 * Qp 2 U 3 * Qp 2 U 4) F))) F
  have a0 := st hon 0 F (Qp 4 U 1 * Qp 4 U 2 * Qp 2 U 3 * Qp 2 U 4) ?_ ?_ ?_
  --> a0 : (dt ((Qp 4 U 1 * Qp 4 U 2 * Qp 2 U 3 * Qp 2 U 4) F)) F + (dt F) ((Qp 4 U 0) F) ≤ (dt F) F + (dt ((Qp 4 U 0) ((Qp 4 U 1 * Qp 4 U 2 * Qp 2 U 3 * Qp 2 U 4) F))) F
  · have p (k : ℕ) (h : k < 4) : ∑ j ∈ up, dt F (E j (U k) (U k) F) ≤ dt F F := by
      simpa [hon k h k h] using pauli_vec {()} (fun _ => F) (fun _ => U k) (fun _ => aF) up (by decide)
    have p0 := p 0 (by omega); have p1 := p 1 (by omega); have b3 := hon.pos 3 F; have b4 := hon.pos 4 F
    --> p0 : ∑ j ∈ up, (dt F) ((((E j) (U 0)) (U 0)) F) ≤ (dt F) F
    --> p1 : ∑ j ∈ up, (dt F) ((((E j) (U 1)) (U 1)) F) ≤ (dt F) F;  b3 : (dt F) ((Qp 4 U 3) F) ≤ (dt F) F
    --> b4 : (dt F) ((Qp 4 U 4) F) ≤ (dt F) F
    simp only [Module.End.mul_apply] at a0 a1 a2; rw [Qp_adj _ _ _ F] at a3
    --> a3 : (dt F) ((Qp 2 U 4) F) + (dt F) ((Qp 2 U 3) F) ≤ (dt F) F + (dt ((Qp 2 U 3) ((Qp 2 U 4) F))) F
    --> a2 : (dt ((Qp 2 U 3) ((Qp 2 U 4) F))) F + (dt F) ((Qp 4 U 2) F) ≤ (dt F) F + (dt ((Qp 4 U 2) ((Qp 2 U 3) ((Qp 2 U 4) F)))) F
    --> a1 : (dt ((Qp 4 U 2) ((Qp 2 U 3) ((Qp 2 U 4) F)))) F + (dt F) ((Qp 4 U 1) F) ≤ (dt F) F + (dt ((Qp 4 U 1) ((Qp 4 U 2) ((Qp 2 U 3) ((Qp 2 U 4) F))))) F
    --> a0 : (dt ((Qp 4 U 1) ((Qp 4 U 2) ((Qp 2 U 3) ((Qp 2 U 4) F))))) F + (dt F) ((Qp 4 U 0) F) ≤ (dt F) F + (dt ((Qp 4 U 0) ((Qp 4 U 1) ((Qp 4 U 2) ((Qp 2 U 3) ((Qp 2 U 4) F)))))) F
    have : dt F (Qp 4 U 0 F) + dt F (Qp 4 U 1 F) + dt F (Qp 4 U 2 F) + dt F (Qp 2 U 3 F) + dt F (Qp 2 U 4 F) ≤ 4 * dt F F := by linarith
    simp [Qp, sum_range_succ, up, e1, Fin.sum_univ_five] at this p0 p1 b3 b4 ⊢; linarith
  --> ⊢ ∀ (F G : NS), (dt ((Qp 4 U 1 * Qp 4 U 2 * Qp 2 U 3 * Qp 2 U 4) F)) G = (dt F) ((Qp 4 U 1 * Qp 4 U 2 * Qp 2 U 3 * Qp 2 U 4) G)
  all_goals intros; simp only [Module.End.mul_apply, Qp_adj, hon.idem, on2.idem, cm 1 0 (by decide), cm 2 0 (by decide), cm 2 1 (by decide), cm 3 0 (by decide), cm 3 1 (by decide), cm 3 2 (by decide), cm 4 0 (by decide), cm 4 1 (by decide), cm 4 2 (by decide), cm 4 3 (by decide)]
def nocc (i : ℕ) : ℝ := if i < 2 then 2 else if i < 4 then 1 else 0
lemma X_pos {M U} (hon : ON M U) {n} (h3 : 4 ≤ n) (hn : n ≤ M) {De} (D0 : 0 ≤ De) (y : ℕ → ℝ) {F} (aF : F ∈ AS) (z : ∀ k < 4, dt (DD U (d4 k)).1 F = 0) :
    De * dt F F ≤ dt F (Xop De n (fun i => De * nocc i - |y i|) U F) := by
  have a := mul_le_mul_of_nonneg_left (X0_pos (fun p a q b => hon p (by omega) q (by omega)) aF z) D0
  --> a : De * (2 * (dt F) ((e1 (U 0) (U 0)) F) + 2 * (dt F) ((e1 (U 1) (U 1)) F) + (dt F) ((e1 (U 2) (U 2)) F) + (dt F) ((e1 (U 3) (U 3)) F)) ≤ De * (8 * (dt F) F)
  have b : 0 ≤ ∑ i ∈ range n, |y i| * dt F (e1 (U i) (U i) F) := sum_nonneg fun i _ => mul_nonneg (abs_nonneg _) (by
    --> i : ℕ;  x✝ : i ∈ range n  ⊢ 0 ≤ (dt F) ((e1 (U i) (U i)) F)
    rw [e1_apply, map_sum]; /-> ⊢ 0 ≤ ∑ x, (dt F) ((((E x) (U i)) (U i)) F) -/ exact sum_nonneg fun j _ => dt_ww j _ _ F F ▸ dt_nn _)
  have c : ∑ i ∈ range n, De * nocc i * dt F (e1 (U i) (U i) F) = ∑ i ∈ range 4, De * nocc i * dt F (e1 (U i) (U i) F) :=
    (sum_subset (range_mono h3) fun i _ h => by rw [mem_range] at h; rw [nocc, if_neg (by omega), if_neg (by omega)]; simp).symm
  simp [Xop, sub_mul, c]; simp [sum_range_succ, nocc]; /-> ⊢ De * (dt F) F ≤ 9 * De * (dt F) F - (De * 2 * (dt F) ((e1 (U 0) (U 0)) F) + De * 2 * (dt F) ((e1 (U 1) (U 1)) F) + De * (dt F) ((e1 (U 2) (U 2)) F) + De * (dt F) ((e1 (U 3) (U 3)) F) - ∑ x ∈ range n, |y x| * (dt F) ((e1 (U x) (U x)) F)) -/ linarith
lemma X_adj (De n xw U F G) : dt (Xop De n xw U F) G = dt F (Xop De n xw U G) := by simp [Xop, e1_adj]
end W
end
noncomputable section
namespace W
open Finset
def qf (J : ℕ) (M : ℕ → ℕ → ℝ) (z : ℕ → ℝ) : ℝ := ∑ j ∈ range J, ∑ l ∈ range J, z j * M j l * z l
structure FD where
  (K J : ℕ)
  (lam El De : ℕ → ℝ)
  (X V AV HV BV : ℕ → ℕ → ℝ)
def FD.den (d : FD) (w : ℕ → ℝ) (ta : ℝ) (ro : ℕ → ℝ) (t : ℕ) : ℝ := ∑ s ∈ range 2, w s * (d.X s t - d.De s) + ta + if t < 2 then ro t else 0
def FD.term (d : FD) (w : ℕ → ℝ) (ta : ℝ) (ro c1 c2 : ℕ → ℝ) (E : ℝ) (t : ℕ) (v a : ℕ → ℝ) : ℝ :=
  ∑ s ∈ range 2, w s * v s * (d.lam s * a s - (0.000001 * E + d.El s + d.X s t) * v s) - (w 0 * d.lam 0 * a 0 + w 1 * d.lam 1 * a 1) ^ 2 / ta +
    (∑ s ∈ range 2, w s * ((E - d.El s - d.X s t) * v s + d.lam s * a s) + if t < 2 then ro t * (c1 t + c2 t) / 2 else 0) ^ 2 / d.den w ta ro t
def FD.tot (d : FD) (w : ℕ → ℝ) (z : ℕ → ℕ → ℝ) (ta : ℝ) (ro c1 c2 : ℕ → ℝ) (E : ℝ) : ℝ :=
  ∑ s ∈ range 2, w s * (1.000001 * qf d.J d.HV (z s) + 0.000002 + E - d.El s - d.De s) + ta - ∑ t ∈ range 2, ro t * c1 t * c2 t + qf d.J d.BV (fun j => w 0 * d.lam 0 * z 0 j + w 1 * d.lam 1 * z 1 j) / ta +
    ∑ t ∈ range d.K, d.term w ta ro c1 c2 E t (fun s => ∑ j ∈ range d.J, z s j * d.V j t) fun s => ∑ j ∈ range d.J, z s j * d.AV j t
structure FD.OK (d : FD) (D : ℕ → JS) (Xo : ℕ → NS →ₗ[ℝ] NS) : Prop where
  K0 : 2 ≤ d.K
  cs : ∀ t, D t ∈ CS
  as : ∀ t, (D t).1 ∈ AS
  hon : ∀ t < d.K, ∀ u < d.K, dt (D t).1 (D u).1 = if t = u then 1 else 0
  lb : ∀ s < 2, LB (d.lam s) (d.El s) (Xo s)
  xd : ∀ s, ∀ t < d.K, Xo s (D t).1 = d.X s t • (D t).1
  xa : ∀ s F G, dt (Xo s F) G = dt F (Xo s G)
  xp : ∀ s < 2, ∀ F ∈ AS, (∀ t ∈ range d.K, dt (D t).1 F = 0) → d.De s * dt F F ≤ dt F (Xo s F)
  av : ∀ j, ∀ t < d.K, d.AV j t = fA (D t) (lc d.K (d.V j) D)
  hv : ∀ j l, d.HV j l = en (lc d.K (d.V j) D) (lc d.K (d.V l) D)
  bv : ∀ j l, d.BV j l = fB (lc d.K (d.V j) D) (lc d.K (d.V l) D)
lemma lc_lc {V : Type} [AddCommGroup V] [Module ℝ V] (n m c) (e : ℕ → ℕ → ℝ) (f : ℕ → V) : lc n c (fun j => lc m (e j) f) = lc m (fun t => ∑ j ∈ range n, c j * e j t) f := by
  simp only [lc, smul_sum, sum_smul, smul_smul]; exact sum_comm
lemma lc_fst (n c) (D : ℕ → JS) : (lc n c D).1 = lc n c fun t => (D t).1 := by simp [lc, Prod.fst_sum]
section
variable {d : FD} {D Xo} (ok : d.OK D Xo)
include ok
lemma FD.OK.co (v) {t} (h : t ∈ range d.K) : dt (D t).1 (lc d.K v fun t => (D t).1) = v t := by
  rw [lc_r, sum_congr rfl fun u hu => by rw [ok.hon t (mem_range.1 h) u (mem_range.1 hu)]]; /-> ⊢ (∑ u ∈ range d.K, v u * if t = u then 1 else 0) = v t -/ simp [mem_range.1 h]
lemma FD.OK.split {F} (aF : F ∈ AS) : ∃ O ∈ AS, F = O + lc d.K (fun t => dt (D t).1 F) (fun t => (D t).1) ∧ ∀ t ∈ range d.K, dt (D t).1 O = 0 :=
  ⟨_, sub_mem aF (lc_mem ok.as _ _), (sub_add_cancel _ _).symm, fun t h => by rw [map_sub, ok.co _ h, sub_self]⟩
lemma FD.OK.forms {O} (aO : O ∈ AS) (z : ∀ t ∈ range d.K, dt (D t).1 O = 0) (v) {F} (e : F = O + lc d.K v fun t => (D t).1) :
    dt F F = dt O O + ∑ t ∈ range d.K, v t * v t ∧ ∀ s < 2, d.De s * dt O O + ∑ t ∈ range d.K, v t * (v t * d.X s t) ≤ dt F (Xo s F) := by
  have z1 (v) : dt (lc d.K v fun t => (D t).1) O = 0 := by rw [lc_l]; /-> ⊢ ∑ t ∈ range d.K, v t * (dt (D t).1) O = 0 -/ exact sum_eq_zero fun t h => by rw [z t h, mul_zero]
  have z2 (v u) : dt (lc d.K v fun t => (D t).1) (lc d.K u fun t => (D t).1) = ∑ t ∈ range d.K, v t * u t := by rw [lc_l]; /-> ⊢ ∑ t ∈ range d.K, v t * (dt (D t).1) (lc d.K u fun t => (D t).1) = ∑ t ∈ range d.K, v t * u t -/ exact sum_congr rfl fun t h => by rw [ok.co _ h]
  have z3 (s) : Xo s (lc d.K v fun t => (D t).1) = lc d.K (fun t => v t * d.X s t) fun t => (D t).1 := by
    simp only [lc, map_sum]; /-> ⊢ ∑ x ∈ range d.K, (Xo s) (v x • (D x).1) = ∑ x ∈ range d.K, (v x * d.X s x) • (D x).1 -/ exact sum_congr rfl fun t h => by rw [map_smul, ok.xd s t (mem_range.1 h), smul_smul]
  simp only [e, map_add, LinearMap.add_apply, ← ok.xa _ (lc ..) O, z3, dt_symm O (lc ..), z1, z2]
  --> ⊢ (dt O) O + 0 + (0 + ∑ t ∈ range d.K, v t * v t) = … ∧ ∀ s < 2, … ≤ (dt O) ((Xo s) O) + 0 + (0 + ∑ t ∈ range d.K, v t * (v t * d.X s t))
  exact ⟨by ring, fun s h => by linarith [ok.xp s h O aO z]⟩
set_option maxHeartbeats 1000000 in
lemma FD.OK.cell {E} (pos : ∀ F ∈ CS, F.1 ∈ AS → E * dt F.1 F.1 ≤ en F F) {F} (hF : F ∈ CS) (aF : F.1 ∈ AS) (n1 : dt F.1 F.1 = 1) (lo : en F F ≤ E + 1e-12)
    {w ro c1 c2 : ℕ → ℝ} {z ta E1 E2 b} (w0 : 0 ≤ w 0) (w1 : 0 ≤ w 1) (t0 : 0 < ta) (r0 : ∀ t < 2, 0 ≤ ro t) (hc : ∀ t < 2, c1 t ≤ dt (D t).1 F.1 ∧ dt (D t).1 F.1 ≤ c2 t) (hE : E1 ≤ E ∧ E ≤ E2)
    (dp : ∀ t < d.K, 0 < d.den w ta ro t) (h1 : d.tot w z ta ro c1 c2 E1 ≤ b) (h2 : d.tot w z ta ro c1 c2 E2 ≤ b) : 0 ≤ (w 0 * d.lam 0 + w 1 * d.lam 1) * dt F.1 (Aop F.1) + b := by
  obtain ⟨O, aO, eF, zO⟩ := ok.split aF
  --> O : NS;  aO : O ∈ AS;  eF : F.1 = O + lc d.K (fun t => (dt (D t).1) F.1) fun t => (D t).1
  --> zO : ∀ t ∈ range d.K, (dt (D t).1) O = 0
  obtain ⟨c, hcd⟩ : ∃ c : ℕ → ℝ, ∀ t, dt (D t).1 F.1 = c t := ⟨_, fun _ => rfl⟩
  obtain ⟨v, hv⟩ : ∃ v : ℕ → ℕ → ℝ, ∀ s t, ∑ j ∈ range d.J, z s j * d.V j t = v s t := ⟨_, fun _ _ => rfl⟩
  obtain ⟨a, ha⟩ : ∃ v : ℕ → ℕ → ℝ, ∀ s t, ∑ j ∈ range d.J, z s j * d.AV j t = v s t := ⟨_, fun _ _ => rfl⟩
  obtain ⟨Z, hZ⟩ : ∃ Z : ℕ → JS, ∀ s, Z s = lc d.J (z s) fun j => lc d.K (d.V j) D := ⟨_, fun _ => rfl⟩
  simp only [hcd] at eF hc
  --> eF : F.1 = O + lc d.K (fun t => c t) fun t => (D t).1;  hc : ∀ t < 2, c1 t ≤ c t ∧ c t ≤ c2 t
  have Z1 (s) : (Z s).1 = lc d.K (v s) fun t => (D t).1 := by simp only [hZ, lc_lc, hv, lc_fst]
  have Za (s : ℕ) {t : ℕ} (h : t ∈ range d.K) : dt (D t).1 (Aop (Z s).1) = a s t := by
    show fA (D t) (Z s) = _; simp only [← ha, hZ, ok.av _ t (mem_range.1 h)]; /-> ⊢ (fA (D t)) (lc d.J (z s) fun j => lc d.K (d.V j) D) = ∑ x ∈ range d.J, z s x * (fA (D t)) (lc d.K (d.V x) D) -/ rw [lc_r]
  have Zb (s u) : dt (lc d.K u fun t => (D t).1) (Aop (Z s).1) = ∑ t ∈ range d.K, u t * a s t := by rw [lc_l]; /-> ⊢ ∑ t ∈ range d.K, u t * (dt (D t).1) (Aop (Z s).1) = ∑ t ∈ range d.K, u t * a s t -/ exact sum_congr rfl fun t h => by rw [Za s h]
  have nn := (ok.forms aO zO _ eF).1
  --> nn : (dt F.1) F.1 = (dt O) O + ∑ t ∈ range d.K, c t * c t
  have sd (s : ℕ) (h : s < 2) : 0 ≤ d.lam s * dt F.1 (Aop F.1) + (1.000001 * qf d.J d.HV (z s) + 0.000002 + E - d.El s) - d.De s * dt O O + 2 * d.lam s * dt O (Aop (Z s).1) +
      ∑ t ∈ range d.K, (v s t * (d.lam s * a s t - (0.000001 * E + d.El s + d.X s t) * v s t) + 2 * c t * ((E - d.El s - d.X s t) * v s t + d.lam s * a s t) - d.X s t * c t * c t) := by
    have zc : Z s ∈ CS := hZ s ▸ lc_mem (fun _ => lc_mem ok.cs _ _) _ _
    have za : (Z s).1 ∈ AS := Z1 s ▸ lc_mem ok.as _ _
    have l := ok.lb s h (F + Z s) (add_mem hF zc) (add_mem aF za)
    --> l : d.El s * (dt (F + Z s).1) (F + Z s).1 ≤ (en (F + Z s)) (F + Z s) + d.lam s * (dt (F + Z s).1) (Aop (F + Z s).1) - (dt (F + Z s).1) ((Xo s) (F + Z s).1)
    have p := pos (F - (1e-6 : ℝ) • Z s) (sub_mem hF (CS.smul_mem _ zc)) (sub_mem aF (AS.smul_mem _ za))
    --> p : E * (dt (F - 1e-6 • Z s).1) (F - 1e-6 • Z s).1 ≤ (en (F - 1e-6 • Z s)) (F - 1e-6 • Z s)
    have f := ok.forms aO zO (fun t => c t + v s t) (F := (F + Z s).1) (by rw [Prod.fst_add, eF, Z1]; /-> ⊢ ((O + lc d.K (fun t => c t) fun t => (D t).1) + lc d.K (v s) fun t => (D t).1) = O + lc d.K (fun t => c t + v s t) fun t => (D t).1 -/ simp only [lc, add_smul, sum_add_distrib, add_assoc])
    --> f : (dt (F + Z s).1) (F + Z s).1 = (dt O) O + ∑ t ∈ range d.K, (c t + v s t) * (c t + v s t) ∧ ∀ s_1 < 2, d.De s_1 * (dt O) O + ∑ t ∈ range d.K, (c t + v s t) * ((c t + v s t) * d.X s_1 t) ≤ (dt (F + Z s).1) ((Xo s_1) (F + Z s).1)
    have zz := (ok.forms (zero_mem _) (by simp) (v s) (F := (Z s).1) (by rw [Z1, zero_add])).1
    --> zz : (dt (Z s).1) (Z s).1 = (dt 0) 0 + ∑ t ∈ range d.K, v s t * v s t
    have f1 := f.1; have f2 := f.2 s h
    --> f1 : (dt (F + Z s).1) (F + Z s).1 = (dt O) O + ∑ t ∈ range d.K, (c t + v s t) * (c t + v s t)
    --> f2 : d.De s * (dt O) O + ∑ t ∈ range d.K, (c t + v s t) * ((c t + v s t) * d.X s t) ≤ (dt (F + Z s).1) ((Xo s) (F + Z s).1)
    have q : qf d.J d.HV (z s) = en (Z s) (Z s) := by rw [hZ, lc_b]; /-> ⊢ qf d.J d.HV (z s) = ∑ t ∈ range d.J, ∑ u ∈ range d.J, z s t * (en (lc d.K (d.V t) D)) (lc d.K (d.V u) D) * z s u -/ simp only [qf, ok.hv]
    have a1 : dt F.1 (Aop (Z s).1) = dt O (Aop (Z s).1) + ∑ t ∈ range d.K, c t * a s t := by rw [eF, map_add, LinearMap.add_apply, Zb]
    have a2 := Zb s (v s); rw [← Z1] at a2
    --> a2 : (dt (Z s).1) (Aop (Z s).1) = ∑ t ∈ range d.K, v s t * a s t
    have a3 : dt (Z s).1 (Aop F.1) = dt F.1 (Aop (Z s).1) := by rw [dt_symm, Aop_adj]
    rw [sum_congr rfl (g := fun t => (E - d.El s) * ((c t + v s t) * (c t + v s t) - c t * c t) - 1.000001 * E * (v s t * v s t) + d.lam s * (v s t * a s t + 2 * (c t * a s t)) - (c t + v s t) * ((c t + v s t) * d.X s t)) fun t _ => by ring]
    --> ⊢ 0 ≤ … + ∑ t ∈ range d.K, ((E - d.El s) * ((c t + v s t) * (c t + v s t) - c t * c t) - 1.000001 * E * (v s t * v s t) + d.lam s * (v s t * a s t + 2 * (c t * a s t)) - (c t + v s t) * ((c t + v s t) * d.X s t))
    simp only [sum_add_distrib, sum_sub_distrib, ← mul_sum]
    --> ⊢ 0 ≤ … + ((E - d.El s) * (∑ x ∈ range d.K, (c x + v s x) * (c x + v s x) - ∑ x ∈ range d.K, c x * c x) - 1.000001 * E * ∑ i ∈ range d.K, v s i * v s i + d.lam s * (∑ x ∈ range d.K, v s x * a s x + 2 * ∑ i ∈ range d.K, c i * a s i) - ∑ x ∈ range d.K, (c x + v s x) * ((c x + v s x) * d.X s x))
    simp only [Prod.fst_add, Prod.fst_sub, Prod.smul_fst, map_add, map_sub, map_smul, map_zero, LinearMap.add_apply, LinearMap.sub_apply, LinearMap.smul_apply, smul_eq_mul, en_symm (Z s) F, dt_symm (Z s).1 F.1, a3, a1, a2, n1] at l p f1 f2 zz nn
    --> p : E * (1 - 1e-6 * (dt F.1) (Z s).1 - 1e-6 * ((dt F.1) (Z s).1 - 1e-6 * (dt (Z s).1) (Z s).1)) ≤ (en F) F - 1e-6 * (en F) (Z s) - 1e-6 * ((en F) (Z s) - 1e-6 * (en (Z s)) (Z s))
    --> f1 : 1 + (dt F.1) (Z s).1 + ((dt F.1) (Z s).1 + (dt (Z s).1) (Z s).1) = …
    --> f2 : … ≤ (dt F.1) ((Xo s) F.1) + (dt (Z s).1) ((Xo s) F.1) + ((dt F.1) ((Xo s) (Z s).1) + (dt (Z s).1) ((Xo s) (Z s).1))
    --> zz : (dt (Z s).1) (Z s).1 = 0 + ∑ t ∈ range d.K, v s t * v s t
    --> nn : 1 = (dt O) O + ∑ t ∈ range d.K, c t * c t
    linear_combination l + 1000000 * p + f2 + 1000001 * lo + (E - d.El s) * (f1 - nn) - 1.000001 * E * zz - 1.000001 * q
  have out : 2 * (w 0 * d.lam 0 * dt O (Aop (Z 0).1) + w 1 * d.lam 1 * dt O (Aop (Z 1).1)) - ta * dt O O ≤
      (qf d.J d.BV (fun j => w 0 * d.lam 0 * z 0 j + w 1 * d.lam 1 * z 1 j) - ∑ t ∈ range d.K, (w 0 * d.lam 0 * a 0 t + w 1 * d.lam 1 * a 1 t) ^ 2) / ta := by
    obtain ⟨G, hG⟩ : ∃ G, G = Aop ((w 0 * d.lam 0) • Z 0 + (w 1 * d.lam 1) • Z 1).1 := ⟨_, rfl⟩
    have q : qf d.J d.BV (fun j => w 0 * d.lam 0 * z 0 j + w 1 * d.lam 1 * z 1 j) = dt G G := by
      rw [hG, show (w 0 * d.lam 0) • Z 0 + (w 1 * d.lam 1) • Z 1 = lc d.J (fun j => w 0 * d.lam 0 * z 0 j + w 1 * d.lam 1 * z 1 j) fun j => lc d.K (d.V j) D by
        simp only [hZ, lc.eq_1 d.J, smul_sum, add_smul, sum_add_distrib, smul_smul]]
      --> ⊢ … = (dt (Aop (lc d.J (fun j => w 0 * d.lam 0 * z 0 j + w 1 * d.lam 1 * z 1 j) fun j => lc d.K (d.V j) D).1)) (Aop (lc d.J (fun j => w 0 * d.lam 0 * z 0 j + w 1 * d.lam 1 * z 1 j) fun j => lc d.K (d.V j) D).1)
      show _ = fB _ _; rw [lc_b]; /-> ⊢ … = ∑ t ∈ range d.J, ∑ u ∈ range d.J, (w 0 * d.lam 0 * z 0 t + w 1 * d.lam 1 * z 1 t) * (fB (lc d.K (d.V t) D)) (lc d.K (d.V u) D) * (w 0 * d.lam 0 * z 0 u + w 1 * d.lam 1 * z 1 u) -/ simp only [qf, ok.bv]
    have e (t : ℕ) (h : t ∈ range d.K) : dt (D t).1 (G - ta • O) = w 0 * d.lam 0 * a 0 t + w 1 * d.lam 1 * a 1 t := by simp [hG, Za _ h, zO t h]
    have bs (G : NS) : ∑ t ∈ range d.K, dt (D t).1 G ^ 2 ≤ dt G G := by
      have := dt_nn (G - lc d.K (fun t => dt (D t).1 G) fun t => (D t).1)
      --> this : 0 ≤ (dt (G - lc d.K (fun t => (dt (D t).1) G) fun t => (D t).1)) (G - lc d.K (fun t => (dt (D t).1) G) fun t => (D t).1)
      simp only [map_sub, LinearMap.sub_apply, dt_symm G (lc ..)] at this
      --> this : 0 ≤ (dt G) G - (dt (lc d.K (fun t => (dt (D t).1) G) fun t => (D t).1)) G - ((dt (lc d.K (fun t => (dt (D t).1) G) fun t => (D t).1)) G - (dt (lc d.K (fun t => (dt (D t).1) G) fun t => (D t).1)) (lc d.K (fun t => (dt (D t).1) G) fun t => (D t).1))
      simp +contextual only [lc_l, ok.co, ← pow_two] at this; /-> this : 0 ≤ (dt G) G - ∑ x ∈ range d.K, (dt (D x).1) G ^ 2 - (∑ x ∈ range d.K, (dt (D x).1) G ^ 2 - ∑ x ∈ range d.K, (dt (D x).1) G ^ 2) -/ linarith
    have := bs (G - ta • O)
    --> this : ∑ t ∈ range d.K, (dt (D t).1) (G - ta • O) ^ 2 ≤ (dt (G - ta • O)) (G - ta • O)
    rw [sum_congr rfl fun t h => by rw [e t h]] at this
    --> this : ∑ t ∈ range d.K, (w 0 * d.lam 0 * a 0 t + w 1 * d.lam 1 * a 1 t) ^ 2 ≤ (dt (G - ta • O)) (G - ta • O)
    rw [q, le_div_iff₀ t0, show w 0 * d.lam 0 * dt O (Aop (Z 0).1) + w 1 * d.lam 1 * dt O (Aop (Z 1).1) = dt O G by simp [hG]]
    --> ⊢ (2 * (dt O) G - ta * (dt O) O) * ta ≤ (dt G) G - …
    simp only [map_sub, map_smul, LinearMap.sub_apply, LinearMap.smul_apply, smul_eq_mul, dt_symm G O] at this; /-> this : … ≤ (dt G) G - ta * (dt O) G - ta * ((dt O) G - ta * (dt O) O) -/ linarith
  have key (E' : ℝ) : (E' - E) * (w 0 + w 1 + ∑ t ∈ range d.K, ∑ s ∈ range 2, w s * v s t * (2 * c t - 0.000001 * v s t)) ≤ (w 0 * d.lam 0 + w 1 * d.lam 1) * dt F.1 (Aop F.1) + d.tot w z ta ro c1 c2 E' := by
    have T : ∑ t ∈ range d.K, (w 0 * (v 0 t * (d.lam 0 * a 0 t - (0.000001 * E + d.El 0 + d.X 0 t) * v 0 t) + 2 * c t * ((E - d.El 0 - d.X 0 t) * v 0 t + d.lam 0 * a 0 t) - d.X 0 t * c t * c t)
        + w 1 * (v 1 t * (d.lam 1 * a 1 t - (0.000001 * E + d.El 1 + d.X 1 t) * v 1 t) + 2 * c t * ((E - d.El 1 - d.X 1 t) * v 1 t + d.lam 1 * a 1 t) - d.X 1 t * c t * c t)
        + (E' - E) * ∑ s ∈ range 2, w s * v s t * (2 * c t - 0.000001 * v s t) + (w 0 * d.De 0 + w 1 * d.De 1 - ta) * (c t * c t) - 1 / ta * (w 0 * d.lam 0 * a 0 t + w 1 * d.lam 1 * a 1 t) ^ 2
        + if t < 2 then ro t * c t * (c1 t + c2 t - c t) else 0) ≤ ∑ t ∈ range d.K, d.term w ta ro c1 c2 E' t (fun s => v s t) fun s => a s t := sum_le_sum fun t h => by
      --> t : ℕ;  h : t ∈ range d.K  ⊢ (long)
      have p := dp t (mem_range.1 h)
      --> p : 0 < d.den w ta ro t  ⊢ (long)
      have (e : ℝ) : 2 * c t * e - d.den w ta ro t * c t ^ 2 ≤ e ^ 2 / d.den w ta ro t := by rw [le_div_iff₀ p]; /-> ⊢ (2 * c t * e - d.den w ta ro t * c t ^ 2) * d.den w ta ro t ≤ e ^ 2 -/ linarith [sq_nonneg (e - d.den w ta ro t * c t)]
      refine le_of_eq_of_le ?_ (add_le_add le_rfl (this _))
      simp only [FD.den, sum_range_succ, sum_range_zero]; split_ifs <;> ring
    rw [sum_add_distrib, sum_sub_distrib, sum_add_distrib, sum_add_distrib, sum_add_distrib, sum_lt ok.K0] at T
    have rr : ∑ t ∈ range 2, ro t * c1 t * c2 t ≤ ∑ t ∈ range 2, ro t * c t * (c1 t + c2 t - c t) := sum_le_sum fun t h => by
      --> t : ℕ;  h : t ∈ range 2  ⊢ ro t * c1 t * c2 t ≤ ro t * c t * (c1 t + c2 t - c t)
      have h := mem_range.1 h
      --> h : t < 2
      linarith only [mul_nonneg (r0 t h) (mul_nonneg (sub_nonneg.2 (hc t h).1) (sub_nonneg.2 (hc t h).2))]
    simp only [← mul_sum] at T
    simp only [FD.tot, hv, ha]; rw [sum_range_succ (n := 1) (f := fun s => w s * (_ - d.De s)), sum_range_one]
    --> ⊢ … ≤ … + (w 0 * (1.000001 * qf d.J d.HV (z 0) + 2e-6 + E' - d.El 0 - d.De 0) + w 1 * (1.000001 * qf d.J d.HV (z 1) + 2e-6 + E' - d.El 1 - d.De 1) + ta - ∑ t ∈ range 2, ro t * c1 t * c2 t + (qf d.J d.BV fun j => w 0 * d.lam 0 * z 0 j + w 1 * d.lam 1 * z 1 j) / ta + ∑ x ∈ range d.K, d.term w ta ro c1 c2 E' x (fun s => v s x) fun s => a s x)
    linear_combination T + mul_nonneg w0 (sd 0 (by omega)) + mul_nonneg w1 (sd 1 (by omega)) + out + rr + (w 0 * d.De 0 + w 1 * d.De 1 - ta) * (nn - n1)
  generalize w 0 + w 1 + _ = s at key
  --> s : ℝ
  --> key : ∀ (E' : ℝ), (E' - E) * s ≤ (w 0 * d.lam 0 + w 1 * d.lam 1) * (dt F.1) (Aop F.1) + d.tot w z ta ro c1 c2 E'
  rcases le_total s 0 with h | h
  --> h : s ≤ 0
  · linarith [key E1, mul_nonneg_of_nonpos_of_nonpos (sub_nonpos.2 hE.1) h]
  --> h : 0 ≤ s
  · linarith [key E2, mul_nonneg (sub_nonneg.2 hE.2) h]
omit ok in
lemma locate' (x : ℕ → ℝ) {N} (hN : 0 < N) {y} (a : x 0 ≤ y) (b : y ≤ x N) : ∃ n < N, x n ≤ y ∧ y ≤ x (n + 1) := …  -- left out, as it's much like another proof
omit ok in
def FD.Cert (d : FD) (sn B : ℝ) (w : ℕ → ℝ) (z : ℕ → ℕ → ℝ) (ta : ℝ) (ro c1 c2 : ℕ → ℝ) (E1 E2 : ℝ) : Prop := 0 ≤ w 0 ∧ 0 ≤ w 1 ∧ 0 < ta ∧ (∀ t < 2, 0 ≤ ro t) ∧ 0 < sn * (w 0 * d.lam 0 + w 1 * d.lam 1) ∧ (∀ t < d.K, 0 < d.den w ta ro t) ∧
  d.tot w z ta ro c1 c2 E1 ≤ -((w 0 * d.lam 0 + w 1 * d.lam 1) * B) ∧ d.tot w z ta ro c1 c2 E2 ≤ -((w 0 * d.lam 0 + w 1 * d.lam 1) * B)
lemma FD.OK.final {lo hi hi' : ℝ} {Eg cg pg : ℕ → ℝ} {nE nC nP : ℕ} {cb : ℕ → ℕ → ℕ → ℝ} (hb : ∀ j k t, cb j k t = if t = 0 then cg j else pg k) (p0 : 0 < nP) (p1 : pg 0 ≤ -1 ∧ 1 ≤ pg nP) (hh : hi < hi') (l0 : 0 < d.lam 0) (l1 : d.lam 1 < 0) (x0 : ∀ s < 2, 0 ≤ d.De s ∧ ∀ t < d.K, -1 ≤ d.X s t)
    (e0 : 0 < nE) (c0 : 0 < nC) (e1 : Eg 0 + 1 ≤ d.El 0 ∧ Eg 0 + 1 ≤ d.El 1) (e2 : d.HV 0 0 < Eg nE * ∑ t ∈ range d.K, d.V 0 t * d.V 0 t) (c1 : cg 0 ≤ 0) (c2 : 1 ≤ cg nC)
    (C : ∀ i < nE, ∀ j < nC, ∀ k < nP, (∃ w z ta ro, d.Cert 1 lo w z ta ro (cb j k) (cb (j + 1) (k + 1)) (Eg i) (Eg (i + 1))) ∧ ∃ w z ta ro, d.Cert (-1) hi w z ta ro (cb j k) (cb (j + 1) (k + 1)) (Eg i) (Eg (i + 1))) :
    Claim lo ∧ ¬Claim hi' := by
  have st {ψ} (h : Mol.IsState ψ) : ∃ F ∈ CS, F.1 ∈ AS ∧ dt F.1 F.1 = 1 ∧ ⇑F.1 = ψ := by
    obtain ⟨F, hF, rfl⟩ := mkCS h.1 h.2.1
    --> F : JS;  hF : F ∈ CS;  h : Mol.IsState ⇑F.1
    --> ⊢ ∃ F_1 ∈ CS, F_1.1 ∈ AS ∧ (dt F_1.1) F_1.1 = 1 ∧ ⇑F_1.1 = ⇑F.1
    exact ⟨F, hF, (AS_iff _).2 h.2.2.1, by simpa only [dt_apply, pow_two] using h.2.2.2, rfl⟩
  have low : Eg 0 ∈ lowerBounds (Mol.energy '' {ψ | Mol.IsState ψ}) := by
    rintro _ ⟨ψ, h, rfl⟩; obtain ⟨F, hF, aF, n1, rfl⟩ := st h
    --> F : JS;  hF : F ∈ CS;  aF : F.1 ∈ AS;  n1 : (dt F.1) F.1 = 1;  h : ⇑F.1 ∈ {ψ | Mol.IsState ψ}
    --> ⊢ Eg 0 ≤ Mol.energy ⇑F.1
    obtain ⟨O, aO, eF, zO⟩ := ok.split aF
    --> O : NS;  aO : O ∈ AS;  eF : F.1 = O + lc d.K (fun t => (dt (D t).1) F.1) fun t => (D t).1
    --> zO : ∀ t ∈ range d.K, (dt (D t).1) O = 0
    have f := ok.forms aO zO _ eF
    --> f : (dt F.1) F.1 = (dt O) O + ∑ t ∈ range d.K, (dt (D t).1) F.1 * (dt (D t).1) F.1 ∧ ∀ s < 2, d.De s * (dt O) O + ∑ t ∈ range d.K, (dt (D t).1) F.1 * ((dt (D t).1) F.1 * d.X s t) ≤ (dt F.1) ((Xo s) F.1)
    have (s : ℕ) (h : s < 2) : d.El s - 1 ≤ en F F + d.lam s * dt F.1 (Aop F.1) := by
      have a := ok.lb s h F hF aF; rw [n1] at a
      --> a : d.El s * 1 ≤ (en F) F + d.lam s * (dt F.1) (Aop F.1) - (dt F.1) ((Xo s) F.1)
      have : -∑ t ∈ range d.K, dt (D t).1 F.1 * dt (D t).1 F.1 ≤ ∑ t ∈ range d.K, dt (D t).1 F.1 * (dt (D t).1 F.1 * d.X s t) := by
        rw [← sum_neg_distrib]; /-> ⊢ ∑ x ∈ range d.K, -((dt (D x).1) F.1 * (dt (D x).1) F.1) ≤ … -/ exact sum_le_sum fun t ht => by linarith [mul_le_mul_of_nonneg_left ((x0 s h).2 t (mem_range.1 ht)) (mul_self_nonneg (dt (D t).1 F.1))]
      linarith [f.1, f.2 s h, dt_nn O, mul_nonneg (x0 s h).1 (dt_nn O)]
    rw [en_energy hF]; rcases le_total (dt F.1 (Aop F.1)) 0 with h | h
    --> h : (dt F.1) (Aop F.1) ≤ 0  ⊢ Eg 0 ≤ (en F) F
    · linarith [this 0 (by omega), mul_nonpos_of_nonneg_of_nonpos l0.le h]
    --> h : 0 ≤ (dt F.1) (Aop F.1)  ⊢ Eg 0 ≤ (en F) F
    · linarith [this 1 (by omega), mul_nonpos_of_nonpos_of_nonneg l1.le h]
  have pos {E} (h : E ∈ lowerBounds (Mol.energy '' {ψ | Mol.IsState ψ})) : ∀ F ∈ CS, F.1 ∈ AS → E * dt F.1 F.1 ≤ en F F := by
    have := cutoff (DCo.smul_mem (-E) DCo_id) fun F hF aF cp => by
      --> F : JS;  hF : F ∈ CS;  aF : F.1 ∈ AS;  cp : HasCompactSupport ⇑F.1
      --> ⊢ 0 ≤ (en F) F + (dt F.1) ((-E • LinearMap.id) F.1)
      rcases (dt_nn F.1).eq_or_lt with z | z
      --> z : 0 = (dt F.1) F.1
      · rw [dt_apply, eq_comm, MeasureTheory.integral_eq_zero_iff_of_nonneg (fun _ => mul_self_nonneg _) (dt_int _ _)] at z
        --> z : (fun x => F.1 x * F.1 x) =ᵐ[volume] 0
        have : F.1 = 0 := by ext x; /-> x : Cfg  ⊢ F.1 x = 0 x -/ exact mul_self_eq_zero.1 (congrFun (((F.1.cont.mul F.1.cont).ae_eq_iff_eq _ continuous_const).1 z) x)
        simpa [this] using ok.lb 0 (by omega) F hF aF
      --> z : 0 < (dt F.1) F.1
      obtain ⟨r, hr⟩ : ∃ r : ℝ, r * (r * dt F.1 F.1) = 1 := ⟨√(dt F.1 F.1)⁻¹, by rw [← mul_assoc, Real.mul_self_sqrt (by positivity)]; /-> ⊢ ((dt F.1) F.1)⁻¹ * (dt F.1) F.1 = 1 -/ field_simp⟩
      have := h ⟨(r • F).1, ⟨(CS.smul_mem r hF).1, cp.mul_left (f := fun _ => r), (AS_iff _).1 (AS.smul_mem r aF), by simp only [pow_two, ← dt_apply]; simpa using hr⟩, en_energy (CS.smul_mem r hF)⟩
      --> this : E ≤ (en (r • F)) (r • F)
      simp at this ⊢; /-> this : E ≤ r * (r * (en F) F)  ⊢ E * (dt F.1) F.1 ≤ (en F) F -/ linear_combination mul_le_mul_of_nonneg_right this z.le + en F F * hr
    --> this : ∀ F ∈ CS, F.1 ∈ AS → 0 ≤ (en F) F + (dt F.1) ((-E • LinearMap.id) F.1)
    intro F hF aF; /-> F : JS;  hF : F ∈ CS;  aF : F.1 ∈ AS -/ simpa using this F hF aF
  have upp {E} (h : E ∈ lowerBounds (Mol.energy '' {ψ | Mol.IsState ψ})) : E < Eg nE := by
    have := pos h (lc d.K (d.V 0) D) (lc_mem ok.cs _ _) (by rw [lc_fst]; /-> ⊢ (lc d.K (d.V 0) fun t => (D t).1) ∈ AS -/ exact lc_mem ok.as _ _)
    --> this : E * (dt (lc d.K (d.V 0) D).1) (lc d.K (d.V 0) D).1 ≤ (en (lc d.K (d.V 0) D)) (lc d.K (d.V 0) D)
    rw [← ok.hv, (ok.forms (zero_mem _) (by simp) (d.V 0) (F := (lc d.K (d.V 0) D).1) (by rw [lc_fst, zero_add])).1, map_zero, zero_add] at this
    --> this : E * ∑ t ∈ range d.K, d.V 0 t * d.V 0 t ≤ d.HV 0 0
    exact lt_of_mul_lt_mul_right (this.trans_lt e2) (sum_nonneg fun _ _ => mul_self_nonneg _)
  have ne : (Mol.energy '' {ψ | Mol.IsState ψ}).Nonempty := by
    by_contra h; /-> h : ¬(Mol.energy '' {ψ | Mol.IsState ψ}).Nonempty  ⊢ False -/ exact lt_irrefl _ (upp fun _ a => (h ⟨_, a⟩).elim)
  have g : Mol.groundEnergy ∈ lowerBounds (Mol.energy '' {ψ | Mol.IsState ψ}) := fun _ h => csInf_le ⟨_, low⟩ h
  have key (ψ) (h : Mol.IsState ψ) (e : Mol.energy ψ ≤ Mol.groundEnergy + 1e-12) : lo ≤ autocorrelation sv ψ ∧ autocorrelation sv ψ ≤ hi := by
    obtain ⟨F, hF, aF, n1, rfl⟩ := st h
    --> F : JS;  hF : F ∈ CS;  aF : F.1 ∈ AS;  n1 : (dt F.1) F.1 = 1;  h : Mol.IsState ⇑F.1
    --> e : Mol.energy ⇑F.1 ≤ Mol.groundEnergy + 1e-12
    --> ⊢ lo ≤ autocorrelation sv ⇑F.1 ∧ autocorrelation sv ⇑F.1 ≤ hi
    rw [Aop_auto]; rw [en_energy hF] at e; clear h
    --> e : (en F) F ≤ Mol.groundEnergy + 1e-12  ⊢ lo ≤ (dt F.1) (Aop F.1) ∧ (dt F.1) (Aop F.1) ≤ hi
    obtain ⟨G, hG, aG, n1, e, p, q⟩ : ∃ G ∈ CS, G.1 ∈ AS ∧ dt G.1 G.1 = 1 ∧ en G G ≤ Mol.groundEnergy + 1e-12 ∧ 0 ≤ dt (D 0).1 G.1 ∧ dt F.1 (Aop F.1) = dt G.1 (Aop G.1) :=
      (le_total 0 (dt (D 0).1 F.1)).elim (fun h => ⟨F, hF, aF, n1, e, h, rfl⟩) fun h => ⟨-F, neg_mem hF, neg_mem aF, by simpa, by simpa, by simpa, by simp⟩
    obtain ⟨O, aO, eF, zO⟩ := ok.split aG
    --> O : NS;  aO : O ∈ AS;  eF : G.1 = O + lc d.K (fun t => (dt (D t).1) G.1) fun t => (D t).1
    --> zO : ∀ t ∈ range d.K, (dt (D t).1) O = 0
    obtain ⟨i, hi, bi⟩ := locate' Eg e0 (le_csInf ne low) (upp g).le
    --> hh : hi✝ < hi'
    --> C : ∀ i < nE, ∀ j < nC, ∀ k < nP, … ∧ ∃ w z ta ro, d.Cert (-1) hi✝ w z ta ro (cb j k) (cb (j + 1) (k + 1)) (Eg i) (Eg (i + 1))
    --> i : ℕ;  hi : i < nE
    --> bi : Eg i ≤ sInf (Mol.energy '' {ψ | Mol.IsState ψ}) ∧ sInf (Mol.energy '' {ψ | Mol.IsState ψ}) ≤ Eg (i + 1)
    --> ⊢ lo ≤ (dt F.1) (Aop F.1) ∧ (dt F.1) (Aop F.1) ≤ hi✝
    have bd (t : ℕ) (h : t < 2) : -1 ≤ dt (D t).1 G.1 ∧ dt (D t).1 G.1 ≤ 1 := abs_le.1 (abs_le_one_iff_mul_self_le_one.2 (by
      --> t : ℕ;  h : t < 2  ⊢ (dt (D t).1) G.1 * (dt (D t).1) G.1 ≤ 1
      linarith [(ok.forms aO zO _ eF).1, dt_nn O, single_le_sum (fun t _ => mul_self_nonneg (dt (D t).1 G.1)) (mem_range.2 (h.trans_le ok.K0))]))
    obtain ⟨j, hj, b0⟩ := locate' cg c0 (c1.trans p) ((bd 0 (by omega)).2.trans c2)
    --> j : ℕ;  hj : j < nC;  b0 : cg j ≤ (dt (D 0).1) G.1 ∧ (dt (D 0).1) G.1 ≤ cg (j + 1)
    obtain ⟨n, hn, b1⟩ := locate' pg p0 (p1.1.trans (bd 1 (by omega)).1) ((bd 1 (by omega)).2.trans p1.2)
    --> n : ℕ;  hn : n < nP;  b1 : pg n ≤ (dt (D 1).1) G.1 ∧ (dt (D 1).1) G.1 ≤ pg (n + 1)
    have bj (t : ℕ) (h : t < 2) : cb j n t ≤ dt (D t).1 G.1 ∧ dt (D t).1 G.1 ≤ cb (j + 1) (n + 1) t := by rw [hb, hb]; interval_cases t; /-> h : 0 < 2  ⊢ (if 0 = 0 then cg j else pg n) ≤ (dt (D 0).1) G.1 ∧ (dt (D 0).1) G.1 ≤ if 0 = 0 then cg (j + 1) else pg (n + 1) -/ exacts [b0, b1]
    have k {sn B} : (∃ w z ta ro, d.Cert sn B w z ta ro (cb j n) (cb (j + 1) (n + 1)) (Eg i) (Eg (i + 1))) → ∃ l, 0 < sn * l ∧ 0 ≤ l * (dt G.1 (Aop G.1) - B) :=
      fun ⟨w, z, ta, ro, w0, w1, t0, r0, s, dp, h1, h2⟩ => ⟨_, s, by linarith [ok.cell (pos g) hG aG n1 e w0 w1 t0 r0 bj bi dp h1 h2]⟩
    obtain ⟨l, a, b⟩ := k (C i hi j hj n hn).1; obtain ⟨l', a', b'⟩ := k (C i hi j hj n hn).2
    --> l : ℝ;  a : 0 < 1 * l;  b : 0 ≤ l * ((dt G.1) (Aop G.1) - lo);  l' : ℝ;  a' : 0 < -1 * l'
    --> b' : 0 ≤ l' * ((dt G.1) (Aop G.1) - hi✝)
    rw [q]; clear * - a b a' b'; /-> hi : ℝ;  b' : 0 ≤ l' * ((dt G.1) (Aop G.1) - hi)  ⊢ lo ≤ (dt G.1) (Aop G.1) ∧ (dt G.1) (Aop G.1) ≤ hi -/ constructor <;> nlinarith
  have m : lo ∈ {a | ∃ ε > 0, ∀ ψ, Mol.IsState ψ → Mol.energy ψ ≤ Mol.groundEnergy + ε → a ≤ autocorrelation sv ψ} := ⟨1e-12, by norm_num, fun ψ h e => (key ψ h e).1⟩
  have u : hi ∈ upperBounds {a | ∃ ε > 0, ∀ ψ, Mol.IsState ψ → Mol.energy ψ ≤ Mol.groundEnergy + ε → a ≤ autocorrelation sv ψ} := fun a ⟨ε, e0, h⟩ => by
    --> a : ℝ
    --> x✝ : a ∈ {a | ∃ ε > 0, ∀ (ψ : (Fin 5 → Space) → ℝ), Mol.IsState ψ → Mol.energy ψ ≤ Mol.groundEnergy + ε → a ≤ autocorrelation sv ψ}
    --> ε : ℝ;  e0 : ε > 0
    --> h : ∀ (ψ : (Fin 5 → Space) → ℝ), Mol.IsState ψ → Mol.energy ψ ≤ Mol.groundEnergy + ε → a ≤ autocorrelation sv ψ
    --> ⊢ a ≤ hi
    obtain ⟨_, ⟨ψ, s, rfl⟩, l⟩ := Real.lt_sInf_add_pos ne (lt_min e0 (by norm_num : (0:ℝ) < 1e-12))
    --> ψ : (Fin 5 → Space) → ℝ;  s : ψ ∈ {ψ | Mol.IsState ψ}
    --> l : Mol.energy ψ < sInf (Mol.energy '' {ψ | Mol.IsState ψ}) + min ε 1e-12
    exact (h ψ s (l.le.trans (add_le_add le_rfl (min_le_left _ _)))).trans (key ψ s (l.le.trans (add_le_add le_rfl (min_le_right _ _)))).2
  exact ⟨le_csSup ⟨_, u⟩ m, not_le.2 ((csSup_le ⟨_, m⟩ u).trans_lt hh)⟩
end
end W
end
noncomputable section
namespace W
open Finset Real
open scoped TensorProduct FourierTransform
lemma inv_gm : Inv gm := fun f g => by
  --> ⊢ (gm (rf f)) (rf g) = (gm f) g
  have (f : Sw) (x : Space) : ft (rf f) x = ft f (Rz x) := Real.fourier_comp_linearIsometry Rz (fun y => (f y : ℂ)) x
  rw [gm_apply, gm_apply, ← Rz_int]; /-> ⊢ ∫ (x : Space), 1 / (2 * π ^ 2 * ‖Rz x‖ ^ 2) * (ip (rf f) (rf g)) (Rz x) = ∫ (x : Space), 1 / (2 * π ^ 2 * ‖x‖ ^ 2) * (ip f g) x -/ simp only [ip_apply, this, Rz_Rz, Rz.norm_map]
lemma gm_Cs (f g) : gm (Cs f) g = gm f (Cs g) := by
  have (f : Sw) (x : Space) : ft (Cs f) x = (cos (2 * π * inner ℝ sv x) : ℝ) * ft f x := by
    simp [Cs_apply, ft_sh, Complex.cos]; /-> ⊢ 2⁻¹ * (Complex.exp (-(2 * ↑π * ↑(inner ℝ sv x) * Complex.I)) * (ft f) x) + 2⁻¹ * (Complex.exp (2 * ↑π * ↑(inner ℝ sv x) * Complex.I) * (ft f) x) = (Complex.exp (2 * ↑π * ↑(inner ℝ sv x) * Complex.I) + Complex.exp (-(2 * ↑π * ↑(inner ℝ sv x) * Complex.I))) / 2 * (ft f) x -/ ring
  simp only [gm_apply, ip_apply, this, Complex.re_ofReal_mul, Complex.im_ofReal_mul]; congr 1; ext; /-> x✝ : Space  ⊢ 1 / (2 * π ^ 2 * ‖x✝‖ ^ 2) * (cos (2 * π * inner ℝ sv x✝) * ((ft f) x✝).re * ((ft g) x✝).re + cos (2 * π * inner ℝ sv x✝) * ((ft f) x✝).im * ((ft g) x✝).im) = 1 / (2 * π ^ 2 * ‖x✝‖ ^ 2) * (((ft f) x✝).re * (cos (2 * π * inner ℝ sv x✝) * ((ft g) x✝).re) + ((ft f) x✝).im * (cos (2 * π * inner ℝ sv x✝) * ((ft g) x✝).im)) -/ ring
lemma Inv.C {K} (h : Inv K) : Inv (K.compl₂ Cs) := fun f g => by simp [rf_Cs, h _ _]
def gb (b : ℕ) (f : Sw) : Sw := if b = 0 then f else rf f
lemma Inv.two {K} (h : Inv K) (s f g) {x : ℕ → ℝ} (e : ∀ b, x b = K f (gb b g)) : 2 * (x 0 + sg s * x 1) = K (W.sm s f) (W.sm s g) := by rw [h.sm, e, e]; /-> ⊢ 2 * ((K f) (gb 0 g) + sg s * (K f) (gb 1 g)) = 2 * ((K f) g + sg s * (K f) (rf g)) -/ rfl
def pmv (s : ℕ) (x y : ℝ) : ℝ := if s = 0 then x + y else x - y
lemma pmv_eq (s x y) : pmv s x y = x + sg s * y := by unfold pmv sg; split_ifs <;> ring
lemma ifpm (s) (x y : ℝ) : (if s = 0 then x + y else x - y) = x + sg s * y := pmv_eq s x y
def Den (f : Sw) (a x y z w : ℝ) : Prop := ∃ (h : 0 < a) (c : ℝ), f = c • ga ⟨a, !₂[x, y, z], h⟩ ∧ w = c * Z a
lemma Den.gb {f a x y z w} (h : Den f a x y z w) (b) : Den (gb b f) a x y (sg b * z) w := by
  obtain ⟨h, c, rfl, e⟩ := h; refine ⟨h, c, ?_, e⟩; unfold W.gb sg; /-> h : 0 < a;  c : ℝ;  e : w = c * Z a  ⊢ (if b = 0 then c • ga { a := a, c := !₂[x, y, z], h := h } else rf (c • ga { a := a, c := !₂[x, y, z], h := h })) = c • ga { a := a, c := !₂[x, y, (if b = 0 then 1 else -1) * z], h := h } -/ split_ifs <;> simp [rf_ga, Pr.R, Rz_apply]
def sq3 (x y z : ℝ) : ℝ := x * x + y * y + z * z
lemma Den.t {f a x y z w f' a' x' y' z' w'} (h : Den f a x y z w) (k : Den f' a' x' y' z' w') :
    w * w' * kV (a * a' / (a + a')) (sq3 (x - x') (y - y') (z - z')) = tV f f' ∧ w * w' * kR (a * a' / (a + a')) (sq3 (x - x') (y - y') (z - z')) = tR f f' := by
  obtain ⟨h, c, rfl, rfl⟩ := h; obtain ⟨h', c', rfl, rfl⟩ := k
  --> h : 0 < a;  c : ℝ;  h' : 0 < a';  c' : ℝ
  --> ⊢ c * Z a * (c' * Z a') * … = (tV (c • ga { a := a, c := !₂[x, y, z], h := h })) (c' • ga { a := a', c := !₂[x', y', z'], h := h' }) ∧ c * Z a * (c' * Z a') * … = (tR (c • ga { a := a, c := !₂[x, y, z], h := h })) (c' • ga { a := a', c := !₂[x', y', z'], h := h' })
  simp only [map_smul, LinearMap.smul_apply, tV_ga, tR_ga, nsq]; simp [sq3, pow_two]; constructor <;> ring
lemma Par_mul {s t f g} (a : f ∈ Par s) (b : g ∈ Par t) : mulL f g ∈ Par (cls s t) := by
  rw [mem_Par, rf_mul, mem_Par.1 a, mem_Par.1 b, sg_cls]; /-> ⊢ (mulL (sg s • f)) (sg t • g) = (sg s * sg t) • (mulL f) g -/ simp [smul_smul, mul_comm]
lemma cls_lt {a b} (h : b < 2) : cls a b < 2 := by unfold cls; /-> ⊢ (if a = 0 then b else if b = 0 then 1 else 0) < 2 -/ split_ifs <;> omega
lemma sm_mul (s t f g) : mulL (sm s f) (sm t g) = sm (cls s t) (mulL f g) + sg t • sm (cls s t) (mulL f (rf g)) := by
  simp only [sm_apply, sg_cls, rf_mul, rf_rf, map_add, map_smul, LinearMap.add_apply, LinearMap.smul_apply]
  --> ⊢ (mulL f) g + sg s • (mulL (rf f)) g + sg t • ((mulL f) (rf g) + sg s • (mulL (rf f)) (rf g)) = (mulL f) g + (sg s * sg t) • (mulL (rf f)) (rf g) + sg t • ((mulL f) (rf g) + (sg s * sg t) • (mulL (rf f)) g)
  unfold sg; /-> ⊢ (mulL f) g + (if s = 0 then 1 else -1) • (mulL (rf f)) g + (if t = 0 then 1 else -1) • ((mulL f) (rf g) + (if s = 0 then 1 else -1) • (mulL (rf f)) (rf g)) = (mulL f) g + ((if s = 0 then 1 else -1) * if t = 0 then 1 else -1) • (mulL (rf f)) (rf g) + (if t = 0 then 1 else -1) • ((mulL f) (rf g) + ((if s = 0 then 1 else -1) * if t = 0 then 1 else -1) • (mulL (rf f)) g) -/ split_ifs <;> module
/-- A family of orbitals: contracted Gaussians, then mixed. -/
structure OS where
  G : ℕ → Sw
  (pa rl rn ul un : ℕ → ℕ)
  (rc um : ℕ → ℕ → ℝ)
  hp : ∀ k, pa k < 2
  hu : ∀ k, ∀ t < un k, pa (ul k + t) = pa k ∧ ul k + t ≤ k
def OS.raw (o : OS) (k : ℕ) : Sw := lc (o.rn k) (o.rc k) fun t => sm (o.pa k) (o.G (o.rl k + t))
def OS.f (o : OS) (k : ℕ) : Sw := lc (o.un k) (o.um k) fun t => o.raw (o.ul k + t)
lemma OS.raw_Par (o : OS) (k) : o.raw k ∈ Par (o.pa k) := lc_mem (fun _ => sm_Par _ _) _ _
lemma OS.f_Par (o : OS) (k) : o.f k ∈ Par (o.pa k) := sum_mem fun t h => Submodule.smul_mem _ _ ((o.hu k t (mem_range.1 h)).1 ▸ o.raw_Par _)
lemma OS.mk_Par (o : OS) (s k) : W.mk o.pa s o.f k ∈ Par s := by unfold W.mk; split_ifs with h; exact h ▸ o.f_Par k; /-> h : ¬o.pa k = s  ⊢ 0 ∈ Par s -/ exact zero_mem _
lemma OS.c1 (o : OS) (l : Sw →ₗ[ℝ] ℝ) (k) {x : ℕ → ℝ} (h : ∀ t, x t = l (sm (o.pa k) (o.G t))) : ∑ t ∈ range (o.rn k), o.rc k t * x (o.rl k + t) = l (o.raw k) := by simp only [h, OS.raw, lc_r]
lemma OS.c2 (o : OS) (l : Sw →ₗ[ℝ] ℝ) (k) {x : ℕ → ℝ} (h : ∀ t ≤ k, x t = l (o.raw t)) : ∑ t ∈ range (o.un k), o.um k t * x (o.ul k + t) = l (o.f k) := by
  rw [OS.f, lc_r]; /-> ⊢ ∑ t ∈ range (o.un k), o.um k t * x (o.ul k + t) = ∑ t ∈ range (o.un k), o.um k t * l (o.raw (o.ul k + t)) -/ exact sum_congr rfl fun t ht => by rw [h _ (o.hu k t (mem_range.1 ht)).2]
lemma OS.m1 (o : OS) (l : Sw →ₗ[ℝ] ℝ) (s k) {x : ℕ → ℝ} (h : ∀ t, x t = l (sm s (o.G t))) : (if o.pa k = s then ∑ t ∈ range (o.rn k), o.rc k t * x (o.rl k + t) else 0) = l (W.mk o.pa s o.raw k) := by
  unfold W.mk; split_ifs with e; exact o.c1 l k (e ▸ h); /-> e : ¬o.pa k = s  ⊢ 0 = l 0 -/ simp
lemma OS.m2 (o : OS) (l : Sw →ₗ[ℝ] ℝ) (s k) {x : ℕ → ℝ} (h : ∀ t, x t = l (W.mk o.pa s o.raw t)) : ∑ t ∈ range (o.un k), o.um k t * x (o.ul k + t) = l (W.mk o.pa s o.f k) := by
  rw [sum_congr rfl fun t ht => by rw [h, W.mk, (o.hu k t (mem_range.1 ht)).1]]; unfold W.mk; /-> ⊢ ∑ t ∈ range (o.un k), o.um k t * l (if o.pa k = s then o.raw (o.ul k + t) else 0) = l (if o.pa k = s then o.f k else 0) -/ split_ifs <;> simp [OS.f, lc_r]
lemma OS.gs (o : OS) (lo n : ℕ) {Ut S : ℕ → ℕ → ℝ} (hS : ∀ p < n, ∀ q < n, S p q = ov (o.raw (lo + p)) (o.raw (lo + q)))
    (hU : ∀ p k, Ut p k = if p < k then 0 else (if p = k then 1 else 0) - ∑ q ∈ range p, (∑ l ∈ range (q + 1), Ut q l * S p l) / (∑ l ∈ range (q + 1), Ut q l * S q l) * Ut q k)
    (pos : ∀ p < n, 0 < ∑ l ∈ range (p + 1), Ut p l * S p l)
    (h : ∀ p < n, o.ul (lo + p) = lo ∧ o.un (lo + p) = p + 1 ∧ ∀ t, o.um (lo + p) t = 1 / √(∑ l ∈ range (p + 1), Ut p l * S p l) * Ut p t) : ON n fun p => o.f (lo + p) := by
  have e {p q : ℕ} (a : p < n) (b : q < n) : ov (o.raw (lo + p)) (lc (q + 1) (Ut q) fun t => o.raw (lo + t)) = ∑ l ∈ range (q + 1), Ut q l * S p l := by
    rw [lc_r]; /-> ⊢ ∑ t ∈ range (q + 1), Ut q t * (ov (o.raw (lo + p))) (o.raw (lo + t)) = ∑ l ∈ range (q + 1), Ut q l * S p l -/ exact sum_congr rfl fun l hl => by rw [hS p a l (by rw [mem_range] at hl; /-> l : ℕ;  hl : l < q + 1  ⊢ l < n -/ omega)]
  have := gs_on (n := n) (f := fun p => o.raw (lo + p)) (g := fun q => lc (q + 1) (Ut q) fun t => o.raw (lo + t)) (fun p hp => by
    --> p : ℕ;  hp : p < n
    --> ⊢ (lc (p + 1) (Ut p) fun t => o.raw (lo + t)) = o.raw (lo + p) - ∑ q ∈ range p, ((ov (o.raw (lo + p))) (lc (q + 1) (Ut q) fun t => o.raw (lo + t)) / (ov (o.raw (lo + q))) (lc (q + 1) (Ut q) fun t => o.raw (lo + t))) • lc (q + 1) (Ut q) fun t => o.raw (lo + t)
    rw [sum_congr rfl (g := fun q => ((∑ l ∈ range (q + 1), Ut q l * S p l) / (∑ l ∈ range (q + 1), Ut q l * S q l)) • lc (p + 1) (Ut q) fun t => o.raw (lo + t)) fun q hq => by
      --> q : ℕ;  hq : q ∈ range p
      --> ⊢ (… • …) = ((∑ l ∈ range (q + 1), Ut q l * S p l) / ∑ l ∈ range (q + 1), Ut q l * S q l) • lc (p + 1) (Ut q) fun t => o.raw (lo + t)
      have hq := mem_range.1 hq
      --> hq : q < p
      rw [e hp (by omega), e (by omega) (by omega)]; congr 1
      --> ⊢ (lc (q + 1) (Ut q) fun t => o.raw (lo + t)) = lc (p + 1) (Ut q) fun t => o.raw (lo + t)
      exact sum_subset (range_mono (by omega)) fun k _ hk => by rw [hU, if_pos (by rw [mem_range] at hk; omega), zero_smul]]
    --> ⊢ … = o.raw (lo + p) - ∑ q ∈ range p, ((∑ l ∈ range (q + 1), Ut q l * S p l) / ∑ l ∈ range (q + 1), Ut q l * S q l) • lc (p + 1) (Ut q) fun t => o.raw (lo + t)
    rw [lc, sum_congr rfl fun k hk => by rw [hU, if_neg (by rw [mem_range] at hk; /-> k : ℕ;  hk : k < p + 1  ⊢ ¬p < k -/ omega)]]
    --> ⊢ ∑ k ∈ range (p + 1), ((if p = k then 1 else 0) - ∑ q ∈ range p, … * Ut q k) • o.raw (lo + k) = o.raw (lo + p) - ∑ q ∈ range p, ((∑ l ∈ range (q + 1), Ut q l * S p l) / ∑ l ∈ range (q + 1), Ut q l * S q l) • …
    simp only [sub_smul, sum_sub_distrib, lc, smul_sum, sum_smul, smul_smul]; rw [sum_comm]; simp) fun p hp => (e hp hp).symm ▸ pos p hp
  --> this : ON n fun p => (1 / √((ov (o.raw (lo + p))) (lc (p + 1) (Ut p) fun t => o.raw (lo + t)))) • lc (p + 1) (Ut p) fun t => o.raw (lo + t)
  have k {p : ℕ} (hp : p < n) : o.f (lo + p) = (1 / √(∑ l ∈ range (p + 1), Ut p l * S p l)) • lc (p + 1) (Ut p) fun t => o.raw (lo + t) := by
    simp only [OS.f, lc, h p hp, smul_sum, smul_smul]
  intro p a q b; /-> p : ℕ;  a : p < n;  q : ℕ;  b : q < n  ⊢ (ov ((fun p => o.f (lo + p)) p)) ((fun p => o.f (lo + p)) q) = if p = q then 1 else 0 -/ simpa only [k a, k b, e a a, e b b] using this p a q b
lemma OS.hon (o : OS) {n m} (a : ON n fun p => o.f (0 + p)) (b : ON m fun p => o.f (n + p)) (h : ∀ p < n + m, o.pa p = if p < n then 0 else 1) : ON (n + m) o.f := fun p hp q hq => by
  --> ⊢ (ov (o.f p)) (o.f q) = if p = q then 1 else 0
  have x := o.f_Par p; have y := o.f_Par q; rw [h _ (by omega)] at x y
  --> x : o.f p ∈ Par (if p < n then 0 else 1);  y : o.f q ∈ Par (if q < n then 0 else 1)
  split_ifs at x y with c d d
  --> c : p < n;  x : o.f p ∈ Par 0;  d : q < n;  y : o.f q ∈ Par 0
  · simpa using a p c q d
  --> c : p < n;  x : o.f p ∈ Par 0;  d : ¬q < n;  y : o.f q ∈ Par 1
  · rw [(inv_ov.z x y).1, if_neg (by omega)]
  --> c : ¬p < n;  x : o.f p ∈ Par 1;  d : q < n;  y : o.f q ∈ Par 0
  · rw [(inv_ov.z y x).2, if_neg (by omega)]
  --> c : ¬p < n;  x : o.f p ∈ Par 1;  d : ¬q < n;  y : o.f q ∈ Par 1
  · obtain ⟨p, rfl⟩ := Nat.exists_eq_add_of_le (not_lt.1 c); obtain ⟨q, rfl⟩ := Nat.exists_eq_add_of_le (not_lt.1 d)
    --> hp : n + p < n + m;  c : ¬n + p < n;  x : o.f (n + p) ∈ Par 1;  hq : n + q < n + m;  d : ¬n + q < n
    --> y : o.f (n + q) ∈ Par 1  ⊢ (ov (o.f (n + p))) (o.f (n + q)) = if n + p = n + q then 1 else 0
    simpa using b p (by omega) q (by omega)
lemma OS.ov2 (o : OS) (k l) : ov (W.mk o.pa 0 o.f k) (W.mk o.pa 0 o.f l) + ov (W.mk o.pa 1 o.f k) (W.mk o.pa 1 o.f l) = ov (o.f k) (o.f l) := by
  have x := o.f_Par k; have y := o.f_Par l; have := o.hp k; have := o.hp l
  --> x : o.f k ∈ Par (o.pa k);  y : o.f l ∈ Par (o.pa l);  this✝ : o.pa k < 2;  this : o.pa l < 2
  unfold W.mk; interval_cases o.pa k <;> interval_cases o.pa l <;> simp
  --> x : o.f k ∈ Par 0;  this✝ : 0 < 2;  y : o.f l ∈ Par 1;  this : 1 < 2  ⊢ 0 = (ov (o.f k)) (o.f l)
  exacts [(inv_ov.z x y).1.symm, (inv_ov.z y x).2.symm]
def ssN (pos : ℕ → ℕ → ℕ → ℕ) (x : ℕ → ℝ) (s t k l : ℕ) : ℝ := pmv (if l ≤ k then t else s) (x (pos k l 0)) (x (pos k l 1))
def PSet (G : ℕ → Sw) (n : ℕ) (D : ℕ → Sw) (pos : ℕ → ℕ → ℕ → ℕ) : Prop := ∀ k < n, ∀ l < n, ∀ b < 2, D (pos k l b) = mulL (G (max k l)) (gb b (G (min k l)))
lemma PSet.mk' {G : ℕ → Sw} {n nin pos} {dk dl db : ℕ → ℕ} (z : ∀ l < nin, rf (G l) = G l)
    (h : ∀ k < n, ∀ l < n, ∀ b < 2, dk (pos k l b) = max k l ∧ dl (pos k l b) = min k l ∧ (db (pos k l b) = b ∨ min k l < nin)) : PSet G n (fun d => mulL (G (dk d)) (gb (db d) (G (dl d)))) pos := fun k hk l hl b hb => by
  --> ⊢ (fun d => (mulL (G (dk d))) (gb (db d) (G (dl d)))) (pos k l b) = (mulL (G (max k l))) (gb b (G (min k l)))
  obtain ⟨x, y, e | e⟩ := h k hk l hl b hb
  --> x : dk (pos k l b) = max k l;  y : dl (pos k l b) = min k l;  e : db (pos k l b) = b
  simp only [x, y, e]; /-> x : dk (pos k l b) = max k l;  y : dl (pos k l b) = min k l;  e : min k l < nin -/ simp only [x, y, gb, z _ e, ite_self]
lemma OS.t1 (o : OS) {n D pos} (P : PSet o.G n D pos) (L : Sw →ₗ[ℝ] ℝ) {s k q} (hk : k < n) (hq : o.rl q + o.rn q ≤ n) {x : ℕ → ℝ} (h : ∀ d, x d = L (sm (cls s (o.pa q)) (D d))) :
    ∑ t ∈ range (o.rn q), o.rc q t * ssN pos x s (o.pa q) k (o.rl q + t) = L (mulL (sm s (o.G k)) (o.raw q)) := by
  rw [← LinearMap.comp_apply L, OS.raw, lc_r]; refine sum_congr rfl fun t ht => congrArg _ ?_
  --> t : ℕ;  ht : t ∈ range (o.rn q)
  --> ⊢ ssN pos x s (o.pa q) k (o.rl q + t) = (L ∘ₗ mulL ((sm s) (o.G k))) ((sm (o.pa q)) (o.G (o.rl q + t)))
  have hl : o.rl q + t < n := by rw [mem_range] at ht; /-> ht : t < o.rn q -/ omega
  generalize o.rl q + t = l at *
  --> l : ℕ;  hl : l < n  ⊢ ssN pos x s (o.pa q) k l = (L ∘ₗ mulL ((sm s) (o.G k))) ((sm (o.pa q)) (o.G l))
  rw [ssN, pmv_eq, h, h, P k hk l hl 0 (by omega), P k hk l hl 1 (by omega), LinearMap.comp_apply]; split_ifs with e
  --> e : l ≤ k
  --> ⊢ L ((sm (cls s (o.pa q))) ((mulL (o.G (max k l))) (gb 0 (o.G (min k l))))) + sg (o.pa q) * L ((sm (cls s (o.pa q))) ((mulL (o.G (max k l))) (gb 1 (o.G (min k l))))) = L ((mulL ((sm s) (o.G k))) ((sm (o.pa q)) (o.G l)))
  · rw [sm_mul]; /-> ⊢ … = L ((sm (cls s (o.pa q))) ((mulL (o.G k)) (o.G l)) + sg (o.pa q) • (sm (cls s (o.pa q))) ((mulL (o.G k)) (rf (o.G l)))) -/ simp [e, gb]
  --> e : ¬l ≤ k
  --> ⊢ L ((sm (cls s (o.pa q))) ((mulL (o.G (max k l))) (gb 0 (o.G (min k l))))) + sg s * L ((sm (cls s (o.pa q))) ((mulL (o.G (max k l))) (gb 1 (o.G (min k l))))) = L ((mulL ((sm s) (o.G k))) ((sm (o.pa q)) (o.G l)))
  · rw [mulL_comm (sm _ _), sm_mul]; simp [(not_le.1 e).le, gb, sm_apply, sg_cls, mul_comm]; /-> ⊢ sg s * (L ((mulL (o.G l)) (rf (o.G k))) + sg s * sg (o.pa q) * L (rf ((mulL (o.G l)) (rf (o.G k))))) = sg s * L ((mulL (o.G l)) (rf (o.G k))) + sg s * (sg s * sg (o.pa q) * L (rf ((mulL (o.G l)) (rf (o.G k))))) -/ ring
def OS.Rg (o : OS) (n nin M0 M : ℕ) : Prop := ∀ p < M, o.rl p + o.rn p = n ∧ o.pa p = (if p < M0 then 0 else 1) ∧ o.rl p = if p < M0 then 0 else nin
lemma OS.t2 (o : OS) {n nin M0 M D pos} (P : PSet o.G n D pos) (R : o.Rg n nin M0 M) (L : Sw →ₗ[ℝ] ℝ) {p q} (hq : p ≤ q ∧ q < M) {x : ℕ → ℝ} (h : ∀ d, x d = L (sm (cls (o.pa p) (o.pa q)) (D d)))
    {T : ℕ → ℕ → ℕ → ℝ} (hT : ∀ k, T (o.pa p) q k = ∑ t ∈ range (o.rn q), o.rc q t * ssN pos x (o.pa p) (o.pa q) k (o.rl q + t)) :
    (if p < M0 then ∑ t ∈ range (o.rn p), o.rc p t * T 0 q t else ∑ t ∈ range (o.rn p), o.rc p t * T 1 (M0 + (q - M0)) (nin + t)) = L (mulL (o.raw p) (o.raw q)) := by
  obtain ⟨a, b, c⟩ := R p (by omega)
  --> a : o.rl p + o.rn p = n;  b : o.pa p = if p < M0 then 0 else 1
  --> c : o.rl p = if p < M0 then 0 else nin
  refine Eq.trans (b := ∑ t ∈ range (o.rn p), o.rc p t * T (o.pa p) q (o.rl p + t)) ?_ ?_
  --> ⊢ … = ∑ t ∈ range (o.rn p), o.rc p t * T (o.pa p) q (o.rl p + t)
  · rw [b, c]; split_ifs; simp; /-> h✝ : ¬p < M0  ⊢ … = ∑ x ∈ range (o.rn p), o.rc p x * T 1 q (nin + x) -/ rw [Nat.add_sub_cancel' (by omega)]
  --> ⊢ ∑ t ∈ range (o.rn p), o.rc p t * T (o.pa p) q (o.rl p + t) = L ((mulL (o.raw p)) (o.raw q))
  refine Eq.trans ?_ (lc_r (L.comp (mulL.flip (o.raw q))) _ _ _).symm
  --> ⊢ … = ∑ t ∈ range (o.rn p), o.rc p t * (L ∘ₗ mulL.flip (o.raw q)) ((sm (o.pa p)) (o.G (o.rl p + t)))
  exact sum_congr rfl fun t ht => by rw [hT, o.t1 P L (by rw [mem_range] at ht; omega) (R q hq.2).1.le h]; /-> t : ℕ;  ht : t ∈ range (o.rn p)  ⊢ o.rc p t * L ((mulL ((sm (o.pa p)) (o.G (o.rl p + t)))) (o.raw q)) = … -/ rfl
def PP (M : ℕ) (pp pq : ℕ → ℕ) (ps : ℕ → ℕ → ℕ) : Prop := ∀ p < M, ∀ q < M, pp (ps p q) = min p q ∧ pq (ps p q) = max p q
lemma PP.look {M pp pq ps} (h : PP M pp pq ps) (f : ℕ → Sw) (L : Sw → ℝ) {x : ℕ → ℝ} (e : ∀ r, pp r ≤ pq r ∧ pq r < M → x r = L (mulL (f (pp r)) (f (pq r)))) {p q} (a : p < M) (b : q < M) :
    x (ps p q) = L (mulL (f p) (f q)) := by
  have := h p a q b; rw [e _ (by omega), this.1, this.2]; /-> this : pp (ps p q) = min p q ∧ pq (ps p q) = max p q  ⊢ L ((mulL (f (min p q))) (f (max p q))) = L ((mulL (f p)) (f q)) -/ rcases le_total p q with h | h <;> simp [h, mulL_comm (f q)]
lemma OS.mix (o : OS) {M pp pq ps} (h : PP M pp pq ps) (L : Sw →ₗ[ℝ] ℝ) {x : ℕ → ℝ} (e : ∀ r, pp r ≤ pq r ∧ pq r < M → x r = L (mulL (o.raw (pp r)) (o.raw (pq r)))) {p q} (a : p ≤ q ∧ q < M) :
    ∑ t ∈ range (o.un p), o.um p t * ∑ u ∈ range (o.un q), o.um q u * x (ps (o.ul p + t) (o.ul q + u)) = L (mulL (o.f p) (o.f q)) :=
  o.c2 (L.comp (mulL.flip (o.f q))) p (x := fun t => ∑ u ∈ range (o.un q), o.um q u * x (ps t (o.ul q + u))) fun t ht =>
    o.c2 (L.comp (mulL (o.raw t))) q (x := fun u => x (ps t u)) fun u hu => h.look o.raw L e (by omega) (by omega)
lemma Inv.left {K} (h : Inv K) {s g} (a : g ∈ Par s) (f) : K g (W.sm s f) = 2 * K g f := by
  have := h g f; rw [mem_Par.1 a] at this; simp [sm_apply] at this ⊢; /-> this : sg s * (K g) (rf f) = (K g) f  ⊢ (K g) f + sg s * (K g) (rf f) = 2 * (K g) f -/ linarith
lemma Inv.ne {K} (h : Inv K) {s t f g} (a : f ∈ Par s) (b : g ∈ Par t) (c : s < 2) (d : t < 2) (e : ¬t = s) : 0 = K f g := by
  interval_cases s <;> interval_cases t
  --> a : f ∈ Par 0;  c : 0 < 2;  b : g ∈ Par 0;  d : 0 < 2;  e : ¬0 = 0
  exacts [(e rfl).elim, (h.z a b).1.symm, (h.z b a).2.symm, (e rfl).elim]
lemma Inv.gb {K} (h : Inv K) (sy : ∀ f g, K f g = K g f) (b f g) : K f (W.gb b g) = K g (W.gb b f) := by
  unfold W.gb; split_ifs; exact sy _ _; /-> h✝ : ¬b = 0  ⊢ (K f) (rf g) = (K g) (rf f) -/ rw [← h, rf_rf, sy]
lemma sym_look {f S : ℕ → ℕ → ℝ} (e : ∀ i k, f i k = S i k) (sy : ∀ i k, S i k = S k i) (i k a b : ℕ) (c : Prop) [Decidable c] :
    (if c ∧ a = k then f i a else if b = i then f k b else f i k) = S i k := by
  split_ifs with h h; rw [h.2, e]; rw [h, e, sy]; /-> h✝ : ¬(c ∧ a = k);  h : ¬b = i  ⊢ f i k = S i k -/ exact e _ _
lemma memo (f : ℕ → ℝ) (a k : ℕ) : (if a = k then f a else f k) = f k := by split_ifs with h; rw [h]; /-> h : ¬a = k  ⊢ f k = f k -/ rfl
lemma cat_map (l : Sw →ₗ[ℝ] ℝ) (n) (f g : ℕ → Sw) (i) : l (cat n f g i) = if i < n then l (f i) else l (g (i - n)) := apply_ite _ _ _ _
def tg (f : Sw) : Gem := sm 0 f ⊗ₜ sm 0 f + sm 1 f ⊗ₜ sm 1 f
lemma tg_eq (f) : tg f = (2:ℝ) • (f ⊗ₜ f + rf2 (f ⊗ₜ f)) := by
  simp [tg, sm_apply, sg, TensorProduct.add_tmul, TensorProduct.tmul_add, TensorProduct.neg_tmul, TensorProduct.tmul_neg]; /-> ⊢ f ⊗ₜ[ℝ] f + rf f ⊗ₜ[ℝ] f + (f ⊗ₜ[ℝ] rf f + rf f ⊗ₜ[ℝ] rf f) + (f ⊗ₜ[ℝ] f + -rf f ⊗ₜ[ℝ] f + (rf f ⊗ₜ[ℝ] rf f + -f ⊗ₜ[ℝ] rf f)) = 2 • f ⊗ₜ[ℝ] f + 2 • rf f ⊗ₜ[ℝ] rf f -/ module
lemma tg_Cl (f) : tg f ∈ Cl 0 0 := by simp [mem_Cl, tg_eq, sg, add_comm]
lemma RG_tg (f) {G} (h : G ∈ Cl 0 0) : RG (tg f) G = 4 * RG (f ⊗ₜ f) G := by
  have := (RG_inv (f ⊗ₜ f) G).2; rw [(mem_Cl.1 h).2] at this; simp [sg, tg_eq] at this ⊢; /-> this : (RG (rf f ⊗ₜ[ℝ] rf f)) G = (RG (f ⊗ₜ[ℝ] f)) G  ⊢ 2 * (RG (f ⊗ₜ[ℝ] f)) G + 2 * (RG (rf f ⊗ₜ[ℝ] rf f)) G = 4 * (RG (f ⊗ₜ[ℝ] f)) G -/ linarith
lemma RG_pb (χ s p q a b) : RG (pb χ s p q a) (pb χ s p q b) = 2 * (tR (mulL (χ (p a)) (χ (p b))) (mulL (χ (q a)) (χ (q b))) + sg s * tR (mulL (χ (p a)) (χ (q b))) (mulL (χ (q a)) (χ (p b)))) := by
  simp only [pb, map_add, map_smul, LinearMap.add_apply, LinearMap.smul_apply, RG_tmul, smul_eq_mul, tR_symm (mulL (χ (q a)) _)]; unfold sg; /-> ⊢ … + (if s = 0 then 1 else -1) * … + (if s = 0 then 1 else -1) * ((tR ((mulL (χ (p a))) (χ (q b)))) ((mulL (χ (q a))) (χ (p b))) + (if s = 0 then 1 else -1) * (tR ((mulL (χ (p a))) (χ (p b)))) ((mulL (χ (q a))) (χ (q b)))) = 2 * ((tR ((mulL (χ (p a))) (χ (p b)))) ((mulL (χ (q a))) (χ (q b))) + (if s = 0 then 1 else -1) * (tR ((mulL (χ (p a))) (χ (q b)))) ((mulL (χ (q a))) (χ (p b)))) -/ split_ifs <;> ring
lemma PS.of {n} {A B : ℕ → ℕ → ℝ} (h : PS (range n) A) (e : ∀ i j, A i j = B i j) : PS (range n) B := (funext₂ e : A = B) ▸ h
set_option maxHeartbeats 1000000 in
lemma gridU {n} (P : ℕ → Pr) (w : ℕ → ℝ) {th ka c Rb : ℝ} (x : Fin 3 → ℕ → ℝ) (N : Fin 3 → ℕ) {hx hy hz hm lx ly lz lm h' l' : ℕ → ℕ → ℕ} (hc : 0 ≤ c) (hw : ∀ k, 0 ≤ w k) (hN : ∀ d, 0 < N d)
    (A : ∀ k < n, Ax (x 0) (N 0) (w k * 1048576) (P k).a ((P k).c 0) (hx k) (l' k) ∧ Ax (x 0) (N 0) (w k * (P k).a * 1048576) (P k).a ((P k).c 0) (h' k) (lx k) ∧
      Ax (x 1) (N 1) 1048576 (P k).a ((P k).c 1) (hy k) (ly k) ∧ Ax (x 2) (N 2) 1048576 (P k).a ((P k).c 2) (hz k) (lz k) ∧ Ax (x 2) (N 2) 1048576 (P k).a (-(P k).c 2) (hm k) (lm k))
    (B : ∀ k < n, ∀ d, x d 0 ≤ (P k).c d ∧ (P k).c d ≤ x d (N d)) (z0 : x 2 0 = 0) (R0 : 0 < Rb) (R1 : 6 * c ≤ ka * Rb)
    (C : ∀ e d, nc e d + Rb ≤ x d (N d) ∧ (d = 2 ∨ x d 0 + Rb ≤ nc e d))
    (U : ∀ i < N 0 + 1, ∀ j < N 1 + 1, ∀ l < N 2 + 1, ((∑ k ∈ range n, hx k i * hy k j * (hz k l + hm k l) : ℕ) : ℝ) ≤ th * 1048576 ^ 3) (y : Space) :
    ∑ k ∈ range n, w k * (ga (P k) y + ga (P k).R y) ≤ th := …  -- left out, as it's much like another proof
set_option maxHeartbeats 1000000 in
lemma gridL {n} (P : ℕ → Pr) (w : ℕ → ℝ) {th ka c Rb : ℝ} (x : Fin 3 → ℕ → ℝ) (N : Fin 3 → ℕ) {hx hy hz hm lx ly lz lm h' l' : ℕ → ℕ → ℕ} (hc : 0 ≤ c) (hw : ∀ k, 0 ≤ w k) (hN : ∀ d, 0 < N d)
    (A : ∀ k < n, Ax (x 0) (N 0) (w k * 65536) (P k).a ((P k).c 0) (hx k) (l' k) ∧ Ax (x 0) (N 0) (w k * (P k).a * 65536) (P k).a ((P k).c 0) (h' k) (lx k) ∧
      Ax (x 1) (N 1) 65536 (P k).a ((P k).c 1) (hy k) (ly k) ∧ Ax (x 2) (N 2) 65536 (P k).a ((P k).c 2) (hz k) (lz k) ∧ Ax (x 2) (N 2) 65536 (P k).a (-(P k).c 2) (hm k) (lm k))
    (B : ∀ k < n, ∀ d, x d 0 ≤ (P k).c d ∧ (P k).c d ≤ x d (N d)) (z0 : x 2 0 = 0) (R0 : 0 < Rb) (R1 : 6 * c ≤ ka * Rb)
    (C : ∀ e d, nc e d + Rb ≤ x d (N d) ∧ (d = 2 ∨ x d 0 + Rb ≤ nc e d))
    (U : ∀ i < N 0 + 1, ∀ j < N 1 + 1, ∀ l < N 2 + 1, 
      PL (c * 65536 ^ 3) (ka * 65536 ^ 3 + (∑ k ∈ range n, lx k i * ly k j * (lz k l + lm k l) : ℕ)) fun e => rho (x 0) (nc e 0) i + rho (x 1) (nc e 1) j + (rho (x 2) (nc e 2) l + 0.001 ^ 2)) (y : Space) :
    c * VC y ≤ ka + ∑ k ∈ range n, w k * (P k).a * (ga (P k) y + ga (P k).R y) := …  -- left out, as it's much like another proof
lemma lst_sum {n m} {ls : ℕ → ℕ} (h : ∀ t < m, ls t < n) (f : ℕ → ℕ) : ∑ t ∈ range m, f (ls t) = ∑ k ∈ range n, (∑ t ∈ range m, if ls t = k then 1 else 0) * f k := by
  simp only [sum_mul]; rw [sum_comm]; /-> ⊢ ∑ t ∈ range m, f (ls t) = ∑ y ∈ range m, ∑ x ∈ range n, (if ls y = x then 1 else 0) * f x -/ exact sum_congr rfl fun t ht => by simp [h t (mem_range.1 ht)]
lemma lst_lo {n m} {ls : ℕ → ℕ} (h : ∀ t < m, ls t < n) (c : ∀ k < n, (∑ t ∈ range m, if ls t = k then 1 else 0) ≤ 1) (f : ℕ → ℕ) {e ka : ℝ} {r}
    (P : PL e (ka + (∑ t ∈ range m, f (ls t) : ℕ)) r) : PL e (ka + (∑ k ∈ range n, f k : ℕ)) r :=
  ⟨P.1, P.2.trans (add_le_add le_rfl (Nat.cast_le.2 (by rw [lst_sum h]; /-> ⊢ ∑ k ∈ range n, (∑ t ∈ range m, if ls t = k then 1 else 0) * f k ≤ ∑ k ∈ range n, f k -/ exact sum_le_sum fun k hk => mul_le_of_le_one_left' (c k (mem_range.1 hk)))))⟩
lemma lst_up {n m M} {ls : ℕ → ℕ} (h : ∀ t < m, ls t < n) (f z : ℕ → ℕ) (c : ∀ k < n, z k ≤ M) {b : ℝ}
    (P : ((∑ t ∈ range m, f (ls t) * z (ls t) + ∑ k ∈ range n, if (∑ t ∈ range m, if ls t = k then 1 else 0) = 0 then f k * M else 0 : ℕ) : ℝ) ≤ b) : ((∑ k ∈ range n, f k * z k : ℕ) : ℝ) ≤ b := by
  refine (Nat.cast_le.2 ?_).trans P
  --> ⊢ ∑ k ∈ range n, f k * z k ≤ ∑ t ∈ range m, f (ls t) * z (ls t) + ∑ k ∈ range n, if (∑ t ∈ range m, if ls t = k then 1 else 0) = 0 then f k * M else 0
  rw [lst_sum h fun k => f k * z k, ← sum_add_distrib]; refine sum_le_sum fun k hk => ?_
  --> k : ℕ;  hk : k ∈ range n
  --> ⊢ f k * z k ≤ … * (f k * z k) + if (∑ t ∈ range m, if ls t = k then 1 else 0) = 0 then f k * M else 0
  generalize (∑ t ∈ range m, if ls t = k then 1 else 0) = a
  --> a : ℕ  ⊢ f k * z k ≤ a * (f k * z k) + if a = 0 then f k * M else 0
  split_ifs with e
  --> e : a = 0  ⊢ f k * z k ≤ a * (f k * z k) + f k * M
  · exact le_add_left (Nat.mul_le_mul_left _ (c k (mem_range.1 hk)))
  --> e : ¬a = 0  ⊢ f k * z k ≤ a * (f k * z k) + 0
  · exact Nat.le_mul_of_pos_left _ (Nat.pos_of_ne_zero e)
end W
end
noncomputable section
namespace W
open Finset
open scoped TensorProduct
lemma OS.mkr_Par (o : OS) (s k) : W.mk o.pa s o.raw k ∈ Par s := by unfold W.mk; split_ifs with h; exact h ▸ o.raw_Par k; exact zero_mem _
lemma OS.conv (o : OS) {m mc nt : ℕ} (hm : m ≤ mc) (h : ON m o.f) (hr : ∀ k, m ≤ k → o.f k = o.raw k) {Sr Cx Fr Fh Br Bt : ℕ → ℕ → ℝ} {lam ep X Y} {t0 t1 : ℕ → Sw}
    (H : OneB lam ep (Tm mc o.raw Fr + X) ((range nt).disjSum (range nt)) (Sum.elim (fun k => t0 k - lc m (Br k) (W.mk o.pa 0 o.raw)) fun k => t1 k - lc m (Br k) (W.mk o.pa 1 o.raw)) Y)
    (hS : ∀ p q, o.pa p = o.pa q → Sr p q = ov (o.raw p) (o.raw q))
    (hC : ∀ k l, Cx k l = if k < m then (if l < m then (if o.pa l = o.pa k then ∑ t ∈ range (o.un l), o.um l t * Sr (o.ul l + t) k else 0) else 0) else if k = l then 1 else 0)
    (hF : ∀ k l, Fh k l = ∑ p ∈ range mc, Cx p k * ∑ q ∈ range mc, Cx q l * Fr p q) (hB : ∀ k l, Bt k l = ∑ p ∈ range m, Br k p * Cx p l) :
    OneB lam ep (Tm mc o.f Fh + X) ((range nt).disjSum (range nt)) (Sum.elim (fun k => t0 k - lc m (Bt k) (W.mk o.pa 0 o.f)) fun k => t1 k - lc m (Bt k) (W.mk o.pa 1 o.f)) Y := by
  have e1 {k : ℕ} (hk : k < m) : o.raw k = lc m (Cx k) o.f := by
    refine (h.span le_rfl o.raw (fun p hp => ?_) hk).trans (sum_congr rfl fun l hl => congrArg (· • _) ?_)
    --> p : ℕ;  hp : p < m  ⊢ ∃ c, o.f p = lc m c o.raw
    · refine ⟨fun j => ∑ t ∈ range (o.un p), o.um p t * if o.ul p + t = j then 1 else 0, ?_⟩
      --> ⊢ o.f p = lc m (fun j => ∑ t ∈ range (o.un p), o.um p t * if o.ul p + t = j then 1 else 0) o.raw
      rw [← lc_lc, OS.f, lc, lc]; refine sum_congr rfl fun t ht => ?_
      --> t : ℕ;  ht : t ∈ range (o.un p)
      --> ⊢ o.um p t • o.raw (o.ul p + t) = o.um p t • lc m (fun j => if o.ul p + t = j then 1 else 0) o.raw
      simp [lc, (o.hu p t (mem_range.1 ht)).2.trans_lt hp]
    --> l : ℕ;  hl : l ∈ range m  ⊢ (fun p => (ov (o.f p)) (o.raw k)) l = Cx k l
    rw [hC, if_pos hk, if_pos (mem_range.1 hl)]; split_ifs with e
    --> e : o.pa l = o.pa k
    --> ⊢ (fun p => (ov (o.f p)) (o.raw k)) l = ∑ t ∈ range (o.un l), o.um l t * Sr (o.ul l + t) k
    · dsimp only; rw [OS.f, lc_l]; /-> ⊢ ∑ t ∈ range (o.un l), o.um l t * (ov (o.raw (o.ul l + t))) (o.raw k) = … -/ exact sum_congr rfl fun t ht => by rw [hS _ _ ((o.hu l t (mem_range.1 ht)).1.trans e)]
    --> e : ¬o.pa l = o.pa k  ⊢ (fun p => (ov (o.f p)) (o.raw k)) l = 0
    · exact (inv_ov.ne (o.f_Par l) (o.raw_Par k) (o.hp _) (o.hp _) (Ne.symm e)).symm
  have e2 {k : ℕ} (hk : k ∈ range mc) : o.raw k = lc mc (Cx k) o.f := by
    by_cases a : k < m
    --> a : k < m
    · rw [e1 a]; /-> ⊢ lc m (Cx k) o.f = lc mc (Cx k) o.f -/ exact sum_subset (range_mono hm) fun l _ hl => by rw [hC, if_pos a, if_neg (by simpa using hl), zero_smul]
    --> a : ¬k < m
    · simp [lc, hC, a, mem_range.1 hk, hr k (not_lt.1 a)]
  have e3 (s k : ℕ) : lc m (Br k) (W.mk o.pa s o.raw) = lc m (Bt k) (W.mk o.pa s o.f) := by
    rw [funext (hB k), ← lc_lc]; refine sum_congr rfl fun p hp => congrArg _ ?_
    --> p : ℕ;  hp : p ∈ range m  ⊢ W.mk o.pa s o.raw p = (fun j => lc m (Cx j) (W.mk o.pa s o.f)) p
    have hp := mem_range.1 hp
    --> hp : p < m
    trans lc m (Cx p) fun l => if o.pa p = s then o.f l else 0
    --> ⊢ W.mk o.pa s o.raw p = lc m (Cx p) fun l => if o.pa p = s then o.f l else 0
    · unfold W.mk; split_ifs; exact e1 hp; /-> h✝ : ¬o.pa p = s  ⊢ 0 = lc m (Cx p) fun l => 0 -/ simp [lc]
    --> ⊢ (lc m (Cx p) fun l => if o.pa p = s then o.f l else 0) = (fun j => lc m (Cx j) (W.mk o.pa s o.f)) p
    · refine sum_congr rfl fun l _ => ?_
      --> l : ℕ;  x✝ : l ∈ range m
      --> ⊢ Cx p l • (fun l => if o.pa p = s then o.f l else 0) l = Cx p l • W.mk o.pa s o.f l
      by_cases e : o.pa l = o.pa p; simp only [W.mk, e]; /-> e : ¬o.pa l = o.pa p -/ simp [hC, hp, e]
  have e4 : Tm mc o.raw Fr = Tm mc o.f Fh := by
    rw [Tm, sum_congr rfl fun k hk => sum_congr rfl fun l hl => by rw [e2 hk, e2 hl]]
    --> ⊢ ∑ k ∈ range mc, ∑ l ∈ range mc, Fr k l • lc mc (Cx k) o.f ⊗ₜ[ℝ] lc mc (Cx l) o.f = Tm mc o.f Fh
    simp only [lc, TensorProduct.sum_tmul]; simp only [Tm, hF, TensorProduct.tmul_sum, TensorProduct.smul_tmul_smul, smul_sum, mul_sum, sum_smul, smul_smul]
    --> ⊢ ∑ x ∈ range mc, ∑ x_1 ∈ range mc, ∑ x_2 ∈ range mc, ∑ x_3 ∈ range mc, (Fr x x_1 * (Cx x x_2 * Cx x_1 x_3)) • o.f x_2 ⊗ₜ[ℝ] o.f x_3 = ∑ x ∈ range mc, ∑ x_1 ∈ range mc, ∑ x_2 ∈ range mc, ∑ i ∈ range mc, (Cx x_2 x * (Cx i x_1 * Fr x_2 i)) • o.f x ⊗ₜ[ℝ] o.f x_1
    sperm [2, 3, 0, 1]; iterate 4 refine sum_congr rfl fun _ _ => ?_
    --> x✝⁶ : x✝⁷ ∈ range mc;  x✝⁴ : x✝⁵ ∈ range mc;  x✝² : x✝³ ∈ range mc;  x✝ : x✝¹ ∈ range mc
    --> ⊢ (Fr x✝³ x✝¹ * (Cx x✝³ x✝⁷ * Cx x✝¹ x✝⁵)) • o.f x✝⁷ ⊗ₜ[ℝ] o.f x✝⁵ = (Cx x✝³ x✝⁷ * (Cx x✝¹ x✝⁵ * Fr x✝³ x✝¹)) • o.f x✝⁷ ⊗ₜ[ℝ] o.f x✝⁵
    congr 1; /-> ⊢ Fr x✝³ x✝¹ * (Cx x✝³ x✝⁷ * Cx x✝¹ x✝⁵) = Cx x✝³ x✝⁷ * (Cx x✝¹ x✝⁵ * Fr x✝³ x✝¹) -/ ring
  simpa only [e3, e4] using H
lemma sum_skip {a n mc N : ℕ} (h : a ≤ n) (e : N = n + mc) {f : ℕ → ℝ} (z : ∀ t, a ≤ t → t < n → f t = 0) : ∑ t ∈ range a, f t + ∑ t ∈ range mc, f (n + t) = ∑ t ∈ range N, f t := by
  rw [e, sum_range_add]; congr 1; /-> ⊢ ∑ t ∈ range a, f t = ∑ x ∈ range n, f x -/ exact sum_subset (range_mono h) fun t x y => z t (by simpa using y) (mem_range.1 x)
end W
end
noncomputable section
namespace W
open Finset
open scoped TensorProduct
section
variable {F : NS} {nb : ℕ} {χ : ℕ → Sw} {cx : ℕ → ℕ → ℕ → ℕ → ℝ} {p q w : ℕ → ℕ} {X R Lt M RR : ℕ → ℕ → ℝ}
def PSD (nb nk : ℕ) (X R Lt M : ℕ → ℕ → ℝ) : Prop := PS (range nb) fun i j => 2 * (X j i + ∑ k ∈ range nk, Lt k i * X j (nb + k)) - ∑ a ∈ range (nb + nk), X i a * ∑ c ∈ range (a + 1), tri R a c * X j c - M i j
lemma blk0 {s t} (hb : ∀ a < nb, pb χ s p q a ∈ Cl s t) (hR : ∀ a c, a < nb → c < nb → R a c = RG (pb χ s p q a) (pb χ s p q c))
    (hM : ∀ a c, M a c = Wm cx s p q w a c) (P : PSD nb 0 X R Lt M) : BlkR F s t (Wv F χ cx s nb p q w - 0) := by
  obtain rfl : M = _ := funext₂ hM
  --> hM : ∀ (a c : ℕ), Wm cx s p q w a c = Wm cx s p q w a c;  P : PSD nb 0 X R Lt (Wm cx s p q w)
  refine blk (Gk := 0) (Kk := 0) hb (by intro a h; omega) ?_ (fun S _ => by simp) P
  --> ⊢ ∀ a < nb + 0, ∀ c < nb + 0, R a c = (RG (cat nb (pb χ s p q) 0 a)) (cat nb (pb χ s p q) 0 c) + cat2 nb 0 0 a c
  intro a (h : a < nb) c (k : c < nb); /-> a : ℕ;  h : a < nb;  c : ℕ;  k : c < nb -/ simp [cat, cat2, h, k, hR a c h k]
lemma blk1 {F : JS} {m mc nt nk o lam ep T pa} {g : ℕ → Sw} {B Y0 Y1 ta K Rt Rk Kk t5 tt : ℕ → ℕ → ℝ} {Mm : ℕ → ℕ → ℕ → ℝ} (hF : F ∈ CS) (aF : F.1 ∈ AS) (cp : HasCompactSupport F.1)
    (H : OneB lam ep T ((range nt).disjSum (range nt)) (Sum.elim (fun k => sm 0 (g (o + k)) - lc m (B k) (mk pa 0 χ)) fun k => sm 1 (g (o + k)) - lc m (B k) (mk pa 1 χ)) (Y2 Y0 Y1))
    (cv : Cover m mc pa 0 nb p q w) (hm : m ≤ mc) (hp : ∀ i, pa i < 2) (hb : ∀ a < nb, pb χ 0 p q a ∈ Cl 0 0) (hR : ∀ a c, a < nb → c < nb → RR a c = RG (pb χ 0 p q a) (pb χ 0 p q c))
    (h5 : ∀ a k, a < nb → t5 a k = RG (tg (g (o + k))) (pb χ 0 p q a)) (ht : ∀ k l, tt k l = RG (tg (g (o + k))) (tg (g (o + l))))
    (hS : ∀ s k l, Mm s k l = ov (sm s (g (o + k)) + lc m (B k) (mk pa s χ)) (sm s (g (o + l)) + lc m (B l) (mk pa s χ)))
    (hM : ∀ a c, M a c = Wm cx 0 p q w a c) (P : PSD nb nk X R Lt M)
    (eR : ∀ a c, R a c = if a < nb then (if c < nb then RR a c else Rt (c - nb) a) else if c < nb then Rt (a - nb) c else Rk (a - nb) (c - nb) + Kk (a - nb) (c - nb))
    (eRt : ∀ b a, Rt b a = ∑ k ∈ range nt, ta b k * t5 a k) (eRk : ∀ a b, Rk a b = ∑ k ∈ range nt, ta a k * ∑ l ∈ range nt, ta b l * tt k l)
    (eKk : ∀ a b, Kk a b = ∑ k ∈ range nt, ta a k * ∑ l ∈ range nt, ta b l * K k l) (eK : ∀ k l, K k l = 5 / 4 * (Y0 k l * Mm 0 k l + Y1 k l * Mm 1 k l))
    (eL : ∀ b a, Lt b a = ∑ k ∈ range nt, ta b k * if p a < m ∧ q a < m then w a / 2 * B k (p a) * B k (q a) else 0) :
    BlkR F.1 0 0 (Wv F.1 χ cx 0 nb p q w - 2 * left lam ep T F) := by
  obtain rfl : M = _ := funext₂ hM
  --> hM : ∀ (a c : ℕ), Wm cx 0 p q w a c = Wm cx 0 p q w a c;  P : PSD nb nk X R Lt (Wm cx 0 p q w)
  refine blk (Gk := fun a => lc nt (ta a) fun k => tg (g (o + k))) (Kk := Kk) hb (fun a _ => lc_mem (fun _ => tg_Cl _) _ _) ?_ ?_ P
  --> ⊢ ∀ a < nb + nk, ∀ c < nb + nk, R a c = (RG (cat nb (pb χ 0 p q) (fun a => lc nt (ta a) fun k => tg (g (o + k))) a)) (cat nb (pb χ 0 p q) (fun a => lc nt (ta a) fun k => tg (g (o + k))) c) + cat2 nb 0 Kk a c
  · intro a _ c _; rw [eR]; unfold cat cat2; split_ifs with h k k
    --> a : ℕ;  a✝¹ : a < nb + nk;  c : ℕ;  a✝ : c < nb + nk;  h : a < nb;  k : c < nb
    --> ⊢ RR a c = (RG (pb χ 0 p q a)) (pb χ 0 p q c) + 0 a c
    · rw [hR _ _ h k]; /-> ⊢ (RG (pb χ 0 p q a)) (pb χ 0 p q c) = (RG (pb χ 0 p q a)) (pb χ 0 p q c) + 0 a c -/ exact (add_zero _).symm
    --> a : ℕ;  a✝¹ : a < nb + nk;  c : ℕ;  a✝ : c < nb + nk;  h : a < nb;  k : ¬c < nb
    --> ⊢ Rt (c - nb) a = (RG (pb χ 0 p q a)) ((fun a => lc nt (ta a) fun k => tg (g (o + k))) (c - nb)) + 0
    · rw [RG_symm, add_zero]; /-> ⊢ Rt (c - nb) a = (RG ((fun a => lc nt (ta a) fun k => tg (g (o + k))) (c - nb))) (pb χ 0 p q a) -/ simp only [eRt, lc_l, h5 _ _ h]
    --> a : ℕ;  a✝¹ : a < nb + nk;  c : ℕ;  a✝ : c < nb + nk;  h : ¬a < nb;  k : c < nb
    --> ⊢ Rt (a - nb) c = (RG ((fun a => lc nt (ta a) fun k => tg (g (o + k))) (a - nb))) (pb χ 0 p q c) + 0
    · rw [add_zero]; /-> ⊢ Rt (a - nb) c = (RG ((fun a => lc nt (ta a) fun k => tg (g (o + k))) (a - nb))) (pb χ 0 p q c) -/ simp only [eRt, lc_l, h5 _ _ k]
    --> a : ℕ;  a✝¹ : a < nb + nk;  c : ℕ;  a✝ : c < nb + nk;  h : ¬a < nb;  k : ¬c < nb
    --> ⊢ Rk (a - nb) (c - nb) + Kk (a - nb) (c - nb) = (RG (… (a - nb))) (… (c - nb)) + Kk (a - nb) (c - nb)
    · simp only [lc_l]; /-> ⊢ … = ∑ t ∈ range nt, ta (a - nb) t * (RG (tg (g (o + t)))) (lc nt (ta (c - nb)) fun k => tg (g (o + k))) + Kk (a - nb) (c - nb) -/ simp only [lc_r, eRk, ht]
  --> ⊢ TailB F.1 nk (fun k => lc nb (Lt k) (pb χ 0 p q) - lc nt (ta k) fun k => tg (g (o + k))) Kk 0 (2 * left lam ep T F)
  · have := tailB (nk := nk) (ta := ta) (K := K) H hF aF cp fun k l => by rw [eK, hS, hS]
    --> this : TailB F.1 nk (fun a => (lc nt (ta a) fun k => lc m (B k) (mk pa 0 χ) ⊗ₜ[ℝ] lc m (B k) (mk pa 0 χ) + lc m (B k) (mk pa 1 χ) ⊗ₜ[ℝ] lc m (B k) (mk pa 1 χ)) - lc nt (ta a) fun k => (sm 0) (g (o + k)) ⊗ₜ[ℝ] (sm 0) (g (o + k)) + (sm 1) (g (o + k)) ⊗ₜ[ℝ] (sm 1) (g (o + k))) (fun a b => ∑ k ∈ range nt, ta a k * ∑ l ∈ range nt, ta b l * K k l) 0 (2 * left lam ep T F)
    simp only [← Lt_eq hm hp cv, lc_lc, ← eL, ← eKk] at this; /-> this : TailB F.1 nk (fun a => lc nb (fun t => Lt a t) (pb χ 0 p q) - …) (fun a b => Kk a b) 0 (2 * left lam ep T F) -/ exact this
end
lemma mkOK {K J M n : ℕ} {lam El De : ℕ → ℝ} {X V AV HV BV xw y : ℕ → ℕ → ℝ} {U : ℕ → Sw} {Dt : ℕ → ℕ → ℕ} {Dk : ℕ → ℕ} {D : ℕ → JS} (hD : ∀ t, D t = DD U (Dt t)) (o : ON M U) (K0 : 2 ≤ K) (n0 : 4 ≤ n) (n1 : n ≤ M)
    (DM : ∀ t < K, ∀ i < 5, Dt t i < M) (Do : ∀ t < K, ∀ u < K, ∀ a < 12, t = u ∧ a = 0 ∨ mis (Dt t) (Dt u) a ≠ 0) (D4 : ∀ k < 4, Dk k < K ∧ ∀ i < 5, Dt (Dk k) i = d4 k i)
    (De0 : ∀ s < 2, 0 ≤ De s) (hx : ∀ s i, xw s i = De s * nocc i - |y s i|) (hX : ∀ s t, X s t = XN (De s) n (xw s) (Dt t))
    (lb : ∀ s < 2, LB (lam s) (El s) (Xop (De s) n (xw s) U)) (av : ∀ j, ∀ t < K, AV j t = fA (D t) (lc K (V j) D))
    (hv : ∀ j l, HV j l = en (lc K (V j) D) (lc K (V l) D)) (bv : ∀ j l, BV j l = fB (lc K (V j) D) (lc K (V l) D)) :
    ∃ Xo, FD.OK ⟨K, J, lam, El, De, X, V, AV, HV, BV⟩ D Xo := by
  obtain rfl : D = _ := funext hD
  --> hD : ∀ (t : ℕ), (fun x => DD U (Dt x)) t = DD U (Dt t)
  --> av : ∀ (j t : ℕ), t < K → AV j t = (fA ((fun x => DD U (Dt x)) t)) (lc K (V j) fun x => DD U (Dt x))
  --> hv : ∀ (j l : ℕ), HV j l = (en (lc K (V j) fun x => DD U (Dt x))) (lc K (V l) fun x => DD U (Dt x))
  --> bv : ∀ (j l : ℕ), BV j l = (fB (lc K (V j) fun x => DD U (Dt x))) (lc K (V l) fun x => DD U (Dt x))
  --> ⊢ ∃ Xo, … (fun x => DD U (Dt x)) Xo
  obtain rfl : X = _ := funext₂ hX
  --> hX : ∀ (s t : ℕ), (fun a b => XN (De a) n (xw a) (Dt b)) s t = XN (De s) n (xw s) (Dt t)
  --> ⊢ ∃ Xo, { K := K, J := J, lam := lam, El := El, De := De, X := fun a b => XN (De a) n (xw a) (Dt b), V := V, AV := AV, HV := HV, BV := BV }.OK (fun x => DD U (Dt x)) Xo
  obtain rfl : xw = _ := funext₂ hx
  --> hx : ∀ (s i : ℕ), (fun a b => De a * nocc b - |y a b|) s i = De s * nocc i - |y s i|
  --> lb : ∀ s < 2, LB (lam s) (El s) (Xop (De s) n ((fun a b => De a * nocc b - |y a b|) s) U)
  --> hX : ∀ (s t : ℕ), (fun a b => XN (De a) n ((fun a b => De a * nocc b - |y a b|) a) (Dt b)) s t = XN (De s) n ((fun a b => De a * nocc b - |y a b|) s) (Dt t)
  --> ⊢ ∃ Xo, { K := K, J := J, lam := lam, El := El, De := De, X := fun a b => XN (De a) n ((fun a b => De a * nocc b - |y a b|) a) (Dt b), V := V, AV := AV, HV := HV, BV := BV }.OK (fun x => DD U (Dt x)) Xo
  refine ⟨_, K0, fun _ => det_CS _, fun _ => det_AS _, fun t a u b => ?_, lb, fun s t h => X_det o n1 _ _ (DM t h), fun _ => X_adj _ _ _ _, fun s h F aF z => ?_, av, hv, bv⟩
  --> t : ℕ
  --> a : t < { K := K, J := J, lam := lam, El := El, De := De, X := fun a b => XN (De a) n ((fun a b => De a * nocc b - |y a b|) a) (Dt b), V := V, AV := AV, HV := HV, BV := BV }.K
  --> u : ℕ
  --> b : u < { K := K, J := J, lam := lam, El := El, De := De, X := fun a b => XN (De a) n ((fun a b => De a * nocc b - |y a b|) a) (Dt b), V := V, AV := AV, HV := HV, BV := BV }.K
  --> ⊢ (dt (DD U (Dt t)).1) (DD U (Dt u)).1 = if t = u then 1 else 0
  · rw [det_on o (DM t a) (DM u b)]; by_cases e : t = u
    --> e : t = u
    --> ⊢ (∑ a ∈ range 12, if mis (Dt t) (Dt u) a = 0 then sg (sgN a) else 0) = if t = u then 1 else 0
    · rw [sum_eq_single_of_mem 0 (by simp) fun c hc n => if_neg ((Do t a u b c (mem_range.1 hc)).resolve_left fun h => n h.2)]
      --> ⊢ (if mis (Dt t) (Dt u) 0 = 0 then sg (sgN 0) else 0) = if t = u then 1 else 0
      simp [e, mis, ne1, pmN, sgN, sg]
    --> e : ¬t = u
    --> ⊢ (∑ a ∈ range 12, if mis (Dt t) (Dt u) a = 0 then sg (sgN a) else 0) = if t = u then 1 else 0
    · rw [if_neg e]; /-> ⊢ (∑ a ∈ range 12, if mis (Dt t) (Dt u) a = 0 then sg (sgN a) else 0) = 0 -/ exact sum_eq_zero fun c hc => if_neg ((Do t a u b c (mem_range.1 hc)).resolve_left fun h => e h.1)
  --> s : ℕ;  h : s < 2;  F : NS;  aF : F ∈ AS
  --> z : ∀ t ∈ range { K := K, J := J, lam := lam, El := El, De := De, X := fun a b => XN (De a) n ((fun a b => De a * nocc b - |y a b|) a) (Dt b), V := V, AV := AV, HV := HV, BV := BV }.K, (dt (DD U (Dt t)).1) F = 0
  --> ⊢ ….De s * (dt F) F ≤ (dt F) ((Xop (De s) n ((fun a b => De a * nocc b - |y a b|) s) U) F)
  · refine X_pos o n0 n1 (De0 s h) _ aF fun k hk => ?_
    --> k : ℕ;  hk : k < 4  ⊢ (dt (DD U (d4 k)).1) F = 0
    simpa only [DD, fun i : Fin 5 => (D4 k hk).2 i i.2] using z _ (mem_range.2 (D4 k hk).1)
end W
end
set_option maxRecDepth 10000
noncomputable section
namespace W
open Finset Real
open scoped TensorProduct
attribute [local irreducible] gm tR tV
structure FA : Prop where
  Upos0 : (∀ «p» : ℕ, «p» < (51 : ℕ) → ((0 : ℝ) < (Numerics.«UN0» «p»)))
  Upos1 : (∀ «p» : ℕ, «p» < (21 : ℕ) → ((0 : ℝ) < (Numerics.«UN1» «p»)))
  Apos0 : (∀ «p» : ℕ, «p» < (36 : ℕ) → ((0 : ℝ) < (Numerics.«AN0» «p»)))
  Apos1 : (∀ «p» : ℕ, «p» < (14 : ℕ) → ((0 : ℝ) < … (the rest restates the numerics in Lean)
lemma toFA (h : Facts) : FA :=
  have f0 := h.1; have h := h.2
  have f1 := h.1; have h := h.2
  have f2 := h.1; have h := h.2
  have f3 := h.1; have h := h.2
  have f4 := h.1; have h := h.2
  have f5 := h.1; have h := h.2
  … (77 more lines like those above)
  have f83 := h.1; have h := h.2
  ⟨f0, f1, f2, f3, f4, f5, f6, f7, f8, f9, f10, f11, f12, f13, f14, f15, f16, f17, f18, f19, f20, f21, f22, f23, f24, f25, f26, f27, f28, f29, f30, f31, f32, f33, f34, f35, f36, f37, f38, f39, f40, f41, f42, f43, f44, f45, f46, f47, f48, f49, f50, f51, f52, f53, f54, f55, f56, f57, f58, f59, f60, f61, f62, f63, f64, f65, f66, f67, f68, f69, f70, f71, f72, f73, f74, f75, f76, f77, f78, f79, f80, f81, f82, f83⟩
lemma fo_eq (n i k) : Numerics.fo1 n i k = i ∧ Numerics.fold n (Numerics.fo1 n i k) (Numerics.fo2 n i k) = k ∨ Numerics.fo1 n i k = k ∧ Numerics.fold n (Numerics.fo1 n i k) (Numerics.fo2 n i k) = i := by
  unfold Numerics.fold Numerics.fo1 Numerics.fo2; split_ifs <;> omega
lemma cls_eq : Numerics.cls = cls := rfl
lemma sg_eq (s : ℕ)  : Numerics.sg s = sg s := by
  unfold Numerics.sg; /-> ⊢ (if s = 0 then 1 else -1) = sg s -/ rfl
lemma ZZ_eq (a : ℝ) : Numerics.Z a = Z a := rfl
lemma sq3_eq (x : ℝ) (y : ℝ) (z : ℝ)  : Numerics.sq3 x y z = sq3 x y z := by
  unfold Numerics.sq3; /-> ⊢ x * x + y * y + z * z = sq3 x y z -/ rfl
lemma nr_eq (k : ℕ)  : Numerics.nr k = Nm (Numerics.ex k) := by
  unfold Numerics.nr; /-> ⊢ 1 / √(Numerics.Z (Numerics.ex k + Numerics.ex k)) = Nm (Numerics.ex k) -/ rfl
lemma F0_eq (x : ℝ)  : Numerics.F0 x = Ph x 1 := by
  unfold Numerics.F0; split_ifs with h
  --> h : x < 3e-3  ⊢ Numerics.boys 0 x = Ph x 1
  · simp [Numerics.boys, Ph]
  --> h : ¬x < 3e-3  ⊢ Numerics.Fe √x = Ph x 1
  have x0 : 0 < x := by linarith
  have := intervalIntegral.integral_comp_mul_left (a := 0) (b := 1) (fun t => exp (-t ^ 2)) (sqrt_pos.2 x0).ne'
  --> this : ∫ (x_1 : ℝ) in 0..1, rexp (-(√x * x_1) ^ 2) = (√x)⁻¹ • ∫ (x : ℝ) in √x * 0..√x * 1, rexp (-x ^ 2)
  simp [mul_pow, sq_sqrt x0.le] at this; simp [Numerics.Fe, Numerics.erf, Numerics.tspi, Numerics.spi, Ph, this]; field_simp
lemma kV_eq (a : ℝ) (r : ℝ)  : Numerics.kV a r = kV a r := by
  unfold Numerics.kV; rw [F0_eq]; /-> ⊢ Numerics.tspi * √a * Ph (a * r) 1 = kV a r -/ rfl
lemma kR_eq (a : ℝ) (r : ℝ)  : Numerics.kR a r = kR a r := by
  unfold Numerics.kR; simp only [F0_eq]; /-> ⊢ ((1 + 2 * (a * r)) * Ph (a * r) 1 + rexp (-(a * r))) / (Numerics.spi * √a) = kR a r -/ rfl
def P (k : ℕ) : Pr := ⟨Numerics.ex k, !₂[Numerics.px k, Numerics.py k, Numerics.pz k], exp_pos _⟩
def g (k : ℕ) : Sw := gn (P k)
def Pq (l b : ℕ) (y : ℝ) : Pr := ⟨Numerics.ex l, !₂[Numerics.px l, Numerics.py l + y, sg b * Numerics.pz l], exp_pos _⟩
def gq (l b : ℕ) (y : ℝ) : Sw := Nm (Numerics.ex l) • ga (Pq l b y)
lemma gq0 (l b) : gb b (g l) = gq l b 0 := by unfold gb gq Pq sg; /-> ⊢ (if b = 0 then g l else rf (g l)) = Nm (Numerics.ex l) • ga { a := Numerics.ex l, c := !₂[Numerics.px l, Numerics.py l + 0, (if b = 0 then 1 else -1) * Numerics.pz l], h := ⋯ } -/ split_ifs <;> simp [g, gn, P, rf_ga, Pr.R, Rz_apply]
lemma gqC (l b y) : Cs (gq l b y) = (1 / 2 : ℝ) • (gq l b (y + 1.5) + gq l b (y - 1.5)) := by
  simp only [gq, Cs_apply, map_smul (sh _), sh_ga, Pr.sh, Pq]; congr 5 <;> ext i <;> fin_cases i <;> simp [sv, sub_eq_add_neg, add_assoc]
lemma ex_pos (k) : 0 < Numerics.ex k := exp_pos _
lemma g_rf {k} (h : Numerics.pz k = 0) : rf (g k) = g k := by simp [g, gn, P, rf_ga, Pr.R, Rz_apply, h]
lemma d2_eq (k : ℕ) (l : ℕ) (b : ℕ) (y : ℝ)  : Numerics.d2 k l b y = ‖(P k).c - (Pq l b y).c‖ ^ 2 := by
  unfold Numerics.d2; rw [nsq]; /-> ⊢ Numerics.sq3 (Numerics.px k - Numerics.px l) (Numerics.py k - (Numerics.py l + y)) (Numerics.pz k - Numerics.sg b * Numerics.pz l) = ((P k).c - (Pq l b y).c).ofLp 0 ^ 2 + ((P k).c - (Pq l b y).c).ofLp 1 ^ 2 + ((P k).c - (Pq l b y).c).ofLp 2 ^ 2 -/ simp [P, Pq, Numerics.sq3, sg_eq, pow_two]
lemma kov_eq (k : ℕ) (l : ℕ) (b : ℕ) (y : ℝ)  : Numerics.kov k l b y = ov (g k) (gq l b y) := by
  unfold Numerics.kov; simp only [d2_eq, nr_eq, ZZ_eq, kV_eq, Numerics.mu, g, gn, gq, map_smul, LinearMap.smul_apply, smul_eq_mul, ov_ga, gm_ga, kin_ga, Pr.K]; simp only [P, Pq]; ring
lemma kgm_eq (k : ℕ) (l : ℕ) (b : ℕ) (y : ℝ)  : Numerics.kgm k l b y = gm (g k) (gq l b y) := by
  unfold Numerics.kgm; unfold Numerics.nzz; simp only [d2_eq, nr_eq, ZZ_eq, kV_eq, Numerics.mu, g, gn, gq, map_smul, LinearMap.smul_apply, smul_eq_mul, ov_ga, gm_ga, kin_ga, Pr.K]; simp only [P, Pq]; ring
lemma mul_c (k l b) : (P k).mul (Pq l b 0) = ⟨Numerics.dn k l b 0, !₂[Numerics.dn k l b 1, Numerics.dn k l b 2, Numerics.dn k l b 3], add_pos (ex_pos k) (ex_pos l)⟩ := by
  unfold Pr.mul; congr 1; ext i; /-> i : Fin 3  ⊢ (((P k).a + (Pq l b 0).a)⁻¹ • ((P k).a • (P k).c + (Pq l b 0).a • (Pq l b 0).c)).ofLp i = ….ofLp i -/ fin_cases i <;> simp [P, Pq, Numerics.dn, sg_eq] <;> ring
lemma den (k l b) : Den (mulL (g k) (gb b (g l))) (Numerics.dn k l b 0) (Numerics.dn k l b 1) (Numerics.dn k l b 2) (Numerics.dn k l b 3) (Numerics.dn k l b 4) := by
  refine ⟨add_pos (ex_pos k) (ex_pos l), Nm (Numerics.ex l) * (Nm (Numerics.ex k) * (P k).K (Pq l b 0)), ?_, ?_⟩
  --> ⊢ (mulL (g k)) (gb b (g l)) = (Nm (Numerics.ex l) * (Nm (Numerics.ex k) * (P k).K (Pq l b 0))) • ga { a := Numerics.dn k l b 0, c := !₂[Numerics.dn k l b 1, Numerics.dn k l b 2, Numerics.dn k l b 3], h := ⋯ }
  · rw [gq0]; simp only [g, gn, gq, map_smul, LinearMap.smul_apply, mulL_ga, mul_c, smul_smul]; /-> ⊢ (Nm (Numerics.ex l) * (Nm (P k).a * (P k).K (Pq l b 0))) • … = (Nm (Numerics.ex l) * (Nm (Numerics.ex k) * (P k).K (Pq l b 0))) • ga { a := Numerics.dn k l b 0, c := !₂[Numerics.dn k l b 1, Numerics.dn k l b 2, Numerics.dn k l b 3], h := ⋯ } -/ rfl
  --> ⊢ Numerics.dn k l b 4 = Nm (Numerics.ex l) * (Nm (Numerics.ex k) * (P k).K (Pq l b 0)) * Z (Numerics.dn k l b 0)
  · simp [Numerics.dn, kov_eq, g, gn, gq, ov_ga, mul_assoc]; /-> ⊢ Nm (P k).a * ((P k).K (Pq l b 0) * Z ((P k).a + (Pq l b 0).a)) = Nm (Numerics.ex k) * ((P k).K (Pq l b 0) * Z (Numerics.ex k + Numerics.ex l)) ∨ Nm (Numerics.ex l) = 0 -/ exact .inl rfl
lemma tV_eq {f a x y z w f' a' x' y' z' w'} (h : Den f a x y z w) (k : Den f' a' x' y' z' w') : Numerics.tV a x y z w a' x' y' z' w' = tV f f' := by
  rw [Numerics.tV, kV_eq]; /-> ⊢ w * w' * kV (a * a' / (a + a')) (Numerics.sq3 (x - x') (y - y') (z - z')) = (tV f) f' -/ exact (h.t k).1
lemma tR_eq {f a x y z w f' a' x' y' z' w'} (h : Den f a x y z w) (k : Den f' a' x' y' z' w') : Numerics.tR a x y z w a' x' y' z' w' = tR f f' := by
  rw [Numerics.tR, kR_eq]; /-> ⊢ w * w' * kR (a * a' / (a + a')) (Numerics.sq3 (x - x') (y - y') (z - z')) = (tR f) f' -/ exact (h.t k).2
lemma nc_eq (c i : Fin 3) : Numerics.nc c i = nc c i := by fin_cases c <;> fin_cases i <;> simp [Numerics.nc, nc]
lemma nz_eq (c : Fin 3) : Numerics.nz c = nz c := by fin_cases c <;> simp [Numerics.nz, nz]
lemma dc_eq (k l b) (c : Fin 3) : Numerics.dc k l b c = ‖((P k).mul (Pq l b 0)).c - nc c‖ ^ 2 := by rw [nsq, mul_c]; simp [Numerics.dc, Numerics.sq3, ← nc_eq, pow_two]
lemma kvv_eq (k l b) (c : Fin 3) : Numerics.kvv k l b c = vv (nc c) (g k) (gb b (g l)) := by
  rw [gq0]; simp only [Numerics.kvv, kov_eq, kV_eq, dc_eq, g, gn, gq, map_smul, LinearMap.smul_apply, smul_eq_mul, vv_ga, mul_assoc]; /-> ⊢ Nm (Numerics.ex l) * (Nm (P k).a * ((ov (ga (P k))) (ga (Pq l b 0)) * kV (Numerics.ex k + Numerics.ex l) (‖((P k).mul (Pq l b 0)).c - nc c‖ ^ 2))) = Nm (Numerics.ex l) * (Nm (P k).a * ((ov (ga (P k))) (ga (Pq l b 0)) * kV ((P k).a + (Pq l b 0).a) (‖((P k).mul (Pq l b 0)).c - nc c‖ ^ 2))) -/ rfl
lemma krr_eq (k l b) (c : Fin 3) : Numerics.krr k l b c = rr (nc c) (g k) (gb b (g l)) := by
  rw [gq0]; simp only [Numerics.krr, kov_eq, kR_eq, dc_eq, g, gn, gq, map_smul, LinearMap.smul_apply, smul_eq_mul, rr_ga, mul_assoc]; /-> ⊢ Nm (Numerics.ex l) * (Nm (P k).a * ((ov (ga (P k))) (ga (Pq l b 0)) * kR (Numerics.ex k + Numerics.ex l) (‖((P k).mul (Pq l b 0)).c - nc c‖ ^ 2))) = Nm (Numerics.ex l) * (Nm (P k).a * ((ov (ga (P k))) (ga (Pq l b 0)) * kR ((P k).a + (Pq l b 0).a) (‖((P k).mul (Pq l b 0)).c - nc c‖ ^ 2))) -/ rfl
lemma Bov_eq (k : ℕ) (l : ℕ) (b : ℕ)  : Numerics.Bov k l b = ov (g k) (gb b (g l)) := by
  unfold Numerics.Bov; /-> ⊢ Numerics.kov k l b 0 = (ov (g k)) (gb b (g l)) -/ rw [kov_eq, gq0]
lemma Bgm_eq (k : ℕ) (l : ℕ) (b : ℕ)  : Numerics.Bgm k l b = gm (g k) (gb b (g l)) := by
  unfold Numerics.Bgm; /-> ⊢ Numerics.kgm k l b 0 = (gm (g k)) (gb b (g l)) -/ rw [kgm_eq, gq0]
lemma Bkin_eq (k : ℕ) (l : ℕ) (b : ℕ)  : Numerics.Bkin k l b = kin (g k) (gb b (g l)) := by
  unfold Numerics.Bkin; rw [gq0, kov_eq]; simp only [d2_eq, nr_eq, ZZ_eq, kV_eq, Numerics.mu, g, gn, gq, map_smul, LinearMap.smul_apply, smul_eq_mul, ov_ga, gm_ga, kin_ga, Pr.K]; simp only [P, Pq]; ring
lemma BVn_eq (k : ℕ) (l : ℕ) (b : ℕ)  : Numerics.BVn k l b = Vn (g k) (gb b (g l)) := by
  unfold Numerics.BVn; /-> ⊢ ∑ c ∈ range 3, Numerics.nz c * Numerics.kvv k l b c = (Vn (g k)) (gb b (g l)) -/ simp only [sum_range, nz_eq, kvv_eq, Vn_apply]
lemma BovC_eq (k : ℕ) (l : ℕ) (b : ℕ)  : Numerics.BovC k l b = ov (g k) (Cs (gb b (g l))) := by
  unfold Numerics.BovC; simp only [kov_eq, gq0, gqC, map_add, map_smul, smul_eq_mul]; norm_num; /-> ⊢ ((ov (g k)) (gq l b (3 / 2)) + (ov (g k)) (gq l b (-(3 / 2)))) / 2 = 1 / 2 * ((ov (g k)) (gq l b (3 / 2)) + (ov (g k)) (gq l b (-(3 / 2)))) -/ ring
lemma BovCC_eq (k : ℕ) (l : ℕ) (b : ℕ)  : Numerics.BovCC k l b = ov (g k) (Cs (Cs (gb b (g l)))) := by
  unfold Numerics.BovCC; simp only [kov_eq, gq0, gqC, map_add, map_smul, smul_eq_mul]; norm_num; /-> ⊢ ((ov (g k)) (gq l b 3) + (ov (g k)) (gq l b (-3)) + 2 * (ov (g k)) (gq l b 0)) / 4 = 1 / 2 * (1 / 2 * ((ov (g k)) (gq l b 3) + (ov (g k)) (gq l b 0)) + 1 / 2 * ((ov (g k)) (gq l b 0) + (ov (g k)) (gq l b (-3)))) -/ ring
lemma BgmC_eq (k : ℕ) (l : ℕ) (b : ℕ)  : Numerics.BgmC k l b = gm (g k) (Cs (gb b (g l))) := by
  unfold Numerics.BgmC; simp only [kgm_eq, gq0, gqC, map_add, map_smul, smul_eq_mul]; norm_num; /-> ⊢ ((gm (g k)) (gq l b (3 / 2)) + (gm (g k)) (gq l b (-(3 / 2)))) / 2 = 1 / 2 * ((gm (g k)) (gq l b (3 / 2)) + (gm (g k)) (gq l b (-(3 / 2)))) -/ ring
lemma BgmCC_eq (k : ℕ) (l : ℕ) (b : ℕ)  : Numerics.BgmCC k l b = gm (g k) (Cs (Cs (gb b (g l)))) := by
  unfold Numerics.BgmCC; simp only [kgm_eq, gq0, gqC, map_add, map_smul, smul_eq_mul]; norm_num; /-> ⊢ ((gm (g k)) (gq l b 3) + (gm (g k)) (gq l b (-3)) + 2 * (gm (g k)) (gq l b 0)) / 4 = 1 / 2 * (1 / 2 * ((gm (g k)) (gq l b 3) + (gm (g k)) (gq l b 0)) + 1 / 2 * ((gm (g k)) (gq l b 0) + (gm (g k)) (gq l b (-3)))) -/ ring
lemma Sov_eq (s : ℕ) (k : ℕ) (l : ℕ)  : Numerics.Sov s k l = ov (sm s (g k)) (sm s (g l)) := by
  unfold Numerics.Sov; /-> ⊢ 2 * (Numerics.Bov k l 0 + Numerics.sg s * Numerics.Bov k l 1) = (ov ((sm s) (g k))) ((sm s) (g l)) -/ exact inv_ov.two s _ _ (Bov_eq k l)
lemma Sgm_eq (s : ℕ) (k : ℕ) (l : ℕ)  : Numerics.Sgm s k l = gm (sm s (g k)) (sm s (g l)) := by
  unfold Numerics.Sgm; /-> ⊢ 2 * (Numerics.Bgm k l 0 + Numerics.sg s * Numerics.Bgm k l 1) = (gm ((sm s) (g k))) ((sm s) (g l)) -/ exact inv_gm.two s _ _ (Bgm_eq k l)
lemma Skin_eq (s : ℕ) (k : ℕ) (l : ℕ)  : Numerics.Skin s k l = kin (sm s (g k)) (sm s (g l)) := by
  unfold Numerics.Skin; /-> ⊢ 2 * (Numerics.Bkin k l 0 + Numerics.sg s * Numerics.Bkin k l 1) = (kin ((sm s) (g k))) ((sm s) (g l)) -/ exact inv_kin.two s _ _ (Bkin_eq k l)
lemma SVn_eq (s : ℕ) (k : ℕ) (l : ℕ)  : Numerics.SVn s k l = Vn (sm s (g k)) (sm s (g l)) := by
  unfold Numerics.SVn; /-> ⊢ 2 * (Numerics.BVn k l 0 + Numerics.sg s * Numerics.BVn k l 1) = (Vn ((sm s) (g k))) ((sm s) (g l)) -/ exact inv_Vn.two s _ _ (BVn_eq k l)
lemma SovC_eq (s : ℕ) (k : ℕ) (l : ℕ)  : Numerics.SovC s k l = ov (sm s (g k)) (Cs (sm s (g l))) := by
  unfold Numerics.SovC; /-> ⊢ 2 * (Numerics.BovC k l 0 + Numerics.sg s * Numerics.BovC k l 1) = (ov ((sm s) (g k))) (Cs ((sm s) (g l))) -/ exact inv_ov.C.two s _ _ (BovC_eq k l)
lemma SgmC_eq (s : ℕ) (k : ℕ) (l : ℕ)  : Numerics.SgmC s k l = gm (sm s (g k)) (Cs (sm s (g l))) := by
  unfold Numerics.SgmC; /-> ⊢ 2 * (Numerics.BgmC k l 0 + Numerics.sg s * Numerics.BgmC k l 1) = (gm ((sm s) (g k))) (Cs ((sm s) (g l))) -/ exact inv_gm.C.two s _ _ (BgmC_eq k l)
lemma SovCC_eq (s : ℕ) (k : ℕ) (l : ℕ)  : Numerics.SovCC s k l = ov (sm s (g k)) (Cs (Cs (sm s (g l)))) := by
  unfold Numerics.SovCC; /-> ⊢ 2 * (Numerics.BovCC k l 0 + Numerics.sg s * Numerics.BovCC k l 1) = … -/ exact inv_ov.C.C.two s _ _ (BovCC_eq k l)
lemma SgmCC_eq (s : ℕ) (k : ℕ) (l : ℕ)  : Numerics.SgmCC s k l = gm (sm s (g k)) (Cs (Cs (sm s (g l)))) := by
  unfold Numerics.SgmCC; /-> ⊢ 2 * (Numerics.BgmCC k l 0 + Numerics.sg s * Numerics.BgmCC k l 1) = … -/ exact inv_gm.C.C.two s _ _ (BgmCC_eq k l)
lemma Tov_eq (s : ℕ) (k : ℕ) (l : ℕ)  : Numerics.Tov s k l = ov (sm s (g k)) (sm s (g l)) := by
  unfold Numerics.Tov; /-> ⊢ Numerics.Sov s k l = (ov ((sm s) (g k))) ((sm s) (g l)) -/ exact Sov_eq _ _ _
lemma Tgm_eq (s : ℕ) (k : ℕ) (l : ℕ)  : Numerics.Tgm s k l = gm (sm s (g k)) (sm s (g l)) := by
  unfold Numerics.Tgm; /-> ⊢ Numerics.Sgm s k l = (gm ((sm s) (g k))) ((sm s) (g l)) -/ exact Sgm_eq _ _ _
lemma Srr_eq (c : ℕ) (s : ℕ) (k : ℕ) (l : ℕ)  : Numerics.Srr c s k l = rr (nc (Fin.ofNat 3 c)) (sm s (g k)) (sm s (g l)) := by
  unfold Numerics.Srr; /-> ⊢ 2 * (Numerics.krr k l 0 (c % 3) + Numerics.sg s * Numerics.krr k l 1 (c % 3)) = … -/ exact (inv_rr _).two s _ _ fun b => krr_eq k l b (Fin.ofNat 3 c)
lemma enuc_eq : Numerics.enuc = ENUC := by
  simp [Numerics.enuc, ENUC, nuclei, nuclearRepulsion, Numerics.nc, Numerics.sq3, EuclideanSpace.norm_eq, Fin.sum_univ_three, pow_two]
end W
end
set_option maxRecDepth 10000
noncomputable section
namespace W
open Finset Real
open scoped TensorProduct
attribute [local irreducible] gm tR tV
def oU : OS where
  G t := g (529 + t)
  pa := Numerics.Upa
  rl := Numerics.Url
  rn := Numerics.Urn
  ul := Numerics.Uul
  un := Numerics.Uun
  rc := Numerics.Urc
  um := Numerics.Uum
  hp k := by unfold Numerics.Upa; /-> ⊢ (if k < 51 then 0 else 1) < 2 -/ split_ifs <;> omega
  hu k t := by unfold Numerics.Upa Numerics.Uun Numerics.Uul; /-> ⊢ (t < k + 1 - if k < 51 then 0 else if k < 72 then 51 else k) → ((if (if k < 51 then 0 else if k < 72 then 51 else k) + t < 51 then 0 else 1) = if k < 51 then 0 else 1) ∧ (if k < 51 then 0 else if k < 72 then 51 else k) + t ≤ k -/ split_ifs <;> omega
lemma Upa_eq : Numerics.Upa = oU.pa := rfl
lemma URg : oU.Rg 103 74 51 72 := by unfold OS.Rg; /-> ⊢ ∀ p < 72, oU.rl p + oU.rn p = 103 ∧ (oU.pa p = if p < 51 then 0 else 1) ∧ oU.rl p = if p < 51 then 0 else 74 -/ decide +kernel
lemma USr_eq (p q) (h : oU.pa p = oU.pa q) : Numerics.USr p q = ov (oU.raw p) (oU.raw q) :=
  oU.c1 (ov.flip (oU.raw q)) p (x := Numerics.USh q) fun k => by rw [h]; /-> ⊢ Numerics.USh q k = ((LinearMap.flip ov) (oU.raw q)) ((sm (oU.pa q)) (oU.G k)) -/ exact oU.c1 (ov _) q fun t => Tov_eq _ (529 + k) (529 + t)
lemma Uon (H : FA) : ON 72 oU.f := by
  refine oU.hon (n := 51) (m := 21) (oU.gs 0 _ (Ut := Numerics.UG0) (S := fun p q => Numerics.USr (0 + p) (0 + q)) ?_ (fun p k => by rw [Numerics.UG0]) H.Upos0 ?_)
    (oU.gs 51 _ (Ut := Numerics.UG1) (S := fun p q => Numerics.USr (51 + p) (51 + q)) ?_ (fun p k => by rw [Numerics.UG1]) H.Upos1 ?_) fun p h => (URg p h).2.1
  --> ⊢ ∀ p < 51, ∀ q < 51, Numerics.USr (0 + p) (0 + q) = (ov (oU.raw (0 + p))) (oU.raw (0 + q))
  · intro p a q b; apply USr_eq; rw [(URg _ (by omega)).2.1, (URg _ (by omega)).2.1]; /-> p : ℕ;  a : p < 51;  q : ℕ;  b : q < 51  ⊢ (if 0 + p < 51 then 0 else 1) = if 0 + q < 51 then 0 else 1 -/ simp [a, b]
  --> ⊢ ∀ p < 51, oU.ul (0 + p) = 0 ∧ oU.un (0 + p) = p + 1 ∧ ∀ (t : ℕ), oU.um (0 + p) t = 1 / √(∑ l ∈ range (p + 1), Numerics.UG0 p l * Numerics.USr (0 + p) (0 + l)) * Numerics.UG0 p t
  · intro p a; /-> p : ℕ;  a : p < 51 -/ simp [oU, Numerics.Uul, Numerics.Uun, Numerics.Uum, Numerics.UN0, a]
  --> ⊢ ∀ p < 21, ∀ q < 21, Numerics.USr (51 + p) (51 + q) = (ov (oU.raw (51 + p))) (oU.raw (51 + q))
  · intro p a q b; apply USr_eq; rw [(URg _ (by omega)).2.1, (URg _ (by omega)).2.1]; /-> p : ℕ;  a : p < 21;  q : ℕ;  b : q < 21  ⊢ (if 51 + p < 51 then 0 else 1) = if 51 + q < 51 then 0 else 1 -/ simp
  --> ⊢ ∀ p < 21, oU.ul (51 + p) = 51 ∧ oU.un (51 + p) = p + 1 ∧ ∀ (t : ℕ), oU.um (51 + p) t = 1 / √(∑ l ∈ range (p + 1), Numerics.UG1 p l * Numerics.USr (51 + p) (51 + l)) * Numerics.UG1 p t
  · intro p a; have b : 51 + p < 72 := by omega
    --> p : ℕ;  a : p < 21
    refine ⟨by simp [oU, Numerics.Uul, b], by simp [oU, Numerics.Uul, Numerics.Uun, b]; omega, fun t => ?_⟩
    --> t : ℕ
    by_cases c : t < 21
    --> c : t < 21
    · simp [oU, Numerics.Uum, Numerics.UN1, b, c]
    --> c : ¬t < 21
    · rw [Numerics.UG1, if_pos (by omega)]; /-> ⊢ oU.um (51 + p) t = 1 / √(∑ l ∈ range (p + 1), Numerics.UG1 p l * Numerics.USr (51 + p) (51 + l)) * 0 -/ simp [oU, Numerics.Uum, b, c]
def oA : OS where
  G t := g (t)
  pa := Numerics.Apa
  rl := Numerics.Arl
  rn := Numerics.Arn
  ul := Numerics.Aul
  un := Numerics.Aun
  rc := Numerics.Arc
  um := Numerics.Aum
  hp k := by unfold Numerics.Apa; /-> ⊢ (if k < 36 then 0 else if k < 50 then 1 else if k < 151 then 0 else if k < 231 then 1 else 0) < 2 -/ split_ifs <;> omega
  hu k t := by unfold Numerics.Apa Numerics.Aun Numerics.Aul; split_ifs <;> omega
lemma Apa_eq : Numerics.Apa = oA.pa := rfl
lemma ARg : oA.Rg 89 50 36 50 := by unfold OS.Rg; /-> ⊢ ∀ p < 50, oA.rl p + oA.rn p = 89 ∧ (oA.pa p = if p < 36 then 0 else 1) ∧ oA.rl p = if p < 36 then 0 else 50 -/ decide +kernel
lemma ASr_eq (p q) (h : oA.pa p = oA.pa q) : Numerics.ASr p q = ov (oA.raw p) (oA.raw q) :=
  oA.c1 (ov.flip (oA.raw q)) p (x := Numerics.ASh q) fun k => by rw [h]; /-> ⊢ Numerics.ASh q k = ((LinearMap.flip ov) (oA.raw q)) ((sm (oA.pa q)) (oA.G k)) -/ exact oA.c1 (ov _) q fun t => Tov_eq _ (k) (t)
lemma Aon (H : FA) : ON 50 oA.f := by
  refine oA.hon (n := 36) (m := 14) (oA.gs 0 _ (Ut := Numerics.AG0) (S := fun p q => Numerics.ASr (0 + p) (0 + q)) ?_ (fun p k => by rw [Numerics.AG0]) H.Apos0 ?_)
    (oA.gs 36 _ (Ut := Numerics.AG1) (S := fun p q => Numerics.ASr (36 + p) (36 + q)) ?_ (fun p k => by rw [Numerics.AG1]) H.Apos1 ?_) fun p h => (ARg p h).2.1
  --> ⊢ ∀ p < 36, ∀ q < 36, Numerics.ASr (0 + p) (0 + q) = (ov (oA.raw (0 + p))) (oA.raw (0 + q))
  · intro p a q b; apply ASr_eq; rw [(ARg _ (by omega)).2.1, (ARg _ (by omega)).2.1]; /-> p : ℕ;  a : p < 36;  q : ℕ;  b : q < 36  ⊢ (if 0 + p < 36 then 0 else 1) = if 0 + q < 36 then 0 else 1 -/ simp [a, b]
  --> ⊢ ∀ p < 36, oA.ul (0 + p) = 0 ∧ oA.un (0 + p) = p + 1 ∧ ∀ (t : ℕ), oA.um (0 + p) t = 1 / √(∑ l ∈ range (p + 1), Numerics.AG0 p l * Numerics.ASr (0 + p) (0 + l)) * Numerics.AG0 p t
  · intro p a; /-> p : ℕ;  a : p < 36 -/ simp [oA, Numerics.Aul, Numerics.Aun, Numerics.Aum, Numerics.AN0, a]
  --> ⊢ ∀ p < 14, ∀ q < 14, Numerics.ASr (36 + p) (36 + q) = (ov (oA.raw (36 + p))) (oA.raw (36 + q))
  · intro p a q b; apply ASr_eq; rw [(ARg _ (by omega)).2.1, (ARg _ (by omega)).2.1]; /-> p : ℕ;  a : p < 14;  q : ℕ;  b : q < 14  ⊢ (if 36 + p < 36 then 0 else 1) = if 36 + q < 36 then 0 else 1 -/ simp
  --> ⊢ ∀ p < 14, oA.ul (36 + p) = 36 ∧ oA.un (36 + p) = p + 1 ∧ ∀ (t : ℕ), oA.um (36 + p) t = 1 / √(∑ l ∈ range (p + 1), Numerics.AG1 p l * Numerics.ASr (36 + p) (36 + l)) * Numerics.AG1 p t
  · intro p a; have b : 36 + p < 50 := by omega
    --> p : ℕ;  a : p < 14
    refine ⟨by simp [oA, Numerics.Aul, b], by simp [oA, Numerics.Aul, Numerics.Aun, b]; omega, fun t => ?_⟩
    --> t : ℕ
    by_cases c : t < 14
    --> c : t < 14
    · simp [oA, Numerics.Aum, Numerics.AN1, b, c]
    --> c : ¬t < 14
    · rw [Numerics.AG1, if_pos (by omega)]; /-> ⊢ oA.um (36 + p) t = 1 / √(∑ l ∈ range (p + 1), Numerics.AG1 p l * Numerics.ASr (36 + p) (36 + l)) * 0 -/ simp [oA, Numerics.Aum, b, c]
lemma Stxr_eq (s : ℕ) (k : ℕ) (p : ℕ)  : Numerics.Stxr s k p = ov (sm s (g k)) (mk oA.pa s oA.raw p) := by
  unfold Numerics.Stxr; have := oA.m1 (ov _) s p fun t => Tov_eq s k t
  --> this : (if oA.pa p = s then ∑ t ∈ range (oA.rn p), oA.rc p t * Numerics.Tov s k (oA.rl p + t) else 0) = (ov ((sm s) (g k))) (mk oA.pa s oA.raw p)
  --> ⊢ (if Numerics.Apa p = s then ∑ t ∈ range (Numerics.Arn p), Numerics.Arc p t * Numerics.Tov s k (Numerics.Arl p + t) else 0) = …
  exact this
lemma Stx_eq (s : ℕ) (k : ℕ) (p : ℕ)  : Numerics.Stx s k p = ov (sm s (g k)) (mk oA.pa s oA.f p) := by
  unfold Numerics.Stx; /-> ⊢ ∑ t ∈ range (Numerics.Aun p), Numerics.Aum p t * Numerics.Stxr s k (Numerics.Aul p + t) = … -/ exact oA.m2 (ov _) s p (Stxr_eq s k)
lemma Sxxr_eq (s : ℕ) (q : ℕ) (p : ℕ)  : Numerics.Sxxr s q p = ov (mk oA.pa s oA.raw p) (mk oA.pa s oA.f q) := by
  unfold Numerics.Sxxr; have := oA.m1 (ov.flip (mk oA.pa s oA.f q)) s p fun t => Stx_eq s t q
  --> this : (if oA.pa p = s then ∑ t ∈ range (oA.rn p), oA.rc p t * Numerics.Stx s (oA.rl p + t) q else 0) = ((LinearMap.flip ov) (mk oA.pa s oA.f q)) (mk oA.pa s oA.raw p)
  --> ⊢ (if Numerics.Apa p = s then ∑ t ∈ range (Numerics.Arn p), Numerics.Arc p t * Numerics.Stx s (Numerics.Arl p + t) q else 0) = …
  exact this
lemma Sxx_eq (s : ℕ) (q : ℕ) (p : ℕ)  : Numerics.Sxx s q p = ov (mk oA.pa s oA.f p) (mk oA.pa s oA.f q) := by
  unfold Numerics.Sxx; /-> ⊢ ∑ t ∈ range (Numerics.Aun p), Numerics.Aum p t * Numerics.Sxxr s q (Numerics.Aul p + t) = … -/ exact oA.m2 (ov.flip (mk oA.pa s oA.f q)) s p (Sxxr_eq s q)
lemma Sx_eq (p : ℕ) (q : ℕ)  : Numerics.Sx p q = ov (oA.f p) (oA.f q) := by
  unfold Numerics.Sx; /-> ⊢ Numerics.Sxx 0 q p + Numerics.Sxx 1 q p = (ov (oA.f p)) (oA.f q) -/ rw [Sxx_eq, Sxx_eq, OS.ov2]
end W
end
set_option maxRecDepth 10000
noncomputable section
namespace W
open Finset Real
open scoped TensorProduct
attribute [local irreducible] gm tR tV
lemma Trrf_eq (c : ℕ) (s : ℕ) (i : ℕ) (k : ℕ)  : Numerics.Trrf c s i k = rr (nc (Fin.ofNat 3 c)) (sm s (g i)) (sm s (g k)) := by
  unfold Numerics.Trrf; /-> ⊢ Numerics.Srr c s i k = ((rr (nc (Fin.ofNat 3 c))) ((sm s) (g i))) ((sm s) (g k)) -/ exact Srr_eq _ _ _ _
lemma Trr_eq (c : ℕ) (s : ℕ) (i : ℕ) (k : ℕ)  : Numerics.Trr c s i k = rr (nc (Fin.ofNat 3 c)) (sm s (g i)) (sm s (g k)) := by
  unfold Numerics.Trr; unfold Numerics.Trrt; /-> ⊢ (if Numerics.unf 1365 i k ≤ 682 ∧ Numerics.fold 1365 i (Numerics.unf 1365 i k) = k then Numerics.Trrf c s i (Numerics.fold 1365 i (Numerics.unf 1365 i k)) else if Numerics.fold 1365 k (Numerics.unf 1365 k i) = i then Numerics.Trrf c s k (Numerics.fold 1365 k (Numerics.unf 1365 k i)) else Numerics.Trrf c s i k) = … -/ exact sym_look (f := Numerics.Trrf c s) (S := fun i k => rr (nc (Fin.ofNat 3 c)) (sm s (g i)) (sm s (g k))) (Trrf_eq c s) (fun i k => wf_symm _ _ _ _) _ _ _ _ _
lemma Tkinf_eq (s : ℕ) (i : ℕ) (k : ℕ)  : Numerics.Tkinf s i k = kin (sm s (g i)) (sm s (g k)) := by
  unfold Numerics.Tkinf; /-> ⊢ Numerics.Skin s i k = (kin ((sm s) (g i))) ((sm s) (g k)) -/ exact Skin_eq _ _ _
lemma Tkin_eq (s : ℕ) (i : ℕ) (k : ℕ)  : Numerics.Tkin s i k = kin (sm s (g i)) (sm s (g k)) := by
  unfold Numerics.Tkin; unfold Numerics.Tkint; /-> ⊢ (if Numerics.unf 1365 i k ≤ 682 ∧ Numerics.fold 1365 i (Numerics.unf 1365 i k) = k then Numerics.Tkinf s i (Numerics.fold 1365 i (Numerics.unf 1365 i k)) else if Numerics.fold 1365 k (Numerics.unf 1365 k i) = i then Numerics.Tkinf s k (Numerics.fold 1365 k (Numerics.unf 1365 k i)) else Numerics.Tkinf s i k) = (kin ((sm s) (g i))) ((sm s) (g k)) -/ exact sym_look (f := Numerics.Tkinf s) (S := fun i k => kin (sm s (g i)) (sm s (g k))) (Tkinf_eq s) (fun i k => kin_symm _ _) _ _ _ _ _
lemma TVnf_eq (s : ℕ) (i : ℕ) (k : ℕ)  : Numerics.TVnf s i k = Vn (sm s (g i)) (sm s (g k)) := by
  unfold Numerics.TVnf; /-> ⊢ Numerics.SVn s i k = (Vn ((sm s) (g i))) ((sm s) (g k)) -/ exact SVn_eq _ _ _
lemma TVn_eq (s : ℕ) (i : ℕ) (k : ℕ)  : Numerics.TVn s i k = Vn (sm s (g i)) (sm s (g k)) := by
  unfold Numerics.TVn; unfold Numerics.TVnt; /-> ⊢ (if Numerics.unf 1365 i k ≤ 682 ∧ Numerics.fold 1365 i (Numerics.unf 1365 i k) = k then Numerics.TVnf s i (Numerics.fold 1365 i (Numerics.unf 1365 i k)) else if Numerics.fold 1365 k (Numerics.unf 1365 k i) = i then Numerics.TVnf s k (Numerics.fold 1365 k (Numerics.unf 1365 k i)) else Numerics.TVnf s i k) = (Vn ((sm s) (g i))) ((sm s) (g k)) -/ exact sym_look (f := Numerics.TVnf s) (S := fun i k => Vn (sm s (g i)) (sm s (g k))) (TVnf_eq s) (fun i k => Vn_symm _ _) _ _ _ _ _
lemma TovCf_eq (s : ℕ) (i : ℕ) (k : ℕ)  : Numerics.TovCf s i k = ov (sm s (g i)) (Cs (sm s (g k))) := by
  unfold Numerics.TovCf; /-> ⊢ Numerics.SovC s i k = (ov ((sm s) (g i))) (Cs ((sm s) (g k))) -/ exact SovC_eq _ _ _
lemma TovC_eq (s : ℕ) (i : ℕ) (k : ℕ)  : Numerics.TovC s i k = ov (sm s (g i)) (Cs (sm s (g k))) := by
  unfold Numerics.TovC; unfold Numerics.TovCt; /-> ⊢ (if Numerics.unf 1365 i k ≤ 682 ∧ Numerics.fold 1365 i (Numerics.unf 1365 i k) = k then Numerics.TovCf s i (Numerics.fold 1365 i (Numerics.unf 1365 i k)) else if Numerics.fold 1365 k (Numerics.unf 1365 k i) = i then Numerics.TovCf s k (Numerics.fold 1365 k (Numerics.unf 1365 k i)) else Numerics.TovCf s i k) = … -/ exact sym_look (f := Numerics.TovCf s) (S := fun i k => ov (sm s (g i)) (Cs (sm s (g k)))) (TovCf_eq s) (fun i k => by rw [ov_Cs, ov_symm]) _ _ _ _ _
lemma TgmCCf_eq (s : ℕ) (i : ℕ) (k : ℕ)  : Numerics.TgmCCf s i k = gm (sm s (g i)) (Cs (Cs (sm s (g k)))) := by
  unfold Numerics.TgmCCf; /-> ⊢ Numerics.SgmCC s i k = (gm ((sm s) (g i))) (Cs (Cs ((sm s) (g k)))) -/ exact SgmCC_eq _ _ _
lemma TgmCC_eq (s : ℕ) (i : ℕ) (k : ℕ)  : Numerics.TgmCC s i k = gm (sm s (g i)) (Cs (Cs (sm s (g k)))) := by
  unfold Numerics.TgmCC; unfold Numerics.TgmCCt; /-> ⊢ (if Numerics.unf 1365 i k ≤ 682 ∧ Numerics.fold 1365 i (Numerics.unf 1365 i k) = k then Numerics.TgmCCf s i (Numerics.fold 1365 i (Numerics.unf 1365 i k)) else if Numerics.fold 1365 k (Numerics.unf 1365 k i) = i then Numerics.TgmCCf s k (Numerics.fold 1365 k (Numerics.unf 1365 k i)) else Numerics.TgmCCf s i k) = … -/ exact sym_look (f := Numerics.TgmCCf s) (S := fun i k => gm (sm s (g i)) (Cs (Cs (sm s (g k))))) (TgmCCf_eq s) (fun i k => by rw [← gm_Cs, gm_symm, gm_Cs]) _ _ _ _ _
lemma nocc_eq (i : ℕ)  : Numerics.nocc i = nocc i := by
  unfold Numerics.nocc; /-> ⊢ (if i < 2 then 2 else if i < 4 then 1 else 0) = nocc i -/ rfl
lemma base0 (H : FA) {s} (hs : s < 2) : ∀ q ∈ Par s, Numerics.eta0 * kin q q + Numerics.om0 * Vn q q ≤ aa Numerics.lam0 Numerics.ep0 q q + ∑ k ∈ range 1497, Numerics.kK0 k * ov (sm s (g (1365 + k))) q ^ 2 := by
  obtain ⟨z0, R0, R1, ho, -, hc, h1, h2⟩ := H.gD0
  --> z0 : Numerics.gx02 0 = 0;  R0 : 0 < Numerics.Rb0
  --> R1 : 6 * (1 + Numerics.om0) ≤ Numerics.ka0 * Numerics.Rb0;  ho : 0 < Numerics.om0
  --> hc : 0.75 ≤ Numerics.cc0
  --> h1 : Numerics.eta0 + Numerics.th0 + 16e-3 * (1 + Numerics.om0) + max Numerics.lam0 0 * (4.5 * (Numerics.cc0 ^ 3 - Numerics.cc0 / 2)) ≤ 1
  --> h2 : Numerics.ka0 + Numerics.ep0 + max Numerics.lam0 0 * (8 * Numerics.cc0 ^ 2 * (1 - Numerics.cc0 ^ 2) - 32 * (Numerics.cc0 ^ 3 - Numerics.cc0 / 2) * (1 - Numerics.cc0)) ≤ Numerics.lam0
  refine base (fun k => P (1365 + k)) Numerics.wK0 ho (fun _ => abs_nonneg _) (fun y => ⟨?_, ?_⟩) hc h1 h2 hs
  --> y : Space
  --> ⊢ ∑ k ∈ range 1497, Numerics.wK0 k * ((ga (P (1365 + k))) y + (ga (P (1365 + k)).R) y) ≤ Numerics.th0
  · refine gridU (fun k => P (1365 + k)) Numerics.wK0  ![Numerics.gx00, Numerics.gx01, Numerics.gx02] ![397, 362, 151] (hx := fun k n => Numerics.ax05h n k) (l' := fun k n => Numerics.ax05l n k) (h' := fun k n => Numerics.ax06h n k) (lx := fun k n => Numerics.ax06l n k) (hy := fun k n => Numerics.ax07h n k) (ly := fun k n => Numerics.ax07l n k) (hz := fun k n => Numerics.ax08h n k) (lz := fun k n => Numerics.ax08l n k) (hm := fun k n => Numerics.ax09h n k) (lm := fun k n => Numerics.ax09l n k)
      (by linarith only [ho]) (fun _ => abs_nonneg _) (by decide) (fun k h => ⟨H.ax05 k h, H.ax06 k h, H.ax07 k h, H.ax08 k h, H.ax09 k h⟩) (fun k h d => ?_) z0 R0 R1 (fun e d => ?_) (fun i (a : i < 398) j (b : j < 363) l c => ?_) y
    --> k : ℕ;  h : k < 1497;  d : Fin 3
    --> ⊢ ![Numerics.gx00, Numerics.gx01, Numerics.gx02] d 0 ≤ (P (1365 + k)).c.ofLp d ∧ (P (1365 + k)).c.ofLp d ≤ ![Numerics.gx00, Numerics.gx01, Numerics.gx02] d (![397, 362, 151] d)
    · fin_cases d; /-> ⊢ … ((fun i => i) ⟨0, ⋯⟩) 0 ≤ (P (1365 + k)).c.ofLp ((fun i => i) ⟨0, ⋯⟩) ∧ (P (1365 + k)).c.ofLp ((fun i => i) ⟨0, ⋯⟩) ≤ … ((fun i => i) ⟨0, ⋯⟩) (![397, 362, 151] ((fun i => i) ⟨0, ⋯⟩)) -/ exacts [H.gB00 k h, H.gB01 k h, H.gB02 k h]
    --> e d : Fin 3
    --> ⊢ (nc e).ofLp d + Numerics.Rb0 ≤ ![Numerics.gx00, Numerics.gx01, Numerics.gx02] d (![397, 362, 151] d) ∧ (d = 2 ∨ ![Numerics.gx00, Numerics.gx01, Numerics.gx02] d 0 + Numerics.Rb0 ≤ (nc e).ofLp d)
    · rw [← nc_eq]; fin_cases d; /-> ⊢ Numerics.nc ↑e ↑((fun i => i) ⟨0, ⋯⟩) + Numerics.Rb0 ≤ … ((fun i => i) ⟨0, ⋯⟩) (![397, 362, 151] ((fun i => i) ⟨0, ⋯⟩)) ∧ ((fun i => i) ⟨0, ⋯⟩ = 2 ∨ … ((fun i => i) ⟨0, ⋯⟩) 0 + Numerics.Rb0 ≤ Numerics.nc ↑e ↑((fun i => i) ⟨0, ⋯⟩)) -/ exacts [(H.gC00 e e.2).imp id .inr, (H.gC01 e e.2).imp id .inr, ⟨H.gC02 e e.2, .inl rfl⟩]
    --> i : ℕ;  a : i < 398;  j : ℕ;  b : j < 363;  l : ℕ;  c : l < ![397, 362, 151] 2 + 1
    --> ⊢ ↑(∑ k ∈ range 1497, Numerics.ax05h i k * Numerics.ax07h j k * (Numerics.ax08h l k + Numerics.ax09h l k)) ≤ Numerics.th0 * 1048576 ^ 3
    obtain ⟨x, y, z⟩ := H.grid0 i a j b l c
    --> x : ↑(Numerics.gs0h (i / 8 * 46 + j / 8) i j l + Numerics.grest0 i j) ≤ Numerics.gth0
    --> y : ∀ e < 3, 0 < Numerics.gr00 e i + Numerics.gr01 e j + Numerics.grz0 e l
    --> z : Numerics.gc0 * ∑ e ∈ range 3, Numerics.nz e / √(Numerics.gr00 e i + Numerics.gr01 e j + Numerics.grz0 e l) ≤ Numerics.gka0 + ↑(Numerics.gs0l (i / 8 * 46 + j / 8) i j l)
    obtain ⟨u, v⟩ := H.gl0.1 (i / 8 * 46 + j / 8) (by clear * - a b; /-> ⊢ i / 8 * 46 + j / 8 < 2300 -/ omega)
    --> u : ∀ t < Numerics.gn0 (i / 8 * 46 + j / 8), Numerics.gl0 (i / 8 * 46 + j / 8) t < 1497
    --> v : ∀ k < 1497, Numerics.gcn0 (i / 8 * 46 + j / 8) k ≤ 1
    rw [Numerics.gs0h, Numerics.grest0] at x; /-> x : ↑(∑ t ∈ range (Numerics.gn0 (i / 8 * 46 + j / 8)), Numerics.gp0h i j l (Numerics.gl0 (i / 8 * 46 + j / 8) t) + ∑ k ∈ range 1497, if Numerics.gcn0 (i / 8 * 46 + j / 8) k = 0 then Numerics.ax05h i k * Numerics.ax07h j k * 3000000 else 0) ≤ Numerics.gth0 -/ exact lst_up u (fun k => Numerics.ax05h i k * Numerics.ax07h j k) (Numerics.az0h l) (H.gl0.2 l c) x
  --> y : Space
  --> ⊢ (1 + Numerics.om0) * VC y ≤ Numerics.ka0 + ∑ k ∈ range 1497, Numerics.wK0 k * (P (1365 + k)).a * ((ga (P (1365 + k))) y + (ga (P (1365 + k)).R) y)
  · refine gridL (fun k => P (1365 + k)) Numerics.wK0 (th := 0) ![Numerics.gx00, Numerics.gx01, Numerics.gx02] ![397, 362, 151] (hx := fun k n => Numerics.ax00h n k) (l' := fun k n => Numerics.ax00l n k) (h' := fun k n => Numerics.ax01h n k) (lx := fun k n => Numerics.ax01l n k) (hy := fun k n => Numerics.ax02h n k) (ly := fun k n => Numerics.ax02l n k) (hz := fun k n => Numerics.ax03h n k) (lz := fun k n => Numerics.ax03l n k) (hm := fun k n => Numerics.ax04h n k) (lm := fun k n => Numerics.ax04l n k)
      (by linarith only [ho]) (fun _ => abs_nonneg _) (by decide) (fun k h => ⟨H.ax00 k h, H.ax01 k h, H.ax02 k h, H.ax03 k h, H.ax04 k h⟩) (fun k h d => ?_) z0 R0 R1 (fun e d => ?_) (fun i (a : i < 398) j (b : j < 363) l c => ?_) y
    --> k : ℕ;  h : k < 1497;  d : Fin 3
    --> ⊢ ![Numerics.gx00, Numerics.gx01, Numerics.gx02] d 0 ≤ (P (1365 + k)).c.ofLp d ∧ (P (1365 + k)).c.ofLp d ≤ ![Numerics.gx00, Numerics.gx01, Numerics.gx02] d (![397, 362, 151] d)
    · fin_cases d; exacts [H.gB00 k h, H.gB01 k h, H.gB02 k h]
    --> e d : Fin 3
    --> ⊢ (nc e).ofLp d + Numerics.Rb0 ≤ ![Numerics.gx00, Numerics.gx01, Numerics.gx02] d (![397, 362, 151] d) ∧ (d = 2 ∨ ![Numerics.gx00, Numerics.gx01, Numerics.gx02] d 0 + Numerics.Rb0 ≤ (nc e).ofLp d)
    · rw [← nc_eq]; fin_cases d; exacts [(H.gC00 e e.2).imp id .inr, (H.gC01 e e.2).imp id .inr, ⟨H.gC02 e e.2, .inl rfl⟩]
    --> i : ℕ;  a : i < 398;  j : ℕ;  b : j < 363;  l : ℕ;  c : l < ![397, 362, 151] 2 + 1
    --> ⊢ PL ((1 + Numerics.om0) * 65536 ^ 3) (Numerics.ka0 * 65536 ^ 3 + ↑(∑ k ∈ range 1497, Numerics.ax01l i k * Numerics.ax02l j k * (Numerics.ax03l l k + Numerics.ax04l l k))) fun e => rho (![Numerics.gx00, Numerics.gx01, Numerics.gx02] 0) ((nc e).ofLp 0) i + rho (![Numerics.gx00, Numerics.gx01, Numerics.gx02] 1) ((nc e).ofLp 1) j + (rho (![Numerics.gx00, Numerics.gx01, Numerics.gx02] 2) ((nc e).ofLp 2) l + 1e-3 ^ 2)
    obtain ⟨x, y, z⟩ := H.grid0 i a j b l c
    --> x : ↑(Numerics.gs0h (i / 8 * 46 + j / 8) i j l + Numerics.grest0 i j) ≤ Numerics.gth0
    --> y : ∀ e < 3, 0 < Numerics.gr00 e i + Numerics.gr01 e j + Numerics.grz0 e l
    --> z : Numerics.gc0 * ∑ e ∈ range 3, Numerics.nz e / √(Numerics.gr00 e i + Numerics.gr01 e j + Numerics.grz0 e l) ≤ Numerics.gka0 + ↑(Numerics.gs0l (i / 8 * 46 + j / 8) i j l)
    obtain ⟨u, v⟩ := H.gl0.1 (i / 8 * 46 + j / 8) (by clear * - a b; omega)
    --> u : ∀ t < Numerics.gn0 (i / 8 * 46 + j / 8), Numerics.gl0 (i / 8 * 46 + j / 8) t < 1497
    --> v : ∀ k < 1497, Numerics.gcn0 (i / 8 * 46 + j / 8) k ≤ 1
    rw [sum_range (n := 3), Numerics.gs0l] at z; refine lst_lo u v (Numerics.gp0l i j l) ?_; simp only [PL, ← nc_eq, ← nz_eq]; /-> z : Numerics.gc0 * ∑ i_1, Numerics.nz ↑i_1 / √(Numerics.gr00 (↑i_1) i + Numerics.gr01 (↑i_1) j + Numerics.grz0 (↑i_1) l) ≤ Numerics.gka0 + ↑(∑ t ∈ range (Numerics.gn0 (i / 8 * 46 + j / 8)), Numerics.gp0l i j l (Numerics.gl0 (i / 8 * 46 + j / 8) t))  ⊢ (long) -/ exact ⟨fun e => y e e.2, z⟩

def b00F : ℕ → Sw := cat 1497 (fun k => sm 0 (g (1365 + k))) (cat 13 (mk oU.pa 0 oU.f) (cat 50 (fun p => lc 231 (Numerics.Gx0 p) (mk oA.pa 0 oA.raw)) (cat 600 (fun k => sm 0 (g (765 + k)) - lc 50 (Numerics.Br0 k) (mk oA.pa 0 oA.raw)) (mk oA.pa 0 oA.raw))))
def b00B (c j : ℕ) : Sw := lc (Numerics.b00n j) (Numerics.b00c c j) fun t => sm 0 (g (Numerics.b00ix j t))
def b00P (j : ℕ) : Sw := lc (Numerics.b00n j) (Numerics.b00p j) fun t => sm 0 (g (Numerics.b00ix j t))
lemma b00Shf_eq (j : ℕ) (k : ℕ)  : Numerics.b00Shf j k = ov (sm 0 (g k)) (b00B 0 j) := by
  unfold Numerics.b00Shf; /-> ⊢ ∑ t ∈ range (Numerics.b00n j), Numerics.b00c 0 j t * Numerics.Tov 0 k (Numerics.b00ix j t) = (ov ((sm 0) (g k))) (b00B 0 j) -/ simp only [Tov_eq, b00B, lc_r]
lemma b00Sh_eq (j : ℕ) (k : ℕ)  : Numerics.b00Sh j k = ov (sm 0 (g k)) (b00B 0 j) := by
  unfold Numerics.b00Sh; /-> ⊢ Numerics.b00Shf j k = (ov ((sm 0) (g k))) (b00B 0 j) -/ exact b00Shf_eq _ _
lemma b00SA_eq (j : ℕ) (p : ℕ)  : Numerics.b00SA j p = ov (mk oA.pa 0 oA.raw p) (b00B 0 j) := by
  unfold Numerics.b00SA; have := oA.m1 (ov.flip (b00B 0 j)) 0 p fun t => b00Sh_eq j t
  --> this : (if oA.pa p = 0 then ∑ t ∈ range (oA.rn p), oA.rc p t * Numerics.b00Sh j (oA.rl p + t) else 0) = ((LinearMap.flip ov) (b00B 0 j)) (mk oA.pa 0 oA.raw p)
  --> ⊢ (if Numerics.Apa p = 0 then ∑ t ∈ range (Numerics.Arn p), Numerics.Arc p t * Numerics.b00Sh j (Numerics.Arl p + t) else 0) = …
  exact this
lemma b00SUr_eq (j : ℕ) (p : ℕ)  : Numerics.b00SUr j p = ov (mk oU.pa 0 oU.raw p) (b00B 0 j) := by
  unfold Numerics.b00SUr; have := oU.m1 (ov.flip (b00B 0 j)) 0 p fun t => b00Sh_eq j (529 + t)
  --> this : (if oU.pa p = 0 then ∑ t ∈ range (oU.rn p), oU.rc p t * Numerics.b00Sh j (529 + (oU.rl p + t)) else 0) = ((LinearMap.flip ov) (b00B 0 j)) (mk oU.pa 0 oU.raw p)
  --> ⊢ (if Numerics.Upa p = 0 then ∑ t ∈ range (Numerics.Urn p), Numerics.Urc p t * Numerics.b00Sh j (529 + (Numerics.Url p + t)) else 0) = …
  exact this
lemma b00SU_eq (j : ℕ) (p : ℕ)  : Numerics.b00SU j p = ov (mk oU.pa 0 oU.f p) (b00B 0 j) := by
  unfold Numerics.b00SU; /-> ⊢ ∑ t ∈ range (Numerics.Uun p), Numerics.Uum p t * Numerics.b00SUr j (Numerics.Uul p + t) = (ov (mk oU.pa 0 oU.f p)) (b00B 0 j) -/ exact oU.m2 (ov.flip (b00B 0 j)) 0 p (b00SUr_eq j)
lemma b00S_eq (j : ℕ) (i : ℕ)  : Numerics.b00S j i = ov (b00F i) (b00B 0 j) := by
  unfold Numerics.b00S; simp only [b00Sh_eq, b00Shf_eq, b00SU_eq, b00SA_eq]; generalize (b00B 0 j) = G; unfold b00F cat; /-> G : Sw  ⊢ (long) -/ split_ifs <;> simp only [lc_l, map_sub, LinearMap.sub_apply]
lemma b00gChf_eq (j : ℕ) (k : ℕ)  : Numerics.b00gChf j k = gm (sm 0 (g k)) (Cs (b00B 0 j)) := by
  unfold Numerics.b00gChf; /-> ⊢ ∑ t ∈ range (Numerics.b00n j), Numerics.b00c 0 j t * Numerics.SgmC 0 k (Numerics.b00ix j t) = (gm ((sm 0) (g k))) (Cs (b00B 0 j)) -/ simp only [SgmC_eq, b00B, lc, map_sum, map_smul, smul_eq_mul]
lemma b00gCh_eq (j : ℕ) (k : ℕ)  : Numerics.b00gCh j k = gm (sm 0 (g k)) (Cs (b00B 0 j)) := by
  unfold Numerics.b00gCh; /-> ⊢ Numerics.b00gChf j k = (gm ((sm 0) (g k))) (Cs (b00B 0 j)) -/ exact b00gChf_eq _ _
lemma b00gCA_eq (j : ℕ) (p : ℕ)  : Numerics.b00gCA j p = gm (mk oA.pa 0 oA.raw p) (Cs (b00B 0 j)) := by
  unfold Numerics.b00gCA; have := oA.m1 (gm.flip (Cs (b00B 0 j))) 0 p fun t => b00gCh_eq j t
  --> this : (if oA.pa p = 0 then ∑ t ∈ range (oA.rn p), oA.rc p t * Numerics.b00gCh j (oA.rl p + t) else 0) = ((LinearMap.flip gm) (Cs (b00B 0 j))) (mk oA.pa 0 oA.raw p)
  --> ⊢ (if Numerics.Apa p = 0 then ∑ t ∈ range (Numerics.Arn p), Numerics.Arc p t * Numerics.b00gCh j (Numerics.Arl p + t) else 0) = …
  exact this
lemma b00gCUr_eq (j : ℕ) (p : ℕ)  : Numerics.b00gCUr j p = gm (mk oU.pa 0 oU.raw p) (Cs (b00B 0 j)) := by
  unfold Numerics.b00gCUr; have := oU.m1 (gm.flip (Cs (b00B 0 j))) 0 p fun t => b00gCh_eq j (529 + t)
  --> this : (if oU.pa p = 0 then ∑ t ∈ range (oU.rn p), oU.rc p t * Numerics.b00gCh j (529 + (oU.rl p + t)) else 0) = ((LinearMap.flip gm) (Cs (b00B 0 j))) (mk oU.pa 0 oU.raw p)
  --> ⊢ (if Numerics.Upa p = 0 then ∑ t ∈ range (Numerics.Urn p), Numerics.Urc p t * Numerics.b00gCh j (529 + (Numerics.Url p + t)) else 0) = …
  exact this
lemma b00gCU_eq (j : ℕ) (p : ℕ)  : Numerics.b00gCU j p = gm (mk oU.pa 0 oU.f p) (Cs (b00B 0 j)) := by
  unfold Numerics.b00gCU; /-> ⊢ ∑ t ∈ range (Numerics.Uun p), Numerics.Uum p t * Numerics.b00gCUr j (Numerics.Uul p + t) = … -/ exact oU.m2 (gm.flip (Cs (b00B 0 j))) 0 p (b00gCUr_eq j)
lemma b00gC_eq (j : ℕ) (i : ℕ)  : Numerics.b00gC j i = gm (b00F i) (Cs (b00B 0 j)) := by
  unfold Numerics.b00gC; simp only [b00gCh_eq, b00gChf_eq, b00gCU_eq, b00gCA_eq]; generalize (Cs (b00B 0 j)) = G; unfold b00F cat; split_ifs <;> simp only [lc_l, map_sub, LinearMap.sub_apply]
lemma b00gPhf_eq (j : ℕ) (k : ℕ)  : Numerics.b00gPhf j k = gm (sm 0 (g k)) (b00P j) := by
  unfold Numerics.b00gPhf; /-> ⊢ ∑ t ∈ range (Numerics.b00n j), Numerics.b00p j t * Numerics.Tgm 0 k (Numerics.b00ix j t) = (gm ((sm 0) (g k))) (b00P j) -/ simp only [Tgm_eq, b00P, lc_r]
lemma b00gPh_eq (j : ℕ) (k : ℕ)  : Numerics.b00gPh j k = gm (sm 0 (g k)) (b00P j) := by
  unfold Numerics.b00gPh; /-> ⊢ Numerics.b00gPhf j k = (gm ((sm 0) (g k))) (b00P j) -/ exact b00gPhf_eq _ _
lemma b00gPA_eq (j : ℕ) (p : ℕ)  : Numerics.b00gPA j p = gm (mk oA.pa 0 oA.raw p) (b00P j) := by
  unfold Numerics.b00gPA; have := oA.m1 (gm.flip (b00P j)) 0 p fun t => b00gPh_eq j t
  --> this : (if oA.pa p = 0 then ∑ t ∈ range (oA.rn p), oA.rc p t * Numerics.b00gPh j (oA.rl p + t) else 0) = ((LinearMap.flip gm) (b00P j)) (mk oA.pa 0 oA.raw p)
  --> ⊢ (if Numerics.Apa p = 0 then ∑ t ∈ range (Numerics.Arn p), Numerics.Arc p t * Numerics.b00gPh j (Numerics.Arl p + t) else 0) = (gm (mk oA.pa 0 oA.raw p)) (b00P j)
  exact this
lemma b00gPUr_eq (j : ℕ) (p : ℕ)  : Numerics.b00gPUr j p = gm (mk oU.pa 0 oU.raw p) (b00P j) := by
  unfold Numerics.b00gPUr; have := oU.m1 (gm.flip (b00P j)) 0 p fun t => b00gPh_eq j (529 + t)
  --> this : (if oU.pa p = 0 then ∑ t ∈ range (oU.rn p), oU.rc p t * Numerics.b00gPh j (529 + (oU.rl p + t)) else 0) = ((LinearMap.flip gm) (b00P j)) (mk oU.pa 0 oU.raw p)
  --> ⊢ (if Numerics.Upa p = 0 then ∑ t ∈ range (Numerics.Urn p), Numerics.Urc p t * Numerics.b00gPh j (529 + (Numerics.Url p + t)) else 0) = (gm (mk oU.pa 0 oU.raw p)) (b00P j)
  exact this
lemma b00gPU_eq (j : ℕ) (p : ℕ)  : Numerics.b00gPU j p = gm (mk oU.pa 0 oU.f p) (b00P j) := by
  unfold Numerics.b00gPU; /-> ⊢ ∑ t ∈ range (Numerics.Uun p), Numerics.Uum p t * Numerics.b00gPUr j (Numerics.Uul p + t) = (gm (mk oU.pa 0 oU.f p)) (b00P j) -/ exact oU.m2 (gm.flip (b00P j)) 0 p (b00gPUr_eq j)
lemma b00gP_eq (j : ℕ) (i : ℕ)  : Numerics.b00gP j i = gm (b00F i) (b00P j) := by
  unfold Numerics.b00gP; simp only [b00gPh_eq, b00gPhf_eq, b00gPU_eq, b00gPA_eq]; generalize (b00P j) = G; unfold b00F cat; split_ifs <;> simp only [lc_l, map_sub, LinearMap.sub_apply]
lemma b00g0f_eq (j : ℕ) (k : ℕ)  : Numerics.b00g0f j k = gm (sm 0 (g k)) (sm 0 (g (Numerics.b00gi j))) := by
  unfold Numerics.b00g0f; /-> ⊢ (if k < 1365 then Numerics.Tgm 0 (Numerics.b00gi j) k else if j < 1365 then Numerics.Tgm 0 k (Numerics.b00gi j) else Numerics.Sgm 0 k (Numerics.b00gi j)) = … -/ simp only [Tgm_eq, Sgm_eq, gm_symm (sm 0 (g (Numerics.b00gi j))), ite_self]
lemma b00g0_eq (j : ℕ) (k : ℕ)  : Numerics.b00g0 j k = gm (sm 0 (g k)) (sm 0 (g (Numerics.b00gi j))) := by
  unfold Numerics.b00g0; simp only [Tgm_eq, Sgm_eq, gm_symm (sm 0 (g (Numerics.b00gi j))), ite_self]
lemma b00g1A_eq (j : ℕ) (p : ℕ)  : Numerics.b00g1A j p = gm (mk oA.pa 0 oA.raw p) (sm 0 (g (Numerics.b00gi j))) := by
  unfold Numerics.b00g1A; have := oA.m1 (gm.flip (sm 0 (g (Numerics.b00gi j)))) 0 p fun t => b00g0_eq j t
  --> this : (if oA.pa p = 0 then ∑ t ∈ range (oA.rn p), oA.rc p t * Numerics.b00g0 j (oA.rl p + t) else 0) = ((LinearMap.flip gm) ((sm 0) (g (Numerics.b00gi j)))) (mk oA.pa 0 oA.raw p)
  --> ⊢ (if Numerics.Apa p = 0 then ∑ t ∈ range (Numerics.Arn p), Numerics.Arc p t * Numerics.b00g0 j (Numerics.Arl p + t) else 0) = …
  exact this
lemma b00g1Ur_eq (j : ℕ) (p : ℕ)  : Numerics.b00g1Ur j p = gm (mk oU.pa 0 oU.raw p) (sm 0 (g (Numerics.b00gi j))) := by
  unfold Numerics.b00g1Ur; have := oU.m1 (gm.flip (sm 0 (g (Numerics.b00gi j)))) 0 p fun t => b00g0_eq j (529 + t)
  --> this : (if oU.pa p = 0 then ∑ t ∈ range (oU.rn p), oU.rc p t * Numerics.b00g0 j (529 + (oU.rl p + t)) else 0) = ((LinearMap.flip gm) ((sm 0) (g (Numerics.b00gi j)))) (mk oU.pa 0 oU.raw p)
  --> ⊢ (if Numerics.Upa p = 0 then ∑ t ∈ range (Numerics.Urn p), Numerics.Urc p t * Numerics.b00g0 j (529 + (Numerics.Url p + t)) else 0) = …
  exact this
lemma b00g1U_eq (j : ℕ) (p : ℕ)  : Numerics.b00g1U j p = gm (mk oU.pa 0 oU.f p) (sm 0 (g (Numerics.b00gi j))) := by
  unfold Numerics.b00g1U; /-> ⊢ ∑ t ∈ range (Numerics.Uun p), Numerics.Uum p t * Numerics.b00g1Ur j (Numerics.Uul p + t) = … -/ exact oU.m2 (gm.flip (sm 0 (g (Numerics.b00gi j)))) 0 p (b00g1Ur_eq j)
lemma b00g1_eq (j : ℕ) (i : ℕ)  : Numerics.b00g1 j i = gm (b00F i) (sm 0 (g (Numerics.b00gi j))) := by
  unfold Numerics.b00g1; simp only [b00g0_eq, b00g0f_eq, b00g1U_eq, b00g1A_eq]; generalize (sm 0 (g (Numerics.b00gi j))) = G; unfold b00F cat; split_ifs <;> simp only [lc_l, map_sub, LinearMap.sub_apply]
lemma b00g2f_eq (j : ℕ) (k : ℕ) (h : 1365 ≤ k) : Numerics.b00g2f j k = gm (sm 0 (g k)) (b00F j) := by
  unfold Numerics.b00g2f; /-> ⊢ Numerics.b00g1 (k - 0) j = (gm ((sm 0) (g k))) (b00F j) -/ rw [b00g1_eq, gm_symm, Numerics.b00gi, if_neg (by omega), Nat.sub_add_cancel (by omega)]
lemma b00g3A_eq (k : ℕ) (p : ℕ)  : Numerics.b00g3A k p = gm (sm 0 (g k)) (mk oA.pa 0 oA.raw p) := by
  unfold Numerics.b00g3A; have := oA.m1 (gm _) 0 p fun t => Sgm_eq 0 k t
  --> this : (if oA.pa p = 0 then ∑ t ∈ range (oA.rn p), oA.rc p t * Numerics.Sgm 0 k (oA.rl p + t) else 0) = (gm ((sm 0) (g k))) (mk oA.pa 0 oA.raw p)
  --> ⊢ (if Numerics.Apa p = 0 then ∑ t ∈ range (Numerics.Arn p), Numerics.Arc p t * Numerics.Sgm 0 k (Numerics.Arl p + t) else 0) = …
  exact this
lemma b00g3Ur_eq (k : ℕ) (p : ℕ)  : Numerics.b00g3Ur k p = gm (sm 0 (g k)) (mk oU.pa 0 oU.raw p) := by
  unfold Numerics.b00g3Ur; have := oU.m1 (gm _) 0 p fun t => Sgm_eq 0 k (529 + t)
  --> this : (if oU.pa p = 0 then ∑ t ∈ range (oU.rn p), oU.rc p t * Numerics.Sgm 0 k (529 + (oU.rl p + t)) else 0) = (gm ((sm 0) (g k))) (mk oU.pa 0 oU.raw p)
  --> ⊢ (if Numerics.Upa p = 0 then ∑ t ∈ range (Numerics.Urn p), Numerics.Urc p t * Numerics.Sgm 0 k (529 + (Numerics.Url p + t)) else 0) = …
  exact this
lemma b00g3U_eq (k : ℕ) (p : ℕ)  : Numerics.b00g3U k p = gm (sm 0 (g k)) (mk oU.pa 0 oU.f p) := by
  unfold Numerics.b00g3U; /-> ⊢ ∑ t ∈ range (Numerics.Uun p), Numerics.Uum p t * Numerics.b00g3Ur k (Numerics.Uul p + t) = … -/ exact oU.m2 (gm _) 0 p (b00g3Ur_eq k)
lemma b00g3_eq (k : ℕ) (j : ℕ)  : Numerics.b00g3 k j = gm (sm 0 (g k)) (b00F j) := by
  unfold Numerics.b00g3; simp only [Sgm_eq, b00g3U_eq, b00g3A_eq]; unfold b00F cat; split_ifs <;> simp only [lc_r, map_sub]
lemma b00g4f_eq (j : ℕ) (k : ℕ)  : Numerics.b00g4f j k = gm (sm 0 (g k)) (b00F j) := by
  unfold Numerics.b00g4f; rw [b00g1_eq, b00g3_eq, gm_symm]; /-> ⊢ (if Numerics.b00gi (if k < 1365 then k else k - 0) = k then (gm ((sm 0) (g (Numerics.b00gi (if k < 1365 then k else k - 0))))) (b00F j) else (gm ((sm 0) (g k))) (b00F j)) = (gm ((sm 0) (g k))) (b00F j) -/ exact memo (fun k => gm (sm 0 (g k)) (b00F j)) _ _
lemma b00g4_eq (j : ℕ) (k : ℕ)  : Numerics.b00g4 j k = gm (sm 0 (g k)) (b00F j) := by
  unfold Numerics.b00g4; rw [b00g1_eq, b00g3_eq, gm_symm]; exact memo (fun k => gm (sm 0 (g k)) (b00F j)) _ _
lemma b00GA_eq (j : ℕ) (p : ℕ)  : Numerics.b00GA j p = gm (mk oA.pa 0 oA.raw p) (b00F j) := by
  unfold Numerics.b00GA; have := oA.m1 (gm.flip (b00F j)) 0 p fun t => b00g4_eq j t
  --> this : (if oA.pa p = 0 then ∑ t ∈ range (oA.rn p), oA.rc p t * Numerics.b00g4 j (oA.rl p + t) else 0) = ((LinearMap.flip gm) (b00F j)) (mk oA.pa 0 oA.raw p)
  --> ⊢ (if Numerics.Apa p = 0 then ∑ t ∈ range (Numerics.Arn p), Numerics.Arc p t * Numerics.b00g4 j (Numerics.Arl p + t) else 0) = (gm (mk oA.pa 0 oA.raw p)) (b00F j)
  exact this
lemma b00GUr_eq (j : ℕ) (p : ℕ)  : Numerics.b00GUr j p = gm (mk oU.pa 0 oU.raw p) (b00F j) := by
  unfold Numerics.b00GUr; have := oU.m1 (gm.flip (b00F j)) 0 p fun t => b00g4_eq j (529 + t)
  --> this : (if oU.pa p = 0 then ∑ t ∈ range (oU.rn p), oU.rc p t * Numerics.b00g4 j (529 + (oU.rl p + t)) else 0) = ((LinearMap.flip gm) (b00F j)) (mk oU.pa 0 oU.raw p)
  --> ⊢ (if Numerics.Upa p = 0 then ∑ t ∈ range (Numerics.Urn p), Numerics.Urc p t * Numerics.b00g4 j (529 + (Numerics.Url p + t)) else 0) = (gm (mk oU.pa 0 oU.raw p)) (b00F j)
  exact this
lemma b00GU_eq (j : ℕ) (p : ℕ)  : Numerics.b00GU j p = gm (mk oU.pa 0 oU.f p) (b00F j) := by
  unfold Numerics.b00GU; /-> ⊢ ∑ t ∈ range (Numerics.Uun p), Numerics.Uum p t * Numerics.b00GUr j (Numerics.Uul p + t) = (gm (mk oU.pa 0 oU.f p)) (b00F j) -/ exact oU.m2 (gm.flip (b00F j)) 0 p (b00GUr_eq j)
lemma b00G_eq (j : ℕ) (i : ℕ)  : Numerics.b00G j i = gm (b00F i) (b00F j) := by
  unfold Numerics.b00G; simp only [b00g4_eq, b00g4f_eq, b00GU_eq, b00GA_eq]; generalize (b00F j) = G; unfold b00F cat; split_ifs <;> simp only [lc_l, map_sub, LinearMap.sub_apply]
def b00KK : BF := (1 / Numerics.eta0 - 1) • kin + (1 + 1 / Numerics.om0) • Vn + (Numerics.lam0 * (2 / Numerics.eta0 - 1)) • ov.compl₂ Cs + (Numerics.ep0 * (1 + 2 / Numerics.om0)) • ov + (Numerics.lam0 * Numerics.lam0 / Numerics.eta0) • gm.compl₁₂ Cs Cs
lemma b00K_eq (k : ℕ) (l : ℕ)  : Numerics.b00K k l = b00KK (sm 0 (g k)) (sm 0 (g l)) := by
  unfold Numerics.b00K; rw [Tkin_eq, TVn_eq, TovC_eq, Tov_eq, TgmCC_eq, ← gm_Cs]; /-> ⊢ (1 / Numerics.eta0 - 1) * (kin ((sm 0) (g k))) ((sm 0) (g l)) + (1 + 1 / Numerics.om0) * (Vn ((sm 0) (g k))) ((sm 0) (g l)) + Numerics.lam0 * (2 / Numerics.eta0 - 1) * (ov ((sm 0) (g k))) (Cs ((sm 0) (g l))) + Numerics.ep0 * (1 + 2 / Numerics.om0) * (ov ((sm 0) (g k))) ((sm 0) (g l)) + Numerics.lam0 * Numerics.lam0 / Numerics.eta0 * (gm (Cs ((sm 0) (g k)))) (Cs ((sm 0) (g l))) = … -/ rfl
lemma b00Kh_eq (k : ℕ) (j : ℕ)  : Numerics.b00Kh k j = b00KK (sm 0 (g k)) (b00B 0 j) := by
  unfold Numerics.b00Kh; /-> ⊢ ∑ t ∈ range (Numerics.b00n j), Numerics.b00c 0 j t * Numerics.b00K k (Numerics.b00ix j t) = (b00KK ((sm 0) (g k))) (b00B 0 j) -/ simp only [b00K_eq, b00B, lc_r]
lemma b00Rh_eq (c : ℕ) (k : ℕ) (j : ℕ)  : Numerics.b00Rh c k j = rr (nc (Fin.ofNat 3 c)) (sm 0 (g k)) (b00B (c + 1) j) := by
  unfold Numerics.b00Rh; /-> ⊢ ∑ t ∈ range (Numerics.b00n j), Numerics.b00c (c + 1) j t * Numerics.Trr c 0 k (Numerics.b00ix j t) = … -/ simp only [Trr_eq, b00B, lc_r]
lemma b00LLf_eq (i : ℕ) (k : ℕ)  : Numerics.b00LLf i k = ∑ j ∈ range 291, Numerics.b00Lw i j * Numerics.b00Lw k j := by
  unfold Numerics.b00LLf; /-> ⊢ … = ∑ j ∈ range 291, Numerics.b00Lw i j * Numerics.b00Lw k j -/ rfl
lemma b00LL_eq (i : ℕ) (k : ℕ)  : Numerics.b00LL i k = ∑ j ∈ range 291, Numerics.b00Lw i j * Numerics.b00Lw k j := by
  unfold Numerics.b00LL; unfold Numerics.b00LLt; /-> ⊢ (if Numerics.unf 2160 i k ≤ 1080 ∧ Numerics.fold 2160 i (Numerics.unf 2160 i k) = k then Numerics.b00LLf i (Numerics.fold 2160 i (Numerics.unf 2160 i k)) else if Numerics.fold 2160 k (Numerics.unf 2160 k i) = i then Numerics.b00LLf k (Numerics.fold 2160 k (Numerics.unf 2160 k i)) else Numerics.b00LLf i k) = … -/ exact sym_look (f := Numerics.b00LLf ) (S := fun i k => ∑ j ∈ range 291, Numerics.b00Lw i j * Numerics.b00Lw k j) (b00LLf_eq ) (fun i k => by simp only [mul_comm]) _ _ _ _ _
lemma b00ok (H : FA) : OneP 0 Numerics.lam0 Numerics.ep0 (Th 50 231 (mk oA.pa 0 oA.raw) Numerics.kc Numerics.Gx0 Numerics.Ya0 + ∑ i ∈ range 13, Numerics.xw0 i • mk oU.pa 0 oU.f i ⊗ₜ mk oU.pa 0 oU.f i) 600 (fun k => sm 0 (g (765 + k)) - lc 50 (Numerics.Br0 k) (mk oA.pa 0 oA.raw)) Numerics.b00Y := by
  refine onep (F := b00F) (k := Numerics.b00k) (Di := Numerics.b00D) (dU := Numerics.dU0) (k0 := Numerics.kK0) rfl rfl rfl (oU.mk_Par _) (oA.mkr_Par _) (fun k => sub_mem (sm_Par _ _) (lc_mem (oA.mkr_Par _) _ _)) (fun k h => H.kp0.1 k (by omega)) H.kp0.2 (base0 H (by omega)) fun B f fP u => ?_
  --> B : ∀ q ∈ Par 0, Numerics.eta0 * (kin q) q + Numerics.om0 * (Vn q) q ≤ ((aa Numerics.lam0 Numerics.ep0) q) q + ∑ i ∈ range (1497 + (13 + (50 + (600 + 231)))), Numerics.b00k i * (ov (b00F i)) q ^ 2
  --> f : Sw;  fP : f ∈ Par 0;  u : ℕ → ℝ
  --> ⊢ 2 * ∑ i ∈ range (1497 + (13 + (50 + 600))), u i * (ov (b00F i)) f - ∑ i ∈ range (1497 + (13 + (50 + 600))), ∑ j ∈ range (1497 + (13 + (50 + 600))), Numerics.b00D i j * (u i * u j) ≤ ((aa Numerics.lam0 Numerics.ep0) f) f + ∑ i ∈ range (1497 + (13 + (50 + (600 + 231)))), Numerics.b00k i * (ov (b00F i)) f ^ 2
  refine dual (nF := 2391) (n := 2160) (r := 291) (b := b00B 0) (p := b00P) (Gc := fun c => b00B (c.val + 1)) (ka := Numerics.b00ka) (gF := Numerics.b00gF) (gR := fun j i => Numerics.b00gR i j) (L := Numerics.b00L) (Q := Numerics.b00Q) (Wh := Numerics.b00W) (Lw := Numerics.b00Lw) (LL := Numerics.b00LL) (G := Numerics.b00G)
    H.gD0.2.2.2.2.1 H.gD0.2.2.2.1 (fun j => lc_mem (fun _ => sm_Par _ _) _ _) B (fun j => ?_) (fun i j => (b00G_eq _ _).trans (gm_symm _ _)) (fun j i => by rw [Numerics.b00ka, b00S_eq]) (fun j i => by rw [Numerics.b00gF, b00gC_eq, b00gP_eq])
    (fun j i => congrArg (Numerics.b00gF j i + ·) (sum_skip (a := 1510) (n := 2160) (mc := 231) (f := fun t => Numerics.b00ka j t * Numerics.b00G i t) (by decide) rfl fun t a b => by
      --> j i t : ℕ;  a : 1510 ≤ t;  b : t < 2160  ⊢ Numerics.b00ka j t * Numerics.b00G i t = 0
      rw [Numerics.b00ka, show Numerics.b00k t = 0 by unfold Numerics.b00k; split_ifs <;> first | omega | rfl, zero_mul, zero_mul])) (fun i j => by rw [Numerics.b00L, b00S_eq]) (fun j l => ?_) (fun _ _ => rfl) b00LL_eq H.b00q H.b00 fP u
  --> j : ℕ  ⊢ b00P j = Numerics.ep0 • b00B 0 j + ∑ c, nz c • b00B (↑c + 1) j
  · simp only [b00P, b00B, lc, Numerics.b00p, sum_range (n := 3), nz_eq]; simp only [Fin.sum_univ_three, smul_sum, ← sum_add_distrib]; refine sum_congr rfl fun _ _ => ?_; /-> x✝ : x✝¹ ∈ range (Numerics.b00n j)  ⊢ (long) -/ module
  --> j l : ℕ  ⊢ (long)
  · unfold Numerics.b00Q; refine congrArg₂ (· + ·) (congrArg₂ (· + ·) (congrArg₂ (· + ·) ?_ ?_) ?_) ?_
    · simp only [b00Kh_eq]; exact (lc_l b00KK _ _ _ _).symm
    --> ⊢ ∑ t ∈ range (Numerics.b00n j), Numerics.b00p j t * Numerics.b00Ph l (Numerics.b00ix j t) = (gm (b00P j)) (b00P l) / Numerics.eta0 - 2 * Numerics.lam0 / Numerics.eta0 * (gm (b00P j)) (Cs (b00B 0 l)) - (2 / Numerics.eta0 + 2 / Numerics.om0) * (ov (b00P j)) (b00B 0 l)
    · simp only [Numerics.b00Ph, b00gPh_eq, b00gCh_eq, b00Sh_eq, b00P.eq_1 j, lc_l, mul_sum, sum_div, ← sum_sub_distrib]; exact sum_congr rfl fun _ _ => by ring
    --> ⊢ (∑ c ∈ range 3, Numerics.nz c * ∑ t ∈ range (Numerics.b00n j), Numerics.b00c (c + 1) j t * Numerics.b00Rh c (Numerics.b00ix j t) l) / Numerics.om0 = (∑ c, nz c * ((rr (nc c)) (b00B (↑c + 1) j)) (b00B (↑c + 1) l)) / Numerics.om0
    · simp only [sum_range (n := 3), nz_eq, b00Rh_eq, Fin.ofNat_val_eq_self, b00B.eq_1 _ j, lc_l]
    --> ⊢ ∑ i ∈ range 2391, Numerics.b00ka j i * Numerics.b00M l i = ∑ i ∈ range 2391, Numerics.b00ka j i * ((2 / Numerics.eta0 - 1) * (ov (b00F i)) (b00B 0 l) + (Numerics.b00gF l i + Numerics.b00gR i l) / Numerics.eta0)
    · simp only [Numerics.b00M, b00S_eq]

-- Left out here: 45 repetitive declarations (b01F, b01B, b01P, …, b01ok).
lemma one0 (H : FA) : OneB Numerics.lam0 Numerics.ep0 (Tm 231 oA.f Numerics.Fh0 + ∑ i ∈ range 13, Numerics.xw0 i • oU.f i ⊗ₜ oU.f i) ((range 600).disjSum (range 600)) (Sum.elim (fun k => sm 0 (g (765 + k)) - lc 50 (Numerics.Bt0 k) (mk oA.pa 0 oA.f)) (fun k => sm 1 (g (765 + k)) - lc 50 (Numerics.Bt0 k) (mk oA.pa 1 oA.f))) (Y2 Numerics.b00Y Numerics.b01Y) := by
  have := oneb (b00ok H) (b01ok H)
  rw [sum_range_zero, add_zero, add_right_comm, Th_two oA.hp (by omega), sum_congr (s₁ := range 13) rfl fun i h => by
    --> this : OneB Numerics.lam0 Numerics.ep0 (Tm 231 oA.raw (FhM 50 oA.pa Numerics.kc Numerics.Gx0 Numerics.Ya0) + ∑ i ∈ range 13, Numerics.xw0 i • mk oU.pa 0 oU.f i ⊗ₜ[ℝ] mk oU.pa 0 oU.f i) ((range 600).disjSum (range 600)) (Sum.elim (fun k => (sm 0) (g (765 + k)) - lc 50 (Numerics.Br0 k) (mk oA.pa 0 oA.raw)) fun k => (sm 1) (g (765 + k)) - lc 50 (Numerics.Br0 k) (mk oA.pa 1 oA.raw)) (Y2 Numerics.b00Y Numerics.b01Y)
    --> i : ℕ;  h : i ∈ range 13  ⊢ Numerics.xw0 i • mk oU.pa 0 oU.f i ⊗ₜ[ℝ] mk oU.pa 0 oU.f i = ?m.146 i
    have h := mem_range.1 h
    --> h : i < 13
    rw [show mk oU.pa 0 oU.f i = oU.f i from if_pos (if_pos (by omega))]] at this
  --> this : OneB Numerics.lam0 Numerics.ep0 (Tm 231 oA.raw (FhM 50 oA.pa Numerics.kc Numerics.Gx0 Numerics.Ya0) + ∑ i ∈ range 13, Numerics.xw0 i • oU.f i ⊗ₜ[ℝ] oU.f i) ((range 600).disjSum (range 600)) (Sum.elim (fun k => (sm 0) (g (765 + k)) - lc 50 (Numerics.Br0 k) (mk oA.pa 0 oA.raw)) fun k => (sm 1) (g (765 + k)) - lc 50 (Numerics.Br0 k) (mk oA.pa 1 oA.raw)) (Y2 Numerics.b00Y Numerics.b01Y)
  exact oA.conv (Cx := Numerics.Cx) (Fr := Numerics.Fr0) (by decide) (Aon H) (fun p h => by simp [OS.f, oA, Numerics.Aun, Numerics.Aul, Numerics.Aum, lc, show ¬p < 50 by omega, show ¬p < 36 by omega]) ((show FhM 50 oA.pa Numerics.kc Numerics.Gx0 Numerics.Ya0 = Numerics.Fr0 from rfl) ▸ this) ASr_eq (fun _ _ => rfl) (fun _ _ => rfl) fun _ _ => rfl

-- Left out here: 92 repetitive declarations (base1, b10F, b10B, …, one1).
def AD (i : ℕ) : Sw := mulL (oA.G (Numerics.Adk i)) (gb (Numerics.Adb i) (oA.G (Numerics.Adl i)))
lemma Aset (H : FA) : PSet oA.G 89 AD Numerics.Adp := PSet.mk' (fun l h => g_rf (H.Az l h)) H.Ads
lemma APP (H : FA) : PP 50 Numerics.App Numerics.Apq Numerics.Aps := H.APP
lemma AI_eq (b : ℕ) (i : ℕ) (k : ℕ)  : Numerics.AI b i k = tR (AD i) (gb b (AD k)) := by
  unfold Numerics.AI; /-> ⊢ Numerics.tR (Numerics.Adn i 0) (Numerics.Adn i 1) (Numerics.Adn i 2) (Numerics.Adn i 3) (Numerics.Adn i 4) (Numerics.Adn k 0) (Numerics.Adn k 1) (Numerics.Adn k 2) (Numerics.sg b * Numerics.Adn k 3) (Numerics.Adn k 4) = (tR (AD i)) (gb b (AD k)) -/ exact tR_eq (den _ _ _) ((den _ _ _).gb b)
lemma AJf_eq (s : ℕ) (i : ℕ) (k : ℕ) (H : FA) : Numerics.AJf s i k = 2 * (tR (AD i) (AD k) + sg s * tR (AD i) (gb 1 (AD k))) := by
  unfold Numerics.AJf; by_cases h : max (Numerics.Adk i) (Numerics.Adl i) < 50 ∨ max (Numerics.Adk k) (Numerics.Adl k) < 50
  swap; /-> h : ¬(max (Numerics.Adk i) (Numerics.Adl i) < 50 ∨ max (Numerics.Adk k) (Numerics.Adl k) < 50)  ⊢ (if max (Numerics.Adk i) (Numerics.Adl i) < 50 ∨ max (Numerics.Adk k) (Numerics.Adl k) < 50 then if s = 0 then 4 * Numerics.AI 0 i k else 0 else 2 * (Numerics.AI 0 i k + Numerics.sg s * Numerics.AI 1 i k)) = … -/ rw [if_neg h, AI_eq, AI_eq, sg_eq, gb.eq_1 0, if_pos rfl]
  --> h : max (Numerics.Adk i) (Numerics.Adl i) < 50 ∨ max (Numerics.Adk k) (Numerics.Adl k) < 50
  --> ⊢ (if max (Numerics.Adk i) (Numerics.Adl i) < 50 ∨ max (Numerics.Adk k) (Numerics.Adl k) < 50 then if s = 0 then 4 * Numerics.AI 0 i k else 0 else 2 * (Numerics.AI 0 i k + Numerics.sg s * Numerics.AI 1 i k)) = …
  have z {i : ℕ} (h : max (Numerics.Adk i) (Numerics.Adl i) < 50) : gb 1 (AD i) = AD i := by
    have a : rf (oA.G (Numerics.Adk i)) = oA.G (Numerics.Adk i) := g_rf (H.Az _ (by omega))
    have b : rf (oA.G (Numerics.Adl i)) = oA.G (Numerics.Adl i) := g_rf (H.Az _ (by omega))
    simp only [AD, gb, rf_mul, a, b, ite_self]
  have e : tR (AD i) (gb 1 (AD k)) = tR (AD i) (AD k) := by
    rcases h with h | h; rw [inv_tR.gb tR_symm, z h, tR_symm]; /-> h : max (Numerics.Adk k) (Numerics.Adl k) < 50 -/ rw [z h]
  rw [if_pos h, e, AI_eq, gb, if_pos rfl, sg]; /-> ⊢ (if s = 0 then 4 * (tR (AD i)) (AD k) else 0) = 2 * ((tR (AD i)) (AD k) + (if s = 0 then 1 else -1) * (tR (AD i)) (AD k)) -/ split_ifs <;> ring
lemma AJ_eq (i : ℕ) (s : ℕ) (k : ℕ) (H : FA) : Numerics.AJ i s k = ((2:ℝ) • tR (AD i)) (sm s (AD k)) := by
  unfold Numerics.AJ; rw [Numerics.AJt, AJf_eq _ _ _ H]; rcases fo_eq 4785 i k with h | h <;> rw [h.2, h.1]
  --> h : Numerics.fo1 4785 i k = i ∧ Numerics.fold 4785 (Numerics.fo1 4785 i k) (Numerics.fo2 4785 i k) = k
  --> ⊢ 2 * ((tR (AD i)) (AD k) + sg s * (tR (AD i)) (gb 1 (AD k))) = (2 • tR (AD i)) ((sm s) (AD k))
  · simp [sm_apply, gb]
  --> h : Numerics.fo1 4785 i k = k ∧ Numerics.fold 4785 (Numerics.fo1 4785 i k) (Numerics.fo2 4785 i k) = i
  --> ⊢ 2 * ((tR (AD k)) (AD i) + sg s * (tR (AD k)) (gb 1 (AD i))) = (2 • tR (AD i)) ((sm s) (AD k))
  · rw [inv_tR.gb tR_symm, tR_symm (AD k)]; /-> ⊢ 2 * ((tR (AD i)) (AD k) + sg s * (tR (AD i)) (gb 1 (AD k))) = (2 • tR (AD i)) ((sm s) (AD k)) -/ simp [sm_apply, gb]
lemma AH1_eq (i : ℕ) (r : ℕ) (H : FA) (h : Numerics.App r ≤ Numerics.Apq r ∧ Numerics.Apq r < 50) : Numerics.AH1 i r = 2 * tR (AD i) (mulL (oA.raw (Numerics.App r)) (oA.raw (Numerics.Apq r))) := by
  unfold Numerics.AH1; /-> ⊢ (if Numerics.App r < 36 then ∑ t ∈ range (Numerics.Arn (Numerics.App r)), Numerics.Arc (Numerics.App r) t * Numerics.AH1e i (Numerics.Apq r) t else ∑ t ∈ range (Numerics.Arn (Numerics.App r)), Numerics.Arc (Numerics.App r) t * Numerics.AH1o i (Numerics.Apq r - 36) t) = … -/ exact oA.t2 (Aset H) ARg ((2:ℝ) • tR (AD i)) h (x := Numerics.AJ i _) (fun k => AJ_eq i _ k H) (T := Numerics.AH1f i) fun k => rfl
lemma AH2_eq (i : ℕ) (r : ℕ) (H : FA) (h' : Numerics.App i ≤ Numerics.Apq i ∧ Numerics.Apq i < 50) (h : Numerics.App r ≤ Numerics.Apq r ∧ Numerics.Apq r < 50) : Numerics.AH2 i r = tR (mulL (oA.raw (Numerics.App i)) (oA.raw (Numerics.Apq i))) (mulL (oA.raw (Numerics.App r)) (oA.raw (Numerics.Apq r))) := by
  unfold Numerics.AH2; have pp (r : ℕ) := Par_mul (oA.raw_Par (Numerics.App r)) (oA.raw_Par (Numerics.Apq r))
  --> pp : ∀ (r : ℕ), (mulL (oA.raw (Numerics.App r))) (oA.raw (Numerics.Apq r)) ∈ Par (cls (oA.pa (Numerics.App r)) (oA.pa (Numerics.Apq r)))
  --> ⊢ (long)
  by_cases e : Numerics.cls (Numerics.Apa (Numerics.App r)) (Numerics.Apa (Numerics.Apq r)) = Numerics.cls (Numerics.Apa (Numerics.App i)) (Numerics.Apa (Numerics.Apq i))
  --> e : Numerics.cls (Numerics.Apa (Numerics.App r)) (Numerics.Apa (Numerics.Apq r)) = Numerics.cls (Numerics.Apa (Numerics.App i)) (Numerics.Apa (Numerics.Apq i))
  --> ⊢ (long)
  · rw [if_pos e]; refine oA.t2 (Aset H) ARg (tR _) h (x := Numerics.AH1T i) (fun k => ?_) (T := Numerics.AH2f i) fun k => if_pos e
    --> k : ℕ  ⊢ Numerics.AH1T i k = … ((sm (cls (oA.pa (Numerics.App r)) (oA.pa (Numerics.Apq r)))) (AD k))
    rw [cls_eq, Apa_eq] at e; rw [e, inv_tR.left (pp i), tR_symm]; /-> e : cls (oA.pa (Numerics.App r)) (oA.pa (Numerics.Apq r)) = cls (oA.pa (Numerics.App i)) (oA.pa (Numerics.Apq i))  ⊢ Numerics.AH1T i k = 2 * (tR (AD k)) ((mulL (oA.raw (Numerics.App i))) (oA.raw (Numerics.Apq i))) -/ exact AH1_eq _ _ H h'
  --> e : ¬Numerics.cls (Numerics.Apa (Numerics.App r)) (Numerics.Apa (Numerics.Apq r)) = Numerics.cls (Numerics.Apa (Numerics.App i)) (Numerics.Apa (Numerics.Apq i))
  --> ⊢ (long)
  · rw [if_neg e]; /-> ⊢ 0 = (tR ((mulL (oA.raw (Numerics.App i))) (oA.raw (Numerics.Apq i)))) ((mulL (oA.raw (Numerics.App r))) (oA.raw (Numerics.Apq r))) -/ exact inv_tR.ne (pp i) (pp r) (cls_lt (oA.hp _)) (cls_lt (oA.hp _)) e
lemma AH3_eq (i : ℕ) (r : ℕ) (H : FA) (h' : Numerics.App i ≤ Numerics.Apq i ∧ Numerics.Apq i < 50) (h : Numerics.App r ≤ Numerics.Apq r ∧ Numerics.Apq r < 50) : Numerics.AH3 i r = tR (mulL (oA.raw (Numerics.App i)) (oA.raw (Numerics.Apq i))) (mulL (oA.f (Numerics.App r)) (oA.f (Numerics.Apq r))) := by
  unfold Numerics.AH3; /-> ⊢ ∑ t ∈ range (Numerics.Aun (Numerics.App r)), Numerics.Aum (Numerics.App r) t * Numerics.AH3h i (Numerics.Aul (Numerics.App r) + t) (Numerics.Apq r) = … -/ exact oA.mix (APP H) (tR _) (fun r => AH2_eq i r H h') h
lemma AH4_eq (i : ℕ) (r : ℕ) (H : FA) (h' : Numerics.App i ≤ Numerics.Apq i ∧ Numerics.Apq i < 50) (h : Numerics.App r ≤ Numerics.Apq r ∧ Numerics.Apq r < 50) : Numerics.AH4 i r = tR (mulL (oA.f (Numerics.App i)) (oA.f (Numerics.Apq i))) (mulL (oA.f (Numerics.App r)) (oA.f (Numerics.Apq r))) := by
  unfold Numerics.AH4; /-> ⊢ ∑ t ∈ range (Numerics.Aun (Numerics.App r)), Numerics.Aum (Numerics.App r) t * Numerics.AH4h i (Numerics.Aul (Numerics.App r) + t) (Numerics.Apq r) = … -/ exact oA.mix (APP H) (tR _) (x := fun r => Numerics.AH3 r i) (fun r h => (AH3_eq r i H h h').trans (tR_symm _ _)) h
lemma AE_eq (p : ℕ) (q : ℕ) (r : ℕ) (s : ℕ) (H : FA) (hp : p < 50) (hq : q < 50) (hr : r < 50) (hs : s < 50) : Numerics.AE p q r s = tR (mulL (oA.f p) (oA.f q)) (mulL (oA.f r) (oA.f s)) := by
  unfold Numerics.AE; /-> ⊢ Numerics.AH4 (Numerics.Aps p q) (Numerics.Aps r s) = … -/ exact (APP H).look oA.f (fun f => tR f (mulL (oA.f r) (oA.f s))) (x := fun i => Numerics.AH4 i (Numerics.Aps r s)) (fun i h' => (APP H).look oA.f (tR _) (fun r => AH4_eq i r H h') hr hs) hp hq
def gf (j : ℕ) : Sw := gb (Numerics.fb j) (g (Numerics.fk j))
lemma gf_sm (H : FA) (L : Sw →ₗ[ℝ] ℝ) (s l) {x : ℕ → ℝ} (h : ∀ j, x j = L (gf j)) : pmv s (x (Numerics.fp l 0)) (x (Numerics.fp l 1)) = L (sm s (g l)) := by
  rw [pmv_eq, h, h]; by_cases e : l < 50
  --> e : l < 50  ⊢ L (gf (Numerics.fp l 0)) + sg s * L (gf (Numerics.fp l 1)) = L ((sm s) (g l))
  · simp [gf, Numerics.fp, Numerics.fk, e, gb, sm_apply, g_rf (H.Az l e)]
  --> e : ¬l < 50  ⊢ L (gf (Numerics.fp l 0)) + sg s * L (gf (Numerics.fp l 1)) = L ((sm s) (g l))
  have (b : ℕ) (hb : b < 2) : Numerics.fk (Numerics.fp l b) = l ∧ Numerics.fb (Numerics.fp l b) = b := by unfold Numerics.fk Numerics.fb Numerics.fp; /-> ⊢ (if (if l < 50 then l else 2 * l + b - 50) < 50 then if l < 50 then l else 2 * l + b - 50 else 50 + ((if l < 50 then l else 2 * l + b - 50) - 50) / 2) = l ∧ ((if l < 50 then l else 2 * l + b - 50) - 50) % 2 = b -/ split_ifs <;> omega
  simp [gf, this, gb, sm_apply]
lemma u_eq {a} (h : a < 2) : oA.f (231 + a) = sm 0 ((1 / 2 : ℝ) • g a) := by
  interval_cases a <;> simp [OS.f, OS.raw, oA, Numerics.Aun, Numerics.Aul, Numerics.Aum, Numerics.Arn, Numerics.Arl, Numerics.Apa, Numerics.Arc, lc] <;> norm_num
lemma u_g (H : FA) {a} (h : a < 2) : oA.f (231 + a) = g a := by
  rw [u_eq h, sm_apply, map_smul, g_rf (H.Az a (by omega))]; simp only [sg, if_true]; /-> ⊢ (1 / 2) • g a + 1 • (1 / 2) • g a = g a -/ module
lemma u_span (H : FA) : ∀ a < 2, oA.f (231 + a) = lc 50 (Numerics.uu a) oA.f := fun a h => by
  --> ⊢ oA.f (231 + a) = lc 50 (Numerics.uu a) oA.f
  have e : oA.f (231 + a) = lc 89 (Numerics.Ac2 a) fun t => sm 0 (g t) := by
    rw [u_eq h]; simp only [lc, Numerics.Ac2, h, if_true, ite_smul, zero_smul, sum_ite_eq', mem_range, show a < 89 by omega, map_smul]; /-> ⊢ (1 / 2) • (sm 0) (g a) = 0.5 • (sm 0) (g a) -/ norm_num
  rw [show Numerics.uu a = fun p => ov (oA.f p) (oA.f (231 + a)) from funext fun p => Sx_eq _ _, e]
  --> ⊢ (lc 89 (Numerics.Ac2 a) fun t => (sm 0) (g t)) = lc 50 (fun p => (ov (oA.f p)) (lc 89 (Numerics.Ac2 a) fun t => (sm 0) (g t))) oA.f
  refine (Aon H).span (n := 36) (by omega) (fun j => lc 89 (Numerics.Ac2 j) fun t => sm 0 (g t)) (fun p hp => ⟨_, Eq.trans ?_ (lc_lc (oA.un p) _ (oA.um p) (fun t => Numerics.Arot (oA.ul p + t)) _)⟩) (by omega : a < _)
  --> p : ℕ;  hp : p < 36
  --> ⊢ oA.f p = lc (oA.un p) (oA.um p) fun j => lc 36 (Numerics.Arot (oA.ul p + j)) fun j => lc 89 (Numerics.Ac2 j) fun t => (sm 0) (g t)
  rw [OS.f, lc, lc]; refine sum_congr rfl fun t ht => congrArg _ ?_
  --> t : ℕ;  ht : t ∈ range (oA.un p)  ⊢ oA.raw (oA.ul p + t) = lc 36 (Numerics.Arot (oA.ul p + t)) …
  have hq : oA.ul p + t < 36 := (oA.hu p t (mem_range.1 ht)).2.trans_lt hp
  generalize oA.ul p + t = q at hq
  --> q : ℕ;  hq : q < 36
  --> ⊢ oA.raw q = lc 36 (Numerics.Arot q) fun j => lc 89 (Numerics.Ac2 j) fun t => (sm 0) (g t)
  have r := ARg q (by omega); simp only [hq, if_true] at r
  --> r : oA.rl q + oA.rn q = 89 ∧ oA.pa q = 0 ∧ oA.rl q = 0
  have n : oA.rn q = 89 := by omega
  rw [lc_lc, OS.raw, n, r.2.1, r.2.2, lc, lc]; refine sum_congr rfl fun k hk => ?_
  --> k : ℕ;  hk : k ∈ range 89
  --> ⊢ oA.rc q k • (sm 0) (oA.G (0 + k)) = (∑ j ∈ range 36, Numerics.Arot q j * Numerics.Ac2 j k) • (sm 0) (g k)
  rw [zero_add]; congr 1
  --> ⊢ oA.rc q k = ∑ j ∈ range 36, Numerics.Arot q j * Numerics.Ac2 j k
  exact (if_pos ((mem_range.1 hk).trans_eq n.symm)).trans (if_pos hq)
lemma sI_eq (k : ℕ) (j : ℕ) (a : ℕ) (i : ℕ)  : Numerics.sI k j a i = tR (mulL (g k) (gf j)) (mulL (g a) (gf i)) := by
  unfold Numerics.sI; /-> ⊢ Numerics.tR (Numerics.Ed k j 0) (Numerics.Ed k j 1) (Numerics.Ed k j 2) (Numerics.Ed k j 3) (Numerics.Ed k j 4) (Numerics.Ed a i 0) (Numerics.Ed a i 1) (Numerics.Ed a i 2) (Numerics.Ed a i 3) (Numerics.Ed a i 4) = … -/ exact tR_eq (den _ _ _) (den _ _ _)
section
variable (H : FA)
include H
lemma s1r_eq (k : ℕ) (a : ℕ) (j : ℕ) (p : ℕ)  : Numerics.s1r k a j p = tR (mulL (g k) (gf j)) (mulL (g a) (oA.raw p)) := by
  unfold Numerics.s1r; /-> ⊢ (∑ t ∈ range (Numerics.Arn p), Numerics.Arc p t * if Numerics.Apa p = 0 then Numerics.sI k j a (Numerics.fp (Numerics.Arl p + t) 0) + Numerics.sI k j a (Numerics.fp (Numerics.Arl p + t) 1) else Numerics.sI k j a (Numerics.fp (Numerics.Arl p + t) 0) - Numerics.sI k j a (Numerics.fp (Numerics.Arl p + t) 1)) = … -/ exact oA.c1 ((tR (mulL (g k) (gf j))).comp (mulL (g a))) p fun t => gf_sm H _ _ t (sI_eq k j a)
lemma s1_eq (k : ℕ) (a : ℕ) (j : ℕ) (p : ℕ)  : Numerics.s1 k a j p = tR (mulL (g k) (gf j)) (mulL (g a) (oA.f p)) := by
  unfold Numerics.s1; /-> ⊢ ∑ t ∈ range (Numerics.Aun p), Numerics.Aum p t * Numerics.s1r k a j (Numerics.Aul p + t) = … -/ exact oA.c2 ((tR (mulL (g k) (gf j))).comp (mulL (g a))) p fun t _ => s1r_eq H k a j t
lemma s2r_eq (k : ℕ) (a : ℕ) (q : ℕ) (p : ℕ)  : Numerics.s2r k a q p = tR (mulL (g k) (oA.raw p)) (mulL (g a) (oA.f q)) := by
  unfold Numerics.s2r; /-> ⊢ (∑ t ∈ range (Numerics.Arn p), Numerics.Arc p t * if Numerics.Apa p = 0 then Numerics.s1 k a (Numerics.fp (Numerics.Arl p + t) 0) q + Numerics.s1 k a (Numerics.fp (Numerics.Arl p + t) 1) q else Numerics.s1 k a (Numerics.fp (Numerics.Arl p + t) 0) q - Numerics.s1 k a (Numerics.fp (Numerics.Arl p + t) 1) q) = … -/ exact oA.c1 ((tR.flip (mulL (g a) (oA.f q))).comp (mulL (g k))) p fun t => gf_sm H _ _ t fun j => s1_eq H k a j q
lemma s2_eq (k : ℕ) (a : ℕ) (q : ℕ) (p : ℕ)  : Numerics.s2 k a q p = tR (mulL (g k) (oA.f p)) (mulL (g a) (oA.f q)) := by
  unfold Numerics.s2; /-> ⊢ ∑ t ∈ range (Numerics.Aun p), Numerics.Aum p t * Numerics.s2r k a q (Numerics.Aul p + t) = … -/ exact oA.c2 ((tR.flip (mulL (g a) (oA.f q))).comp (mulL (g k))) p fun t _ => s2r_eq H k a q t
lemma s3_eq (a : ℕ) (q : ℕ) (r : ℕ) (s : ℕ) (k : ℕ) (h : a < 2) : Numerics.s3 a q r s k = tR (mulL (sm s (g k)) (oA.f r)) (mulL (g a) (oA.f q)) := by
  unfold Numerics.s3; have := inv_tR (mulL (rf (g k)) (oA.f r)) (mulL (g a) (oA.f q))
  --> this : (tR (rf ((mulL (rf (g k))) (oA.f r)))) (rf ((mulL (g a)) (oA.f q))) = (tR ((mulL (rf (g k))) (oA.f r))) ((mulL (g a)) (oA.f q))
  --> ⊢ (1 + Numerics.sg s * Numerics.sg (Numerics.Apa r) * Numerics.sg (Numerics.Apa q)) * Numerics.s2 k a q r = …
  simp only [rf_mul, rf_rf, mem_Par.1 (oA.f_Par _), g_rf (H.Az a (by omega))] at this
  --> this : (tR ((mulL (g k)) (sg (oA.pa r) • oA.f r))) ((mulL (g a)) (sg (oA.pa q) • oA.f q)) = …
  simp [sm_apply, ← this, s2_eq H, sg_eq, Apa_eq]; /-> ⊢ (1 + sg s * sg (oA.pa r) * sg (oA.pa q)) * (tR ((mulL (g k)) (oA.f r))) ((mulL (g a)) (oA.f q)) = (tR ((mulL (g k)) (oA.f r))) ((mulL (g a)) (oA.f q)) + sg s * (sg (oA.pa q) * (sg (oA.pa r) * (tR ((mulL (g k)) (oA.f r))) ((mulL (g a)) (oA.f q)))) -/ ring
omit H in
lemma e_raw {p} (h : 50 ≤ p) : oA.f p = oA.raw p := by
  simp [OS.f, oA, Numerics.Aun, Numerics.Aul, Numerics.Aum, lc, show ¬p < 50 by omega, show ¬p < 36 by omega]
lemma s4_eq (a : ℕ) (q : ℕ) (r : ℕ) (e : ℕ) (h : a < 2) : Numerics.s4 a q r e = tR (mulL (oA.raw (50 + e)) (oA.f r)) (mulL (g a) (oA.f q)) := by
  unfold Numerics.s4; /-> ⊢ ∑ t ∈ range (Numerics.Arn (50 + e)), Numerics.Arc (50 + e) t * Numerics.s3 a q r (Numerics.Apa (50 + e)) (Numerics.Arl (50 + e) + t) = … -/ exact oA.c1 ((tR.flip (mulL (g a) (oA.f q))).comp (mulL.flip (oA.f r))) (50 + e) fun t => s3_eq H a q r _ t h
def KX (x a c : ℕ) : BF := if x = 0 then mulL.compr₂ (tR.flip (mulL (g a) (g c))) else tR.compl₁₂ (mulL.flip (g c)) (mulL.flip (g a))
lemma inv_KX (x) {a c} (ha : a < 2) (hc : c < 2) : Inv (KX x a c) := fun f k => by
  --> ⊢ ((KX x a c) (rf f)) (rf k) = ((KX x a c) f) k
  have a1 := inv_tR (mulL f k) (mulL (g a) (g c)); have a2 := inv_tR (mulL f (g c)) (mulL k (g a))
  --> a1 : (tR (rf ((mulL f) k))) (rf ((mulL (g a)) (g c))) = (tR ((mulL f) k)) ((mulL (g a)) (g c))
  --> a2 : (tR (rf ((mulL f) (g c)))) (rf ((mulL k) (g a))) = (tR ((mulL f) (g c))) ((mulL k) (g a))
  simp only [rf_mul, g_rf (H.Az a (by omega)), g_rf (H.Az c (by omega))] at a1 a2
  --> a1 : (tR ((mulL (rf f)) (rf k))) ((mulL (g a)) (g c)) = (tR ((mulL f) k)) ((mulL (g a)) (g c))
  --> a2 : (tR ((mulL (rf f)) (g c))) ((mulL (rf k)) (g a)) = (tR ((mulL f) (g c))) ((mulL k) (g a))
  unfold KX; split_ifs; /-> h✝ : x = 0  ⊢ ((mulL.compr₂ ((LinearMap.flip tR) ((mulL (g a)) (g c)))) (rf f)) (rf k) = ((mulL.compr₂ ((LinearMap.flip tR) ((mulL (g a)) (g c)))) f) k -/ exacts [a1, a2]
lemma x0_eq (x : ℕ) (a : ℕ) (c : ℕ) (k : ℕ) (l : ℕ) (b : ℕ) (ha : a < 2) (hc : c < 2) : Numerics.x0 x a c k l b = KX x a c (g k) (gb b (g l)) := by
  unfold Numerics.x0; unfold KX; split_ifs
  --> h✝ : x = 0
  --> ⊢ Numerics.tR (Numerics.Ee k l b 0) (Numerics.Ee k l b 1) (Numerics.Ee k l b 2) (Numerics.Ee k l b 3) (Numerics.Ee k l b 4) (Numerics.Eu a c 0) (Numerics.Eu a c 1) (Numerics.Eu a c 2) (Numerics.Eu a c 3) (Numerics.Eu a c 4) = ((mulL.compr₂ ((LinearMap.flip tR) ((mulL (g a)) (g c)))) (g k)) (gb b (g l))
  · exact tR_eq (den k l b) (den a c 0)
  --> h✝ : ¬x = 0
  --> ⊢ Numerics.tR (Numerics.Eu k c 0) (Numerics.Eu k c 1) (Numerics.Eu k c 2) (Numerics.Eu k c 3) (Numerics.Eu k c 4) (Numerics.Eu l a 0) (Numerics.Eu l a 1) (Numerics.Eu l a 2) (Numerics.sg b * Numerics.Eu l a 3) (Numerics.Eu l a 4) = ((LinearMap.compl₁₂ tR (mulL.flip (g c)) (mulL.flip (g a))) (g k)) (gb b (g l))
  refine (tR_eq (den k c 0) ((den l a 0).gb b)).trans ?_
  --> ⊢ (tR ((mulL (g k)) (gb 0 (g c)))) (gb b ((mulL (g l)) (gb 0 (g a)))) = …
  by_cases e : b = 0 <;> simp [gb, e, rf_mul, g_rf (H.Az a (by omega))]
lemma x1_eq (x : ℕ) (a : ℕ) (c : ℕ) (s : ℕ) (k : ℕ) (l : ℕ) (ha : a < 2) (hc : c < 2) : Numerics.x1 x a c s k l = KX x a c (sm s (g k)) (sm s (g l)) := by
  unfold Numerics.x1; /-> ⊢ 2 * (Numerics.x0 x a c k l 0 + Numerics.sg s * Numerics.x0 x a c k l 1) = … -/ exact (inv_KX H x ha hc).two s _ _ fun b => x0_eq H x a c k l b ha hc
lemma x2_eq (x : ℕ) (a : ℕ) (c : ℕ) (k : ℕ) (e : ℕ) (ha : a < 2) (hc : c < 2) : Numerics.x2 x a c k e = KX x a c (sm (oA.pa (50 + e)) (g k)) (oA.raw (50 + e)) := by
  unfold Numerics.x2; /-> ⊢ ∑ t ∈ range (Numerics.Arn (50 + e)), Numerics.Arc (50 + e) t * Numerics.x1 x a c (Numerics.Apa (50 + e)) k (Numerics.Arl (50 + e) + t) = … -/ exact oA.c1 (KX x a c _) (50 + e) fun t => x1_eq H x a c _ k t ha hc
lemma x3_eq (x : ℕ) (a : ℕ) (c : ℕ) (i : ℕ) (e : ℕ) (ha : a < 2) (hc : c < 2) (hp : oA.pa (50 + e) = oA.pa (50 + i)) : Numerics.x3 x a c i e = KX x a c (oA.raw (50 + e)) (oA.raw (50 + i)) := by
  unfold Numerics.x3; /-> ⊢ ∑ t ∈ range (Numerics.Arn (50 + e)), Numerics.Arc (50 + e) t * Numerics.x2 x a c (Numerics.Arl (50 + e) + t) i = … -/ exact oA.c1 ((KX x a c).flip (oA.raw (50 + i))) (50 + e) fun t => (x2_eq H x a c t i ha hc).trans (by rw [hp]; /-> t : ℕ  ⊢ ((KX x a c) ((sm (oA.pa (50 + i))) (g t))) (oA.raw (50 + i)) = ((LinearMap.flip (KX x a c)) (oA.raw (50 + i))) ((sm (oA.pa (50 + i))) (oA.G t)) -/ rfl)
end
lemma tIf_eq (t : ℕ) (i : ℕ) (k : ℕ)  : Numerics.tIf t i k = tR (mulL (g (765 + t)) (gf i)) (mulL (g (765 + t)) (gf k)) := by
  unfold Numerics.tIf; /-> ⊢ Numerics.tR (Numerics.Td t i 0) (Numerics.Td t i 1) (Numerics.Td t i 2) (Numerics.Td t i 3) (Numerics.Td t i 4) (Numerics.Td t k 0) (Numerics.Td t k 1) (Numerics.Td t k 2) (Numerics.Td t k 3) (Numerics.Td t k 4) = … -/ exact tR_eq (den _ _ _) (den _ _ _)
lemma tI_eq (t : ℕ) (i : ℕ) (k : ℕ)  : Numerics.tI t i k = tR (mulL (g (765 + t)) (gf i)) (mulL (g (765 + t)) (gf k)) := by
  unfold Numerics.tI; unfold Numerics.tIt; /-> ⊢ (if Numerics.unf 128 i k ≤ 64 ∧ Numerics.fold 128 i (Numerics.unf 128 i k) = k then Numerics.tIf t i (Numerics.fold 128 i (Numerics.unf 128 i k)) else if Numerics.fold 128 k (Numerics.unf 128 k i) = i then Numerics.tIf t k (Numerics.fold 128 k (Numerics.unf 128 k i)) else Numerics.tIf t i k) = … -/ exact sym_look (f := Numerics.tIf t) (S := fun i k => tR (mulL (g (765 + t)) (gf i)) (mulL (g (765 + t)) (gf k))) (tIf_eq t) (fun i k => tR_symm _ _) _ _ _ _ _
lemma tJ_eq (t : ℕ) (i : ℕ) (k : ℕ)  : Numerics.tJ t i k = tR (mulL (g (765 + t)) (gf i)) (mulL (g (765 + t)) (gf k)) := by
  unfold Numerics.tJ; /-> ⊢ Numerics.tIf t i k = (tR ((mulL (g (765 + t))) (gf i))) ((mulL (g (765 + t))) (gf k)) -/ exact tIf_eq _ _ _
section
variable (H : FA)
include H
lemma t1r_eq (k : ℕ) (i : ℕ) (p : ℕ)  : Numerics.t1r k i p = tR (mulL (g (765 + k)) (gf i)) (mulL (g (765 + k)) (oA.raw p)) := by
  unfold Numerics.t1r; /-> ⊢ (∑ t ∈ range (Numerics.Arn p), Numerics.Arc p t * if Numerics.Apa p = 0 then Numerics.tI k i (Numerics.fp (Numerics.Arl p + t) 0) + Numerics.tI k i (Numerics.fp (Numerics.Arl p + t) 1) else Numerics.tI k i (Numerics.fp (Numerics.Arl p + t) 0) - Numerics.tI k i (Numerics.fp (Numerics.Arl p + t) 1)) = … -/ exact oA.c1 ((tR (mulL (g (765 + k)) (gf i))).comp (mulL (g (765 + k)))) p fun t => gf_sm H _ _ t (tI_eq k i)
lemma t1_eq (k : ℕ) (i : ℕ) (p : ℕ)  : Numerics.t1 k i p = tR (mulL (g (765 + k)) (gf i)) (mulL (g (765 + k)) (oA.f p)) := by
  unfold Numerics.t1; /-> ⊢ ∑ t ∈ range (Numerics.Aun p), Numerics.Aum p t * Numerics.t1r k i (Numerics.Aul p + t) = … -/ exact oA.c2 ((tR (mulL (g (765 + k)) (gf i))).comp (mulL (g (765 + k)))) p fun t _ => t1r_eq H k i t
lemma t2r_eq (k : ℕ) (q : ℕ) (p : ℕ)  : Numerics.t2r k q p = tR (mulL (g (765 + k)) (oA.raw p)) (mulL (g (765 + k)) (oA.f q)) := by
  unfold Numerics.t2r; /-> ⊢ (∑ t ∈ range (Numerics.Arn p), Numerics.Arc p t * if Numerics.Apa p = 0 then Numerics.t1 k (Numerics.fp (Numerics.Arl p + t) 0) q + Numerics.t1 k (Numerics.fp (Numerics.Arl p + t) 1) q else Numerics.t1 k (Numerics.fp (Numerics.Arl p + t) 0) q - Numerics.t1 k (Numerics.fp (Numerics.Arl p + t) 1) q) = … -/ exact oA.c1 ((tR.flip (mulL (g (765 + k)) (oA.f q))).comp (mulL (g (765 + k)))) p fun t => gf_sm H _ _ t fun j => t1_eq H k j q
lemma t2_eq (k : ℕ) (q : ℕ) (p : ℕ)  : Numerics.t2 k q p = tR (mulL (g (765 + k)) (oA.f p)) (mulL (g (765 + k)) (oA.f q)) := by
  unfold Numerics.t2; /-> ⊢ ∑ t ∈ range (Numerics.Aun p), Numerics.Aum p t * Numerics.t2r k q (Numerics.Aul p + t) = … -/ exact oA.c2 ((tR.flip (mulL (g (765 + k)) (oA.f q))).comp (mulL (g (765 + k)))) p fun t _ => t2r_eq H k q t
lemma t3_eq (k : ℕ) (a : ℕ) (e : ℕ)  : Numerics.t3 k a e = tR (mulL (g (765 + k)) (gf a)) (mulL (g (765 + k)) (oA.raw (50 + e))) := by
  unfold Numerics.t3; /-> ⊢ (∑ t ∈ range (Numerics.Arn (50 + e)), Numerics.Arc (50 + e) t * if Numerics.Apa (50 + e) = 0 then Numerics.tJ k a (Numerics.fp (Numerics.Arl (50 + e) + t) 0) + Numerics.tJ k a (Numerics.fp (Numerics.Arl (50 + e) + t) 1) else Numerics.tJ k a (Numerics.fp (Numerics.Arl (50 + e) + t) 0) - Numerics.tJ k a (Numerics.fp (Numerics.Arl (50 + e) + t) 1)) = … -/ exact oA.c1 ((tR (mulL (g (765 + k)) (gf a))).comp (mulL (g (765 + k)))) (50 + e) fun t => gf_sm H _ _ t (tJ_eq k a)
omit H in
lemma used_cases {p q} (h : Used 50 231 p q) : p < 50 ∧ q < 50 ∨ ∃ e a, p = 50 + e ∧ q = 231 + a := h.imp id fun h => ⟨p - 50, q - 231, by omega⟩
lemma t4_eq (k : ℕ) (p : ℕ) (q : ℕ) (h : Used 50 231 p q) (hq : q < 231 + 2) : Numerics.t4 k p q = tR (mulL (g (765 + k)) (oA.f p)) (mulL (g (765 + k)) (oA.f q)) := by
  unfold Numerics.t4; obtain h | ⟨e, a, rfl, rfl⟩ := used_cases h
  --> h : p < 50 ∧ q < 50  ⊢ (if p < 50 then Numerics.t2 k q p else Numerics.t3 k (q - 231) (p - 50)) = …
  · rw [if_pos h.1, t2_eq H]
  --> e a : ℕ;  hq : 231 + a < 231 + 2;  h : Used 50 231 (50 + e) (231 + a)
  --> ⊢ (if 50 + e < 50 then Numerics.t2 k (231 + a) (50 + e) else Numerics.t3 k (231 + a - 231) (50 + e - 50)) = (tR ((mulL (g (765 + k))) (oA.f (50 + e)))) ((mulL (g (765 + k))) (oA.f (231 + a)))
  have ha : a < 2 := by omega
  simp only [Nat.add_sub_cancel_left, Nat.not_lt.2 (Nat.le_add_right _ _), if_true, if_false, e_raw (Nat.le_add_right _ _), t3_eq H, u_g H ha]; rw [tR_symm]; /-> ⊢ (tR ((mulL (g (765 + k))) (oA.raw (50 + e)))) ((mulL (g (765 + k))) (gf a)) = (tR ((mulL (g (765 + k))) (oA.raw (50 + e)))) ((mulL (g (765 + k))) (g a)) -/ interval_cases a <;> rfl
lemma Rb_eq (x : ℕ) (p : ℕ) (q : ℕ) (r : ℕ) (s : ℕ) (h : Used 50 231 p q) (k : Used 50 231 r s) (hq : q < 231 + 2) (hs : s < 231 + 2) (hp : cls (oA.pa p) (oA.pa q) = cls (oA.pa r) (oA.pa s)) : Numerics.Rb x p q r s = tR (mulL (oA.f p) (oA.f r)) (mulL (oA.f q) (oA.f s)) + sg x * tR (mulL (oA.f p) (oA.f s)) (mulL (oA.f q) (oA.f r)) := by
  unfold Numerics.Rb; rw [sg_eq]
  --> ⊢ (if p < 50 then if r < 50 then Numerics.AE p r q s + sg x * Numerics.AE p s q r else Numerics.s4 (s - 231) q p (r - 50) + sg x * Numerics.s4 (s - 231) p q (r - 50) else if r < 50 then Numerics.s4 (q - 231) s r (p - 50) + sg x * Numerics.s4 (q - 231) r s (p - 50) else Numerics.x3 0 (q - 231) (s - 231) (r - 50) (p - 50) + sg x * Numerics.x3 1 (q - 231) (s - 231) (r - 50) (p - 50)) = …
  obtain h | ⟨e, a, rfl, rfl⟩ := used_cases h <;> obtain k | ⟨i, c, rfl, rfl⟩ := used_cases k
  --> h : p < 50 ∧ q < 50;  k : r < 50 ∧ s < 50
  · rw [if_pos h.1, if_pos k.1, AE_eq _ _ _ _ H h.1 k.1 h.2 k.2, AE_eq _ _ _ _ H h.1 k.2 h.2 k.1]
  --> h : p < 50 ∧ q < 50;  i c : ℕ;  hs : 231 + c < 231 + 2;  k : Used 50 231 (50 + i) (231 + c)
  --> hp : cls (oA.pa p) (oA.pa q) = cls (oA.pa (50 + i)) (oA.pa (231 + c))  ⊢ (long)
  · have hc : c < 2 := by omega
    simp only [Nat.add_sub_cancel_left, Nat.not_lt.2 (Nat.le_add_right _ _), if_true, if_false, e_raw (Nat.le_add_right _ _), h.1, s4_eq H _ _ _ _ hc, u_g H hc, tR_symm (mulL (oA.raw _) _), mulL_comm (oA.f _) (g c), mulL_comm (oA.f _) (oA.raw _)]
  --> e a : ℕ;  hq : 231 + a < 231 + 2;  h : Used 50 231 (50 + e) (231 + a)
  --> hp : cls (oA.pa (50 + e)) (oA.pa (231 + a)) = cls (oA.pa r) (oA.pa s);  k : r < 50 ∧ s < 50  ⊢ (long)
  · have ha : a < 2 := by omega
    simp only [Nat.add_sub_cancel_left, Nat.not_lt.2 (Nat.le_add_right _ _), if_true, if_false, e_raw (Nat.le_add_right _ _), k.1, s4_eq H _ _ _ _ ha, u_g H ha]
  --> e a : ℕ;  hq : 231 + a < 231 + 2;  h : Used 50 231 (50 + e) (231 + a);  i c : ℕ
  --> hs : 231 + c < 231 + 2;  k : Used 50 231 (50 + i) (231 + c)
  --> hp : cls (oA.pa (50 + e)) (oA.pa (231 + a)) = cls (oA.pa (50 + i)) (oA.pa (231 + c))  ⊢ (long)
  · have ha : a < 2 := by omega
    have hc : c < 2 := by omega
    have z (a : ℕ) : oA.pa (231 + a) = 0 := by show Numerics.Apa _ = _; unfold Numerics.Apa; /-> ⊢ (if 231 + a < 36 then 0 else if 231 + a < 50 then 1 else if 231 + a < 151 then 0 else if 231 + a < 231 then 1 else 0) = 0 -/ split_ifs <;> omega
    have hp : oA.pa (50 + e) = oA.pa (50 + i) := by
      have := oA.hp (50 + e); have := oA.hp (50 + i); simp only [z, cls, if_true] at hp; /-> this✝ : oA.pa (50 + e) < 2;  this : oA.pa (50 + i) < 2;  hp : (if oA.pa (50 + e) = 0 then 0 else 1) = if oA.pa (50 + i) = 0 then 0 else 1 -/ split_ifs at hp <;> omega
    simp only [Nat.add_sub_cancel_left, Nat.not_lt.2 (Nat.le_add_right _ _), if_true, if_false, e_raw (Nat.le_add_right _ _), x3_eq H _ _ _ _ _ ha hc hp, u_g H ha, u_g H hc, mulL_comm (g a) (oA.raw _)]; /-> ⊢ ((KX 0 a c) (oA.raw (50 + e))) (oA.raw (50 + i)) + sg x * ((KX 1 a c) (oA.raw (50 + e))) (oA.raw (50 + i)) = (tR ((mulL (oA.raw (50 + e))) (oA.raw (50 + i)))) ((mulL (g a)) (g c)) + sg x * (tR ((mulL (oA.raw (50 + e))) (g c))) ((mulL (oA.raw (50 + i))) (g a)) -/ rfl
end
lemma ttb_eq (k : ℕ) (l : ℕ) (b : ℕ)  : Numerics.ttb k l b = tR (mulL (g (765 + k)) (gb b (g (765 + l)))) (mulL (g (765 + k)) (gb b (g (765 + l)))) := by
  unfold Numerics.ttb; /-> ⊢ Numerics.tR (Numerics.dn (765 + k) (765 + l) b 0) (Numerics.dn (765 + k) (765 + l) b 1) (Numerics.dn (765 + k) (765 + l) b 2) (Numerics.dn (765 + k) (765 + l) b 3) (Numerics.dn (765 + k) (765 + l) b 4) (Numerics.dn (765 + k) (765 + l) b 0) (Numerics.dn (765 + k) (765 + l) b 1) (Numerics.dn (765 + k) (765 + l) b 2) (Numerics.dn (765 + k) (765 + l) b 3) (Numerics.dn (765 + k) (765 + l) b 4) = … -/ exact tR_eq (den _ _ _) (den _ _ _)
lemma tt_eq (k : ℕ) (l : ℕ)  : Numerics.tt k l = RG (tg (g (765 + k))) (tg (g (765 + l))) := by
  unfold Numerics.tt; rw [RG_tg _ (tg_Cl _), tg_eq]; simp [ttb_eq, gb]; /-> ⊢ 8 * ((tR ((mulL (g (765 + k))) (g (765 + l)))) ((mulL (g (765 + k))) (g (765 + l))) + (tR ((mulL (g (765 + k))) (rf (g (765 + l))))) ((mulL (g (765 + k))) (rf (g (765 + l))))) = 4 * (2 * (tR ((mulL (g (765 + k))) (g (765 + l)))) ((mulL (g (765 + k))) (g (765 + l))) + 2 * (tR ((mulL (g (765 + k))) (rf (g (765 + l))))) ((mulL (g (765 + k))) (rf (g (765 + l))))) -/ ring
lemma cov0 (H : FA) : Cover 50 231 oA.pa 0 973 Numerics.lp0 Numerics.lq0 Numerics.lw0 := H.cov0
lemma pbC0 (H : FA) (x) : ∀ a < 973, pb oA.f x Numerics.lp0 Numerics.lq0 a ∈ Cl x 0 := fun a h => by
  --> ⊢ pb oA.f x Numerics.lp0 Numerics.lq0 a ∈ Cl x 0
  have e : cls (oA.pa (Numerics.lp0 a)) (oA.pa (Numerics.lq0 a)) = 0 := (H.lst0 a h).2
  have := pb_Cl oA.f_Par x Numerics.lp0 Numerics.lq0 a; /-> this : pb oA.f x Numerics.lp0 Numerics.lq0 a ∈ Cl x (cls (oA.pa (Numerics.lp0 a)) (oA.pa (Numerics.lq0 a))) -/ rwa [e] at this
lemma RR0_eq (x : ℕ) (a : ℕ) (c : ℕ) (H : FA) (ha : a < 973) (hc : c < 973) : Numerics.RR0 x a c = RG (pb oA.f x Numerics.lp0 Numerics.lq0 a) (pb oA.f x Numerics.lp0 Numerics.lq0 c) := by
  unfold Numerics.RR0; /-> ⊢ 2 * Numerics.Rb x (Numerics.lp0 a) (Numerics.lq0 a) (Numerics.lp0 c) (Numerics.lq0 c) = … -/ rw [RG_pb, Rb_eq H _ _ _ _ _ (H.lst0 a ha).1 (H.lst0 c hc).1 (H.cov0.1 a ha).2 (H.cov0.1 c hc).2 ((H.lst0 a ha).2.trans (H.lst0 c hc).2.symm)]
lemma cov1 (H : FA) : Cover 50 231 oA.pa 1 664 Numerics.lp1 Numerics.lq1 Numerics.lw1 := H.cov1
lemma pbC1 (H : FA) (x) : ∀ a < 664, pb oA.f x Numerics.lp1 Numerics.lq1 a ∈ Cl x 1 := …  -- left out, as it's much like another proof
lemma RR1_eq (x : ℕ) (a : ℕ) (c : ℕ) (H : FA) (ha : a < 664) (hc : c < 664) : Numerics.RR1 x a c = RG (pb oA.f x Numerics.lp1 Numerics.lq1 a) (pb oA.f x Numerics.lp1 Numerics.lq1 c) := …  -- left out, as it's much like another proof
lemma t5_eq (a : ℕ) (k : ℕ) (H : FA) (ha : a < 973) : Numerics.t5 a k = RG (tg (g (765 + k))) (pb oA.f 0 Numerics.lp0 Numerics.lq0 a) := by
  unfold Numerics.t5; rw [RG_tg _ (pbC0 H 0 a ha), t4_eq H _ _ _ (H.lst0 a ha).1 (H.cov0.1 a ha).2]; simp [pb, sg, tR_symm (mulL _ (oA.f (Numerics.lq0 a)))]; /-> ⊢ 8 * (tR ((mulL (g (765 + k))) (oA.f (Numerics.lp0 a)))) ((mulL (g (765 + k))) (oA.f (Numerics.lq0 a))) = 4 * ((tR ((mulL (g (765 + k))) (oA.f (Numerics.lp0 a)))) ((mulL (g (765 + k))) (oA.f (Numerics.lq0 a))) + (tR ((mulL (g (765 + k))) (oA.f (Numerics.lp0 a)))) ((mulL (g (765 + k))) (oA.f (Numerics.lq0 a)))) -/ ring
end W
end
set_option maxRecDepth 10000
noncomputable section
namespace W
open Finset Real
open scoped TensorProduct
attribute [local irreducible] gm tR tV
lemma GS0zf_eq (i : ℕ) (k : ℕ)  : Numerics.GS0zf i k = if Numerics.GS0c i = Numerics.GS0c k then ∑ t ∈ range (Numerics.GS0r (Numerics.GS0c i)), Numerics.GS0L i t * Numerics.GS0L k t else 0 := by
  unfold Numerics.GS0zf; /-> ⊢ (if Numerics.GS0c i = Numerics.GS0c k then … else 0) = if Numerics.GS0c i = Numerics.GS0c k then ∑ t ∈ range (Numerics.GS0r (Numerics.GS0c i)), Numerics.GS0L i t * Numerics.GS0L k t else 0 -/ rfl
lemma GS0z_eq (i : ℕ) (k : ℕ)  : Numerics.GS0z i k = if Numerics.GS0c i = Numerics.GS0c k then ∑ t ∈ range (Numerics.GS0r (Numerics.GS0c i)), Numerics.GS0L i t * Numerics.GS0L k t else 0 := by
  unfold Numerics.GS0z; unfold Numerics.GS0zt; /-> ⊢ (if Numerics.unf 2502 i k ≤ 1251 ∧ Numerics.fold 2502 i (Numerics.unf 2502 i k) = k then Numerics.GS0zf i (Numerics.fold 2502 i (Numerics.unf 2502 i k)) else if Numerics.fold 2502 k (Numerics.unf 2502 k i) = i then Numerics.GS0zf k (Numerics.fold 2502 k (Numerics.unf 2502 k i)) else Numerics.GS0zf i k) = … -/ exact sym_look (f := Numerics.GS0zf ) (S := fun i k => if Numerics.GS0c i = Numerics.GS0c k then ∑ t ∈ range (Numerics.GS0r (Numerics.GS0c i)), Numerics.GS0L i t * Numerics.GS0L k t else 0) (GS0zf_eq ) (fun i k => by by_cases h : Numerics.GS0c i = Numerics.GS0c k; simp only [h, mul_comm]; rw [if_neg h, if_neg (Ne.symm h)]) _ _ _ _ _
lemma GS0gr : Gr Numerics.GS0 := Gr.mk Numerics.GS0c Numerics.GS0r Numerics.GS0L GS0z_eq
lemma GT0zf_eq (i : ℕ) (k : ℕ)  : Numerics.GT0zf i k = if Numerics.GT0c i = Numerics.GT0c k then ∑ t ∈ range (Numerics.GT0r (Numerics.GT0c i)), Numerics.GT0L i t * Numerics.GT0L k t else 0 := by
  unfold Numerics.GT0zf; /-> ⊢ (if Numerics.GT0c i = Numerics.GT0c k then … else 0) = if Numerics.GT0c i = Numerics.GT0c k then ∑ t ∈ range (Numerics.GT0r (Numerics.GT0c i)), Numerics.GT0L i t * Numerics.GT0L k t else 0 -/ rfl
lemma GT0z_eq (i : ℕ) (k : ℕ)  : Numerics.GT0z i k = if Numerics.GT0c i = Numerics.GT0c k then ∑ t ∈ range (Numerics.GT0r (Numerics.GT0c i)), Numerics.GT0L i t * Numerics.GT0L k t else 0 := by
  unfold Numerics.GT0z; unfold Numerics.GT0zt; /-> ⊢ (if Numerics.unf 2501 i k ≤ 1250 ∧ Numerics.fold 2501 i (Numerics.unf 2501 i k) = k then Numerics.GT0zf i (Numerics.fold 2501 i (Numerics.unf 2501 i k)) else if Numerics.fold 2501 k (Numerics.unf 2501 k i) = i then Numerics.GT0zf k (Numerics.fold 2501 k (Numerics.unf 2501 k i)) else Numerics.GT0zf i k) = … -/ exact sym_look (f := Numerics.GT0zf ) (S := fun i k => if Numerics.GT0c i = Numerics.GT0c k then ∑ t ∈ range (Numerics.GT0r (Numerics.GT0c i)), Numerics.GT0L i t * Numerics.GT0L k t else 0) (GT0zf_eq ) (fun i k => by by_cases h : Numerics.GT0c i = Numerics.GT0c k; simp only [h, mul_comm]; rw [if_neg h, if_neg (Ne.symm h)]) _ _ _ _ _
lemma GT0gr : Gr Numerics.GT0 := Gr.mk Numerics.GT0c Numerics.GT0r Numerics.GT0L GT0z_eq
lemma T20zf_eq (i : ℕ) (k : ℕ)  : Numerics.T20zf i k = if Numerics.T20c i = Numerics.T20c k then ∑ t ∈ range (Numerics.T20r (Numerics.T20c i)), Numerics.T20L i t * Numerics.T20L k t else 0 := by
  unfold Numerics.T20zf; /-> ⊢ (if Numerics.T20c i = Numerics.T20c k then … else 0) = if Numerics.T20c i = Numerics.T20c k then ∑ t ∈ range (Numerics.T20r (Numerics.T20c i)), Numerics.T20L i t * Numerics.T20L k t else 0 -/ rfl
lemma T20z_eq (i : ℕ) (k : ℕ)  : Numerics.T20z i k = if Numerics.T20c i = Numerics.T20c k then ∑ t ∈ range (Numerics.T20r (Numerics.T20c i)), Numerics.T20L i t * Numerics.T20L k t else 0 := by
  unfold Numerics.T20z; unfold Numerics.T20zt; /-> ⊢ (if Numerics.unf 2175 i k ≤ 1087 ∧ Numerics.fold 2175 i (Numerics.unf 2175 i k) = k then Numerics.T20zf i (Numerics.fold 2175 i (Numerics.unf 2175 i k)) else if Numerics.fold 2175 k (Numerics.unf 2175 k i) = i then Numerics.T20zf k (Numerics.fold 2175 k (Numerics.unf 2175 k i)) else Numerics.T20zf i k) = … -/ exact sym_look (f := Numerics.T20zf ) (S := fun i k => if Numerics.T20c i = Numerics.T20c k then ∑ t ∈ range (Numerics.T20r (Numerics.T20c i)), Numerics.T20L i t * Numerics.T20L k t else 0) (T20zf_eq ) (fun i k => by by_cases h : Numerics.T20c i = Numerics.T20c k; simp only [h, mul_comm]; rw [if_neg h, if_neg (Ne.symm h)]) _ _ _ _ _
lemma T20gr : Gr Numerics.T20 := Gr.mk Numerics.T20c Numerics.T20r Numerics.T20L T20z_eq
lemma X20zf_eq (i : ℕ) (k : ℕ)  : Numerics.X20zf i k = if Numerics.X20c i = Numerics.X20c k then ∑ t ∈ range (Numerics.X20r (Numerics.X20c i)), Numerics.X20L i t * Numerics.X20L k t else 0 := by
  unfold Numerics.X20zf; /-> ⊢ (if Numerics.X20c i = Numerics.X20c k then … else 0) = if Numerics.X20c i = Numerics.X20c k then ∑ t ∈ range (Numerics.X20r (Numerics.X20c i)), Numerics.X20L i t * Numerics.X20L k t else 0 -/ rfl
lemma X20z_eq (i : ℕ) (k : ℕ)  : Numerics.X20z i k = if Numerics.X20c i = Numerics.X20c k then ∑ t ∈ range (Numerics.X20r (Numerics.X20c i)), Numerics.X20L i t * Numerics.X20L k t else 0 := by
  unfold Numerics.X20z; unfold Numerics.X20zt; /-> ⊢ (if Numerics.unf 51 i k ≤ 25 ∧ Numerics.fold 51 i (Numerics.unf 51 i k) = k then Numerics.X20zf i (Numerics.fold 51 i (Numerics.unf 51 i k)) else if Numerics.fold 51 k (Numerics.unf 51 k i) = i then Numerics.X20zf k (Numerics.fold 51 k (Numerics.unf 51 k i)) else Numerics.X20zf i k) = … -/ exact sym_look (f := Numerics.X20zf ) (S := fun i k => if Numerics.X20c i = Numerics.X20c k then ∑ t ∈ range (Numerics.X20r (Numerics.X20c i)), Numerics.X20L i t * Numerics.X20L k t else 0) (X20zf_eq ) (fun i k => by by_cases h : Numerics.X20c i = Numerics.X20c k; simp only [h, mul_comm]; rw [if_neg h, if_neg (Ne.symm h)]) _ _ _ _ _
lemma X20gr : Gr Numerics.X20 := fun ι s K p h => Gr.mk _ _ _ X20z_eq ι s K (fun a => Numerics.X20p (p a)) h
lemma cx0_eq (i : ℕ) (j : ℕ) (k : ℕ) (l : ℕ)  : Numerics.cx0 i j k l = cxx 50 231 Numerics.uu Numerics.Eh0 Numerics.c20 i j k l := by
  unfold Numerics.cx0; by_cases h : i < 231 ∧ k < 231
  --> h : i < 231 ∧ k < 231
  --> ⊢ (if i < 231 ∧ k < 231 then (if i < 50 ∧ j < 50 ∧ k < 50 ∧ l < 50 then Numerics.c20 i j k l else 0) + ∑ a ∈ range 2, (Numerics.Eh0 a i k * if i < 50 then if j < 50 then Numerics.uu a j else 0 else if i < 231 ∧ j = 231 + a then 1 else 0) * if k < 50 then if l < 50 then Numerics.uu a l else 0 else if k < 231 ∧ l = 231 + a then 1 else 0 else 0) = …
  · rw [if_pos h]; /-> ⊢ ((if i < 50 ∧ j < 50 ∧ k < 50 ∧ l < 50 then Numerics.c20 i j k l else 0) + ∑ a ∈ range 2, (Numerics.Eh0 a i k * if i < 50 then if j < 50 then Numerics.uu a j else 0 else if i < 231 ∧ j = 231 + a then 1 else 0) * if k < 50 then if l < 50 then Numerics.uu a l else 0 else if k < 231 ∧ l = 231 + a then 1 else 0) = cxx 50 231 Numerics.uu Numerics.Eh0 Numerics.c20 i j k l -/ rfl
  --> h : ¬(i < 231 ∧ k < 231)
  --> ⊢ (if i < 231 ∧ k < 231 then (if i < 50 ∧ j < 50 ∧ k < 50 ∧ l < 50 then Numerics.c20 i j k l else 0) + ∑ a ∈ range 2, (Numerics.Eh0 a i k * if i < 50 then if j < 50 then Numerics.uu a j else 0 else if i < 231 ∧ j = 231 + a then 1 else 0) * if k < 50 then if l < 50 then Numerics.uu a l else 0 else if k < 231 ∧ l = 231 + a then 1 else 0 else 0) = …
  have z {i : ℕ} (h : ¬i < 231) (a j : ℕ) : Ux 50 231 Numerics.uu a i j = 0 := by rw [Ux, if_neg (by omega), if_neg (by omega)]
  rw [if_neg h, cxx, if_neg (by omega)]; /-> ⊢ 0 = 0 + ∑ a ∈ range 2, Numerics.Eh0 a i k * Ux 50 231 Numerics.uu a i j * Ux 50 231 Numerics.uu a k l -/ rcases not_and_or.1 h with h | h <;> simp [z h]
lemma Mh0_eq (s : ℕ) (l : ℕ) (p : ℕ)  : Numerics.Mh0 s l p = ov (mk oA.pa s oA.f p) (sm s (g (765 + l)) + lc 50 (Numerics.Bt0 l) (mk oA.pa s oA.f)) := by
  unfold Numerics.Mh0; rw [map_add, lc_r, Stx_eq, ov_symm]; /-> ⊢ (ov (mk oA.pa s oA.f p)) ((sm s) (g (765 + l))) + ∑ q ∈ range 50, Numerics.Bt0 l q * Numerics.Sxx s q p = (ov (mk oA.pa s oA.f p)) ((sm s) (g (765 + l))) + ∑ t ∈ range 50, Numerics.Bt0 l t * (ov (mk oA.pa s oA.f p)) (mk oA.pa s oA.f t) -/ simp only [Sxx_eq]
lemma Mm0_eq (s : ℕ) (k : ℕ) (l : ℕ)  : Numerics.Mm0 s k l = ov (sm s (g (765 + k)) + lc 50 (Numerics.Bt0 k) (mk oA.pa s oA.f)) (sm s (g (765 + l)) + lc 50 (Numerics.Bt0 l) (mk oA.pa s oA.f)) := by
  unfold Numerics.Mm0; rw [map_add ov, LinearMap.add_apply, lc_l, map_add (ov (sm _ _)), lc_r]; /-> ⊢ Numerics.Tov s (765 + k) (765 + l) + ∑ q ∈ range 50, Numerics.Bt0 l q * Numerics.Stx s (765 + k) q + ∑ p ∈ range 50, Numerics.Bt0 k p * Numerics.Mh0 s l p = (ov ((sm s) (g (765 + k)))) ((sm s) (g (765 + l))) + ∑ t ∈ range 50, Numerics.Bt0 l t * (ov ((sm s) (g (765 + k)))) (mk oA.pa s oA.f t) + ∑ t ∈ range 50, Numerics.Bt0 k t * (ov (mk oA.pa s oA.f t)) … -/ simp only [Tov_eq, Stx_eq, Mh0_eq]
lemma k000W_eq (a : ℕ) (c : ℕ)  : Numerics.k000W a c = Wm (cxx 50 231 Numerics.uu Numerics.Eh0 Numerics.c20) 0 Numerics.lp0 Numerics.lq0 Numerics.lw0 a c := by
  unfold Numerics.k000W; /-> ⊢ ↑(Numerics.lw0 a * Numerics.lw0 c) / 8 * (Numerics.cx0 (Numerics.lp0 a) (Numerics.lq0 a) (Numerics.lp0 c) (Numerics.lq0 c) + Numerics.cx0 (Numerics.lq0 a) (Numerics.lp0 a) (Numerics.lq0 c) (Numerics.lp0 c) + Numerics.sg 0 * (Numerics.cx0 (Numerics.lq0 a) (Numerics.lp0 a) (Numerics.lp0 c) (Numerics.lq0 c) + Numerics.cx0 (Numerics.lp0 a) (Numerics.lq0 a) (Numerics.lq0 c) (Numerics.lp0 c))) = … -/ simp only [cx0_eq, sg_eq, Wm]
lemma k000ok (H : FA) {F : JS} (hF : F ∈ CS) (aF : F.1 ∈ AS) (cp : HasCompactSupport F.1) : BlkR F.1 0 0 (Wv F.1 oA.f (cxx 50 231 Numerics.uu Numerics.Eh0 Numerics.c20) 0 973 Numerics.lp0 Numerics.lq0 Numerics.lw0 - 2 * left Numerics.lam0 Numerics.ep0 (Tm 231 oA.f Numerics.Fh0 + ∑ i ∈ range 13, Numerics.xw0 i • oU.f i ⊗ₜ oU.f i) F) := by
  have P : PSD 973 11 Numerics.k000X Numerics.k000R Numerics.Lt0 Numerics.k000W := H.k000
  exact blk1 (Rt := Numerics.Rt0) (Rk := Numerics.Rk0) (Kk := Numerics.Kk0) (K := Numerics.Kt0) (ta := Numerics.tau0) (RR := Numerics.RR0 0) hF aF cp (one0 H) (cov0 H) (by omega) oA.hp (pbC0 H 0) (fun a c => RR0_eq 0 a c H) (fun a k => t5_eq a k H) tt_eq Mm0_eq k000W_eq P (fun _ _ => rfl) (fun _ _ => rfl) (fun _ _ => rfl) (fun _ _ => rfl) (fun _ _ => rfl) (fun _ _ => rfl)
lemma k001W_eq (a : ℕ) (c : ℕ)  : Numerics.k001W a c = Wm (cxx 50 231 Numerics.uu Numerics.Eh0 Numerics.c20) 1 Numerics.lp0 Numerics.lq0 Numerics.lw0 a c := by
  unfold Numerics.k001W; simp only [cx0_eq, sg_eq, Wm]
lemma k001ok (H : FA) {F : JS} (hF : F ∈ CS) (aF : F.1 ∈ AS) (cp : HasCompactSupport F.1) : BlkR F.1 1 0 (Wv F.1 oA.f (cxx 50 231 Numerics.uu Numerics.Eh0 Numerics.c20) 1 973 Numerics.lp0 Numerics.lq0 Numerics.lw0 - 0) := …  -- left out, as it's much like another proof
lemma k010W_eq (a : ℕ) (c : ℕ)  : Numerics.k010W a c = Wm (cxx 50 231 Numerics.uu Numerics.Eh0 Numerics.c20) 0 Numerics.lp1 Numerics.lq1 Numerics.lw1 a c := by
  unfold Numerics.k010W; simp only [cx0_eq, sg_eq, Wm]
lemma k010ok (H : FA) {F : JS} (hF : F ∈ CS) (aF : F.1 ∈ AS) (cp : HasCompactSupport F.1) : BlkR F.1 0 1 (Wv F.1 oA.f (cxx 50 231 Numerics.uu Numerics.Eh0 Numerics.c20) 0 664 Numerics.lp1 Numerics.lq1 Numerics.lw1 - 0) := …  -- left out, as it's much like another proof
lemma k011W_eq (a : ℕ) (c : ℕ)  : Numerics.k011W a c = Wm (cxx 50 231 Numerics.uu Numerics.Eh0 Numerics.c20) 1 Numerics.lp1 Numerics.lq1 Numerics.lw1 a c := by
  unfold Numerics.k011W; simp only [cx0_eq, sg_eq, Wm]
lemma k011ok (H : FA) {F : JS} (hF : F ∈ CS) (aF : F.1 ∈ AS) (cp : HasCompactSupport F.1) : BlkR F.1 1 1 (Wv F.1 oA.f (cxx 50 231 Numerics.uu Numerics.Eh0 Numerics.c20) 1 664 Numerics.lp1 Numerics.lq1 Numerics.lw1 - 0) := …  -- left out, as it's much like another proof
lemma side0 (H : FA) : LB Numerics.lam0 Numerics.El0 (Xop Numerics.De0 13 Numerics.xw0 oU.f) := by
  have o := Aon H
  --> o : ON 50 oA.f
  refine side (χ := oA.f) (m := 50) (mc := 231) (ep := Numerics.ep0) (c0 := Numerics.c00) (D := Numerics.Dd) (Fh := Numerics.Fh0) (u := Numerics.uu) (Eh := Numerics.Eh0) (c1 := fun p q => Numerics.ca0 p q + 4 * Numerics.X10 p q) (c2 := Numerics.c20) (by omega) (u_span H)
    (fun a h => by rw [u_g H h]; exact gn_ov _) (fun a h => bessel (d := Numerics.dB) (H.Ehp0 a h).1 (PS.of H.bes fun k l => by rw [Sx_eq]) (H.Ehp0 a h).2) (fun F aF => ?_) (fun k l => ?_) (fun F hF aF cp => ?_) (by rw [Numerics.El0, enuc_eq])
  --> F : NS;  aF : F ∈ AS
  --> ⊢ 0 ≤ val F oA.f 50 Numerics.c00 (fun p q => Numerics.ca0 p q + 4 * Numerics.X10 p q) Numerics.c20
  · have := val_add (val_add (val_add (val_add (o.toval (valE_add (o.cGS GS0gr Numerics.GS0p 1492) (o.cT2 aF T20gr Numerics.T20p (Numerics.T20u 0) (Numerics.T20u 1)))) (o.cGT aF GT0gr Numerics.GT0p)) (o.cX2 aF X20gr)) (o.cX3 (x := Numerics.x30) (abs_nonneg _))) (o.cX1 H.X10)
    exact this
  --> k l : ℕ
  --> ⊢ 2 * Numerics.Eh0 0 k l + 2 * Numerics.Eh0 1 k l - Numerics.Fh0 k l = if k < 50 then if l < 50 then Numerics.ca0 k l + 4 * Numerics.X10 k l - 4 * Numerics.Dd 0 * (Numerics.uu 0 k * Numerics.uu 0 l) - 4 * Numerics.Dd 1 * (Numerics.uu 1 k * Numerics.uu 1 l) else 0 else 0
  · by_cases a : k < 50 <;> by_cases b : l < 50
    --> a : k < 50;  b : l < 50
    · rw [if_pos a, if_pos b, Numerics.X10]; /-> ⊢ … = Numerics.ca0 k l + 4 * ((2 * Numerics.Eh0 0 k l + 2 * Numerics.Eh0 1 k l - Numerics.Fh0 k l + … + … - Numerics.ca0 k l) / 4) - 4 * Numerics.Dd 0 * (Numerics.uu 0 k * Numerics.uu 0 l) - 4 * Numerics.Dd 1 * (Numerics.uu 1 k * Numerics.uu 1 l) -/ ring
    --> a : k < 50;  b : ¬l < 50
    all_goals simp [Numerics.Eh0, a, b]; ring
  --> F : JS;  hF : F ∈ CS;  aF : F.1 ∈ AS;  cp : HasCompactSupport ⇑F.1
  --> ⊢ val F.1 oA.f 50 0 0 Numerics.c20 + ∑ a ∈ range 2, (tr2 F.1 (oA.f (231 + a)) (oA.f (231 + a))) (Tm 231 oA.f (Numerics.Eh0 a)) ≤ left Numerics.lam0 Numerics.ep0 (Tm 231 oA.f Numerics.Fh0 + ∑ i ∈ range 13, Numerics.xw0 i • oU.f i ⊗ₜ[ℝ] oU.f i) F + ∑ i, ∑ j < i, ((Vee i j) F.1) F.1
  · have a := four (k000ok H hF aF cp) (k001ok H hF aF cp) (k010ok H hF aF cp) (k011ok H hF aF cp)
    have b := Wv_all F.1 Numerics.Eh0 Numerics.c20 (by omega) oA.hp (cov0 H) (cov1 H) (u_span H) (by simp only [← cx0_eq]; /-> ⊢ ∀ i < 231 + 2, ∀ j < 231 + 2, ¬Used 50 231 i j ∨ ∀ k < 231 + 2, ∀ l < 231 + 2, ¬Used 50 231 k l ∨ cls (oA.pa i) (oA.pa j) = cls (oA.pa k) (oA.pa l) ∨ Numerics.cx0 i j k l = 0 -/ exact H.cz0)
    linarith only [a, b]

-- Left out here: 24 repetitive declarations (GS1zf_eq, GS1z_eq, GS1gr, …, side1).
def UD (i : ℕ) : Sw := mulL (oU.G (Numerics.Udk i)) (gb (Numerics.Udb i) (oU.G (Numerics.Udl i)))
lemma Uset (H : FA) : PSet oU.G 103 UD Numerics.Udp := PSet.mk' (fun l h => g_rf (H.Uz l h)) H.Uds
lemma UPP (H : FA) : PP 72 Numerics.Upp Numerics.Upq Numerics.Ups := H.UPP
lemma UI_eq (b : ℕ) (i : ℕ) (k : ℕ)  : Numerics.UI b i k = tV (UD i) (gb b (UD k)) := by
  unfold Numerics.UI; /-> ⊢ Numerics.tV (Numerics.Udn i 0) (Numerics.Udn i 1) (Numerics.Udn i 2) (Numerics.Udn i 3) (Numerics.Udn i 4) (Numerics.Udn k 0) (Numerics.Udn k 1) (Numerics.Udn k 2) (Numerics.sg b * Numerics.Udn k 3) (Numerics.Udn k 4) = (tV (UD i)) (gb b (UD k)) -/ exact tV_eq (den _ _ _) ((den _ _ _).gb b)
lemma UJf_eq (s : ℕ) (i : ℕ) (k : ℕ) (H : FA) : Numerics.UJf s i k = 2 * (tV (UD i) (UD k) + sg s * tV (UD i) (gb 1 (UD k))) := by
  unfold Numerics.UJf; by_cases h : max (Numerics.Udk i) (Numerics.Udl i) < 74 ∨ max (Numerics.Udk k) (Numerics.Udl k) < 74
  swap; /-> h : ¬(max (Numerics.Udk i) (Numerics.Udl i) < 74 ∨ max (Numerics.Udk k) (Numerics.Udl k) < 74)  ⊢ (if max (Numerics.Udk i) (Numerics.Udl i) < 74 ∨ max (Numerics.Udk k) (Numerics.Udl k) < 74 then if s = 0 then 4 * Numerics.UI 0 i k else 0 else 2 * (Numerics.UI 0 i k + Numerics.sg s * Numerics.UI 1 i k)) = … -/ rw [if_neg h, UI_eq, UI_eq, sg_eq, gb.eq_1 0, if_pos rfl]
  --> h : max (Numerics.Udk i) (Numerics.Udl i) < 74 ∨ max (Numerics.Udk k) (Numerics.Udl k) < 74
  --> ⊢ (if max (Numerics.Udk i) (Numerics.Udl i) < 74 ∨ max (Numerics.Udk k) (Numerics.Udl k) < 74 then if s = 0 then 4 * Numerics.UI 0 i k else 0 else 2 * (Numerics.UI 0 i k + Numerics.sg s * Numerics.UI 1 i k)) = …
  have z {i : ℕ} (h : max (Numerics.Udk i) (Numerics.Udl i) < 74) : gb 1 (UD i) = UD i := by
    have a : rf (oU.G (Numerics.Udk i)) = oU.G (Numerics.Udk i) := g_rf (H.Uz _ (by omega))
    have b : rf (oU.G (Numerics.Udl i)) = oU.G (Numerics.Udl i) := g_rf (H.Uz _ (by omega))
    simp only [UD, gb, rf_mul, a, b, ite_self]
  have e : tV (UD i) (gb 1 (UD k)) = tV (UD i) (UD k) := by
    rcases h with h | h; rw [inv_tV.gb tV_symm, z h, tV_symm]; /-> h : max (Numerics.Udk k) (Numerics.Udl k) < 74 -/ rw [z h]
  rw [if_pos h, e, UI_eq, gb, if_pos rfl, sg]; /-> ⊢ (if s = 0 then 4 * (tV (UD i)) (UD k) else 0) = 2 * ((tV (UD i)) (UD k) + (if s = 0 then 1 else -1) * (tV (UD i)) (UD k)) -/ split_ifs <;> ring
lemma UJ_eq (i : ℕ) (s : ℕ) (k : ℕ) (H : FA) : Numerics.UJ i s k = ((2:ℝ) • tV (UD i)) (sm s (UD k)) := by
  unfold Numerics.UJ; rw [Numerics.UJt, UJf_eq _ _ _ H]; rcases fo_eq 5791 i k with h | h <;> rw [h.2, h.1]
  --> h : Numerics.fo1 5791 i k = i ∧ Numerics.fold 5791 (Numerics.fo1 5791 i k) (Numerics.fo2 5791 i k) = k
  --> ⊢ 2 * ((tV (UD i)) (UD k) + sg s * (tV (UD i)) (gb 1 (UD k))) = (2 • tV (UD i)) ((sm s) (UD k))
  · simp [sm_apply, gb]
  --> h : Numerics.fo1 5791 i k = k ∧ Numerics.fold 5791 (Numerics.fo1 5791 i k) (Numerics.fo2 5791 i k) = i
  --> ⊢ 2 * ((tV (UD k)) (UD i) + sg s * (tV (UD k)) (gb 1 (UD i))) = (2 • tV (UD i)) ((sm s) (UD k))
  · rw [inv_tV.gb tV_symm, tV_symm (UD k)]; /-> ⊢ 2 * ((tV (UD i)) (UD k) + sg s * (tV (UD i)) (gb 1 (UD k))) = (2 • tV (UD i)) ((sm s) (UD k)) -/ simp [sm_apply, gb]
lemma UH1_eq (i : ℕ) (r : ℕ) (H : FA) (h : Numerics.Upp r ≤ Numerics.Upq r ∧ Numerics.Upq r < 72) : Numerics.UH1 i r = 2 * tV (UD i) (mulL (oU.raw (Numerics.Upp r)) (oU.raw (Numerics.Upq r))) := by
  unfold Numerics.UH1; /-> ⊢ (if Numerics.Upp r < 51 then ∑ t ∈ range (Numerics.Urn (Numerics.Upp r)), Numerics.Urc (Numerics.Upp r) t * Numerics.UH1e i (Numerics.Upq r) t else ∑ t ∈ range (Numerics.Urn (Numerics.Upp r)), Numerics.Urc (Numerics.Upp r) t * Numerics.UH1o i (Numerics.Upq r - 51) t) = … -/ exact oU.t2 (Uset H) URg ((2:ℝ) • tV (UD i)) h (x := Numerics.UJ i _) (fun k => UJ_eq i _ k H) (T := Numerics.UH1f i) fun k => rfl
lemma UH2_eq (i : ℕ) (r : ℕ) (H : FA) (h' : Numerics.Upp i ≤ Numerics.Upq i ∧ Numerics.Upq i < 72) (h : Numerics.Upp r ≤ Numerics.Upq r ∧ Numerics.Upq r < 72) : Numerics.UH2 i r = tV (mulL (oU.raw (Numerics.Upp i)) (oU.raw (Numerics.Upq i))) (mulL (oU.raw (Numerics.Upp r)) (oU.raw (Numerics.Upq r))) := by
  unfold Numerics.UH2; have pp (r : ℕ) := Par_mul (oU.raw_Par (Numerics.Upp r)) (oU.raw_Par (Numerics.Upq r))
  --> pp : ∀ (r : ℕ), (mulL (oU.raw (Numerics.Upp r))) (oU.raw (Numerics.Upq r)) ∈ Par (cls (oU.pa (Numerics.Upp r)) (oU.pa (Numerics.Upq r)))
  --> ⊢ (long)
  by_cases e : Numerics.cls (Numerics.Upa (Numerics.Upp r)) (Numerics.Upa (Numerics.Upq r)) = Numerics.cls (Numerics.Upa (Numerics.Upp i)) (Numerics.Upa (Numerics.Upq i))
  --> e : Numerics.cls (Numerics.Upa (Numerics.Upp r)) (Numerics.Upa (Numerics.Upq r)) = Numerics.cls (Numerics.Upa (Numerics.Upp i)) (Numerics.Upa (Numerics.Upq i))
  --> ⊢ (long)
  · rw [if_pos e]; refine oU.t2 (Uset H) URg (tV _) h (x := Numerics.UH1T i) (fun k => ?_) (T := Numerics.UH2f i) fun k => if_pos e
    --> k : ℕ  ⊢ Numerics.UH1T i k = … ((sm (cls (oU.pa (Numerics.Upp r)) (oU.pa (Numerics.Upq r)))) (UD k))
    rw [cls_eq, Upa_eq] at e; rw [e, inv_tV.left (pp i), tV_symm]; /-> e : cls (oU.pa (Numerics.Upp r)) (oU.pa (Numerics.Upq r)) = cls (oU.pa (Numerics.Upp i)) (oU.pa (Numerics.Upq i))  ⊢ Numerics.UH1T i k = 2 * (tV (UD k)) ((mulL (oU.raw (Numerics.Upp i))) (oU.raw (Numerics.Upq i))) -/ exact UH1_eq _ _ H h'
  --> e : ¬Numerics.cls (Numerics.Upa (Numerics.Upp r)) (Numerics.Upa (Numerics.Upq r)) = Numerics.cls (Numerics.Upa (Numerics.Upp i)) (Numerics.Upa (Numerics.Upq i))
  --> ⊢ (long)
  · rw [if_neg e]; /-> ⊢ 0 = (tV ((mulL (oU.raw (Numerics.Upp i))) (oU.raw (Numerics.Upq i)))) ((mulL (oU.raw (Numerics.Upp r))) (oU.raw (Numerics.Upq r))) -/ exact inv_tV.ne (pp i) (pp r) (cls_lt (oU.hp _)) (cls_lt (oU.hp _)) e
lemma UH3_eq (i : ℕ) (r : ℕ) (H : FA) (h' : Numerics.Upp i ≤ Numerics.Upq i ∧ Numerics.Upq i < 72) (h : Numerics.Upp r ≤ Numerics.Upq r ∧ Numerics.Upq r < 72) : Numerics.UH3 i r = tV (mulL (oU.raw (Numerics.Upp i)) (oU.raw (Numerics.Upq i))) (mulL (oU.f (Numerics.Upp r)) (oU.f (Numerics.Upq r))) := by
  unfold Numerics.UH3; /-> ⊢ ∑ t ∈ range (Numerics.Uun (Numerics.Upp r)), Numerics.Uum (Numerics.Upp r) t * Numerics.UH3h i (Numerics.Uul (Numerics.Upp r) + t) (Numerics.Upq r) = … -/ exact oU.mix (UPP H) (tV _) (fun r => UH2_eq i r H h') h
lemma UH4_eq (i : ℕ) (r : ℕ) (H : FA) (h' : Numerics.Upp i ≤ Numerics.Upq i ∧ Numerics.Upq i < 72) (h : Numerics.Upp r ≤ Numerics.Upq r ∧ Numerics.Upq r < 72) : Numerics.UH4 i r = tV (mulL (oU.f (Numerics.Upp i)) (oU.f (Numerics.Upq i))) (mulL (oU.f (Numerics.Upp r)) (oU.f (Numerics.Upq r))) := …  -- left out, as it's much like another proof
lemma UE_eq (p : ℕ) (q : ℕ) (r : ℕ) (s : ℕ) (H : FA) (hp : p < 72) (hq : q < 72) (hr : r < 72) (hs : s < 72) : Numerics.UE p q r s = tV (mulL (oU.f p) (oU.f q)) (mulL (oU.f r) (oU.f s)) := by
  unfold Numerics.UE; /-> ⊢ Numerics.UH4 (Numerics.Ups p q) (Numerics.Ups r s) = … -/ exact (UPP H).look oU.f (fun f => tV f (mulL (oU.f r) (oU.f s))) (x := fun i => Numerics.UH4 i (Numerics.Ups r s)) (fun i h' => (UPP H).look oU.f (tV _) (fun r => UH4_eq i r H h') hr hs) hp hq
def K1 (x : ℕ) : BF := if x = 0 then h1 + (ENUC / 5) • ov else if x = 1 then ov.compl₂ Cs else (ov.compl₂ Cs).compl₂ Cs
lemma inv_K1 (x) : Inv (K1 x) := by
  unfold K1; split_ifs; intro f g; simp [h1_apply, inv_kin _ _, inv_Vn _ _, inv_ov _ _]; /-> h✝¹ : ¬x = 0;  h✝ : x = 1  ⊢ Inv (LinearMap.compl₂ ov Cs) -/ exacts [inv_ov.C, inv_ov.C.C]
def gX (x : ℕ) := if x = 0 then gH else if x = 1 then gA else gB
def fX (x : ℕ) := if x = 0 then en else if x = 1 then fA else fB
lemma u0_eq (x : ℕ) (s : ℕ) (k : ℕ) (l : ℕ)  : Numerics.u0 x s k l = K1 x (sm s (oU.G k)) (sm s (oU.G l)) := by
  unfold Numerics.u0; rw [Tkin_eq, TVn_eq, Tov_eq, TovC_eq, SovCC_eq, enuc_eq]; unfold K1; split_ifs <;> rfl
lemma u1r_eq (x : ℕ) (s : ℕ) (k : ℕ) (p : ℕ)  : Numerics.u1r x s k p = K1 x (sm s (oU.G k)) (mk oU.pa s oU.raw p) := by
  unfold Numerics.u1r; have := oU.m1 (K1 x _) s p fun t => u0_eq x s k t
  --> this : (if oU.pa p = s then ∑ t ∈ range (oU.rn p), oU.rc p t * Numerics.u0 x s k (oU.rl p + t) else 0) = ((K1 x) ((sm s) (oU.G k))) (mk oU.pa s oU.raw p)
  --> ⊢ (if Numerics.Upa p = s then ∑ t ∈ range (Numerics.Urn p), Numerics.Urc p t * Numerics.u0 x s k (Numerics.Url p + t) else 0) = …
  exact this
lemma u1_eq (x : ℕ) (s : ℕ) (k : ℕ) (p : ℕ)  : Numerics.u1 x s k p = K1 x (sm s (oU.G k)) (mk oU.pa s oU.f p) := by
  unfold Numerics.u1; /-> ⊢ ∑ t ∈ range (Numerics.Uun p), Numerics.Uum p t * Numerics.u1r x s k (Numerics.Uul p + t) = … -/ exact oU.m2 (K1 x _) s p (u1r_eq x s k)
lemma u2r_eq (x : ℕ) (s : ℕ) (q : ℕ) (p : ℕ)  : Numerics.u2r x s q p = K1 x (mk oU.pa s oU.raw p) (mk oU.pa s oU.f q) := by
  unfold Numerics.u2r; have := oU.m1 ((K1 x).flip (mk oU.pa s oU.f q)) s p fun t => u1_eq x s t q
  --> this : (if oU.pa p = s then ∑ t ∈ range (oU.rn p), oU.rc p t * Numerics.u1 x s (oU.rl p + t) q else 0) = ((LinearMap.flip (K1 x)) (mk oU.pa s oU.f q)) (mk oU.pa s oU.raw p)
  --> ⊢ (if Numerics.Upa p = s then ∑ t ∈ range (Numerics.Urn p), Numerics.Urc p t * Numerics.u1 x s (Numerics.Url p + t) q else 0) = …
  exact this
lemma u2_eq (x : ℕ) (s : ℕ) (q : ℕ) (p : ℕ)  : Numerics.u2 x s q p = K1 x (mk oU.pa s oU.f p) (mk oU.pa s oU.f q) := by
  unfold Numerics.u2; /-> ⊢ ∑ t ∈ range (Numerics.Uun p), Numerics.Uum p t * Numerics.u2r x s q (Numerics.Uul p + t) = … -/ exact oU.m2 ((K1 x).flip (mk oU.pa s oU.f q)) s p (u2r_eq x s q)
lemma u3_eq (x : ℕ) (p : ℕ) (q : ℕ)  : Numerics.u3 x p q = K1 x (oU.f p) (oU.f q) / 4 := by
  unfold Numerics.u3; rw [u2_eq, u2_eq]; congr 1
  --> ⊢ ((K1 x) (mk oU.pa 0 oU.f p)) (mk oU.pa 0 oU.f q) + ((K1 x) (mk oU.pa 1 oU.f p)) (mk oU.pa 1 oU.f q) = ((K1 x) (oU.f p)) (oU.f q)
  have a := oU.f_Par p; have b := oU.f_Par q; have := oU.hp p; have := oU.hp q
  --> a : oU.f p ∈ Par (oU.pa p);  b : oU.f q ∈ Par (oU.pa q);  this✝ : oU.pa p < 2;  this : oU.pa q < 2
  unfold W.mk; interval_cases oU.pa p <;> interval_cases oU.pa q <;> simp
  --> a : oU.f p ∈ Par 0;  this✝ : 0 < 2;  b : oU.f q ∈ Par 1;  this : 1 < 2
  --> ⊢ 0 = ((K1 x) (oU.f p)) (oU.f q)
  exacts [((inv_K1 x).z a b).1.symm, ((inv_K1 x).z b a).2.symm]
lemma u4_eq (x : ℕ) (p : ℕ) (q : ℕ) (r : ℕ) (s : ℕ) (H : FA) (hp : p < 72) (hq : q < 72) (hr : r < 72) (hs : s < 72) : Numerics.u4 x p q r s = gX x (oU.f p) (oU.f q) (oU.f r) (oU.f s) := by
  unfold Numerics.u4; rw [← mul_boole (r = s), ← mul_boole (p = q), ← Uon H p hp q hq, ← Uon H r hr s hs, UE_eq _ _ _ _ H hp hq hr hs]
  --> ⊢ (if x = 0 then (tV ((mulL (oU.f p)) (oU.f q))) ((mulL (oU.f r)) (oU.f s)) else if x = 1 then 0 else 32 * Numerics.u3 1 p q * Numerics.u3 1 r s) + Numerics.u3 x p q * (ov (oU.f r)) (oU.f s) + Numerics.u3 x r s * (ov (oU.f p)) (oU.f q) = …
  by_cases a : x = 0; simp [a, u3_eq, K1, gX, gH]; /-> a : x = 0  ⊢ (long) -/ ring
  --> a : ¬x = 0
  by_cases b : x = 1 <;> simp [a, b, u3_eq, K1, gX, gA, gB] <;> ring
lemma VO_eq (x : ℕ) (t : ℕ) (j : ℕ) (u : ℕ)  : Numerics.VO x t j u = Numerics.Vc j u * Numerics.Op x t u := by
  unfold Numerics.VO; split_ifs with h; rw [h, zero_mul]; /-> h : ¬Numerics.Vc j u = 0  ⊢ Numerics.Vc j u * Numerics.Op x t u = Numerics.Vc j u * Numerics.Op x t u -/ rfl
irreducible_def DT (t : ℕ) : JS := DD oU.f (Numerics.Dt t)
lemma nea_z (x t u) : Numerics.Op x t u = OpN (Numerics.u4 x) (Numerics.Dt t) (Numerics.Dt u) := by
  rw [Numerics.Op]; by_cases h : Numerics.nea t u = 0
  --> h : Numerics.nea t u = 0
  --> ⊢ (if Numerics.nea t u = 0 then 0 else ∑ a ∈ range 12, if Numerics.mis t u a ≤ 2 then Numerics.sg ((a / 3 + a / 6) % 2) * ∑ i ∈ range 5, ∑ j ∈ range i, if Numerics.mis t u a = Numerics.ne1 t u a i + Numerics.ne1 t u a j then Numerics.u4 x (Numerics.Dt t i) (Numerics.Dt u (Numerics.pmN a i)) (Numerics.Dt t j) (Numerics.Dt u (Numerics.pmN a j)) else 0 else 0) = …
  · rw [if_pos h]; refine (sum_eq_zero fun a ha => if_neg fun k => ?_).symm
    --> a : ℕ;  ha : a ∈ range 12;  k : mis (Numerics.Dt t) (Numerics.Dt u) a ≤ 2  ⊢ False
    exact one_ne_zero ((if_pos k).symm.trans (sum_eq_zero_iff.1 h a ha))
  --> h : ¬Numerics.nea t u = 0
  --> ⊢ (if Numerics.nea t u = 0 then 0 else ∑ a ∈ range 12, if Numerics.mis t u a ≤ 2 then Numerics.sg ((a / 3 + a / 6) % 2) * ∑ i ∈ range 5, ∑ j ∈ range i, if Numerics.mis t u a = Numerics.ne1 t u a i + Numerics.ne1 t u a j then Numerics.u4 x (Numerics.Dt t i) (Numerics.Dt u (Numerics.pmN a i)) (Numerics.Dt t j) (Numerics.Dt u (Numerics.pmN a j)) else 0 else 0) = …
  · rw [if_neg h]; /-> ⊢ (∑ a ∈ range 12, …) = … -/ rfl
lemma Op_eq (H : FA) (x) {t u} (a : t < 12208) (b : u < 12208) : Numerics.Op x t u = fX x (DT t) (DT u) := by
  rw [nea_z, DT_def, DT_def]; refine (det_op (Uon H) (g2 := gX x) ?_ ?_ (fun p a q b r c s d => u4_eq x p q r s H a b c d) (H.DM t a) (H.DM u b)).symm
  --> ⊢ ∀ (f g : Fin 5 → Sw), ((fX x) (jp f)) (jp g) = EL (gX x) f g
  · unfold fX gX; split_ifs; /-> h✝ : x = 0  ⊢ ∀ (f g : Fin 5 → Sw), (en (jp f)) (jp g) = EL gH f g -/ exacts [EL_H, EL_A, EL_B]
  --> ⊢ ∀ (a b c d : Sw), gX x a b c d = gX x c d a b
  · intro a b c d; unfold gX; /-> a b c d : Sw  ⊢ (if x = 0 then gH else if x = 1 then gA else gB) a b c d = (if x = 0 then gH else if x = 1 then gA else gB) c d a b -/ split_ifs <;> simp only [gH, gA, gB, tV_symm (mulL c d)] <;> ring
lemma sum_blk (f : ℕ → ℝ) (k n) : ∑ b ∈ range n, ∑ c ∈ range k, f (k * b + c) = ∑ u ∈ range (k * n), f u := by
  induction n with
  | zero => simp
  | succ n ih => rw [sum_range_succ, ih, Nat.mul_succ, sum_range_add]
lemma OV_eq (H : FA) (x j) {t} (a : t < 12208) : Numerics.OV x t j = fX x (DT t) (lc 12208 (Numerics.Vc j) DT) := by
  rw [lc_r, Numerics.OV]; simp only [VO_eq]; refine Eq.trans (sum_congr rfl fun b _ => ?_) ((sum_blk (fun u => Numerics.Vc j u * Numerics.Op x t u) 16 763).trans (sum_congr (by norm_num only) fun u h => by rw [Op_eq H x a (mem_range.1 h)]))
  --> b : ℕ;  x✝ : b ∈ range 763
  --> ⊢ (if Numerics.near t b = 0 then 0 else ∑ x_1 ∈ range 16, Numerics.Vc j (16 * b + x_1) * Numerics.Op x t (16 * b + x_1)) = ∑ c ∈ range 16, Numerics.Vc j (16 * b + c) * Numerics.Op x t (16 * b + c)
  split_ifs with h
  --> h : Numerics.near t b = 0
  --> ⊢ 0 = ∑ x_1 ∈ range 16, Numerics.Vc j (16 * b + x_1) * Numerics.Op x t (16 * b + x_1)
  · exact (sum_eq_zero fun c hc => by rw [Numerics.Op, if_pos (show Numerics.nea t _ = 0 from sum_eq_zero_iff.1 h c hc), mul_zero]).symm
  --> h : ¬Numerics.near t b = 0
  --> ⊢ … = ∑ x_1 ∈ range 16, Numerics.Vc j (16 * b + x_1) * Numerics.Op x t (16 * b + x_1)
  · rfl
lemma OG_eq (H : FA) (x j l) : Numerics.OG x j l = fX x (lc 12208 (Numerics.Vc j) DT) (lc 12208 (Numerics.Vc l) DT) := by
  rw [lc_l, Numerics.OG]; /-> ⊢ ∑ t ∈ range 12208, Numerics.Vc j t * Numerics.OV x t l = ∑ t ∈ range 12208, Numerics.Vc j t * ((fX x) (DT t)) (lc 12208 (Numerics.Vc l) DT) -/ exact sum_congr rfl fun t h => by rw [OV_eq H x l (mem_range.1 h)]
attribute [local irreducible] Numerics.OG Numerics.OV
def fd : FD := ⟨12208, 10, Numerics.lamF, Numerics.ElF, Numerics.DeF, Numerics.XF, Numerics.Vc, fun j t => Numerics.OV 1 t j, Numerics.OG 0, Numerics.OG 2⟩
lemma fd_ok (H : FA) : ∃ Xo, fd.OK DT Xo := by
  have a := OV_eq H 1; have b := OG_eq H 0; have c := OG_eq H 2
  --> a : ∀ (j : ℕ) {t : ℕ}, t < 12208 → Numerics.OV 1 t j = ((fX 1) (DT t)) (lc 12208 (Numerics.Vc j) DT)
  --> b : ∀ (j l : ℕ), Numerics.OG 0 j l = ((fX 0) (lc 12208 (Numerics.Vc j) DT)) (lc 12208 (Numerics.Vc l) DT)
  --> c : ∀ (j l : ℕ), Numerics.OG 2 j l = ((fX 2) (lc 12208 (Numerics.Vc j) DT)) (lc 12208 (Numerics.Vc l) DT)
  rw [show fX 1 = fA from (if_neg (by omega)).trans (if_pos rfl)] at a; rw [show fX 0 = en from if_pos rfl] at b; rw [show fX 2 = fB from (if_neg (by omega)).trans (if_neg (by omega))] at c
  --> a : ∀ (j : ℕ) {t : ℕ}, t < 12208 → Numerics.OV 1 t j = (fA (DT t)) (lc 12208 (Numerics.Vc j) DT)
  --> b : ∀ (j l : ℕ), Numerics.OG 0 j l = (en (lc 12208 (Numerics.Vc j) DT)) (lc 12208 (Numerics.Vc l) DT)
  --> c : ∀ (j l : ℕ), Numerics.OG 2 j l = (fB (lc 12208 (Numerics.Vc j) DT)) (lc 12208 (Numerics.Vc l) DT)
  refine mkOK (n := 13) (xw := Numerics.xwF) (y := fun s i => if s = 0 then Numerics.yU0 i else Numerics.yU1 i) (Dt := Numerics.Dt) (Dk := Numerics.Dk) DT_def (Uon H) (by decide) (by decide) (by decide) H.DM H.Do H.D4 (fun s h => (H.fin.2.2.1 s h).1) (fun _ _ => rfl) (fun _ _ => rfl) (fun s h => ?_) (fun j t h => a j h) b c
  --> s : ℕ;  h : s < 2
  --> ⊢ LB (Numerics.lamF s) (Numerics.ElF s) (Xop (Numerics.DeF s) 13 (Numerics.xwF s) oU.f)
  interval_cases s; /-> h : 0 < 2  ⊢ LB (Numerics.lamF 0) (Numerics.ElF 0) (Xop (Numerics.DeF 0) 13 (Numerics.xwF 0) oU.f) -/ exacts [side0 H, side1 H]
lemma e_gen {d : FD} {K V HV} {E : ℝ} (a : d.K = K) (b : d.V = V) (c : d.HV = HV) (h : HV 0 0 < E * ∑ t ∈ range K, V 0 t * V 0 t) : d.HV 0 0 < E * ∑ t ∈ range d.K, d.V 0 t * d.V 0 t := by subst a b c; /-> h : d.HV 0 0 < E * ∑ t ∈ range d.K, d.V 0 t * d.V 0 t -/ exact h
lemma den_eq (n t) : fd.den (Numerics.cw n) (Numerics.cw n 2) (Numerics.ro n) t = Numerics.den n t := rfl
lemma tot_eq (n p q E) : fd.tot (Numerics.cw n) (Numerics.cz n) (Numerics.cw n 2) (Numerics.ro n) (Numerics.cb p q) (Numerics.cb (p + 1) (q + 1)) E = Numerics.tot n p q E := by
  rw [FD.tot, Numerics.tot]; exact congrArg₂ (· + ·) rfl (sum_congr (congrArg range (show fd.K = 12208 from rfl)) fun t _ => rfl)
lemma result (H : FA) : Claim (2.18448) ∧ ¬Claim (2.46135001) := by
  obtain ⟨a, b, c, d, e, f, g⟩ := H.fin
  --> a : 0 < Numerics.lamF 0;  b : Numerics.lamF 1 < 0
  --> c : ∀ s < 2, 0 ≤ Numerics.DeF s ∧ ∀ t < 12208, -1 ≤ Numerics.XF s t
  --> d : Numerics.Eg 0 + 1 ≤ Numerics.ElF 0 ∧ Numerics.Eg 0 + 1 ≤ Numerics.ElF 1
  --> e : Numerics.OG 0 0 0 < Numerics.Eg 6 * ∑ t ∈ range 12208, Numerics.Vc 0 t * Numerics.Vc 0 t
  --> f : Numerics.cg 0 ≤ 0;  g : 1 ≤ Numerics.cg 10
  obtain ⟨Xo, ok⟩ := fd_ok H
  --> Xo : ℕ → NS →ₗ[ℝ] NS;  ok : fd.OK DT Xo
  exact ok.final (hi := 2.46135) (Eg := Numerics.Eg) (cg := Numerics.cg) (nE := 6) (nC := 10) (pg := Numerics.pg) (nP := 9) (cb := Numerics.cb) (fun _ _ _ => rfl) (by decide) H.pg (by norm_num) a b c (by omega) (by omega) d (e_gen (d := fd) (K := 12208) (V := Numerics.Vc) (HV := Numerics.OG 0) rfl rfl rfl e) f g fun i hi j hj k hk =>
    ⟨⟨Numerics.cw (Numerics.cell 0 i j k), Numerics.cz (Numerics.cell 0 i j k), Numerics.cw (Numerics.cell 0 i j k) 2, Numerics.ro (Numerics.cell 0 i j k), by rw [FD.Cert, tot_eq, tot_eq]; exact H.cert0 i hi j hj k hk⟩, Numerics.cw (Numerics.cell 1 i j k), Numerics.cz (Numerics.cell 1 i j k), Numerics.cw (Numerics.cell 1 i j k) 2, Numerics.ro (Numerics.cell 1 i j k), by rw [FD.Cert, tot_eq, tot_eq]; /-> i : ℕ;  hi : i < 6;  j : ℕ;  hj : j < 10;  k : ℕ;  hk : k < 9  ⊢ (long) -/ exact H.cert1 i hi j hj k hk⟩
end W
end
theorem main : Facts → Claim (2.18448) ∧ ¬Claim (2.46135001) :=
  fun h => W.result (W.toFA h)
```
